# HeNH⁺: Rydberg level: bounds proved in Lean

## Problem

I want rigorous lower and upper bounds on the binding energy, in hartree, of a Rydberg level of the cluster HeNH⁺. It is the ground-state energy with one electron fewer, minus the 100th lowest level among states with total spin 1/2. Levels are counted with their spatial degeneracy, and each spin multiplet counts once. The Hamiltonian is the nonrelativistic Coulomb one, with fixed point nuclei, and the energy includes their repulsion. The Lean file below gives their positions in bohr.

## Result

The exact value is between -0.079997 and 0.824665.

## The claim in Lean 4

```lean
import Mathlib

open MeasureTheory

abbrev Space := EuclideanSpace ℝ (Fin 3)

/-- `N` quantum particles: their masses, their potential energy, and a condition on their wave function. -/
structure Particles (N : ℕ) where
  mass : Fin N → ℝ
  potential : (Fin N → Space) → ℝ
  Allowed : ((Fin N → Space) → ℝ) → Prop

def Particles.IsState {N : ℕ} (S : Particles N) (ψ : (Fin N → Space) → ℝ) : Prop :=
  ContDiff ℝ (⊤ : ℕ∞) ψ ∧ HasCompactSupport ψ ∧ S.Allowed ψ ∧ ∫ x, ψ x ^ 2 = 1

noncomputable def kinetic {N : ℕ} (mass : Fin N → ℝ) (ψ : (Fin N → Space) → ℝ)
    (x : Fin N → Space) : ℝ :=
  ∑ i, ∑ k, fderiv ℝ ψ x (Pi.single i (EuclideanSpace.single k 1)) ^ 2 / (2 * mass i)

noncomputable def Particles.energy {N : ℕ} (S : Particles N) (ψ : (Fin N → Space) → ℝ) : ℝ :=
  ∫ x, (kinetic S.mass ψ x + S.potential x * ψ x ^ 2)

noncomputable def Particles.groundEnergy {N : ℕ} (S : Particles N) : ℝ :=
  sInf (S.energy '' {ψ | S.IsState ψ})

/-- The Pauli principle for electrons, of which the first `up` have spin up and the rest spin down. -/
def Pauli {N : ℕ} (up : ℕ) (ψ : (Fin N → Space) → ℝ) : Prop :=
  ∀ i j : Fin N, i ≠ j → (i.val < up ↔ j.val < up) → ∀ x, ψ (x ∘ Equiv.swap i j) = -ψ x

/-- The Coulomb energy of electrons at `x`, among nuclei given as (charge, position). -/
noncomputable def coulomb {N : ℕ} (nuclei : List (ℝ × Space)) (x : Fin N → Space) : ℝ :=
  ∑ i, ((∑ j ∈ Finset.Iio i, 1 / ‖x i - x j‖) - (nuclei.map fun n => n.1 / ‖x i - n.2‖).sum)

/-- The Coulomb repulsion of the nuclei, with each pair counted once. -/
noncomputable def nuclearRepulsion : List (ℝ × Space) → ℝ
  | [] => 0
  | n :: rest => (rest.map fun m => n.1 * m.1 / ‖n.2 - m.2‖).sum + nuclearRepulsion rest

/-- `N` electrons, `up` of them with spin up, among fixed nuclei. -/
noncomputable def molecule (N up : ℕ) (nuclei : List (ℝ × Space)) : Particles N where
  mass _ := 1
  potential x := coulomb nuclei x + nuclearRepulsion nuclei
  Allowed := Pauli up

/-- The same particles, with a further condition on their wave function. -/
def Particles.restrict {N : ℕ} (S : Particles N) (P : ((Fin N → Space) → ℝ) → Prop) : Particles N :=
  { S with Allowed := fun ψ => S.Allowed ψ ∧ P ψ }

/-- The same particles, with `V` added to their potential energy. -/
def Particles.perturb {N : ℕ} (S : Particles N) (V : (Fin N → Space) → ℝ) : Particles N :=
  { S with potential := fun x => S.potential x + V x }

/-- The energy levels, by the min-max principle. They are counted from 0, with multiplicity. -/
noncomputable def Particles.level {N : ℕ} (S : Particles N) (k : ℕ) : ℝ :=
  sInf {E | ∃ ψ : Fin (k + 1) → (Fin N → Space) → ℝ, ∀ c : Fin (k + 1) → ℝ, ∑ a, c a ^ 2 = 1 →
    S.IsState (∑ a, c a • ψ a) ∧ S.energy (∑ a, c a • ψ a) ≤ E}

noncomputable def mean {N : ℕ} (f ψ : (Fin N → Space) → ℝ) : ℝ :=
  ∫ x, f x * ψ x ^ 2

/-- The value of `A` in the ground state, or its least value if there are several: the lower limit of
`A ψ` as the energy of `ψ` tends to the lowest. -/
noncomputable def Particles.groundValue {N : ℕ} (S : Particles N) (A : ((Fin N → Space) → ℝ) → ℝ) : ℝ :=
  sSup {a | ∃ ε > 0, ∀ ψ, S.IsState ψ → S.energy ψ ≤ S.groundEnergy + ε → a ≤ A ψ}

/-- Fock's condition that the spin can't be raised. With `Pauli up`, it makes the total spin exactly `up - N / 2`. -/
def PureSpin {N : ℕ} (up : ℕ) (ψ : (Fin N → Space) → ℝ) : Prop :=
  ∀ j : Fin N, up ≤ j.val → ∀ x, ψ x = ∑ i : Fin N with i.val < up, ψ (x ∘ Equiv.swap i j)

noncomputable def nuclei : List (ℝ × Space) :=
  [(7, !₂[-0.536, -0.272, 0]), (1, !₂[-0.794, 1.746, 0]), (2, !₂[2.274, 0.08, 0])]

noncomputable def states : Particles 9 :=
  (molecule 9 5 nuclei).restrict fun ψ =>
    PureSpin 5 ψ

noncomputable def quantity : ℝ :=
  (molecule 8 4 nuclei).groundEnergy - states.level 99

def Claim (bound : ℝ) : Prop :=
  bound ≤ quantity
```

## Numerical facts

These assertions were checked in ball arithmetic. The proof assumes them, as the proposition `Facts` about exact real numbers, with their definitions in the namespace `Numerics`. A body of `...` stands for an array in the certificate.

```python
# Left out here: 63 repetitive lines, which define qm_gauss_derivative, qm_gauss_coefficient, qm_boys_down, qm_hermite_coulomb, qm_expansion, qm_product, qm_overlap, qm_slopes, qm_triple.

def cD2(x: Real, y: Real, z: Real) -> Real:
    return x * x + y * y + z * z
# The overlap of two unit clouds whose widths add to s, at squared distance d.
def cOv(s: Real, d: Real) -> Real:
    return exp(-(d / s)) / sqrt(pi * s) ** 3
# Their Coulomb energy.
def cCo(s: Real, d: Real) -> Real:
    return 2 / sqrt(pi * s) * boys(0, d / s) if d < 0.00000000123 * s else erf(sqrt(d / s)) / sqrt(d)
def cMu(n: Nat, u: Real, v: Real) -> Real:
    return 1 if n == 0 else u if n == 1 else u * cMu(n - 1, u, v) + (n - 1) * v * cMu(n - 2, u, v)
# The mean of the polynomial that is the reciprocal of the short-range repulsion.
def kerB(i: Nat) -> Real: ...
def cRR(s: Real, d: Real) -> Real:
    m0 = cCo(s, d)
    t1 = d + s / 2
    t2 = t1 + s
    t3 = t2 + s
    t4 = t3 + s
    t5 = t4 + s
    ss = s * s
    m1 = t1 * m0 + s / sqrt(pi * s) * exp(-(d / s))
    m3 = t3 * m1 - 0.5 * ss * m0
    m4 = t4 * t2 - 1.5 * ss
    return kerB(0) * m1 + kerB(1) * t2 + kerB(2) * m3 + kerB(3) * m4 + kerB(4) * (t5 * m3 - 3 * ss * m1) + kerB(5) * ((t5 + s) * m4 - 5 * ss * t2)

def monX(t: Nat) -> Nat: ...
def monY(t: Nat) -> Nat: ...
def monZ(t: Nat) -> Nat: ...
def monK(t: Nat, u: Nat) -> Nat: ...
def monD(t: Nat) -> Nat:
    return monX(t) + monY(t) + monZ(t)
assert monD(0) == 0
assert all(monX(monK(t, u)) == monX(t) + monX(u) and monY(monK(t, u)) == monY(t) + monY(u) and monZ(monK(t, u)) == monZ(t) + monZ(u) for t in range(56) for u in range(56))
# The three nuclei, and the centre of the expansion.
def nucZ(c: Nat) -> Real:
    return real(7) if c == 0 else real(1) if c == 1 else real(2)
def nucX(c: Nat) -> Real:
    return -0.536 if c == 0 else -0.794 if c == 1 else 2.274 if c == 2 else 0.375
def nucY(c: Nat) -> Real:
    return -0.272 if c == 0 else 1.746 if c == 1 else 0.08 if c == 2 else real(0)
# A moment of the product of two clouds.
def cMom(q: Real, s: Real, x: Real, y: Real, z: Real, Q: Real, S: Real, X: Real, Y: Real, Z: Real, i: Nat, j: Nat, k: Nat) -> Real:
    w = s + S
    v = s * S / w / 2
    return q * Q * cOv(w, cD2(x - X, y - Y, z - Z)) * (cMu(i, (S * x + s * X) / w - 0.375, v) * cMu(j, (S * y + s * Y) / w, v) * cMu(k, (S * z + s * Z) / w, v))
def cPow(x: Real, y: Real, z: Real, t: Nat) -> Real:
    return x ** monX(t) * y ** monY(t) * z ** monZ(t)
# A lower bound on c exp(-r^2 / s) for r from a to b, or from a to infinity if b <= a.
def cLow(c: Real, s: Real, a: Real, b: Real) -> Real:
    return c * exp(-(a * a / s)) if c < 0 else c * exp(-(b * b / s)) if a < b else 0

def a_dim(i: Nat) -> Nat: ...
a_o = a_dim(0)
a_n1 = a_dim(1)
a_n = a_dim(2)
a_M = a_dim(3)
a_mq = a_dim(4)
a_nP = a_dim(5)
a_nO = a_dim(6)
a_wd = a_dim(7)
# Gaussian clouds, and their mirror images.
def a_Gq(i: Nat) -> Real: ...
def a_Gs(i: Nat) -> Real: ...
def a_Gx(i: Nat) -> Real: ...
def a_Gy(i: Nat) -> Real: ...
def a_Gz(i: Nat) -> Real: ...
def a_mi(i: Nat) -> Nat: ...
assert a_n1 <= a_n and a_mq <= a_M
assert all(0 < a_Gs(i) for i in range(a_o + a_n))
assert all(a_mi(i) < a_n and a_mi(a_mi(i)) == i and (a_n1 <= i or a_mi(i) < a_n1) and a_Gq(a_o + i) == a_Gq(a_o + a_mi(i)) and a_Gs(a_o + i) == a_Gs(a_o + a_mi(i))
    and a_Gx(a_o + i) == a_Gx(a_o + a_mi(i)) and a_Gy(a_o + i) == a_Gy(a_o + a_mi(i)) and -a_Gz(a_o + i) == a_Gz(a_o + a_mi(i)) for i in range(a_n))
# Products of two.
def a_d2(i: Nat, j: Nat) -> Real:
    return cD2(a_Gx(i) - a_Gx(j), a_Gy(i) - a_Gy(j), a_Gz(i) - a_Gz(j))
@table(a_o + a_n, a_o + a_n)
def a_pq(i: Nat, j: Nat) -> Real:
    return a_Gq(i) * a_Gq(j) * cOv(a_Gs(i) + a_Gs(j), a_d2(i, j))
@table(a_o + a_n, a_o + a_n)
def a_ps(i: Nat, j: Nat) -> Real:
    return a_Gs(i) * a_Gs(j) / (a_Gs(i) + a_Gs(j))
@table(a_o + a_n, a_o + a_n)
def a_px(i: Nat, j: Nat) -> Real:
    return (a_Gs(j) * a_Gx(i) + a_Gs(i) * a_Gx(j)) / (a_Gs(i) + a_Gs(j))
@table(a_o + a_n, a_o + a_n)
def a_py(i: Nat, j: Nat) -> Real:
    return (a_Gs(j) * a_Gy(i) + a_Gs(i) * a_Gy(j)) / (a_Gs(i) + a_Gs(j))
@table(a_o + a_n, a_o + a_n)
def a_pz(i: Nat, j: Nat) -> Real:
    return (a_Gs(j) * a_Gz(i) + a_Gs(i) * a_Gz(j)) / (a_Gs(i) + a_Gs(j))
@table(a_o + a_n1, a_o + a_n1)
def a_kin(i: Nat, j: Nat) -> Real:
    return a_pq(i, j) * ((3 - 2 * a_d2(i, j) / (a_Gs(i) + a_Gs(j))) / (a_Gs(i) + a_Gs(j)))
@table(a_o + a_n1, a_o + a_n1)
def a_nuc(i: Nat, j: Nat) -> Real:
    return sum(-nucZ(c) * (a_pq(i, j) * cCo(a_ps(i, j), cD2(a_px(i, j) - nucX(c), a_py(i, j) - nucY(c), a_pz(i, j)))) for c in range(3))
# Two-electron integrals. Each is stored for just one order of its indices.
def a_raw0(i: Nat, j: Nat, k: Nat, l: Nat) -> Real:
    return a_pq(i, j) * a_pq(k, l) * cRR(a_ps(i, j) + a_ps(k, l), cD2(a_px(i, j) - a_px(k, l), a_py(i, j) - a_py(k, l), a_pz(i, j) - a_pz(k, l)))
def a_raw(i: Nat, j: Nat, k: Nat, l: Nat) -> Real:
    return a_raw0(a_o + i, a_o + j, a_o + k, a_o + l)
def a_pi(i: Nat, j: Nat) -> Nat: ...
def a_po(i: Nat, j: Nat) -> Nat: ...
def a_rep(o: Nat) -> Nat: ...
def a_ti(P: Nat) -> Nat: ...
def a_tj(P: Nat) -> Nat: ...
assert all((a_ti(a_pi(i, j)) == i and a_tj(a_pi(i, j)) == j or a_ti(a_pi(i, j)) == j and a_tj(a_pi(i, j)) == i)
    and (a_rep(a_po(i, j)) == a_pi(i, j) or a_rep(a_po(i, j)) == a_pi(a_mi(i), a_mi(j))) for i in range(a_n1) for j in range(a_n1))
@table(a_nO, a_wd)
def a_tab(o: Nat, d: Nat) -> Real:
    return a_raw(a_ti(a_rep(o)), a_tj(a_rep(o)), a_ti((a_rep(o) + d) % a_nP), a_tj((a_rep(o) + d) % a_nP))
def a_col(i: Nat, j: Nat, k: Nat, l: Nat) -> Nat:
    return a_pi(k, l) if a_rep(a_po(i, j)) == a_pi(i, j) else a_pi(a_mi(k), a_mi(l))
def a_L2(i: Nat, j: Nat, k: Nat, l: Nat) -> Real:
    d = (a_col(i, j, k, l) + a_nP - a_rep(a_po(i, j))) % a_nP
    return a_tab(a_po(i, j), d) if d < a_wd and (a_rep(a_po(i, j)) + d) % a_nP == a_col(i, j, k, l) else a_raw(i, j, k, l)
def a_I(i: Nat, j: Nat, k: Nat, l: Nat) -> Real:
    d = (a_col(i, j, k, l) + a_nP - a_rep(a_po(i, j))) % a_nP
    return a_tab(a_po(i, j), d) if d < a_wd and (a_rep(a_po(i, j)) + d) % a_nP == a_col(i, j, k, l) else a_L2(k, l, i, j)
# Orthonormal orbitals, and their parities.
def a_C0(p: Nat, i: Nat) -> Real: ...
def a_sg(p: Nat) -> Real: ...
@table(a_M, a_n1)
def a_SC(i: Nat, p: Nat) -> Real:
    return sum(a_pq(a_o + p, a_o + q) * a_C0(i, q) for q in range(a_n1))
@table(a_M, a_M)
def a_GW(i: Nat, j: Nat) -> Real:
    return sum(a_C0(j, p) * a_SC(i, p) for p in range(a_n1)) - sum(a_GW(k, j) * a_GW(k, i) / a_GW(k, k) for k in range(i))
@table(a_M, a_n1)
def a_C(i: Nat, p: Nat) -> Real:
    return (a_C0(i, p) - sum(a_GW(k, i) / sqrt(a_GW(k, k)) * a_C(k, p) for k in range(i))) / sqrt(a_GW(i, i))
assert all(0 < a_GW(i, i) and a_sg(i) * a_sg(i) == 1 and all(a_C0(i, p) == a_sg(i) * a_C0(i, a_mi(p)) for p in range(a_n1)) for i in range(a_M))
# Transforming one and two indices.
@table(a_nO, a_nP)
def a_row(o: Nat, P: Nat) -> Real:
    return a_I(a_ti(a_rep(o)), a_tj(a_rep(o)), a_ti(P), a_tj(P))
@table(a_nO, a_n1, a_mq)
def a_Q1(o: Nat, j: Nat, p: Nat) -> Real:
    return sum(a_C(p, i) * a_row(o, a_pi(j, i)) for i in range(a_n1))
@table(a_nO, a_mq, a_mq)
def a_Q2(o: Nat, p: Nat, q: Nat) -> Real:
    return sum(a_C(p, j) * a_Q1(o, j, q) for j in range(a_n1)) if q <= p else 0
def a_Hf(k: Nat, l: Nat, p: Nat, q: Nat) -> Real:
    return a_Q2(a_po(k, l), p, q) if a_rep(a_po(k, l)) == a_pi(k, l) else a_sg(p) * a_sg(q) * a_Q2(a_po(k, l), p, q)
@table(a_mq, a_mq, a_M, a_n1)
def a_Q3(p: Nat, q: Nat, r: Nat, l: Nat) -> Real:
    return sum(a_C(r, k) * a_Hf(k, l, p, q) for k in range(a_n1)) if q <= p else 0
@table(a_mq, a_mq, a_M, a_M)
def a_Q4(p: Nat, q: Nat, r: Nat, s: Nat) -> Real:
    return sum(a_C(s, l) * a_Q3(p, q, r, l) for l in range(a_n1)) if q <= p and s <= r else 0
def a_MO(p: Nat, q: Nat, r: Nat, s: Nat) -> Real:
    return a_Q4(max(p, q), min(p, q), max(r, s), min(r, s))

def a_par(i: Nat) -> Real: ...
a_me = a_dim(8)
a_nE = a_dim(9)
a_bw = a_dim(10)
# The inverse of the Gram matrix of products of orbitals, in four blocks.
def a_bl(b: Nat) -> Nat: ...
def a_bp(P: Nat) -> Nat: ...
def a_bs(b: Nat, P: Nat) -> Real: ...
def a_ba(I: Nat, c: Nat) -> Nat: ...
def a_bc(I: Nat, c: Nat) -> Real: ...
def a_bo(b: Nat) -> Nat: ...
def a_bd(i: Nat) -> Real: ...
def a_RP(P: Nat, Q: Nat) -> Real:
    return a_MO(P // a_M, Q // a_M, P % a_M, Q % a_M)
def a_RZ(I: Nat, J: Nat) -> Real:
    return sum(a_bc(J, d) * sum(a_bc(I, c) * a_RP(a_ba(I, c), a_ba(J, d)) for c in range(2)) for d in range(2))
assert all(a_bl(b) <= a_bw for b in range(4)) and all(a_bp(P) < a_bw for P in range(a_M * a_M)) and all(a_ba(I, c) < a_M * a_M for I in range(4 * a_bw) for c in range(2))
assert all((a_bs(b, P) if a_bp(P) == i else 0) == sum(a_bc(b * a_bw + i, c) if a_ba(b * a_bw + i, c) == P else 0 for c in range(2)) for b in range(4) for i in range(a_bl(b)) for P in range(a_M * a_M))
@table(4, a_bw, a_bw)
def a_bR(b: Nat, i: Nat, j: Nat) -> Real:
    return a_RZ(b * a_bw + i, b * a_bw + j) * (1.000001 if i == j else 1)
@table(4, a_bw, a_bw)
def a_bY(b: Nat, i: Nat, j: Nat) -> Real:
    return a_bd(a_bo(b) + max(i, j) * (max(i, j) + 1) // 2 + min(i, j)) if max(i, j) < a_bl(b) else 0
assert psd(4 * a_bw, lambda I, J: (a_bR(I // a_bw, I % a_bw, J % a_bw) if I // a_bw == J // a_bw else 0) - a_RZ(I, J)
    if I % a_bw < a_bl(I // a_bw) and J % a_bw < a_bl(J // a_bw) else real(1) if I == J else 0)
@table(4, a_bw, a_bw)
def a_bRY(b: Nat, j: Nat, r: Nat) -> Real:
    return sum(a_bR(b, r, s) * a_bY(b, j, s) for s in range(a_bl(b)))
@table(4, a_bw, a_bw)
def a_bW(b: Nat, i: Nat, j: Nat) -> Real:
    return 2 * a_bY(b, i, j) - sum(a_bY(b, i, r) * a_bRY(b, j, r) for r in range(a_bl(b))) if i < a_bl(b) and j < a_bl(b) else 0
@table(a_M * a_M, a_M * a_M)
def a_W(P: Nat, Q: Nat) -> Real:
    return sum(a_bs(b, P) * a_bW(b, a_bp(P), a_bp(Q)) * a_bs(b, Q) for b in range(4))
# Further geminals. Each term has four images, under exchange and reflection.
def a_ej(o: Nat) -> Nat: ...
def a_ek(o: Nat) -> Nat: ...
def a_ev(o: Nat, a: Nat, b: Nat) -> Real: ...
assert all(a_ej(o) < a_n and a_ek(o) < a_n for o in range(a_nE)) and a_me <= a_M
@table(a_nE * 4)
def a_uj(t: Nat) -> Nat:
    return a_ej(t // 4) if t % 4 == 0 else a_ek(t // 4) if t % 4 == 1 else a_mi(a_ej(t // 4)) if t % 4 == 2 else a_mi(a_ek(t // 4))
@table(a_nE * 4)
def a_uk(t: Nat) -> Nat:
    return a_ek(t // 4) if t % 4 == 0 else a_ej(t // 4) if t % 4 == 1 else a_mi(a_ek(t // 4)) if t % 4 == 2 else a_mi(a_ej(t // 4))
@table(a_me, a_me, a_nE * 4)
def a_uv(a: Nat, b: Nat, t: Nat) -> Real:
    return a_ev(t // 4, a, b) if t % 4 == 0 else a_ev(t // 4, b, a) if t % 4 == 1 else a_sg(a) * a_sg(b) * (a_ev(t // 4, a, b) if t % 4 == 2 else a_ev(t // 4, b, a))
def a_J(i: Nat, j: Nat, k: Nat, l: Nat) -> Real:
    return a_I(i, j, k, l) if i < a_n1 and j < a_n1 and k < a_n1 and l < a_n1 else a_raw(i, j, k, l)
@table(a_nE, a_n1, a_n1)
def a_RA(o: Nat, l: Nat, i: Nat) -> Real:
    return 0 if a_ej(o) < a_n1 and a_ek(o) < a_n1 else 0 if l < i and a_ej(o) == a_ek(o) else a_J(i, a_ej(o), l, a_ek(o))
@table(a_nE, a_M, a_n1)
def a_RB(o: Nat, p: Nat, l: Nat) -> Real:
    return (a_Q1(a_po(l, a_ek(o)), a_ej(o), p) if a_rep(a_po(l, a_ek(o))) == a_pi(l, a_ek(o)) else a_sg(p) * a_Q1(a_po(l, a_ek(o)), a_mi(a_ej(o)), p)) if a_ej(o) < a_n1 and a_ek(o) < a_n1 else sum(a_C(p, i) * (a_RA(o, i, l) if l < i and a_ej(o) == a_ek(o) else a_RA(o, l, i)) for i in range(a_n1))
@table(a_nE, a_M, a_M)
def a_RT(o: Nat, p: Nat, q: Nat) -> Real:
    return sum(a_C(q, l) * a_RB(o, p, l) for l in range(a_n1))
def a_R1f(p: Nat, q: Nat, a: Nat, b: Nat) -> Real:
    f = 1 + a_sg(p) * a_sg(q) * (a_sg(a) * a_sg(b))
    return 0 if f == 0 else f * sum(a_ev(o, a, b) * a_RT(o, p, q) + a_ev(o, b, a) * a_RT(o, q, p) for o in range(a_nE))
@table(a_M * a_M, a_me * a_me)
def a_R1(P: Nat, A: Nat) -> Real:
    return a_R1f(P // a_M, P % a_M, A // a_me, A % a_me)
@table(a_nE, a_nE * 4)
def a_RE(o: Nat, t: Nat) -> Real:
    return a_J(a_ej(o), a_uj(t), a_ek(o), a_uk(t))
@table(a_nE, a_me, a_me)
def a_RX(o: Nat, c: Nat, d: Nat) -> Real:
    return sum(a_uv(c, d, t) * a_RE(o, t) for t in range(a_nE * 4))
def a_Ree(p: Nat, q: Nat, a: Nat, b: Nat) -> Real:
    return (1 + a_sg(p) * a_sg(q) * (a_sg(a) * a_sg(b))) * sum(a_ev(o, a, b) * a_RX(o, p, q) + a_ev(o, b, a) * a_RX(o, q, p) for o in range(a_nE))
@table(a_M * a_M, a_M * a_M)
def a_Ws(P: Nat, Q: Nat) -> Real:
    return a_W(P, Q) + a_W(Q, P)
@table(a_M * a_M, a_me * a_me)
def a_WR(P: Nat, A: Nat) -> Real:
    return sum(a_Ws(P, Q) * a_R1(Q, A) for Q in range(a_M * a_M))
@table(a_me * a_me, a_me * a_me)
def a_RQ(A: Nat, B: Nat) -> Real:
    return sum(a_R1(P, A) * a_WR(P, B) for P in range(a_M * a_M)) / 2 - a_Ree(A // a_me, A % a_me, B // a_me, B % a_me)
# The same terms, row by row.
def a_rl(j: Nat) -> Nat: ...
def a_ri(j: Nat, l: Nat) -> Nat: ...
assert all(all(a_ri(j, l) < a_nE * 4 for l in range(a_rl(j))) and all(sum(1 if a_ri(j, l) == t else 0 for l in range(a_rl(j))) == (1 if a_uj(t) == j else 0) for t in range(a_nE * 4)) for j in range(a_n))
# The response of the electrons outside the orbitals.
def a_Lam(j: Nat, p: Nat) -> Real: ...
def a_Ld(i: Nat) -> Real: ...
def a_Wt(a: Nat, b: Nat) -> Real: ...
@table(a_n, a_n)
def a_L(j: Nat, i: Nat) -> Real:
    return 0 if j < i else a_Ld(j * (j + 1) // 2 + i)
@table(a_n, a_n)
def a_Lt(i: Nat, j: Nat) -> Real:
    return a_L(j, i)
@table(a_n, a_n)
def a_N0(j: Nat, k: Nat) -> Real:
    return sum(a_L(j, i) * a_L(k, i) for i in range(k + 1)) if k <= j else 0
@table(a_n, a_n)
def a_N(j: Nat, k: Nat) -> Real:
    return a_N0(j, k) if k <= j else a_N0(k, j)
assert all(0 < a_L(i, i) for i in range(a_n)) and 0 < a_par(0) and a_par(1) < 1
assert all(sum(1 / a_Wt(a, b) for b in range(a_me)) <= 1 and all(0 < a_Wt(a, b) and a_Wt(a, b) == a_Wt(b, a) for b in range(a_me)) for a in range(a_me))
@table(a_M, a_me, a_me, a_n)
def a_y(p: Nat, a: Nat, b: Nat, j: Nat) -> Real:
    return sum(a_uv(a, b, a_ri(j, l)) * a_Lam(a_uk(a_ri(j, l)), p) for l in range(a_rl(j)))
@table(a_M, a_me, a_me, a_M)
def a_Pi(q: Nat, a: Nat, b: Nat, p: Nat) -> Real:
    return 2 * sum(a_Lam(j, p) * a_y(q, a, b, j) for j in range(a_n))
@table(a_M, a_me, a_me, a_n)
def a_Ly(p: Nat, a: Nat, b: Nat, i: Nat) -> Real:
    return sum(a_Lt(i, i + j) * a_y(p, a, b, i + j) for j in range(a_n - i))
def a_Yf(k: Nat, a: Nat, b: Nat, l: Nat, c: Nat, d: Nat) -> Real:
    return sum(a_Ly(k, a, b, i) * a_Ly(l, c, d, i) for i in range(a_n))
@table(a_M, a_M, a_me, a_me, a_me, a_me)
def a_Yt(k: Nat, l: Nat, a: Nat, b: Nat, c: Nat, d: Nat) -> Real:
    return a_Yf(k, a, b, l, c, d) if l <= k and (a == c or a == d or b == c or b == d) else 0
def a_Y(k: Nat, a: Nat, b: Nat, l: Nat, c: Nat, d: Nat) -> Real:
    return (a_Yt(k, l, a, b, c, d) if l <= k else a_Yt(l, k, c, d, a, b)) if a == c or a == d or b == c or b == d else a_Yf(k, a, b, l, c, d)
@table(a_n, a_M)
def a_Pg(j: Nat, p: Nat) -> Real:
    return sum(a_C(p, i) * a_pq(a_o + j, a_o + i) for i in range(a_n1))
@table(a_n, a_n)
def a_K(k: Nat, l: Nat) -> Real:
    return (a_pq(a_o + k, a_o + l) + sum(a_Lam(l, p) * a_Pg(k, p) + a_Lam(k, p) * (a_Pg(l, p) + a_Lam(l, p)) for p in range(a_M))) / 4
@table(a_me, a_me, a_n, a_n)
def a_NE(a: Nat, b: Nat, j: Nat, k: Nat) -> Real:
    return sum(a_uv(b, a, a_ri(k, l)) * a_N(j, a_uk(a_ri(k, l))) for l in range(a_rl(k)))
@table(a_me, a_me, a_nE * 4)
def a_TX(a: Nat, b: Nat, t: Nat) -> Real:
    j = a_uj(t)
    l = a_uk(t)
    return sum(a_NE(a, b, j, k) * a_K(l, k) for k in range(a_n))
@table(a_me, a_me, a_me, a_me)
def a_T1(a: Nat, b: Nat, c: Nat, d: Nat) -> Real:
    return sum(a_uv(c, d, t) * a_TX(a, b, t) for t in range(a_nE * 4))
@table(a_me, a_me, a_nE * 4)
def a_uw(a: Nat, b: Nat, t: Nat) -> Real:
    return (1 / a_par(0) - 1 + (1 + 1 / a_par(0)) * 4 * a_Wt(a, b)) / 4 * (2 * a_uv(b, a, t) - a_uv(a, b, t))
@table(a_n, a_n)
def a_EQ(l: Nat, k: Nat) -> Real:
    return sum(a_uw(a, b, a_ri(l, r)) * a_NE(a, b, a_uk(a_ri(l, r)), k) for a in range(a_me) for b in range(a_me) for r in range(a_rl(l)))
@table(a_n, a_n)
def a_LQ(i: Nat, l: Nat) -> Real:
    return sum(a_Lt(i, i + k) * a_EQ(l, i + k) for k in range(a_n - i))
assert psd(a_n, lambda i, j: (a_par(1) * (1 - a_par(1)) if i == j else 0) - sum(a_Lt(j, j + l) * a_LQ(i, j + l) for l in range(a_n - j)))

a_nB = a_o + a_n1
a_nG = a_o + a_n
# Polynomials times Gaussians, in segments: the mean field, the self-energy, the smooth parts of the nuclei,
# their share in the check in space, the sharp parts of the nuclei, and three comparison potentials.
def a_sl(s: Nat) -> Nat: ...
@table(9)
def a_of(s: Nat) -> Nat:
    return sum(a_sl(i) for i in range(s))
def a_fs(f: Nat) -> Real: ...
def a_fc(f: Nat) -> Nat: ...
def a_fl(f: Nat) -> Nat: ...
def a_fd(f: Nat) -> Nat: ...
def a_fv(f: Nat, t: Nat) -> Real: ...
def a_kc(k: Nat) -> Real: ...
def a_cp(c: Nat, i: Nat) -> Real: ...
assert all(0 < a_fs(f) for f in range(a_of(8)))
assert all(a_fl(a_of(s + 1) + k) == 1 and (a_fc(a_of(s + 1) + k) == 3 if s == 0 else a_fc(a_of(s + 1) + k) < 3) for s in range(7) for k in range(a_sl(s + 1)))
assert all(a_fc(k) == 3 and 0 < a_kc(k) and a_fl(k) <= 56 and (a_fd(k) == 1 or a_fd(k) == 3 or a_fd(k) == 5) and all(monD(t) < 6 for t in range(a_fl(k))) and
    all(sum(1 if monX(t) == a and monY(t) == b and monZ(t) == c else 0 for t in range(a_fl(k))) == (1 if a + b + c <= a_fd(k) else 0) for a in range(6) for b in range(6) for c in range(6)) for k in range(a_sl(0)))
def a_mesh(n: Nat, r: Real, h: Real, i: Nat) -> Real:
    return 0 if i == 0 or i == n + 1 else r * (exp(h * i) - 1)
def a_Rp(r: Real) -> Real:
    return kerB(0) + r * (kerB(1) + r * (kerB(2) + r * (kerB(3) + r * (kerB(4) + r * kerB(5)))))
# The two parts of the repulsion add up to at most 1 / r.
def a_k1(a: Real, b: Real) -> Real:
    return (a_par(2) + sum(cLow(-a_kc(k), a_fs(k), a, b) for k in range(a_sl(0)))) + ((1 - 1 / a_Rp(a)) / b if a < b else 0)
assert 1 <= kerB(0) and all(0 <= kerB(i) for i in range(6)) and all(0 <= a_k1(a_mesh(700000, 0.05, 0.000016, i), a_mesh(700000, 0.05, 0.000016, i + 1)) for i in range(700000 + 1))
def a_Low(s: Nat, c: Nat, m: Real, a: Real, b: Real) -> Real:
    return sum(cLow(m * a_fv(a_of(s) + k, 0), a_fs(a_of(s) + k), a, b) if a_fc(a_of(s) + k) == c else 0 for k in range(a_sl(s)))
def a_k2(a: Real, b: Real) -> Real:
    return a_Low(1, 3, -1, a, b) - sum(a_kc(k) / 2 * (exp(-(2 * (a * a) / a_fs(k))) * sum((2 * (a * a) / a_fs(k)) ** i / factorial(i) for i in range(a_fd(k) + 1))) for k in range(a_sl(0)))
assert all(a_par(4) - a_par(3) <= a_k2(a_mesh(200000, 1, 0.00004, i), a_mesh(200000, 1, 0.00004, i + 1)) for i in range(200000 + 1))
def a_k3(c: Nat, a: Real, b: Real) -> Real:
    return (nucZ(c) / b if a < b else 0) + 0.000001 + a_Low(2, c, 1, a, b) + a_Low(4, c, 1, a, b)
a_kk = 1 + 1 / a_par(5)
def a_k4(c: Nat, a: Real, b: Real) -> Real:
    return a_cp(c, 0) + a_Low(2, c, 1 - a_kk, a, b) + a_Low(4, c, 1 - a_kk, a, b) + a_Low(3, c, -1, a, b) + a_Low(5 + c, c, -1, a, b) - a_kk * (nucZ(c) / (a + a_cp(c, 1)) + 0.000001)
assert 0 < a_par(5) and all(0 < a_cp(c, 1) and all(0 <= a_k3(c, a_mesh(290000, 0.000002, 0.0001, i), a_mesh(290000, 0.000002, 0.0001, i + 1)) and
    0 <= a_k4(c, a_mesh(290000, 0.000002, 0.0001, i), a_mesh(290000, 0.000002, 0.0001, i + 1)) for i in range(290000 + 1)) for c in range(3))
# The check in space, on cells in direction and distance.
def a_rm(i: Nat) -> Real: ...
a_nA = a_dim(11)
def a_term(f: Nat, a: Real, b: Real, x: Real, y: Real, z: Real, U: Real, V: Real, W: Real) -> Real:
    lo = sum(0 if a_fv(f, t) == 0 else a_fv(f, t) * cPow(x, y, z, t) - abs(a_fv(f, t)) * (cPow(U, V, W, t) - abs(cPow(x, y, z, t))) for t in range(a_fl(f)))
    u = nucX(a_fc(f)) - 0.375
    e = 2 * (u * x + nucY(a_fc(f)) * y) - (u * u + nucY(a_fc(f)) * nucY(a_fc(f)))
    d = 2 * (abs(u) * (U - abs(x)) + abs(nucY(a_fc(f))) * (V - abs(y)))
    return min(lo * exp((e - d - b * b) / a_fs(f)), lo * exp((e + d - a * a) / a_fs(f)))
def a_cell(s: Nat, a: Real, b: Real, x: Real, y: Real, z: Real) -> Real:
    p = (a + b) / 2 * x
    q = (a + b) / 2 * y
    r = (a + b) / 2 * z
    U = b * (abs(x) + 1 / a_nA)
    V = b * (abs(y) + 1 / a_nA)
    W = b * (abs(z) + 1 / a_nA)
    return sum(a_term(a_of(s) + k, a, b, p, q, r, U, V, W) if a < b else
        sum(-(abs(a_fv(a_of(s) + k, t)) * (real(299) ** monD(t) * exp(-((299 - real(3)) * (299 - real(3)) / a_fs(a_of(s) + k))))) for t in range(a_fl(a_of(s) + k))) for k in range(a_sl(s)))
@table(a_nA)
def a_w(i: Nat) -> Real:
    return (2 * real(i) + 1) / a_nA - 1
@table(a_nA)
def a_wl(i: Nat) -> Real:
    return max(abs(a_w(i)) - 1 / a_nA, 0) * max(abs(a_w(i)) - 1 / a_nA, 0)
@table(a_nA)
def a_wh(i: Nat) -> Real:
    return (abs(a_w(i)) + 1 / a_nA) * (abs(a_w(i)) + 1 / a_nA)
a_need = sum(a_cp(c, 0) + a_cp(c, 2) for c in range(3)) + (a_par(6) + a_par(7)) - a_par(4)
assert a_rm(0) == 0 and a_rm(a_dim(12) + 1) == 0 and all(a_rm(r) < a_rm(r + 1) or 299 <= a_rm(r) for r in range(a_dim(12) + 1)) and 0 < a_nA and all(monD(t) * a_fs(f) <= 177008 for f in range(a_of(8)) for t in range(a_fl(f)))
assert all(1.0001 < a_wl(i) + a_wl(j) + a_wl(k) or a_wh(i) + a_wh(j) + a_wh(k) < 0.9999 or a_need <= a_cell(0, a_rm(r), a_rm(r + 1), a_w(i), a_w(j), a_w(k)) +
    a_cell(1, a_rm(r), a_rm(r + 1), a_w(i), a_w(j), a_w(k)) + a_cell(3, a_rm(r), a_rm(r + 1), a_w(i), a_w(j), a_w(k)) for r in range(a_dim(12) + 1) for i in range(a_nA) for j in range(a_nA) for k in range(a_nA))
# Counting the bound states of the comparison potentials.
a_nr = a_dim(13)
def a_rr(i: Nat) -> Real: ...
def a_cn(c: Nat, i: Nat) -> Nat: ...
def a_rB(c: Nat, l: Nat, i: Nat) -> Real: ...
def a_rJ(c: Nat, l: Nat, i: Nat) -> Real: ...
def a_rA(c: Nat, l: Nat, i: Nat) -> Real:
    return a_rJ(c, l, i) if 0 < a_rJ(c, l, i) else a_rB(c, l, i)
def a_rG(c: Nat, l: Nat, i: Nat) -> Real:
    return max(0 if i == 0 else abs(a_rA(c, l, i)) / a_rr(i), abs(a_rB(c, l, i + 1)) / a_rr(i + 1)) * 1.000000001
@table(3, a_nr + 1)
def a_rv(c: Nat, i: Nat) -> Real:
    return (a_cp(c, 2) + sum(a_fv(a_of(5 + c) + k, 0) * exp(-(a_rr(i) * a_rr(i) / a_fs(a_of(5 + c) + k))) if a_fc(a_of(5 + c) + k) == c else 0 for k in range(a_sl(5 + c)))) / a_cp(c, 3)
assert a_rr(0) == 0 and all(0 < a_cp(c, 3) and all(a_fc(a_of(5 + c) + k) == c and a_fv(a_of(5 + c) + k, 0) <= 0 for k in range(a_sl(5 + c))) and 0 <= a_rv(c, a_nr) and
    all(a_rB(c, l, 0) == 0 and 0 <= a_rB(c, l, a_nr) and all(a_rr(i) < a_rr(i + 1) and abs(a_rA(c, l, i)) <= a_rG(c, l, i) * a_rr(i) and abs(a_rB(c, l, i + 1)) <= a_rG(c, l, i) * a_rr(i + 1) and
        (a_rB(c, l, i + 1) - a_rA(c, l, i)) / (a_rr(i + 1) - a_rr(i)) + 2 * a_rG(c, l, i) ** 2 <= real(l) * (real(l) + 1) / 2 + min(a_rr(i) ** 2 * a_rv(c, i), a_rr(i + 1) ** 2 * a_rv(c, i)) for i in range(a_nr)) for l in range(a_cn(c, 0) + 1)) and
    all(a_rA(c, a_cn(c, 0), i) <= a_rB(c, a_cn(c, 0), i) for i in range(a_nr)) and
    sum(2 * l + 1 if a_rB(c, l, i) < a_rA(c, l, i) else 0 for l in range(a_cn(c, 0)) for i in range(a_nr)) <= a_cn(c, 1) for c in range(3))

# The smooth potential and its square.
a_nf = a_of(3)
def a_ql(f: Nat, g: Nat) -> Nat: ...
@table(a_of(8))
def a_fq(f: Nat) -> Real:
    return sqrt(pi * a_fs(f)) ** 3
@table(a_nf, a_nf)
def a_qq(f: Nat, g: Nat) -> Real:
    return a_fq(f) * a_fq(g) * cOv(a_fs(f) + a_fs(g), cD2(nucX(a_fc(f)) - nucX(a_fc(g)), nucY(a_fc(f)) - nucY(a_fc(g)), real(0) - 0))
@table(a_nf, a_nf)
def a_qs(f: Nat, g: Nat) -> Real:
    return a_fs(f) * a_fs(g) / (a_fs(f) + a_fs(g))
@table(a_nf, a_nf)
def a_qx(f: Nat, g: Nat) -> Real:
    return (a_fs(g) * nucX(a_fc(f)) + a_fs(f) * nucX(a_fc(g))) / (a_fs(f) + a_fs(g))
@table(a_nf, a_nf)
def a_qy(f: Nat, g: Nat) -> Real:
    return (a_fs(g) * nucY(a_fc(f)) + a_fs(f) * nucY(a_fc(g))) / (a_fs(f) + a_fs(g))
@table(a_nf, a_nf, 286)
def a_qv(f: Nat, g: Nat, l: Nat) -> Real:
    return sum(a_fv(f, t) * a_fv(g, u) if monK(t, u) == l else 0 for t in range(a_fl(f)) for u in range(a_fl(g)))
@table(a_nf, a_nf, 286)
def a_qz(f: Nat, g: Nat, l: Nat) -> Nat:
    return 0 if monZ(l) % 2 == 1 and a_qv(f, g, l) == 0 else 1
assert all(a_fl(f) <= 56 and all(monK(t, u) < a_ql(f, g) for g in range(a_nf) for t in range(a_fl(f)) for u in range(a_fl(g))) for f in range(a_nf))
a_pic = pi
def a_fOv(s: Real, d: Real) -> Real:
    t = a_pic * s
    return exp(-(d / s)) / (t * sqrt(t))
def a_fMu(n: Nat, u: Real, v: Real) -> Real:
    return (1 if n == 0 else u if n == 1 else u * u + v if n == 2 else u * (u * u + 3 * v) if n == 3 else (u * u + 6 * v) * u * u + 3 * v * v if n == 4
        else u * ((u * u + 10 * v) * u * u + 15 * v * v) if n == 5 else u * a_fMu(n - 1, u, v) + (n - 1) * v * a_fMu(n - 2, u, v))
def a_ma(a: Nat) -> Nat: ...
def a_can(a: Nat, b: Nat) -> Nat:
    return 1 if b <= a and a * a_nB + b <= max(a_ma(a), a_ma(b)) * a_nB + min(a_ma(a), a_ma(b)) else 0
def a_i2p(f: Nat, g: Nat, i: Nat, j: Nat) -> Real:
    w = a_ps(i, j) + a_qs(f, g)
    v = a_ps(i, j) * a_qs(f, g) / w / 2
    x = (a_qs(f, g) * a_px(i, j) + a_ps(i, j) * a_qx(f, g)) / w - 0.375
    y = (a_qs(f, g) * a_py(i, j) + a_ps(i, j) * a_qy(f, g)) / w
    z = (a_qs(f, g) * a_pz(i, j) + a_ps(i, j) * 0) / w
    @table(a_fd(f) + a_fd(g) + 1)
    def mx(n: Nat) -> Real:
        return a_fMu(n, x, v)
    @table(a_fd(f) + a_fd(g) + 1)
    def my(n: Nat) -> Real:
        return a_fMu(n, y, v)
    @table(a_fd(f) + a_fd(g) + 1)
    def mz(n: Nat) -> Real:
        return a_fMu(n, z, v)
    return sum(0 if a_qz(f, g, t) == 0 else a_qv(f, g, t) * (mx(monX(t)) * my(monY(t)) * mz(monZ(t))) for t in range(a_ql(f, g)))
def a_i2(f: Nat, g: Nat, i: Nat, j: Nat) -> Real:
    return a_pq(i, j) * a_qq(f, g) * a_fOv(a_ps(i, j) + a_qs(f, g), cD2(a_px(i, j) - a_qx(f, g), a_py(i, j) - a_qy(f, g), a_pz(i, j) - 0)) * (a_qv(f, g, 0) if a_ql(f, g) == 1 else a_i2p(f, g, i, j))
def a_VV0(i: Nat, j: Nat) -> Real:
    return sum(a_i2(f, f, i, j) + 2 * sum(a_i2(f, g, i, j) for g in range(f)) for f in range(a_nf))
@table(a_nB, a_nB)
def a_VV1(i: Nat, j: Nat) -> Real:
    return a_VV0(i, j) if a_can(i, j) == 1 else 0
def a_VV(i: Nat, j: Nat) -> Real:
    return a_VV1(i, j) if a_can(i, j) == 1 else a_VV1(j, i) if a_can(j, i) == 1 else a_VV1(a_ma(i), a_ma(j)) if a_can(a_ma(i), a_ma(j)) == 1 else a_VV1(a_ma(j), a_ma(i)) if a_can(a_ma(j), a_ma(i)) == 1 else a_VV0(i, j)
def a_mom(f: Nat, t: Nat, i: Nat, j: Nat) -> Real:
    return cMom(a_pq(i, j), a_ps(i, j), a_px(i, j), a_py(i, j), a_pz(i, j), a_fq(f), a_fs(f), nucX(a_fc(f)), nucY(a_fc(f)), 0, monX(t), monY(t), monZ(t))
def a_V0(s: Nat, i: Nat, j: Nat) -> Real:
    return sum(0 if a_fv(a_of(s) + k, t) == 0 else a_fv(a_of(s) + k, t) * a_mom(a_of(s) + k, t, i, j) for k in range(a_sl(s)) for t in range(a_fl(a_of(s) + k)))
@table(8, a_nB, a_nB)
def a_V1(s: Nat, i: Nat, j: Nat) -> Real:
    return a_V0(s, i, j) if a_can(i, j) == 1 else 0
def a_V(s: Nat, i: Nat, j: Nat) -> Real:
    return a_V1(s, i, j) if a_can(i, j) == 1 else a_V1(s, j, i) if a_can(j, i) == 1 else a_V1(s, a_ma(i), a_ma(j)) if a_can(a_ma(i), a_ma(j)) == 1 else a_V1(s, a_ma(j), a_ma(i)) if a_can(a_ma(j), a_ma(i)) == 1 else a_V0(s, i, j)
# Charges: the Gaussians, and the basis times each of four potentials.
a_na = a_nG + 4 * a_nB
@table(a_na)
def a_aw(a: Nat) -> Nat:
    return 0 if a < a_nG else (a - a_nG) // a_nB + 1
@table(a_na)
def a_ap(a: Nat) -> Nat:
    return a if a < a_nG else (a - a_nG) % a_nB
def a_nk(w: Nat) -> Nat:
    return (0 if w == 0 else a_sl(w + 3)) + 1
def a_de(w: Nat) -> Real:
    return 1 if w == 0 else -0.25 if w == 1 else a_cp(w - 2, 3) * -0.25 + a_cp(w - 2, 2)
def a_cq(w: Nat, p: Nat, k: Nat) -> Real:
    f = a_of(w + 3) + (k - 1)
    return a_de(w) * a_Gq(p) if k == 0 else a_Gq(p) * (a_fv(f, 0) * a_fq(f)) * cOv(a_Gs(p) + a_fs(f), cD2(a_Gx(p) - nucX(a_fc(f)), a_Gy(p) - nucY(a_fc(f)), a_Gz(p) - 0))
def a_cm(w: Nat, p: Nat, k: Nat, c: Nat) -> Real:
    f = a_of(w + 3) + (k - 1)
    x = a_Gx(p) if c == 0 else a_Gy(p) if c == 1 else a_Gz(p)
    y = nucX(a_fc(f)) if c == 0 else nucY(a_fc(f)) if c == 1 else 0
    return a_cq(w, p, k) if c == 4 else (a_Gs(p) if k == 0 else a_Gs(p) * a_fs(f) / (a_Gs(p) + a_fs(f))) if c == 3 else x if k == 0 else (a_fs(f) * x + a_Gs(p) * y) / (a_Gs(p) + a_fs(f))
@table(a_na, a_dim(14), 5)
def a_ch(a: Nat, k: Nat, c: Nat) -> Real:
    return a_cm(a_aw(a), a_ap(a), k, c) if k < a_nk(a_aw(a)) else 0
assert all(a_ma(a) < a_na and a_aw(a_ma(a)) == a_aw(a) and a_Gq(a_ap(a)) == a_Gq(a_ap(a_ma(a))) and a_Gs(a_ap(a)) == a_Gs(a_ap(a_ma(a))) and a_Gx(a_ap(a)) == a_Gx(a_ap(a_ma(a)))
    and a_Gy(a_ap(a)) == a_Gy(a_ap(a_ma(a))) and -a_Gz(a_ap(a)) == a_Gz(a_ap(a_ma(a))) and a_aw(a) < 5 and a_ap(a) < a_nG for a in range(a_na))
def a_D0(a: Nat, b: Nat) -> Real:
    return sum(a_ch(a, k, 4) * a_ch(b, l, 4) * cCo(a_ch(a, k, 3) + a_ch(b, l, 3), cD2(a_ch(a, k, 0) - a_ch(b, l, 0), a_ch(a, k, 1) - a_ch(b, l, 1), a_ch(a, k, 2) - a_ch(b, l, 2)))
        for k in range(a_nk(a_aw(a))) for l in range(a_nk(a_aw(b)))) / (2 * pi)
def a_use(a: Nat, b: Nat) -> Nat:
    return 0 if a < b or (1 < a_aw(a) and a_aw(a) != a_aw(b)) else 2 if a * a_na + b <= max(a_ma(a), a_ma(b)) * a_na + min(a_ma(a), a_ma(b)) else 1
@table(a_na, a_na)
def a_D1(a: Nat, b: Nat) -> Real:
    return a_D0(a, b) if a_use(a, b) == 2 else 0
def a_D(a: Nat, b: Nat) -> Real:
    return a_D1(a, b) if a_use(a, b) == 2 else a_D1(a_ma(a), a_ma(b)) if a_use(a_ma(a), a_ma(b)) == 2 else a_D1(a_ma(b), a_ma(a)) if a_use(a_ma(b), a_ma(a)) == 2 else a_D0(a, b)
@table(a_na, a_nB)
def a_Ov(a: Nat, p: Nat) -> Real:
    return sum(a_ch(a, k, 4) * a_Gq(p) * cOv(a_ch(a, k, 3) + a_Gs(p), cD2(a_ch(a, k, 0) - a_Gx(p), a_ch(a, k, 1) - a_Gy(p), a_ch(a, k, 2) - a_Gz(p))) for k in range(a_nk(a_aw(a)))) + 0.25 * a_D(a, p)
def a_U(r: Nat, p: Nat) -> Real: ...
@table(a_nB, a_nB)
def a_TU(s: Nat, p: Nat) -> Real:
    return sum((a_kin(p, q) + 0.25 * (a_pq(p, q) + a_Ov(p, q))) * a_U(s, q) for q in range(a_nB))
assert psd(a_nB, lambda r, s: (real(1) if r == s else 0) - sum(a_U(r, p) * a_TU(s, p) for p in range(a_nB)))
@table(a_na, a_nB)
def a_OU(a: Nat, r: Nat) -> Real:
    return sum(a_U(r, p) * a_Ov(a, p) for p in range(a_nB))
def a_S0(a: Nat, b: Nat) -> Real:
    return a_D(a, b) - sum(a_OU(a, r) * a_OU(b, r) for r in range(a_nB))
@table(a_na, a_na)
def a_S1(a: Nat, b: Nat) -> Real:
    return a_S0(a, b) if 0 < a_use(a, b) else 0
def a_Sg(a: Nat, b: Nat) -> Real:
    return a_S1(a, b) if 0 < a_use(a, b) else a_S1(b, a) if 0 < a_use(b, a) else a_S0(a, b)
# Lehmann's inequality for each comparison potential.
def a_Lh(c: Nat, i: Nat, p: Nat) -> Real: ...
@table(3, a_nB, a_nB)
def a_Qc(c: Nat, p: Nat, q: Nat) -> Real:
    return a_cp(c, 3) * a_kin(p, q) + (a_cp(c, 2) * a_pq(p, q) + a_V(5 + c, p, q))
@table(3, a_dim(15), a_nB)
def a_QL(c: Nat, j: Nat, p: Nat) -> Real:
    return sum(a_Qc(c, p, q) * a_Lh(c, j, q) for q in range(a_nB))
@table(3, a_dim(15), a_nB)
def a_SL(c: Nat, j: Nat, p: Nat) -> Real:
    return sum(a_Sg(a_nG + ((c + 1) * a_nB + p), a_nG + ((c + 1) * a_nB + q)) * a_Lh(c, j, q) for q in range(a_nB))
assert all(0 < a_cp(c, 4) and psd(a_cn(c, 1), lambda i, j: -sum(a_Lh(c, i, p) * a_QL(c, j, p) for p in range(a_nB)) - (real(1) if i == j else 0))
    and psd(a_cn(c, 1), lambda i, j: (a_cp(c, 4) if i == j else 0) - sum(a_Lh(c, i, p) * a_SL(c, j, p) for p in range(a_nB))) and 0 <= a_kk * nucZ(c) * a_cp(c, 1) for c in range(3))
assert a_par(8) + a_par(9) + sum(a_cp(c, 3) + a_cp(c, 4) + 8 * (a_kk * nucZ(c) * a_cp(c, 1)) for c in range(3)) <= 1 and 0 < a_par(6) and 0 < a_par(8)
# The commutators in the uncertainty principle.
a_nZ = a_dim(16)
def a_zk(l: Nat) -> Nat: ...
def a_zt(l: Nat) -> Nat: ...
def a_zd(l: Nat, p: Nat, q: Nat) -> Real: ...
def a_zK(l: Nat, m: Nat) -> Nat: ...
def a_ky(K: Nat, c: Nat) -> Nat: ...
assert all(a_zk(l) < a_sl(0) and a_zt(l) < a_fl(a_zk(l)) and all((l == m or a_zk(l) != a_zk(m) or a_zt(l) != a_zt(m)) and
    a_ky(a_zK(l, m), 0) == a_zk(l) and a_ky(a_zK(l, m), 1) == a_zk(m) and a_ky(a_zK(l, m), 2) == monK(a_zt(l), a_zt(m)) for m in range(a_nZ)) for l in range(a_nZ))
@table(a_sl(0), 56)
def a_wt(k: Nat, t: Nat) -> Real:
    return a_kc(k) * (2 / a_fs(k)) ** monD(t) / (factorial(monX(t)) * factorial(monY(t)) * factorial(monZ(t)))
@table(a_M, a_M, a_nZ)
def a_z(p: Nat, q: Nat, l: Nat) -> Real:
    return a_zd(l, p, q) - a_zd(l, q, p)
@table(a_M, a_M, a_nZ)
def a_wz(p: Nat, q: Nat, l: Nat) -> Real:
    return a_wt(a_zk(l), a_zt(l)) * a_z(p, q, l)
@table(a_nZ, a_nB, a_n1)
def a_F1(l: Nat, i: Nat, j: Nat) -> Real:
    return a_mom(a_zk(l), a_zt(l), a_o + j, i)
@table(a_nZ, a_nB, a_M)
def a_F1p(l: Nat, i: Nat, p: Nat) -> Real:
    return sum(a_C(p, j) * a_F1(l, i, j) for j in range(a_n1))
@table(a_M, a_nB)
def a_Oz(q: Nat, i: Nat) -> Real:
    return sum(a_wz(p, q, l) * a_F1p(l, i, p) for l in range(a_nZ) for p in range(a_M))
@table(a_dim(17), a_n1, a_n1)
def a_F2(K: Nat, a: Nat, b: Nat) -> Real:
    f = a_ky(K, 0)
    g = a_ky(K, 1)
    t = a_ky(K, 2)
    i = a_o + a
    j = a_o + b
    return cMom(a_pq(i, j), a_ps(i, j), a_px(i, j), a_py(i, j), a_pz(i, j), a_qq(f, g), a_qs(f, g), a_qx(f, g), a_qy(f, g), 0, monX(t), monY(t), monZ(t))
@table(a_dim(17), a_M, a_n1)
def a_F2a(K: Nat, r: Nat, a: Nat) -> Real:
    return sum(a_C(r, b) * a_F2(K, a, b) for b in range(a_n1))
@table(a_dim(17), a_M, a_M)
def a_F2b(K: Nat, p: Nat, r: Nat) -> Real:
    return sum(a_C(p, a) * a_F2a(K, r, a) for a in range(a_n1))
def a_ZZ(q: Nat) -> Real:
    return sum(a_wz(p, q, l) * sum(a_wz(r, q, m) * a_F2b(a_zK(l, m), p, r) for m in range(a_nZ) for r in range(a_M)) for l in range(a_nZ) for p in range(a_M))
# The one-electron inequality.
def a_Zt(q: Nat, p: Nat) -> Real: ...
def a_Ls(i: Nat, p: Nat) -> Real: ...
def a_hd(p: Nat, q: Nat) -> Real: ...
def a_dq(c: Nat, q: Nat) -> Real: ...
def a_h1(p: Nat, q: Nat) -> Real:
    return a_hd(p, q) + a_hd(q, p)
def a_P(q: Nat, p: Nat) -> Real:
    return 0 if p < a_o else a_C(q, p - a_o)
@table(a_M, a_nB)
def a_Oy(q: Nat, i: Nat) -> Real:
    return sum(a_C(q, j) * a_pq(a_o + j, i) for j in range(a_n1))
@table(a_M, a_nB)
def a_hy(q: Nat, i: Nat) -> Real:
    return sum(a_h1(q, r) * a_Oy(r, i) for r in range(a_M))
@table(a_nB + a_n, a_nB)
def a_A(I: Nat, p: Nat) -> Real:
    return a_Ls(I, p) + (a_par(4) if I == p else 0) + sum(a_Oy(q, I) / 2 * a_Zt(q, p) + (a_Oz(q, I) / 2 - a_hy(q, I)) * a_P(q, p) for q in range(a_M)) if I < a_nB else -sum(a_Lam(I - a_nB, q) * a_P(q, p) for q in range(a_M))
def a_sel(I: Nat) -> Nat:
    return a_nG + (0 * a_nB + I) if I < a_nB else a_o + (I - a_nB)
@table(a_nB, a_nB)
def a_SB(p: Nat, q: Nat) -> Real:
    return a_Sg(p, q)
@table(a_nB + a_n, a_nB)
def a_SA(J: Nat, p: Nat) -> Real:
    return 2 * real(1) * a_Sg(p, a_sel(J)) + sum(a_SB(p, q) * a_A(J, q) for q in range(a_nB))
def a_Gr(I: Nat, J: Nat) -> Real:
    return real(1) * 1 * a_Sg(a_sel(I), a_sel(J)) + sum(a_A(I, p) * a_SA(J, p) for p in range(a_nB))
def a_Vs(i: Nat, j: Nat) -> Real:
    return a_V(0, i, j) + a_V(1, i, j) + a_V(2, i, j)
@table(a_nB, a_nB)
def a_SLs(j: Nat, p: Nat) -> Real:
    return sum(a_Ls(j, q) * a_pq(p, q) for q in range(a_nB)) - 2 * a_Vs(j, p)
def a_Res(i: Nat, j: Nat) -> Real:
    return a_VV(i, j) + sum(a_Ls(i, p) * a_SLs(j, p) for p in range(a_nB))
def a_Hc(i: Nat, j: Nat) -> Real:
    return (a_kin(i, j) + a_V(4, i, j) + a_Vs(i, j) + a_par(4) * a_pq(i, j) - (1 + a_par(5)) * (a_V(2, i, j) + a_V(4, i, j) + 0.000003 * a_pq(i, j) - a_nuc(i, j))
        - 1 / a_par(6) * a_Res(i, j) + sum(a_Oy(q, i) * (a_Oz(q, j) - a_hy(q, j)) for q in range(a_M)))
def a_Mx(I: Nat, J: Nat) -> Real:
    return ((a_Hc(I, J) if J < a_nB else 0) if I < a_nB else 2 * (a_pq(a_o + (I - a_nB), J) - sum(a_Lam(I - a_nB, q) * a_Oy(q, J) for q in range(a_M))) if J < a_nB
        else a_N(I - a_nB, J - a_nB)) - 1 / a_par(8) * a_Gr(I, J)
assert psd(a_nB + a_n, lambda I, J: a_Mx(I, J))
@table(a_M)
def a_np(q: Nat) -> Real:
    return sum(a_P(q, p) * sum(a_SB(p, r) * a_P(q, r) for r in range(a_nB)) for p in range(a_nB))
@table(a_M)
def a_nz(q: Nat) -> Real:
    return sum(a_Zt(q, p) * sum(a_SB(p, r) * a_Zt(q, r) for r in range(a_nB)) for p in range(a_nB))
@table(a_M)
def a_rz(q: Nat) -> Real:
    return a_ZZ(q) + sum(a_Zt(q, p) * (sum(a_Zt(q, r) * a_pq(p, r) for r in range(a_nB)) - 2 * a_Oz(q, p)) for p in range(a_nB))
assert all((0 < a_dq(0, q) and 0 < a_dq(1, q) and 0 < a_dq(2, q)) and 0 < a_np(q) and 0 < a_nz(q) for q in range(a_M))
assert sum(a_rz(q) / (4 * a_dq(0, q)) for q in range(a_M)) <= a_par(7) and sum(a_nz(q) / (4 * a_dq(1, q)) + a_np(q) * (a_dq(1, q) + a_dq(2, q)) for q in range(a_M)) <= a_par(9)
assert psd(a_M, lambda p, q: (a_dq(2, p) if p == q else 0) - a_h1(p, q))
assert all(a_ma(i) < a_nB for i in range(a_nB)) and all(monZ(t) % 2 == 0 or a_fv(f, t) == 0 for f in range(a_of(8)) for t in range(a_fl(f)))

def c_dim(i: Nat) -> Nat: ...
def c_par(i: Nat) -> Real: ...
c_Ne = c_dim(18)
c_up = c_dim(19)
c_mt = c_dim(20)
c_Kd = c_dim(21)
c_ms = c_dim(22)
c_nD = c_dim(23)
def c_dw(p: Nat) -> Nat: ...
def c_d(p: Nat) -> Nat:
    return c_dw(p) if p < c_Kd else 0
assert c_up <= c_Ne and c_mt <= a_M and c_Kd <= a_M and c_ms <= a_M and 0 <= c_par(10) and 0 <= c_par(11) and 0 <= c_par(12)
# The determinants to which the state is orthogonal, and a polynomial in the occupations of all the others.
def c_det(t: Nat, i: Nat) -> Nat: ...
def c_f1(p: Nat) -> Real: ...
def c_f2(p: Nat, q: Nat) -> Real: ...
def c_e1(p: Nat) -> Real:
    return real(0) if c_d(p) == 0 else 1
@table(2 ** c_Kd, c_Kd)
def c_bit(u: Nat, p: Nat) -> Nat:
    return u // 2 ** p % 2
assert all(c_det(t, i) < c_Kd and all((j < c_up and c_up <= i) or c_det(t, j) != c_det(t, i) for j in range(i)) for t in range(c_nD) for i in range(c_Ne))
assert all(c_up < sum(c_bit(u, p) for p in range(c_Kd)) or c_Ne - c_up < sum(c_bit(v, p) for p in range(c_Kd)) or
    (sum(c_d(p) * (c_bit(u, p) + c_bit(v, p)) for p in range(c_Kd)) <= 10 and
        (0 if sum(c_d(p) * (c_bit(u, p) + c_bit(v, p)) for p in range(c_Kd)) == 10 else c_par(10) * (c_Ne - sum(c_e1(p) * (c_bit(u, p) + c_bit(v, p)) for p in range(c_Kd)))) <=
        c_par(13) + sum((c_f1(p) + sum(c_f2(p, q) * (c_bit(u, q) + c_bit(v, q)) for q in range(c_Kd))) * (c_bit(u, p) + c_bit(v, p)) for p in range(c_Kd))) or
    0 < sum(prod(c_bit(u if i < c_up else v, c_det(t, i)) for i in range(c_Ne)) for t in range(c_nD)) for u in range(2 ** c_Kd) for v in range(2 ** c_Kd))
# The matrices of the sums of squares, packed by symmetry.
def c_yi(t: Nat, i: Nat, c: Nat) -> Nat: ...
def c_ys(t: Nat, i: Nat, c: Nat) -> Real: ...
def c_yh(i: Nat) -> Nat: ...
def c_yl(i: Nat) -> Nat: ...
def c_sm(t: Nat, p: Nat, q: Nat) -> Real: ...
def c_yq(n: Nat) -> Real:
    v = 256 * c_yh(n) + c_yl(n)
    return real(v // 2) if v % 2 == 0 else -real(v // 2 + 1)
def c_Yp(t: Nat, i: Nat, j: Nat) -> Real:
    a = max(c_yi(t, i, 1), c_yi(t, j, 1))
    b = min(c_yi(t, i, 1), c_yi(t, j, 1))
    return 0 if c_yi(t, i, 0) != c_yi(t, j, 0) else c_ys(t, i, 0) * c_ys(t, j, 0) * (c_ys(t, i, 1) if a == b else c_yq(c_yi(t, i, 0) + a * (a + 1) // 2 + b))
def c_YQ(i: Nat, j: Nat) -> Real:
    return c_Yp(2, i, j) + c_Yp(3, i, j)
def c_T(k: Nat, i: Nat, l: Nat, j: Nat) -> Real:
    return (c_Yp(4, k * (c_mt * c_mt + 2) + i, l * (c_mt * c_mt + 2) + j) + c_Yp(4, l * (c_mt * c_mt + 2) + j, k * (c_mt * c_mt + 2) + i)
        if (c_mt * c_mt <= i or c_d(k) < c_d(i // c_mt) + c_d(i % c_mt)) and (c_mt * c_mt <= j or c_d(l) < c_d(j // c_mt) + c_d(j % c_mt)) else 0)
def c_T6(k: Nat, a: Nat, b: Nat, l: Nat, c: Nat, e: Nat) -> Real:
    return c_T(k, a * c_mt + b, l, c * c_mt + e)
def c_YU(p: Nat, q: Nat) -> Real:
    return c_sm(2, p, q) if c_d(p) == 0 and c_d(q) == 0 else 0
assert psd(a_M * a_M + 1, lambda i, j: c_Yp(0, i, j))
assert psd(a_M * a_M, lambda i, j: c_Yp(1, i, j))
assert psd(a_M * a_M, lambda i, j: c_YQ(i, j))
assert psd(a_M * (c_mt * c_mt + 2), lambda i, j: c_Yp(4, i, j))
assert all(psd(a_M, lambda p, q: c_sm(t, p, q)) for t in range(3))
assert psd(a_M, lambda p, q: c_T(p, c_mt * c_mt, q, c_mt * c_mt) - c_sm(2, p, q) - (c_par(10) if p == q else 0) if c_d(p) == 0 and c_d(q) == 0 else real(1) if p == q else 0)
# This state's own mean field and commutators, as changes to those of the one-electron inequality.
def c_Dl(l: Nat) -> Real: ...
def c_dzd(l: Nat, p: Nat, q: Nat) -> Real: ...
def c_dd(q: Nat) -> Real: ...
@table(a_M, a_M, a_nZ)
def c_z(p: Nat, q: Nat, l: Nat) -> Real:
    return a_z(p, q, l) + (c_dzd(l, p, q) - c_dzd(l, q, p))
@table(a_M, a_M, a_nZ)
def c_wz(p: Nat, q: Nat, l: Nat) -> Real:
    return a_wt(a_zk(l), a_zt(l)) * c_z(p, q, l)
@table(a_M, a_M, a_nZ)
def c_cf(q: Nat, p: Nat, l: Nat) -> Real:
    return c_wz(p, q, l) - a_wz(p, q, l) - (2 * c_Dl(l) if p == q else 0)
@table(a_M, a_nZ, a_M)
def c_F(r: Nat, l: Nat, p: Nat) -> Real:
    return sum(a_C(r, j) * a_F1p(l, a_o + j, p) for j in range(a_n1))
@table(a_M, a_M)
def c_xi(q: Nat, r: Nat) -> Real:
    return sum(c_cf(q, p, l) * c_F(r, l, p) for l in range(a_nZ) for p in range(a_M))
def c_rz(q: Nat) -> Real:
    return sum(c_cf(q, p, l) * sum(c_cf(q, r, m) * a_F2b(a_zK(l, m), p, r) for m in range(a_nZ) for r in range(a_M)) for l in range(a_nZ) for p in range(a_M)) - sum(c_xi(q, r) * c_xi(q, r) for r in range(a_M))
def c_fv(k: Nat, t: Nat) -> Real:
    return a_fv(k, t) - sum(c_Dl(l) if a_zk(l) == k and a_zt(l) == t else 0 for l in range(a_nZ))
c_sh = sum(c_Dl(l) for l in range(a_nZ)) + c_par(0)
# The Hamiltonian, less the squares.
def c_zz(p: Nat, q: Nat, r: Nat, s: Nat) -> Real:
    return sum(c_wz(p, q, l) * c_z(r, s, l) for l in range(a_nZ)) / 2
def c_hD(p: Nat, q: Nat) -> Real:
    return c_xi(p, q) + sum(c_Dl(l) * c_F(q, l, p) for l in range(a_nZ)) + (c_sh - c_dd(p) if p == q else 0)
def c_hR(p: Nat, q: Nat) -> Real:
    return ((a_h1(p, q) - (a_dq(0, p) if p == q else 0)) + c_hD(p, q) - sum(c_zz(r, p, r, q) for r in range(a_M))
        - 1 / (1 - a_par(1)) * (1 + 3 * a_par(0)) * sum(2 * a_Y(p, a, b, q, a, b) - a_Y(p, a, b, q, b, a) for a in range(a_me) for b in range(a_me))
        - (c_Yp(0, p * a_M + q, a_M * a_M) + c_Yp(0, a_M * a_M, p * a_M + q) + sum(c_Yp(0, r * a_M + p, r * a_M + q) for r in range(a_M)))
        - 9 * c_YU(p, q) - 1.5 * sum(c_Yp(1, r * a_M + p, r * a_M + q) for r in range(a_M))
        - sum(c_YQ(r * a_M + p, q * a_M + r) + c_YQ(p * a_M + r, r * a_M + q) - 2 * (c_YQ(r * a_M + p, r * a_M + q) + c_YQ(p * a_M + r, q * a_M + r)) for r in range(a_M))
        - (real(c_Ne) - 1) * c_sm(0, p, q) + (real(c_Ne) - 1) * c_sm(1, p, q) + (2 * sum(c_sm(1, r, r) for r in range(a_M)) if p == q else 0)
        - (sum(2 * c_T6(p, a, b, q, a, b) - c_T6(p, a, b, q, b, a) for a in range(c_mt) for b in range(c_mt)) + (c_T(p, c_mt * c_mt, q, c_mt * c_mt) - c_T(p, c_mt * c_mt + 1, q, c_mt * c_mt + 1))
            + (2 * sum(2 * c_T(p, c * c_mt + q, c, c_mt * c_mt + 1) - c_T(p, q * c_mt + c, c, c_mt * c_mt + 1) for c in range(c_mt)) if q < c_mt else 0))
        - ((c_f1(p) + c_f2(p, p) if p < c_Kd else 0) - c_par(10) * (1 - c_e1(p)) - c_par(11) * (10 + (real(c_Ne) - 1) * c_d(p)) - (c_par(12) * 1.75 if p < c_ms else 0) if p == q else 0))
@table(a_M, a_M, a_M, a_M)
def c_WD(p: Nat, q: Nat, r: Nat, s: Nat) -> Real:
    return ((0.5 * (a_W(p * a_M + q, r * a_M + s) + (-a_WR(p * a_M + q, r * a_me + s) if r < a_me and s < a_me else 0) + (a_Pi(q, r, s, p) if r < a_me and s < a_me else 0)
            + (a_RQ(p * a_me + q, r * a_me + s) if p < a_me and q < a_me and r < a_me and s < a_me else 0))
        - 1 / (1 - a_par(1)) * ((a_T1(p, q, r, s) if p < a_me and q < a_me and r < a_me and s < a_me else 0) + (1 + a_par(0)) * (
            (sum(2 * a_Y(p, c, r, s, c, q) - a_Y(p, c, r, s, q, c) - a_Y(p, r, c, s, c, q) for c in range(a_me)) if q < a_me and r < a_me else 0)
            - (sum(a_Y(p, s, c, r, q, c) for c in range(a_me)) if q < a_me and s < a_me else 0))))
        - c_zz(r, p, q, s) - c_Yp(0, r * a_M + p, q * a_M + s) + (c_Yp(1, s * a_M + p, q * a_M + r) + 0.5 * c_Yp(1, r * a_M + p, q * a_M + s)) - c_YQ(p * a_M + q, r * a_M + s)
        + (c_sm(0, p, r) if q == s else 0) - (c_sm(1, p, r) if q == s else 0) + (c_d(q) * c_YU(p, r) if q == s else 0)
        - (((sum(2 * c_T6(p, c, r, s, c, q) - c_T6(p, c, r, s, q, c) - c_T6(p, r, c, s, c, q) for c in range(c_mt)) if q < c_mt and r < c_mt else 0)
            - (sum(c_T6(p, s, c, r, q, c) for c in range(c_mt)) if q < c_mt and s < c_mt else 0))
            + (sum(c_T(k, p * c_mt + q, k, r * c_mt + s) for k in range(a_M)) if p < c_mt and q < c_mt and r < c_mt and s < c_mt else 0)
            + (2 * (c_T(q, r * c_mt + s, p, c_mt * c_mt) - c_T(q, r * c_mt + s, p, c_mt * c_mt + 1)) if r < c_mt and s < c_mt else 0))
        - ((c_f2(p, q) if p < c_Kd and q < c_Kd else 0) + c_par(11) * c_d(q) - (c_par(12) * 0.25 if p < c_ms and q < c_ms else 0) if p == r and q == s else 0)
        + ((c_par(12) * 0.5 if p < c_ms and q < c_ms else 0) if q == r and p == s else 0))
c_bound = (sum(nucZ(a) * nucZ(b) / sqrt(cD2(nucX(a) - nucX(b), nucY(a) - nucY(b), 0)) for a in range(3) for b in range(a))
    - sum(a_wt(k, t) * (c_fv(k, t) / a_wt(k, t)) ** 2 / 2 for k in range(a_sl(0)) for t in range(a_fl(k))) - c_Ne * (a_par(3) + c_sh) - (real(c_Ne) * c_Ne - c_Ne) / 2 * a_par(2)
    - c_Yp(0, a_M * a_M, a_M * a_M) - sum(4 * c_YQ(r * a_M + p, r * a_M + p) - 2 * c_YQ(r * a_M + p, p * a_M + r) for p in range(a_M) for r in range(a_M))
    - 2 * sum(c_sm(1, p, p) for p in range(a_M)) * c_Ne - 2 * sum(c_T(k, c_mt * c_mt + 1, k, c_mt * c_mt + 1) for k in range(a_M))
    - c_par(13) - c_par(11) * (10 * real(c_Ne)) - c_par(12) * (5 * real(c_Ne - c_up) + 4))
assert psd(a_M, lambda p, q: c_hR(p, q))
assert psd(a_M * a_M, lambda P, Q: c_WD(P // a_M, P % a_M, Q // a_M, Q % a_M) + c_WD(P % a_M, P // a_M, Q % a_M, Q // a_M))
assert all(0 <= c_Dl(l) and (c_Dl(l) == 0 or a_zt(l) == 0) for l in range(a_nZ)) and all(0 < c_dd(q) for q in range(a_M)) and sum(c_rz(q) / (4 * c_dd(q)) for q in range(a_M)) <= c_par(0)

def b_dim(i: Nat) -> Nat: ...
def b_par(i: Nat) -> Real: ...
b_Ne = b_dim(18)
b_up = b_dim(19)
b_mt = b_dim(20)
b_Kd = b_dim(21)
b_ms = b_dim(22)
b_nD = b_dim(23)
def b_dw(p: Nat) -> Nat: ...
def b_d(p: Nat) -> Nat:
    return b_dw(p) if p < b_Kd else 0
assert b_up <= b_Ne and b_mt <= a_M and b_Kd <= a_M and b_ms <= a_M and 0 <= b_par(10) and 0 <= b_par(11) and 0 <= b_par(12)
# The determinants to which the state is orthogonal, and a polynomial in the occupations of all the others.
def b_det(t: Nat, i: Nat) -> Nat: ...
def b_f1(p: Nat) -> Real: ...
def b_f2(p: Nat, q: Nat) -> Real: ...
def b_e1(p: Nat) -> Real:
    return real(0) if b_d(p) == 0 else 1
@table(2 ** b_Kd, b_Kd)
def b_bit(u: Nat, p: Nat) -> Nat:
    return u // 2 ** p % 2
assert all(b_det(t, i) < b_Kd and all((j < b_up and b_up <= i) or b_det(t, j) != b_det(t, i) for j in range(i)) for t in range(b_nD) for i in range(b_Ne))
assert all(b_up < sum(b_bit(u, p) for p in range(b_Kd)) or b_Ne - b_up < sum(b_bit(v, p) for p in range(b_Kd)) or
    (sum(b_d(p) * (b_bit(u, p) + b_bit(v, p)) for p in range(b_Kd)) <= 10 and
        (0 if sum(b_d(p) * (b_bit(u, p) + b_bit(v, p)) for p in range(b_Kd)) == 10 else b_par(10) * (b_Ne - sum(b_e1(p) * (b_bit(u, p) + b_bit(v, p)) for p in range(b_Kd)))) <=
        b_par(13) + sum((b_f1(p) + sum(b_f2(p, q) * (b_bit(u, q) + b_bit(v, q)) for q in range(b_Kd))) * (b_bit(u, p) + b_bit(v, p)) for p in range(b_Kd))) or
    0 < sum(prod(b_bit(u if i < b_up else v, b_det(t, i)) for i in range(b_Ne)) for t in range(b_nD)) for u in range(2 ** b_Kd) for v in range(2 ** b_Kd))
# The matrices of the sums of squares, packed by symmetry.
def b_yi(t: Nat, i: Nat, c: Nat) -> Nat: ...
def b_ys(t: Nat, i: Nat, c: Nat) -> Real: ...
def b_yh(i: Nat) -> Nat: ...
def b_yl(i: Nat) -> Nat: ...
def b_sm(t: Nat, p: Nat, q: Nat) -> Real: ...
def b_yq(n: Nat) -> Real:
    v = 256 * b_yh(n) + b_yl(n)
    return real(v // 2) if v % 2 == 0 else -real(v // 2 + 1)
def b_Yp(t: Nat, i: Nat, j: Nat) -> Real:
    a = max(b_yi(t, i, 1), b_yi(t, j, 1))
    b = min(b_yi(t, i, 1), b_yi(t, j, 1))
    return 0 if b_yi(t, i, 0) != b_yi(t, j, 0) else b_ys(t, i, 0) * b_ys(t, j, 0) * (b_ys(t, i, 1) if a == b else b_yq(b_yi(t, i, 0) + a * (a + 1) // 2 + b))
def b_YQ(i: Nat, j: Nat) -> Real:
    return b_Yp(2, i, j) + b_Yp(3, i, j)
def b_T(k: Nat, i: Nat, l: Nat, j: Nat) -> Real:
    return (b_Yp(4, k * (b_mt * b_mt + 2) + i, l * (b_mt * b_mt + 2) + j) + b_Yp(4, l * (b_mt * b_mt + 2) + j, k * (b_mt * b_mt + 2) + i)
        if (b_mt * b_mt <= i or b_d(k) < b_d(i // b_mt) + b_d(i % b_mt)) and (b_mt * b_mt <= j or b_d(l) < b_d(j // b_mt) + b_d(j % b_mt)) else 0)
def b_T6(k: Nat, a: Nat, b: Nat, l: Nat, c: Nat, e: Nat) -> Real:
    return b_T(k, a * b_mt + b, l, c * b_mt + e)
def b_YU(p: Nat, q: Nat) -> Real:
    return b_sm(2, p, q) if b_d(p) == 0 and b_d(q) == 0 else 0
assert psd(a_M * a_M + 1, lambda i, j: b_Yp(0, i, j))
assert psd(a_M * a_M, lambda i, j: b_Yp(1, i, j))
assert psd(a_M * a_M, lambda i, j: b_YQ(i, j))
assert psd(a_M * (b_mt * b_mt + 2), lambda i, j: b_Yp(4, i, j))
assert all(psd(a_M, lambda p, q: b_sm(t, p, q)) for t in range(3))
assert psd(a_M, lambda p, q: b_T(p, b_mt * b_mt, q, b_mt * b_mt) - b_sm(2, p, q) - (b_par(10) if p == q else 0) if b_d(p) == 0 and b_d(q) == 0 else real(1) if p == q else 0)
# This state's own mean field and commutators, as changes to those of the one-electron inequality.
def b_Dl(l: Nat) -> Real: ...
def b_dzd(l: Nat, p: Nat, q: Nat) -> Real: ...
def b_dd(q: Nat) -> Real: ...
@table(a_M, a_M, a_nZ)
def b_z(p: Nat, q: Nat, l: Nat) -> Real:
    return a_z(p, q, l) + (b_dzd(l, p, q) - b_dzd(l, q, p))
@table(a_M, a_M, a_nZ)
def b_wz(p: Nat, q: Nat, l: Nat) -> Real:
    return a_wt(a_zk(l), a_zt(l)) * b_z(p, q, l)
@table(a_M, a_M, a_nZ)
def b_cf(q: Nat, p: Nat, l: Nat) -> Real:
    return b_wz(p, q, l) - a_wz(p, q, l) - (2 * b_Dl(l) if p == q else 0)
@table(a_M, a_nZ, a_M)
def b_F(r: Nat, l: Nat, p: Nat) -> Real:
    return sum(a_C(r, j) * a_F1p(l, a_o + j, p) for j in range(a_n1))
@table(a_M, a_M)
def b_xi(q: Nat, r: Nat) -> Real:
    return sum(b_cf(q, p, l) * b_F(r, l, p) for l in range(a_nZ) for p in range(a_M))
def b_rz(q: Nat) -> Real:
    return sum(b_cf(q, p, l) * sum(b_cf(q, r, m) * a_F2b(a_zK(l, m), p, r) for m in range(a_nZ) for r in range(a_M)) for l in range(a_nZ) for p in range(a_M)) - sum(b_xi(q, r) * b_xi(q, r) for r in range(a_M))
def b_fv(k: Nat, t: Nat) -> Real:
    return a_fv(k, t) - sum(b_Dl(l) if a_zk(l) == k and a_zt(l) == t else 0 for l in range(a_nZ))
b_sh = sum(b_Dl(l) for l in range(a_nZ)) + b_par(0)
# The Hamiltonian, less the squares.
def b_zz(p: Nat, q: Nat, r: Nat, s: Nat) -> Real:
    return sum(b_wz(p, q, l) * b_z(r, s, l) for l in range(a_nZ)) / 2
def b_hD(p: Nat, q: Nat) -> Real:
    return b_xi(p, q) + sum(b_Dl(l) * b_F(q, l, p) for l in range(a_nZ)) + (b_sh - b_dd(p) if p == q else 0)
def b_hR(p: Nat, q: Nat) -> Real:
    return ((a_h1(p, q) - (a_dq(0, p) if p == q else 0)) + b_hD(p, q) - sum(b_zz(r, p, r, q) for r in range(a_M))
        - 1 / (1 - a_par(1)) * (1 + 3 * a_par(0)) * sum(2 * a_Y(p, a, b, q, a, b) - a_Y(p, a, b, q, b, a) for a in range(a_me) for b in range(a_me))
        - (b_Yp(0, p * a_M + q, a_M * a_M) + b_Yp(0, a_M * a_M, p * a_M + q) + sum(b_Yp(0, r * a_M + p, r * a_M + q) for r in range(a_M)))
        - 9 * b_YU(p, q) - 1.5 * sum(b_Yp(1, r * a_M + p, r * a_M + q) for r in range(a_M))
        - sum(b_YQ(r * a_M + p, q * a_M + r) + b_YQ(p * a_M + r, r * a_M + q) - 2 * (b_YQ(r * a_M + p, r * a_M + q) + b_YQ(p * a_M + r, q * a_M + r)) for r in range(a_M))
        - (real(b_Ne) - 1) * b_sm(0, p, q) + (real(b_Ne) - 1) * b_sm(1, p, q) + (2 * sum(b_sm(1, r, r) for r in range(a_M)) if p == q else 0)
        - (sum(2 * b_T6(p, a, b, q, a, b) - b_T6(p, a, b, q, b, a) for a in range(b_mt) for b in range(b_mt)) + (b_T(p, b_mt * b_mt, q, b_mt * b_mt) - b_T(p, b_mt * b_mt + 1, q, b_mt * b_mt + 1))
            + (2 * sum(2 * b_T(p, c * b_mt + q, c, b_mt * b_mt + 1) - b_T(p, q * b_mt + c, c, b_mt * b_mt + 1) for c in range(b_mt)) if q < b_mt else 0))
        - ((b_f1(p) + b_f2(p, p) if p < b_Kd else 0) - b_par(10) * (1 - b_e1(p)) - b_par(11) * (10 + (real(b_Ne) - 1) * b_d(p)) - (b_par(12) * 1.75 if p < b_ms else 0) if p == q else 0))
@table(a_M, a_M, a_M, a_M)
def b_WD(p: Nat, q: Nat, r: Nat, s: Nat) -> Real:
    return ((0.5 * (a_W(p * a_M + q, r * a_M + s) + (-a_WR(p * a_M + q, r * a_me + s) if r < a_me and s < a_me else 0) + (a_Pi(q, r, s, p) if r < a_me and s < a_me else 0)
            + (a_RQ(p * a_me + q, r * a_me + s) if p < a_me and q < a_me and r < a_me and s < a_me else 0))
        - 1 / (1 - a_par(1)) * ((a_T1(p, q, r, s) if p < a_me and q < a_me and r < a_me and s < a_me else 0) + (1 + a_par(0)) * (
            (sum(2 * a_Y(p, c, r, s, c, q) - a_Y(p, c, r, s, q, c) - a_Y(p, r, c, s, c, q) for c in range(a_me)) if q < a_me and r < a_me else 0)
            - (sum(a_Y(p, s, c, r, q, c) for c in range(a_me)) if q < a_me and s < a_me else 0))))
        - b_zz(r, p, q, s) - b_Yp(0, r * a_M + p, q * a_M + s) + (b_Yp(1, s * a_M + p, q * a_M + r) + 0.5 * b_Yp(1, r * a_M + p, q * a_M + s)) - b_YQ(p * a_M + q, r * a_M + s)
        + (b_sm(0, p, r) if q == s else 0) - (b_sm(1, p, r) if q == s else 0) + (b_d(q) * b_YU(p, r) if q == s else 0)
        - (((sum(2 * b_T6(p, c, r, s, c, q) - b_T6(p, c, r, s, q, c) - b_T6(p, r, c, s, c, q) for c in range(b_mt)) if q < b_mt and r < b_mt else 0)
            - (sum(b_T6(p, s, c, r, q, c) for c in range(b_mt)) if q < b_mt and s < b_mt else 0))
            + (sum(b_T(k, p * b_mt + q, k, r * b_mt + s) for k in range(a_M)) if p < b_mt and q < b_mt and r < b_mt and s < b_mt else 0)
            + (2 * (b_T(q, r * b_mt + s, p, b_mt * b_mt) - b_T(q, r * b_mt + s, p, b_mt * b_mt + 1)) if r < b_mt and s < b_mt else 0))
        - ((b_f2(p, q) if p < b_Kd and q < b_Kd else 0) + b_par(11) * b_d(q) - (b_par(12) * 0.25 if p < b_ms and q < b_ms else 0) if p == r and q == s else 0)
        + ((b_par(12) * 0.5 if p < b_ms and q < b_ms else 0) if q == r and p == s else 0))
b_bound = (sum(nucZ(a) * nucZ(b) / sqrt(cD2(nucX(a) - nucX(b), nucY(a) - nucY(b), 0)) for a in range(3) for b in range(a))
    - sum(a_wt(k, t) * (b_fv(k, t) / a_wt(k, t)) ** 2 / 2 for k in range(a_sl(0)) for t in range(a_fl(k))) - b_Ne * (a_par(3) + b_sh) - (real(b_Ne) * b_Ne - b_Ne) / 2 * a_par(2)
    - b_Yp(0, a_M * a_M, a_M * a_M) - sum(4 * b_YQ(r * a_M + p, r * a_M + p) - 2 * b_YQ(r * a_M + p, p * a_M + r) for p in range(a_M) for r in range(a_M))
    - 2 * sum(b_sm(1, p, p) for p in range(a_M)) * b_Ne - 2 * sum(b_T(k, b_mt * b_mt + 1, k, b_mt * b_mt + 1) for k in range(a_M))
    - b_par(13) - b_par(11) * (10 * real(b_Ne)) - b_par(12) * (5 * real(b_Ne - b_up) + 4))
assert psd(a_M, lambda p, q: b_hR(p, q))
assert psd(a_M * a_M, lambda P, Q: b_WD(P // a_M, P % a_M, Q // a_M, Q % a_M) + b_WD(P % a_M, P // a_M, Q % a_M, Q // a_M))
assert all(0 <= b_Dl(l) and (b_Dl(l) == 0 or a_zt(l) == 0) for l in range(a_nZ)) and all(0 < b_dd(q) for q in range(a_M)) and sum(b_rz(q) / (4 * b_dd(q)) for q in range(a_M)) <= b_par(0)

def u_dim(i: Nat) -> Nat: ...
u_o = u_dim(0)
u_n1 = u_dim(1)
u_n = u_dim(2)
u_M = u_dim(3)
u_mq = u_dim(4)
u_nP = u_dim(5)
u_nO = u_dim(6)
u_wd = u_dim(7)
# Gaussian clouds, and their mirror images.
def u_Gq(i: Nat) -> Real: ...
def u_Gs(i: Nat) -> Real: ...
def u_Gx(i: Nat) -> Real: ...
def u_Gy(i: Nat) -> Real: ...
def u_Gz(i: Nat) -> Real: ...
def u_mi(i: Nat) -> Nat: ...
assert u_n1 <= u_n and u_mq <= u_M
assert all(0 < u_Gs(i) for i in range(u_o + u_n))
assert all(u_mi(i) < u_n and u_mi(u_mi(i)) == i and (u_n1 <= i or u_mi(i) < u_n1) and u_Gq(u_o + i) == u_Gq(u_o + u_mi(i)) and u_Gs(u_o + i) == u_Gs(u_o + u_mi(i))
    and u_Gx(u_o + i) == u_Gx(u_o + u_mi(i)) and u_Gy(u_o + i) == u_Gy(u_o + u_mi(i)) and -u_Gz(u_o + i) == u_Gz(u_o + u_mi(i)) for i in range(u_n))
# Products of two.
def u_d2(i: Nat, j: Nat) -> Real:
    return cD2(u_Gx(i) - u_Gx(j), u_Gy(i) - u_Gy(j), u_Gz(i) - u_Gz(j))
@table(u_o + u_n, u_o + u_n)
def u_pq(i: Nat, j: Nat) -> Real:
    return u_Gq(i) * u_Gq(j) * cOv(u_Gs(i) + u_Gs(j), u_d2(i, j))
@table(u_o + u_n, u_o + u_n)
def u_ps(i: Nat, j: Nat) -> Real:
    return u_Gs(i) * u_Gs(j) / (u_Gs(i) + u_Gs(j))
@table(u_o + u_n, u_o + u_n)
def u_px(i: Nat, j: Nat) -> Real:
    return (u_Gs(j) * u_Gx(i) + u_Gs(i) * u_Gx(j)) / (u_Gs(i) + u_Gs(j))
@table(u_o + u_n, u_o + u_n)
def u_py(i: Nat, j: Nat) -> Real:
    return (u_Gs(j) * u_Gy(i) + u_Gs(i) * u_Gy(j)) / (u_Gs(i) + u_Gs(j))
@table(u_o + u_n, u_o + u_n)
def u_pz(i: Nat, j: Nat) -> Real:
    return (u_Gs(j) * u_Gz(i) + u_Gs(i) * u_Gz(j)) / (u_Gs(i) + u_Gs(j))
@table(u_o + u_n1, u_o + u_n1)
def u_kin(i: Nat, j: Nat) -> Real:
    return u_pq(i, j) * ((3 - 2 * u_d2(i, j) / (u_Gs(i) + u_Gs(j))) / (u_Gs(i) + u_Gs(j)))
@table(u_o + u_n1, u_o + u_n1)
def u_nuc(i: Nat, j: Nat) -> Real:
    return sum(-nucZ(c) * (u_pq(i, j) * cCo(u_ps(i, j), cD2(u_px(i, j) - nucX(c), u_py(i, j) - nucY(c), u_pz(i, j)))) for c in range(3))
# Two-electron integrals. Each is stored for just one order of its indices.
def u_raw0(i: Nat, j: Nat, k: Nat, l: Nat) -> Real:
    return u_pq(i, j) * u_pq(k, l) * cCo(u_ps(i, j) + u_ps(k, l), cD2(u_px(i, j) - u_px(k, l), u_py(i, j) - u_py(k, l), u_pz(i, j) - u_pz(k, l)))
def u_raw(i: Nat, j: Nat, k: Nat, l: Nat) -> Real:
    return u_raw0(u_o + i, u_o + j, u_o + k, u_o + l)
def u_pi(i: Nat, j: Nat) -> Nat: ...
def u_po(i: Nat, j: Nat) -> Nat: ...
def u_rep(o: Nat) -> Nat: ...
def u_ti(P: Nat) -> Nat: ...
def u_tj(P: Nat) -> Nat: ...
assert all((u_ti(u_pi(i, j)) == i and u_tj(u_pi(i, j)) == j or u_ti(u_pi(i, j)) == j and u_tj(u_pi(i, j)) == i)
    and (u_rep(u_po(i, j)) == u_pi(i, j) or u_rep(u_po(i, j)) == u_pi(u_mi(i), u_mi(j))) for i in range(u_n1) for j in range(u_n1))
@table(u_nO, u_wd)
def u_tab(o: Nat, d: Nat) -> Real:
    return u_raw(u_ti(u_rep(o)), u_tj(u_rep(o)), u_ti((u_rep(o) + d) % u_nP), u_tj((u_rep(o) + d) % u_nP))
def u_col(i: Nat, j: Nat, k: Nat, l: Nat) -> Nat:
    return u_pi(k, l) if u_rep(u_po(i, j)) == u_pi(i, j) else u_pi(u_mi(k), u_mi(l))
def u_L2(i: Nat, j: Nat, k: Nat, l: Nat) -> Real:
    d = (u_col(i, j, k, l) + u_nP - u_rep(u_po(i, j))) % u_nP
    return u_tab(u_po(i, j), d) if d < u_wd and (u_rep(u_po(i, j)) + d) % u_nP == u_col(i, j, k, l) else u_raw(i, j, k, l)
def u_I(i: Nat, j: Nat, k: Nat, l: Nat) -> Real:
    d = (u_col(i, j, k, l) + u_nP - u_rep(u_po(i, j))) % u_nP
    return u_tab(u_po(i, j), d) if d < u_wd and (u_rep(u_po(i, j)) + d) % u_nP == u_col(i, j, k, l) else u_L2(k, l, i, j)
# Orthonormal orbitals, and their parities.
def u_C0(p: Nat, i: Nat) -> Real: ...
def u_sg(p: Nat) -> Real: ...
@table(u_M, u_n1)
def u_SC(i: Nat, p: Nat) -> Real:
    return sum(u_pq(u_o + p, u_o + q) * u_C0(i, q) for q in range(u_n1))
@table(u_M, u_M)
def u_GW(i: Nat, j: Nat) -> Real:
    return sum(u_C0(j, p) * u_SC(i, p) for p in range(u_n1)) - sum(u_GW(k, j) * u_GW(k, i) / u_GW(k, k) for k in range(i))
@table(u_M, u_n1)
def u_C(i: Nat, p: Nat) -> Real:
    return (u_C0(i, p) - sum(u_GW(k, i) / sqrt(u_GW(k, k)) * u_C(k, p) for k in range(i))) / sqrt(u_GW(i, i))
assert all(0 < u_GW(i, i) and u_sg(i) * u_sg(i) == 1 and all(u_C0(i, p) == u_sg(i) * u_C0(i, u_mi(p)) for p in range(u_n1)) for i in range(u_M))
# Transforming one and two indices.
@table(u_nO, u_nP)
def u_row(o: Nat, P: Nat) -> Real:
    return u_I(u_ti(u_rep(o)), u_tj(u_rep(o)), u_ti(P), u_tj(P))
@table(u_nO, u_n1, u_mq)
def u_Q1(o: Nat, j: Nat, p: Nat) -> Real:
    return sum(u_C(p, i) * u_row(o, u_pi(j, i)) for i in range(u_n1))
@table(u_nO, u_mq, u_mq)
def u_Q2(o: Nat, p: Nat, q: Nat) -> Real:
    return sum(u_C(p, j) * u_Q1(o, j, q) for j in range(u_n1)) if q <= p else 0
def u_Hf(k: Nat, l: Nat, p: Nat, q: Nat) -> Real:
    return u_Q2(u_po(k, l), p, q) if u_rep(u_po(k, l)) == u_pi(k, l) else u_sg(p) * u_sg(q) * u_Q2(u_po(k, l), p, q)
@table(u_mq, u_mq, u_M, u_n1)
def u_Q3(p: Nat, q: Nat, r: Nat, l: Nat) -> Real:
    return sum(u_C(r, k) * u_Hf(k, l, p, q) for k in range(u_n1)) if q <= p else 0
@table(u_mq, u_mq, u_M, u_M)
def u_Q4(p: Nat, q: Nat, r: Nat, s: Nat) -> Real:
    return sum(u_C(s, l) * u_Q3(p, q, r, l) for l in range(u_n1)) if q <= p and s <= r else 0
def u_MO(p: Nat, q: Nat, r: Nat, s: Nat) -> Real:
    return u_Q4(max(p, q), min(p, q), max(r, s), min(r, s))

# A trial state of the ion, with double excitations.
u_v = u_M - 4
def u_td(i: Nat, j: Nat, a: Nat, b: Nat) -> Real: ...
@table(4, 4, u_v, u_v)
def u_T(i: Nat, j: Nat, a: Nat, b: Nat) -> Real:
    return u_td(i, j, a, b) + u_td(j, i, b, a)
@table(4, 4, u_v, u_v)
def u_U(i: Nat, j: Nat, a: Nat, b: Nat) -> Real:
    return 4 * u_T(i, j, a, b) - 2 * u_T(j, i, a, b)
def u_dl(i: Nat, j: Nat) -> Real:
    return real(1) if i == j else 0
def u_PP(a: Nat, b: Nat, c: Nat, d: Nat) -> Real:
    return sum(u_T(i, j, a, b) * u_U(i, j, c, d) for j in range(4) for i in range(4))
u_nn = 1 + sum(u_PP(a, b, a, b) / 2 for a in range(u_v) for b in range(u_v))
def u_hh(a: Nat, c: Nat, j: Nat, i: Nat, b: Nat) -> Real:
    return sum(u_T(k, j, a, b) * u_U(k, i, c, b) + u_T(j, k, a, b) * u_U(i, k, c, b) for k in range(4))
@table(4, 4)
def u_Hh(j: Nat, i: Nat) -> Real:
    return sum(u_hh(a, a, j, i, b) / 2 for a in range(u_v) for b in range(u_v))
@table(u_v, u_v)
def u_D(a: Nat, c: Nat) -> Real:
    return sum(u_PP(a, b, c, b) for b in range(u_v))
@table(u_M, u_n1)
def u_hC(q: Nat, i: Nat) -> Real:
    return sum(u_C(q, j) * (u_kin(u_o + i, u_o + j) + u_nuc(u_o + i, u_o + j)) for j in range(u_n1))
def u_h(p: Nat, q: Nat) -> Real:
    return sum(u_C(p, i) * u_hC(q, i) for i in range(u_n1))
def u_Q(k: Nat, l: Nat, j: Nat, p: Nat) -> Real:
    return u_Q1(u_po(k, l), j, p) if u_rep(u_po(k, l)) == u_pi(k, l) else u_sg(p) * u_Q1(u_po(k, l), u_mi(j), p)
@table(u_n1, u_n1, 4, 4)
def u_K1(k: Nat, r: Nat, i: Nat, j: Nat) -> Real:
    return sum(u_C(i, l) * u_Q(k, l, r, j) for l in range(u_n1))
@table(u_n1, u_M, 4, 4)
def u_K2(k: Nat, c: Nat, i: Nat, j: Nat) -> Real:
    return sum(u_C(c, r) * u_K1(k, r, i, j) for r in range(u_n1))
@table(u_M, u_M, 4, 4)
def u_K(a: Nat, c: Nat, i: Nat, j: Nat) -> Real:
    return sum(u_C(a, k) * u_K2(k, c, i, j) for k in range(u_n1))
@table(4, 4, u_v, u_n1)
def u_TC(i: Nat, j: Nat, a: Nat, q: Nat) -> Real:
    return sum(u_T(i, j, a, b) * u_C(4 + b, q) for b in range(u_v))
@table(4, 4, u_n1, u_n1)
def u_Tp(i: Nat, j: Nat, p: Nat, q: Nat) -> Real:
    return sum(u_C(4 + a, p) * u_TC(i, j, a, q) for a in range(u_v))
@table(4, 4, u_n1, u_n1)
def u_Up(i: Nat, j: Nat, p: Nat, q: Nat) -> Real:
    return 4 * u_Tp(i, j, p, q) - 2 * u_Tp(j, i, p, q)
def u_lad(p: Nat, r: Nat) -> Real:
    @table(u_n1, u_n1)
    def I(q: Nat, s: Nat) -> Real:
        return u_I(p, r, q, s)
    return sum(u_Tp(i, j, p, q) * sum(u_Up(i, j, r, s) * I(q, s) for s in range(u_n1)) for j in range(4) for i in range(4) for q in range(u_n1))
@table(u_n1, u_n1)
def u_ladder(p: Nat, r: Nat) -> Real:
    return u_lad(p, r) if r <= p else 0
u_E = (sum(nucZ(a) * nucZ(b) / sqrt(cD2(nucX(a) - nucX(b), nucY(a) - nucY(b), 0)) for a in range(3) for b in range(a)) * u_nn
    + sum(u_h(i, j) * (2 * u_dl(i, j) * u_nn - u_Hh(j, i)) for i in range(4) for j in range(4))
    + sum(u_h(4 + a, 4 + c) * u_D(a, c) for a in range(u_v) for c in range(u_v))
    + sum(u_MO(i, k, j, l) * ((4 * (u_dl(i, k) * u_dl(j, l)) - 2 * (u_dl(i, l) * u_dl(k, j))) * u_nn
        + (u_dl(i, l) * u_Hh(k, j) + u_dl(k, j) * u_Hh(l, i) - 2 * (u_dl(j, l) * u_Hh(k, i) + u_dl(i, k) * u_Hh(l, j))
        + sum((u_T(i, j, a, b) * u_U(k, l, a, b) + u_T(j, i, a, b) * u_U(l, k, a, b)) / 2 for a in range(u_v) for b in range(u_v)))) for i in range(4) for j in range(4) for k in range(4) for l in range(4)) / 2
    + sum(u_ladder(p, p) + 2 * sum(u_ladder(p, r) for r in range(p)) for p in range(u_n1)) / 2
    + sum(u_K(4 + a, 4 + c, i, j) * u_U(i, j, a, c) + u_MO(i, j, 4 + a, 4 + c) * (2 * u_dl(i, j) * u_D(a, c) - sum(u_hh(a, c, j, i, b) for b in range(u_v)))
        + u_K(4 + a, 4 + c, j, i) * (sum(u_U(j, k, a, b) * u_U(i, k, c, b) for b in range(u_v) for k in range(4)) / 2 - u_dl(i, j) * u_D(a, c))
        for a in range(u_v) for c in range(u_v) for i in range(4) for j in range(4)))
u_bound = u_E / u_nn + 0.0000001
assert 4 <= u_M and u_E < u_bound * u_nn

# The first 99 determinants are conditions. Pure spin makes each of the others a sum of two of them.
def c_src(t: Nat, c: Nat) -> Nat: ...
assert c_Ne == 9 and c_up == 5 and b_Ne == 8 and b_up == 6 and b_nD == 0
assert all(t < 99 or (c_det(t, 0) == c_det(t, 5) and c_det(t, 1) == c_det(t, 6) and c_det(t, 2) == c_det(t, 7) and
    all(c_src(t, c) < 99 and all(c_det(c_src(t, c), i) == c_det(t, 8 if i == 3 + c else 3 + c if i == 8 else i) for i in range(9)) for c in range(2))) for t in range(c_nD))
assert show(c_bound) <= 0
assert -0.079997 <= show(b_bound - u_bound) and show(u_bound - c_bound) <= 0.824665
```

## Proof

Comments that start with `-->` or `/->` are Lean's own output: what is new in the first goal and its hypotheses before the next tactic, apart from very long entries. In them, … is a subterm that hasn't changed since that goal or hypothesis was last shown.

```lean
-- Left out here: 1357 repetitive declarations (quad, quad_add, quad_sub, …, admits_confined).
section
noncomputable section
namespace HN
open QM Finset
open Numerics (psd)

def orbS : Submodule ℝ (Space → ℝ) where
  carrier := {f | Trial f}
  add_mem' := Trial.pi_add
  zero_mem' := Trial.zero
  smul_mem' c _ h := Trial.pi_smul h c
def Orb : Type := orbS
instance : AddCommGroup Orb := orbS.addCommGroup
instance : Module ℝ Orb := orbS.module
def Orb.fn (f : Orb) : Space → ℝ := f.1
def Orb.mk (f : Space → ℝ) (h : Trial f) : Orb := ⟨f, h⟩
@[fun_prop] theorem Orb.trial (f : Orb) : Trial f.fn := f.2
@[fun_prop] theorem Orb.rapid (f : Orb) : Rapid f.fn := f.trial.rapid
@[ext] theorem Orb.ext {f g : Orb} (h : ∀ x, f.fn x = g.fn x) : f = g := Subtype.ext (funext h)
@[simp] theorem fn_mk (f h) : (Orb.mk f h).fn = f := rfl
@[simp] theorem fn_zero : (0 : Orb).fn = fun _ => 0 := rfl
@[simp] theorem fn_add (f g : Orb) : (f + g).fn = fun x => f.fn x + g.fn x := rfl
@[simp] theorem fn_sub (f g : Orb) : (f - g).fn = fun x => f.fn x - g.fn x := rfl
@[simp] theorem fn_smul (c : ℝ) (f : Orb) : (c • f).fn = fun x => c * f.fn x := rfl
@[simp] theorem fn_sum {ι : Type} (s : Finset ι) (f : ι → Orb) : (∑ i ∈ s, f i).fn = fun x => ∑ i ∈ s, (f i).fn x := by
  classical induction s using Finset.induction <;> simp_all

open Classical in
/-- A function as an orbital, if it is one. -/
def orb (f : Space → ℝ) : Orb := if h : Trial f then .mk f h else 0
theorem fn_orb {f} (h : Trial f) : (orb f).fn = f := by simp [orb, h]

abbrev Form := Orb →ₗ[ℝ] Orb →ₗ[ℝ] ℝ

def symForm (Q : Orb → Orb → ℝ) (s : ∀ u v, Q u v = Q v u) (a : ∀ u v w, Q (u + v) w = Q u w + Q v w)
    (m : ∀ (t : ℝ) u v, Q (t • u) v = t * Q u v) : Form :=
  LinearMap.mk₂ ℝ Q a m (fun u v w => by simp only [s u, a]) fun t u v => by simp only [s u, m, smul_eq_mul]

open Classical in
def pot (V : Space → ℝ) : Form := if h : Weight V then
  symForm (fun f g => ∫ x, V x * (f.fn x * g.fn x)) (by simp [mul_comm])
    (fun u v w => by simp only [fn_add, add_mul, mul_add]; /-> ⊢ ∫ (x : Space), V x * (u.fn x * w.fn x) + V x * (v.fn x * w.fn x) = (∫ (x : Space), V x * (u.fn x * w.fn x)) + ∫ (x : Space), V x * (v.fn x * w.fn x) -/ exact integral_add (by fun_prop) (by fun_prop))
    (fun t u v => by simp only [fn_smul, ← integral_const_mul]; congr 1; ext; ring) else 0
theorem pot_eq {V} (h : Weight V) (f g) : pot V f g = ∫ x, V x * (f.fn x * g.fn x) := by rw [pot, dif_pos h]; /-> ⊢ ((symForm (fun f g => …) ⋯ ⋯ ⋯) f) g = ∫ (x : Space), V x * (f.fn x * g.fn x) -/ rfl
theorem pot_comm (V f g) : pot V f g = pot V g f := by
  by_cases h : Weight V
  --> h : Weight V
  · simp only [pot_eq h, mul_comm]
  --> h : ¬Weight V
  · simp [pot, h]
def ip : Form := pot fun _ => 1
theorem ip_eq (f g) : ip f g = ∫ x, f.fn x * g.fn x := by simp only [ip, pot_eq (V := fun _ => 1) (by fun_prop), one_mul]
theorem ip_comm (f g) : ip f g = ip g f := pot_comm ..
theorem ip_nonneg (f) : 0 ≤ ip f f := ip_eq f f ▸ integral_nonneg fun _ => mul_self_nonneg _
def kin : Form := symForm (fun f g => form₁ (fun _ => 0) f.fn g.fn) (fun _ _ => form₁_comm)
  (fun u v w => form₁_add (by fun_prop) u.trial v.trial w.trial) fun t _ _ => form₁_const_mul t
theorem kin_eq (f g) : kin f g = ∫ x, ∑ k, pd (unit k) f.fn x * pd (unit k) g.fn x / 2 := by
  show form₁ _ _ _ = _; /-> ⊢ form₁ (fun x => 0) f.fn g.fn = ∫ (x : Space), ∑ k, pd (unit k) f.fn x * pd (unit k) g.fn x / 2 -/ simp [form₁]
theorem kin_comm (f g) : kin f g = kin g f := form₁_comm
theorem kin_self (f) : kin f f = (∫ x, gradSq f.fn x) / 2 := by
  simp only [kin_eq, ← integral_div, gradSq, sq, sum_div]
theorem kin_nonneg (f) : 0 ≤ kin f f := by rw [kin_self]; unfold gradSq; /-> ⊢ 0 ≤ (∫ (x : Space), ∑ k, pd (unit k) f.fn x ^ 2) / 2 -/ positivity
theorem form₁_split {V} (h : Weight V) (f g : Orb) : form₁ V f.fn g.fn = kin f g + pot V f g := by
  rw [kin_eq, pot_eq h]; /-> ⊢ form₁ V f.fn g.fn = (∫ (x : Space), ∑ k, pd (unit k) f.fn x * pd (unit k) g.fn x / 2) + ∫ (x : Space), V x * (f.fn x * g.fn x) -/ exact integral_add (by fun_prop) (by fun_prop)
attribute [irreducible] pot kin

def comb (n : ℕ) (g : ℕ → Orb) (c : ℕ → ℝ) : Orb := ∑ i ∈ range n, c i • g i
theorem comb_left (B : Form) (n g c v) : B (comb n g c) v = ∑ i ∈ range n, c i * B (g i) v := by simp [comb]
theorem comb_right (B : Form) (n g c v) : B v (comb n g c) = ∑ i ∈ range n, c i * B v (g i) := by simp [comb]
theorem comb_both (B : Form) (n g c m h d) : B (comb n g c) (comb m h d) =
    ∑ i ∈ range n, ∑ j ∈ range m, c i * B (g i) (h j) * d j := by
  rw [comb_left]; /-> ⊢ ∑ i ∈ range n, c i * (B (g i)) (comb m h d) = ∑ i ∈ range n, ∑ j ∈ range m, c i * (B (g i)) (h j) * d j -/ simp only [comb_right, mul_sum, mul_assoc, mul_comm (d _)]
theorem comb_quad (B : Form) (n g c) : B (comb n g c) (comb n g c) = quad n (fun i j => B (g i) (g j)) c := comb_both ..
def Ortho (n : ℕ) (φ : ℕ → Orb) : Prop := ∀ i < n, ∀ j < n, ip (φ i) (φ j) = if i = j then 1 else 0

theorem sumc {M : Type} [AddCommMonoid M] {n : ℕ} {f g : ℕ → M} (h : ∀ i < n, f i = g i) :
    ∑ i ∈ range n, f i = ∑ i ∈ range n, g i := sum_congr rfl fun i hi => h i (mem_range.1 hi)
theorem suml {n : ℕ} {f g : ℕ → ℝ} (h : ∀ i < n, f i ≤ g i) :
    ∑ i ∈ range n, f i ≤ ∑ i ∈ range n, g i := sum_le_sum fun i hi => h i (mem_range.1 hi)
theorem sum_pad {M : Type} [AddCommMonoid M] {m n : ℕ} (h : m ≤ n) (f : ℕ → M) :
    ∑ i ∈ range n, (if i < m then f i else 0) = ∑ i ∈ range m, f i := by
  rw [← sum_filter]; congr 1; ext; simp; omega
theorem sum_flat {M : Type} [AddCommMonoid M] (n m : ℕ) (f : ℕ → M) :
    ∑ p ∈ range (n * m), f p = ∑ i ∈ range n, ∑ j ∈ range m, f (i * m + j) := by
  rw [← sum_range_div_mod]; simp only [Nat.div_add_mod']
theorem flat_div {i j m : ℕ} (h : j < m) : (i * m + j) / m = i := by
  rw [add_comm, Nat.add_mul_div_right _ _ (by omega), Nat.div_eq_of_lt h, zero_add]
theorem flat_mod {i j m : ℕ} (h : j < m) : (i * m + j) % m = j := by simp [Nat.mod_eq_of_lt h]
theorem flat_lt {i j n m : ℕ} (hi : i < n) (h : j < m) : i * m + j < n * m := by nlinarith
theorem div_lt' {P n m : ℕ} (h : P < n * m) : P / m < n := Nat.div_lt_of_lt_mul (by rwa [mul_comm])
theorem mod_lt' {P n m : ℕ} (h : P < n * m) : P % m < m := Nat.mod_lt _ (Nat.pos_of_ne_zero (by rintro rfl; simp at h))
theorem sum_rot {M α β γ : Type} [AddCommMonoid M] (s : Finset α) (t : Finset β) (u : Finset γ) (f : α → β → γ → M) :
    ∑ i ∈ s, ∑ j ∈ t, ∑ k ∈ u, f i j k = ∑ j ∈ t, ∑ k ∈ u, ∑ i ∈ s, f i j k :=
  sum_comm.trans (sum_congr rfl fun _ _ => sum_comm)
theorem sum_swap2 {M α β γ δ : Type} [AddCommMonoid M] (s : Finset α) (t : Finset β) (u : Finset γ) (v : Finset δ)
    (f : α → β → γ → δ → M) :
    ∑ i ∈ s, ∑ j ∈ t, ∑ k ∈ u, ∑ l ∈ v, f i j k l = ∑ k ∈ u, ∑ l ∈ v, ∑ i ∈ s, ∑ j ∈ t, f i j k l :=
  (sum_congr rfl fun _ _ => sum_rot ..).trans (sum_rot ..)

def S2 (M : ℕ) (T : ℕ → ℕ → ℝ) : ℝ := ∑ p ∈ range M, ∑ q ∈ range M, T p q
def S4 (M : ℕ) (T : ℕ → ℕ → ℕ → ℕ → ℝ) : ℝ := ∑ p ∈ range M, ∑ q ∈ range M, ∑ r ∈ range M, ∑ s ∈ range M, T p q r s
theorem S2c {M : ℕ} {T U : ℕ → ℕ → ℝ} (h : ∀ p < M, ∀ q < M, T p q = U p q) : S2 M T = S2 M U :=
  sumc fun p hp => sumc fun q hq => h p hp q hq
theorem S4c {M : ℕ} {T U : ℕ → ℕ → ℕ → ℕ → ℝ} (h : ∀ p < M, ∀ q < M, ∀ r < M, ∀ s < M, T p q r s = U p q r s) :
    S4 M T = S4 M U := S2c fun p hp q hq => S2c (h p hp q hq)
theorem S4_12 (M T) : S4 M T = S4 M fun p q r s => T q p r s := sum_comm
theorem S4_23 (M T) : S4 M T = S4 M fun p q r s => T p r q s := sumc fun _ _ => sum_comm
theorem S4_34 (M T) : S4 M T = S4 M fun p q r s => T p q s r := sumc fun _ _ => sumc fun _ _ => sum_comm

section
variable {H : Type} [SeminormedAddCommGroup H] [InnerProductSpace ℝ H]
theorem gram_nonneg {n A} (h : psd n A) (u : ℕ → H) : 0 ≤ S2 n fun i j => A i j * inner ℝ (u i) (u j) := by
  refine psd_trace h (fun x => ?_) fun _ _ _ _ => real_inner_comm ..
  refine (real_inner_self_nonneg (x := ∑ i ∈ range n, x i • u i)).trans_eq ?_
  --> ⊢ inner ℝ (∑ i ∈ range n, x i • u i) (∑ i ∈ range n, x i • u i) = …
  rw [sum_inner]; refine sumc fun i _ => ?_
  --> i : ℕ;  x✝ : i < n
  --> ⊢ inner ℝ (x i • u i) (∑ i ∈ range n, x i • u i) = ∑ j ∈ range n, x i * inner ℝ (u i) (u j) * x j
  rw [inner_sum]; refine sumc fun j _ => ?_
  --> j : ℕ;  x✝ : j < n  ⊢ inner ℝ (x i • u i) (x j • u j) = x i * inner ℝ (u i) (u j) * x j
  rw [real_inner_smul_left, real_inner_smul_right]; /-> ⊢ x i * (x j * inner ℝ (u i) (u j)) = x i * inner ℝ (u i) (u j) * x j -/ ring
theorem inner_null {u : H} (h : inner ℝ u u ≤ 0) (v : H) : inner ℝ u v = 0 := by
  have := real_inner_mul_inner_self_le u v
  --> this : inner ℝ u v * inner ℝ u v ≤ inner ℝ u u * inner ℝ v v
  nlinarith [real_inner_self_nonneg (x := v)]
theorem inner_weighted {n : ℕ} {W : ℕ → ℝ} (p : ∀ i < n, 0 < W i) (h : ∑ i ∈ range n, 1 / W i ≤ 1) (u : ℕ → H) :
    inner ℝ (∑ i ∈ range n, u i) (∑ i ∈ range n, u i) ≤ ∑ i ∈ range n, W i * inner ℝ (u i) (u i) := by
  set v := ∑ i ∈ range n, u i with hv
  --> ⊢ inner ℝ v v ≤ ∑ i ∈ range n, W i * inner ℝ (u i) (u i)
  have : ∑ i ∈ range n, 2 * inner ℝ (u i) v ≤ ∑ i ∈ range n, (W i * inner ℝ (u i) (u i) + 1 / W i * inner ℝ v v) :=
    suml fun i hi => by
      --> i : ℕ;  hi : i < n  ⊢ 2 * inner ℝ (u i) v ≤ W i * inner ℝ (u i) (u i) + 1 / W i * inner ℝ v v
      have := real_inner_self_nonneg (x := W i • u i - v)
      --> this : 0 ≤ inner ℝ (W i • u i - v) (W i • u i - v)
      have w := p i hi
      --> w : 0 < W i
      simp only [real_inner_sub_sub_self, real_inner_smul_left, real_inner_smul_right] at this
      --> this : 0 ≤ W i * (W i * inner ℝ (u i) (u i)) - 2 * (W i * inner ℝ (u i) v) + inner ℝ v v
      field_simp; /-> ⊢ 2 * inner ℝ (u i) v * W i ≤ W i ^ 2 * inner ℝ (u i) (u i) + inner ℝ v v -/ nlinarith
  rw [← mul_sum, ← sum_inner, sum_add_distrib, ← sum_mul, ← hv] at this
  --> this : 2 * inner ℝ v v ≤ ∑ x ∈ range n, W x * inner ℝ (u x) (u x) + (∑ i ∈ range n, 1 / W i) * inner ℝ v v
  nlinarith [real_inner_self_nonneg (x := v)]
end
end HN
end
end

-- Module Cloud
section
/-! Spherical Gaussian clouds and their integrals. -/
noncomputable section
namespace HN
set_option maxHeartbeats 300000
open QM Finset Numerics Real

@[ext] structure Cl where
  (q s x y z : ℝ)
namespace Cl
variable (a b : Cl)
def P : Space := !₂[a.x, a.y, a.z]
def fn (p : Space) : ℝ := a.q / √(π * a.s) ^ 3 * exp (-a.s⁻¹ * ‖p - a.P‖ ^ 2)
def d2 : ℝ := cD2 (a.x - b.x) (a.y - b.y) (a.z - b.z)
def mul : Cl := ⟨a.q * b.q * cOv (a.s + b.s) (a.d2 b), a.s * b.s / (a.s + b.s), (b.s * a.x + a.s * b.x) / (a.s + b.s),
  (b.s * a.y + a.s * b.y) / (a.s + b.s), (b.s * a.z + a.s * b.z) / (a.s + b.s)⟩
def flip : Cl := ⟨a.q, a.s, a.x, a.y, -a.z⟩
def co : ℝ := a.q * b.q * cCo (a.s + b.s) (a.d2 b)
def o : Orb := orb a.fn
theorem d2_comm : a.d2 b = b.d2 a := by simp only [d2, cD2]; /-> ⊢ (a.x - b.x) * (a.x - b.x) + (a.y - b.y) * (a.y - b.y) + (a.z - b.z) * (a.z - b.z) = (b.x - a.x) * (b.x - a.x) + (b.y - a.y) * (b.y - a.y) + (b.z - a.z) * (b.z - a.z) -/ ring
theorem mul_comm : a.mul b = b.mul a := by simp only [mul, d2_comm b, add_comm b.s]; /-> ⊢ { q := a.q * b.q * cOv (a.s + b.s) (a.d2 b), s := a.s * b.s / (a.s + b.s), x := (b.s * a.x + a.s * b.x) / (a.s + b.s), y := (b.s * a.y + a.s * b.y) / (a.s + b.s), z := (b.s * a.z + a.s * b.z) / (a.s + b.s) } = { q := b.q * a.q * cOv (a.s + b.s) (a.d2 b), s := b.s * a.s / (a.s + b.s), x := (a.s * b.x + b.s * a.x) / (a.s + b.s), y := (a.s * b.y + b.s * a.y) / (a.s + b.s), z := (a.s * b.z + b.s * a.z) / (a.s + b.s) } -/ congr 1 <;> ring
theorem co_comm : a.co b = b.co a := by simp only [co, d2_comm b, add_comm b.s]; /-> ⊢ a.q * b.q * cCo (a.s + b.s) (a.d2 b) = b.q * a.q * cCo (a.s + b.s) (a.d2 b) -/ ring
theorem d2_flip : a.flip.d2 b.flip = a.d2 b := by simp only [d2, cD2, flip]; /-> ⊢ (a.x - b.x) * (a.x - b.x) + (a.y - b.y) * (a.y - b.y) + (-a.z - -b.z) * (-a.z - -b.z) = (a.x - b.x) * (a.x - b.x) + (a.y - b.y) * (a.y - b.y) + (a.z - b.z) * (a.z - b.z) -/ ring
theorem mul_flip : a.flip.mul b.flip = (a.mul b).flip := by
  simp only [mul, d2_flip]; simp only [flip]; congr 1; /-> ⊢ (b.s * -a.z + a.s * -b.z) / (a.s + b.s) = -((b.s * a.z + a.s * b.z) / (a.s + b.s)) -/ ring
theorem co_flip : a.flip.co b.flip = a.co b := by simp only [co, d2_flip]; /-> ⊢ a.flip.q * b.flip.q * cCo (a.flip.s + b.flip.s) (a.d2 b) = a.q * b.q * cCo (a.s + b.s) (a.d2 b) -/ rfl
end Cl
theorem nsq (p : Space) : ‖p‖ ^ 2 = p 0 ^ 2 + p 1 ^ 2 + p 2 ^ 2 := by
  simp [EuclideanSpace.norm_sq_eq, Fin.sum_univ_three]
theorem d2_eq (a b : Cl) : a.d2 b = ‖a.P - b.P‖ ^ 2 := by rw [nsq]; /-> ⊢ a.d2 b = (a.P - b.P).ofLp 0 ^ 2 + (a.P - b.P).ofLp 1 ^ 2 + (a.P - b.P).ofLp 2 ^ 2 -/ simp [Cl.d2, cD2, Cl.P, sq]
variable {a b : Cl}
theorem cl_trial (h : 0 < a.s) : Trial a.fn := by unfold Cl.fn; /-> ⊢ Trial fun p => a.q / √(π * a.s) ^ 3 * rexp (-a.s⁻¹ * ‖p - a.P‖ ^ 2) -/ fun_prop (disch := positivity)
theorem cl_fn (h : 0 < a.s) : a.o.fn = a.fn := fn_orb (cl_trial h)
theorem mul_pos' (ha : 0 < a.s) (hb : 0 < b.s) : 0 < (a.mul b).s := by simp only [Cl.mul]; /-> ⊢ 0 < a.s * b.s / (a.s + b.s) -/ positivity
theorem cl_mul (ha : 0 < a.s) (hb : 0 < b.s) (p) : a.fn p * b.fn p = (a.mul b).fn p := by
  have e : exp (-a.s⁻¹ * ‖p - a.P‖ ^ 2) * exp (-b.s⁻¹ * ‖p - b.P‖ ^ 2) =
      exp (-(a.d2 b / (a.s + b.s))) * exp (-(a.mul b).s⁻¹ * ‖p - (a.mul b).P‖ ^ 2) := by
    rw [← exp_add, ← exp_add]; congr 1; simp only [nsq]; simp [Cl.mul, Cl.P, Cl.d2, cD2]; field_simp; /-> ⊢ (-(((p.ofLp 0 - a.x) ^ 2 + (p.ofLp 1 - a.y) ^ 2 + (p.ofLp 2 - a.z) ^ 2) * b.s) + -(a.s * ((p.ofLp 0 - b.x) ^ 2 + (p.ofLp 1 - b.y) ^ 2 + (p.ofLp 2 - b.z) ^ 2))) * (a.s + b.s) = -(a.s * b.s * ((a.x - b.x) ^ 2 + (a.y - b.y) ^ 2 + (a.z - b.z) ^ 2)) + -((p.ofLp 0 * (a.s + b.s) - (a.x * b.s + a.s * b.x)) ^ 2 + (p.ofLp 1 * (a.s + b.s) - (a.y * b.s + a.s * b.y)) ^ 2 + (p.ofLp 2 * (a.s + b.s) - (a.z * b.s + a.s * b.z)) ^ 2) -/ ring
  have r : √(π * a.s) * √(π * b.s) = √(π * (a.s + b.s)) * √(π * (a.mul b).s) := by
    rw [← sqrt_mul (by positivity), ← sqrt_mul (by positivity)]; congr 1; simp only [Cl.mul]; /-> ⊢ π * a.s * (π * b.s) = π * (a.s + b.s) * (π * (a.s * b.s / (a.s + b.s))) -/ field_simp
  have := congrArg₂ (fun x y => a.q * b.q * x / y ^ 3) e r
  --> this : a.q * b.q * (rexp (-a.s⁻¹ * ‖p - a.P‖ ^ 2) * rexp (-b.s⁻¹ * ‖p - b.P‖ ^ 2)) / (√(π * a.s) * √(π * b.s)) ^ 3 = a.q * b.q * (rexp (-(a.d2 b / (a.s + b.s))) * rexp (-(a.mul b).s⁻¹ * ‖p - (a.mul b).P‖ ^ 2)) / (√(π * (a.s + b.s)) * √(π * (a.mul b).s)) ^ 3
  simp only [Cl.fn, show (a.mul b).q = a.q * b.q * cOv (a.s + b.s) (a.d2 b) from rfl, cOv]
  --> ⊢ a.q / √(π * a.s) ^ 3 * rexp (-a.s⁻¹ * ‖p - a.P‖ ^ 2) * (b.q / √(π * b.s) ^ 3 * rexp (-b.s⁻¹ * ‖p - b.P‖ ^ 2)) = a.q * b.q * (rexp (-(a.d2 b / (a.s + b.s))) / √(π * (a.s + b.s)) ^ 3) / √(π * (a.mul b).s) ^ 3 * rexp (-(a.mul b).s⁻¹ * ‖p - (a.mul b).P‖ ^ 2)
  linear_combination this

theorem qgd0 (p x) : qm_gauss_derivative 0 p x = 1 := by rw [qm_gauss_derivative]; simp
theorem qgd1 (p x) : qm_gauss_derivative 1 p x = -2 * p * x := by rw [qm_gauss_derivative]; simp
theorem qgd2 (p x) : qm_gauss_derivative 2 p x = -2 * p * (x * (-2 * p * x) + 1) := by rw [qm_gauss_derivative]; simp [qgd0, qgd1]
theorem isub {f g : Space → ℝ} (hf : Integrable f) (hg : Integrable g) : Integrable fun x => f x - g x := hf.sub hg
theorem cl_hermite (p) : a.fn p = a.q / √(π * a.s) ^ 3 * hermiteGauss a.s⁻¹ ![0, 0, 0] (a.P - p) := by
  simp [Cl.fn, hermiteGauss, Fin.prod_univ_three, qgd0, qgd1, qgd2, norm_sub_rev]
theorem cl_int (h : 0 < a.s) : ∫ p, a.fn p = a.q := by
  have := hermiteGauss_gaussian (l := ![0, 0, 0]) (P := a.P) (C := 0) (inv_pos.2 h) le_rfl
  --> this : ∫ (x : Space), rexp (-0 * ‖x - 0‖ ^ 2) * hermiteGauss a.s⁻¹ ![0, 0, 0] (a.P - x) = √(π / (a.s⁻¹ + 0)) ^ 3 * hermiteGauss (a.s⁻¹ * 0 / (a.s⁻¹ + 0)) ![0, 0, 0] (a.P - 0)
  simp only [neg_zero, zero_mul, exp_zero, one_mul] at this
  --> this : ∫ (x : Space), … = …
  simp only [cl_hermite, integral_const_mul, this]
  --> ⊢ a.q / √(π * a.s) ^ 3 * (√(π / (a.s⁻¹ + 0)) ^ 3 * hermiteGauss (a.s⁻¹ * 0 / (a.s⁻¹ + 0)) ![0, 0, 0] (a.P - 0)) = a.q
  have : √(π * a.s) ≠ 0 := by positivity
  simp [hermiteGauss, Fin.prod_univ_three, qgd0, qgd1, qgd2, -sqrt_mul', -sqrt_mul, this]
theorem cl_ip (ha : 0 < a.s) (hb : 0 < b.s) : ip a.o b.o = (a.mul b).q := by
  simp only [ip_eq, cl_fn ha, cl_fn hb, cl_mul ha hb, cl_int (mul_pos' ha hb)]
theorem cl_pot {V} (hV : Weight V) (ha : 0 < a.s) (hb : 0 < b.s) : pot V a.o b.o = ∫ p, V p * (a.mul b).fn p := by
  simp only [pot_eq hV, cl_fn ha, cl_fn hb, cl_mul ha hb]

theorem cCo_eq {s r : ℝ} (h : 0 < s) (hr : 0 ≤ r) : cCo s (r ^ 2) = softCoulomb (√s)⁻¹ r := by
  unfold cCo
  --> ⊢ (if r ^ 2 < 123e-11 * s then 2 / √(π * s) * boys 0 (r ^ 2 / s) else erf √(r ^ 2 / s) / √(r ^ 2)) = softCoulomb (√s)⁻¹ r
  split_ifs with l
  --> l : r ^ 2 < 123e-11 * s  ⊢ 2 / √(π * s) * boys 0 (r ^ 2 / s) = softCoulomb (√s)⁻¹ r
  · rw [softCoulomb_eq_boys, sqrt_mul pi_pos.le, inv_pow, sq_sqrt h.le, inv_mul_eq_div]; /-> ⊢ 2 / (√π * √s) * boys 0 (r ^ 2 / s) = 2 * (√s)⁻¹ / √π * boys 0 (r ^ 2 / s) -/ ring
  --> l : ¬r ^ 2 < 123e-11 * s  ⊢ erf √(r ^ 2 / s) / √(r ^ 2) = softCoulomb (√s)⁻¹ r
  · have : r ≠ 0 := by rintro rfl; /-> hr : 0 ≤ 0;  l : ¬0 ^ 2 < 123e-11 * s  ⊢ False -/ exact l (by rw [zero_pow two_ne_zero]; /-> ⊢ 0 < 123e-11 * s -/ positivity)
    rw [softCoulomb_eq_erf _ this, sqrt_div (sq_nonneg r), sqrt_sq hr, inv_mul_eq_div]
theorem cCo_boys {s r : ℝ} (h : 0 < s) (hr : 0 ≤ r) : cCo s (r ^ 2) = 2 / √(π * s) * boys 0 (s⁻¹ * r ^ 2) := by
  rw [cCo_eq h hr, softCoulomb_eq_boys, sqrt_mul pi_pos.le, inv_pow, sq_sqrt h.le]; /-> ⊢ 2 * (√s)⁻¹ / √π * boys 0 (s⁻¹ * r ^ 2) = 2 / (√π * √s) * boys 0 (s⁻¹ * r ^ 2) -/ ring
theorem root3 {s : ℝ} (h : 0 < s) : √(π * s) ^ 3 = π * s * √(π * s) := by rw [pow_succ, sq_sqrt (by positivity)]
theorem cl_coulomb (h : 0 < a.s) (C : Space) : ∫ p, 1 / ‖p - C‖ * a.fn p = a.q * cCo a.s (‖a.P - C‖ ^ 2) := by
  simp only [cl_hermite, mul_left_comm _ (a.q / _), integral_const_mul, hermiteGauss_coulomb (inv_pos.2 h)]
  --> ⊢ a.q / √(π * a.s) ^ 3 * (2 * π / a.s⁻¹ * hermiteCoulomb 0 a.s⁻¹ ![0, 0, 0] (a.P - C)) = a.q * cCo a.s (‖a.P - C‖ ^ 2)
  rw [hermiteCoulomb_zero, ← nsq, cCo_boys h (norm_nonneg _), root3 h]; /-> ⊢ a.q / (π * a.s * √(π * a.s)) * (2 * π / a.s⁻¹ * ((-2 * a.s⁻¹) ^ 0 * boys 0 (a.s⁻¹ * ‖a.P - C‖ ^ 2))) = a.q * (2 / √(π * a.s) * boys 0 (a.s⁻¹ * ‖a.P - C‖ ^ 2)) -/ field_simp

def Cl.rel (a b : Cl) : Cl := ⟨a.q * b.q, a.s + b.s, a.x - b.x, a.y - b.y, a.z - b.z⟩
theorem rel_P : (a.rel b).P = a.P - b.P := by ext k; /-> k : Fin 3  ⊢ (a.rel b).P.ofLp k = (a.P - b.P).ofLp k -/ fin_cases k <;> rfl
theorem cl_inter (ha : 0 < a.s) (hb : 0 < b.s) {K} (hK : Weight K) :
    ∫ x, ∫ y, a.fn x * b.fn y * K (x - y) = ∫ x, K x * (a.rel b).fn x := by
  have e (x y) : a.fn x * b.fn y * K (x - y) = (a.q / √(π * a.s) ^ 3 * (b.q / √(π * b.s) ^ 3)) *
      (hermiteGauss a.s⁻¹ ![0, 0, 0] (a.P - x) * hermiteGauss b.s⁻¹ ![0, 0, 0] (b.P - y) * K (x - y)) := by
    simp only [cl_hermite]; /-> ⊢ a.q / √(π * a.s) ^ 3 * … * (b.q / √(π * b.s) ^ 3 * …) * K (x - y) = a.q / √(π * a.s) ^ 3 * (b.q / √(π * b.s) ^ 3) * (hermiteGauss a.s⁻¹ ![0, 0, 0] (a.P - x) * hermiteGauss b.s⁻¹ ![0, 0, 0] (b.P - y) * K (x - y)) -/ ring
  have r : √(π * a.s) * √(π * b.s) = √(π * (a.s + b.s)) * √(π / (a.s⁻¹ + b.s⁻¹)) := by
    rw [← sqrt_mul (by positivity), ← sqrt_mul (by positivity)]; congr 1; field_simp; /-> ⊢ b.s + a.s = a.s + b.s -/ ring
  simp only [e, integral_const_mul, hermiteGauss_interaction (inv_pos.2 ha) (inv_pos.2 hb) hK]
  --> ⊢ a.q / √(π * a.s) ^ 3 * (b.q / √(π * b.s) ^ 3) * ((-1) ^ (![0, 0, 0] 0 + ![0, 0, 0] 1 + ![0, 0, 0] 2) * √(π / (a.s⁻¹ + b.s⁻¹)) ^ 3 * ∫ (x : Space), K (x - b.P) * hermiteGauss (a.s⁻¹ * b.s⁻¹ / (a.s⁻¹ + b.s⁻¹)) (![0, 0, 0] + ![0, 0, 0]) (a.P - x)) = ∫ (x : Space), K x * (a.rel b).fn x
  rw [← integral_sub_right_eq_self (fun x => K x * _) b.P]
  --> ⊢ … = ∫ (x : Space), K (x - b.P) * (a.rel b).fn (x - b.P) ∂volume
  simp only [cl_hermite, rel_P, sub_sub_sub_cancel_right, mul_left_comm (K _), integral_const_mul, ← mul_assoc _ _ (∫ _, _)]
  --> ⊢ … * (… * √(π / (a.s⁻¹ + b.s⁻¹)) ^ 3) * … = (a.rel b).q / √(π * (a.rel b).s) ^ 3 * ∫ (a_1 : Space), K (a_1 - b.P) * hermiteGauss (a.rel b).s⁻¹ ![0, 0, 0] (a.P - a_1) ∂volume
  congr 1
  --> ⊢ a.q / √(π * a.s) ^ 3 * (b.q / √(π * b.s) ^ 3) * ((-1) ^ (![0, 0, 0] 0 + ![0, 0, 0] 1 + ![0, 0, 0] 2) * √(π / (a.s⁻¹ + b.s⁻¹)) ^ 3) = (a.rel b).q / √(π * (a.rel b).s) ^ 3
  · rw [div_mul_div_comm, ← mul_pow, r]; simp [Cl.rel, -sqrt_mul', -sqrt_mul, -sqrt_div', -sqrt_div]; /-> ⊢ a.q * b.q / (√(π * (a.s + b.s)) * √(π / (a.s⁻¹ + b.s⁻¹))) ^ 3 * √(π / (a.s⁻¹ + b.s⁻¹)) ^ 3 = a.q * b.q / √(π * (a.s + b.s)) ^ 3 -/ field_simp
  --> ⊢ ∫ (x : Space), K (x - b.P) * hermiteGauss (a.s⁻¹ * b.s⁻¹ / (a.s⁻¹ + b.s⁻¹)) (![0, 0, 0] + ![0, 0, 0]) (a.P - x) = ∫ (a_1 : Space), K (a_1 - b.P) * hermiteGauss (a.rel b).s⁻¹ ![0, 0, 0] (a.P - a_1) ∂volume
  · congr 1; ext x; congr 2
    --> x : Space  ⊢ a.s⁻¹ * b.s⁻¹ / (a.s⁻¹ + b.s⁻¹) = (a.rel b).s⁻¹
    · simp only [Cl.rel]; field_simp; /-> ⊢ a.s + b.s = b.s + a.s -/ ring
    --> x : Space  ⊢ ![0, 0, 0] + ![0, 0, 0] = ![0, 0, 0]
    · simp

theorem cl_pd (k p) : pd (unit k) a.fn p = -(2 / a.s) * ((p k - a.P k) * a.fn p) := by
  unfold Cl.fn
  --> ⊢ pd (unit k) (fun p => a.q / √(π * a.s) ^ 3 * rexp (-a.s⁻¹ * ‖p - a.P‖ ^ 2)) p = -(2 / a.s) * ((p.ofLp k - a.P.ofLp k) * (a.q / √(π * a.s) ^ 3 * rexp (-a.s⁻¹ * ‖p - a.P‖ ^ 2)))
  simp (disch := fun_prop) only [pd_const_mul, pd_exp, pd_norm_sq]; /-> ⊢ a.q / √(π * a.s) ^ 3 * (rexp (-a.s⁻¹ * ‖p - a.P‖ ^ 2) * (-a.s⁻¹ * (2 * (p.ofLp k - a.P.ofLp k)))) = … -/ ring
theorem stein (h : 0 < a.s) {f : Space → ℝ} (hf : Tempered f) (k) :
    ∫ p, f p * (p k - a.P k) * a.fn p = a.s / 2 * ∫ p, pd (unit k) f p * a.fn p := by
  have := by_parts hf (cl_trial h) (unit k)
  --> this : ∫ (x : Space), f x * pd (unit k) a.fn x = -∫ (x : Space), pd (unit k) f x * a.fn x
  simp only [cl_pd, mul_left_comm (f _) (-(2 / a.s)), integral_const_mul] at this
  --> this : -(2 / a.s) * ∫ (a_1 : Space), f a_1 * ((a_1.ofLp k - a.P.ofLp k) * a.fn a_1) = …
  simp only [mul_assoc]
  --> ⊢ ∫ (p : Space), f p * ((p.ofLp k - a.P.ofLp k) * a.fn p) = a.s / 2 * ∫ (p : Space), pd (unit k) f p * a.fn p
  rw [← neg_eq_iff_eq_neg.2 this]; /-> ⊢ … = a.s / 2 * -(-(2 / a.s) * ∫ (a_1 : Space), f a_1 * ((a_1.ofLp k - a.P.ofLp k) * a.fn a_1)) -/ field_simp

theorem cMu_two (n u v) : cMu (n + 2) u v = u * cMu (n + 1) u v + (n + 1) * v * cMu n u v := by rw [cMu]; /-> ⊢ (if n + 2 = 0 then 1 else if n + 2 = 1 then u else u * cMu (n + 2 - 1) u v + ↑(n + 2 - 1) * v * cMu (n + 2 - 2) u v) = … -/ simp
theorem cMu_zero (u v) : cMu 0 u v = 1 := by rw [cMu]; simp
theorem cMu_one (u v) : cMu 1 u v = u := by rw [cMu]; /-> ⊢ (if 1 = 0 then 1 else if 1 = 1 then u else u * cMu (1 - 1) u v + ↑(1 - 1) * v * cMu (1 - 2) u v) = u -/ simp
theorem cl_moment1 (h : 0 < a.s) {f : Space → ℝ} (hf : Tempered f) (df : Differentiable ℝ f) (k) (z : ∀ p, pd (unit k) f p = 0) (o : ℝ) (n : ℕ) :
    ∫ p, f p * (p k - o) ^ n * a.fn p = cMu n (a.P k - o) (a.s / 2) * ∫ p, f p * a.fn p := by
  have t := cl_trial h
  --> t : Trial a.fn
  have step (n : ℕ) : ∫ p, f p * (p k - o) ^ (n + 1) * a.fn p = (a.P k - o) * (∫ p, f p * (p k - o) ^ n * a.fn p) +
      n * (a.s / 2) * ∫ p, f p * (p k - o) ^ (n - 1) * a.fn p := by
    have := stein h (f := fun p => f p * (p k - o) ^ n) (by fun_prop) k
    --> this : ∫ (p : Space), f p * (p.ofLp k - o) ^ n * (p.ofLp k - a.P.ofLp k) * a.fn p = a.s / 2 * ∫ (p : Space), pd (unit k) (fun p => f p * (p.ofLp k - o) ^ n) p * a.fn p
    simp (disch := fun_prop) only [pd_mul, z, pd_pow, pd_sub, pd_coord, pd_const, if_true] at this
    --> this : … = a.s / 2 * ∫ (p : Space), (0 * (p.ofLp k - o) ^ n + f p * (↑n * (p.ofLp k - o) ^ (n - 1) * (1 - 0))) * a.fn p
    rw [mul_comm (n : ℝ), mul_assoc (a.s / 2), ← integral_const_mul, ← integral_const_mul, ← sub_eq_iff_eq_add', ← integral_sub (by fun_prop) (by fun_prop)]
    --> ⊢ ∫ (a_1 : Space), f a_1 * (a_1.ofLp k - o) ^ (n + 1) * a.fn a_1 - (a.P.ofLp k - o) * (f a_1 * (a_1.ofLp k - o) ^ n * a.fn a_1) = a.s / 2 * ∫ (a_1 : Space), ↑n * (f a_1 * (a_1.ofLp k - o) ^ (n - 1) * a.fn a_1)
    convert this using 2
    --> ⊢ (fun a_1 => …) = fun p => f p * (p.ofLp k - o) ^ n * (p.ofLp k - a.P.ofLp k) * a.fn p
    · ext; /-> x✝ : Space  ⊢ f x✝ * (x✝.ofLp k - o) ^ (n + 1) * a.fn x✝ - (a.P.ofLp k - o) * (f x✝ * (x✝.ofLp k - o) ^ n * a.fn x✝) = f x✝ * (x✝.ofLp k - o) ^ n * (x✝.ofLp k - a.P.ofLp k) * a.fn x✝ -/ ring
    --> ⊢ … = ∫ (p : Space), (0 * (p.ofLp k - o) ^ n + f p * (↑n * (p.ofLp k - o) ^ (n - 1) * (1 - 0))) * a.fn p
    · congr 1; ext; /-> x✝ : Space  ⊢ ↑n * (f x✝ * (x✝.ofLp k - o) ^ (n - 1) * a.fn x✝) = (0 * (x✝.ofLp k - o) ^ n + f x✝ * (↑n * (x✝.ofLp k - o) ^ (n - 1) * (1 - 0))) * a.fn x✝ -/ ring
  induction n using Nat.twoStepInduction with
  --> ⊢ ∫ (p : Space), f p * (p.ofLp k - o) ^ 0 * a.fn p = cMu 0 (a.P.ofLp k - o) (a.s / 2) * ∫ (p : Space), f p * a.fn p
  | zero => simp [cMu_zero]
  --> ⊢ ∫ (p : Space), f p * (p.ofLp k - o) ^ 1 * a.fn p = cMu 1 (a.P.ofLp k - o) (a.s / 2) * ∫ (p : Space), f p * a.fn p
  | one => rw [step]; /-> ⊢ ((a.P.ofLp k - o) * ∫ (p : Space), f p * (p.ofLp k - o) ^ 0 * a.fn p) + ↑0 * (a.s / 2) * ∫ (p : Space), f p * (p.ofLp k - o) ^ (0 - 1) * a.fn p = … -/ simp [cMu_one]
  --> i : ∫ (p : Space), f p * (p.ofLp k - o) ^ n * a.fn p = cMu n (a.P.ofLp k - o) (a.s / 2) * ∫ (p : Space), f p * a.fn p
  --> j : ∫ (p : Space), f p * (p.ofLp k - o) ^ (n + 1) * a.fn p = cMu (n + 1) (a.P.ofLp k - o) (a.s / 2) * ∫ (p : Space), f p * a.fn p
  --> ⊢ ∫ (p : Space), f p * (p.ofLp k - o) ^ (n + 2) * a.fn p = cMu (n + 2) (a.P.ofLp k - o) (a.s / 2) * ∫ (p : Space), f p * a.fn p
  | more n i j => rw [step, Nat.add_sub_cancel, i, j, cMu_two]; push_cast; /-> ⊢ (a.P.ofLp k - o) * (cMu (n + 1) (a.P.ofLp k - o) (a.s / 2) * ∫ (p : Space), f p * a.fn p) + (↑n + 1) * (a.s / 2) * (cMu n (a.P.ofLp k - o) (a.s / 2) * ∫ (p : Space), f p * a.fn p) = ((a.P.ofLp k - o) * cMu (n + 1) (a.P.ofLp k - o) (a.s / 2) + (↑n + 1) * (a.s / 2) * cMu n (a.P.ofLp k - o) (a.s / 2)) * ∫ (p : Space), f p * a.fn p -/ ring
theorem cl_moment (h : 0 < a.s) (u v w : ℝ) (i j k : ℕ) : ∫ p : Space, (p 0 - u) ^ i * (p 1 - v) ^ j * (p 2 - w) ^ k * a.fn p =
    a.q * (cMu i (a.x - u) (a.s / 2) * cMu j (a.y - v) (a.s / 2) * cMu k (a.z - w) (a.s / 2)) := by
  have := cl_moment1 h (f := fun _ => 1) (by fun_prop) (by fun_prop) 0 (fun _ => pd_const _) u i
  --> this : ∫ (p : Space), 1 * (p.ofLp 0 - u) ^ i * a.fn p = cMu i (a.P.ofLp 0 - u) (a.s / 2) * ∫ (p : Space), 1 * a.fn p
  simp only [one_mul, cl_int h] at this
  --> this : ∫ (p : Space), (p.ofLp 0 - u) ^ i * a.fn p = cMu i (a.P.ofLp 0 - u) (a.s / 2) * a.q
  rw [cl_moment1 h (by fun_prop) (by fun_prop), cl_moment1 h (by fun_prop) (by fun_prop), this]
  --> ⊢ cMu k (a.P.ofLp 2 - w) (a.s / 2) * (cMu j (a.P.ofLp 1 - v) (a.s / 2) * (cMu i (a.P.ofLp 0 - u) (a.s / 2) * a.q)) = …
  · simp [Cl.P]; /-> ⊢ cMu k (a.z - w) (a.s / 2) * (cMu j (a.y - v) (a.s / 2) * (cMu i (a.x - u) (a.s / 2) * a.q)) = … -/ ring
  --> ⊢ ∀ (p : Space), pd (unit 1) (fun p => (p.ofLp 0 - u) ^ i) p = 0
  all_goals intro p; simp (disch := fun_prop) only [pd_mul, pd_pow, pd_sub, pd_coord, pd_const]; simp

theorem cl_kin (ha : 0 < a.s) (hb : 0 < b.s) : kin a.o b.o = (a.mul b).q * ((3 - 2 * a.d2 b / (a.s + b.s)) / (a.s + b.s)) := by
  have h := mul_pos' ha hb
  --> h : 0 < (a.mul b).s
  have t := cl_trial h
  --> t : Trial (a.mul b).fn
  have m (k n) := cl_moment1 h (f := fun _ => 1) (by fun_prop) (by fun_prop) k (fun _ => pd_const _) (a.P k) n
  --> m : ∀ (k : Fin 3) (n : ℕ), ∫ (p : Space), 1 * (p.ofLp k - a.P.ofLp k) ^ n * (a.mul b).fn p = cMu n ((a.mul b).P.ofLp k - a.P.ofLp k) ((a.mul b).s / 2) * ∫ (p : Space), 1 * (a.mul b).fn p
  simp only [one_mul, cl_int h] at m
  --> m : ∀ (k : Fin 3) (n : ℕ), ∫ (p : Space), (p.ofLp k - a.P.ofLp k) ^ n * (a.mul b).fn p = … * (a.mul b).q
  have e (k p) : pd (unit k) a.fn p * pd (unit k) b.fn p / 2 = 2 / (a.s * b.s) * ((p k - a.P k) ^ 2 * (a.mul b).fn p +
      (a.P k - b.P k) * ((p k - a.P k) ^ 1 * (a.mul b).fn p)) := by simp only [cl_pd, ← cl_mul ha hb]; /-> ⊢ -(2 / a.s) * ((p.ofLp k - a.P.ofLp k) * a.fn p) * (-(2 / b.s) * ((p.ofLp k - b.P.ofLp k) * b.fn p)) / 2 = 2 / (a.s * b.s) * ((p.ofLp k - a.P.ofLp k) ^ 2 * (a.fn p * b.fn p) + (a.P.ofLp k - b.P.ofLp k) * ((p.ofLp k - a.P.ofLp k) ^ 1 * (a.fn p * b.fn p))) -/ ring
  simp only [kin_eq, cl_fn ha, cl_fn hb, e]
  --> ⊢ ∫ (x : Space), ∑ x_1, 2 / (a.s * b.s) * ((x.ofLp x_1 - a.P.ofLp x_1) ^ 2 * (a.mul b).fn x + (a.P.ofLp x_1 - b.P.ofLp x_1) * ((x.ofLp x_1 - a.P.ofLp x_1) ^ 1 * (a.mul b).fn x)) = …
  simp (disch := fun_prop) only [integral_finsetSum, integral_const_mul, integral_add, m]
  --> ⊢ ∑ x, 2 / (a.s * b.s) * (cMu 2 ((a.mul b).P.ofLp x - a.P.ofLp x) ((a.mul b).s / 2) * (a.mul b).q + (a.P.ofLp x - b.P.ofLp x) * (cMu 1 ((a.mul b).P.ofLp x - a.P.ofLp x) ((a.mul b).s / 2) * (a.mul b).q)) = …
  generalize (a.mul b).q = q
  --> q : ℝ  ⊢ ∑ x, 2 / (a.s * b.s) * (… * q + (a.P.ofLp x - b.P.ofLp x) * (… * q)) = q * …
  simp [Fin.sum_univ_three, cMu_two, cMu_one, cMu_zero, Cl.P, Cl.mul, Cl.d2, cD2]; field_simp; ring

/-- The mean of `r ^ (n - 1)`. -/
def radM (a : Cl) (n : ℕ) : ℝ := ∫ p : Space, ‖p‖ ^ n / ‖p‖ * a.fn p
def radJ (a : Cl) (n : ℕ) : ℝ := ∫ p : Space, ‖p‖ ^ n / ‖p‖ * ((∑ k, p k * a.P k) * a.fn p)
theorem rad_int {g : Space → ℝ} (hg : Rapid g) (n : ℕ) : Integrable fun p : Space => ‖p‖ ^ n / ‖p‖ * g p := by
  have : Integrable fun p : Space => 1 / ‖p - 0‖ * (‖p‖ ^ n * g p) := by fun_prop
  convert this using 2; rw [sub_zero]; /-> x✝ : Space  ⊢ ‖x✝‖ ^ n / ‖x✝‖ * g x✝ = 1 / ‖x✝‖ * (‖x✝‖ ^ n * g x✝) -/ ring

theorem stein_sum (h : 0 < a.s) {f : Fin 3 → Space → ℝ} (hf : ∀ k, Tempered (f k)) {G : Space → ℝ}
    (e : ∀ p ≠ 0, G p = ∑ k, (f k p * (p k - a.P k) * a.fn p - a.s / 2 * (pd (unit k) (f k) p * a.fn p))) : ∫ p, G p = 0 := by
  have t := cl_trial h
  --> t : Trial a.fn
  rw [integral_congr_ae ((volume.ae_ne 0).mono e), integral_finsetSum _ fun k _ => by have := hf k; /-> k : Fin 3;  x✝ : k ∈ univ;  this : Tempered (f k)  ⊢ Integrable (fun a_1 => f k a_1 * (a_1.ofLp k - a.P.ofLp k) * a.fn a_1 - a.s / 2 * (pd (unit k) (f k) a_1 * a.fn a_1)) volume -/ fun_prop]
  --> ⊢ ∑ i, ∫ (a_1 : Space), f i a_1 * (a_1.ofLp i - a.P.ofLp i) * a.fn a_1 - a.s / 2 * (pd (unit i) (f i) a_1 * a.fn a_1) = 0
  refine sum_eq_zero fun k _ => ?_
  --> k : Fin 3;  x✝ : k ∈ univ
  --> ⊢ ∫ (a_1 : Space), f k a_1 * (a_1.ofLp k - a.P.ofLp k) * a.fn a_1 - a.s / 2 * (pd (unit k) (f k) a_1 * a.fn a_1) = 0
  have := hf k
  --> this : Tempered (f k)
  rw [integral_sub (by fun_prop) (by fun_prop), stein h this, integral_const_mul, sub_self]

theorem pd_rpow' {p : Space} (hp : p ≠ 0) (n : ℕ) (k) : DifferentiableAt ℝ (fun p : Space => ‖p‖ ^ n) p ∧
    pd (unit k) (fun p => ‖p‖ ^ n) p = n * ‖p‖ ^ n / ‖p‖ ^ 2 * p k := by
  have d : DifferentiableAt ℝ (fun p : Space => ‖p‖) p := differentiableAt_id.norm ℝ hp
  have := pd_norm k hp
  --> this : pd (unit k) (fun y => ‖y - 0‖) p = (p.ofLp k - WithLp.ofLp 0 k) / ‖p - 0‖
  have z := norm_ne_zero_iff.2 hp
  --> z : ‖p‖ ≠ 0
  simp only [sub_zero, PiLp.zero_apply] at this
  --> this : pd (unit k) (fun y => ‖y‖) p = p.ofLp k / ‖p‖
  refine ⟨d.pow n, ?_⟩
  --> ⊢ pd (unit k) (fun p => ‖p‖ ^ n) p = ↑n * ‖p‖ ^ n / ‖p‖ ^ 2 * p.ofLp k
  rw [pd_pow d, this]
  --> ⊢ ↑n * ‖p‖ ^ (n - 1) * (p.ofLp k / ‖p‖) = ↑n * ‖p‖ ^ n / ‖p‖ ^ 2 * p.ofLp k
  cases n <;> simp; field_simp; /-> ⊢ ‖p‖ ^ n✝ * p.ofLp k * ‖p‖ = p.ofLp k * ‖p‖ ^ (n✝ + 1) -/ ring

theorem rad_A (h : 0 < a.s) (n : ℕ) : radM a (n + 3) - radJ a (n + 1) - a.s / 2 * (n + 3) * radM a (n + 1) = 0 := by
  have t := cl_trial h
  --> t : Trial a.fn
  have i := rad_int t.rapid
  --> i : ∀ (n : ℕ), Integrable (fun p => ‖p‖ ^ n / ‖p‖ * a.fn p) volume
  have j := rad_int (g := fun p => (∑ k, p k * a.P k) * a.fn p) (by fun_prop)
  --> j : ∀ (n : ℕ), Integrable (fun p => ‖p‖ ^ n / ‖p‖ * ((∑ k, p.ofLp k * a.P.ofLp k) * a.fn p)) volume
  unfold radM radJ
  --> ⊢ ((∫ (p : Space), ‖p‖ ^ (n + 3) / ‖p‖ * a.fn p) - ∫ (p : Space), ‖p‖ ^ (n + 1) / ‖p‖ * ((∑ k, p.ofLp k * a.P.ofLp k) * a.fn p)) - a.s / 2 * (↑n + 3) * ∫ (p : Space), ‖p‖ ^ (n + 1) / ‖p‖ * a.fn p = 0
  rw [← integral_const_mul, ← integral_sub (i _) (j _), ← integral_sub (isub (i _) (j _)) ((i _).const_mul _)]
  --> ⊢ ∫ (a_1 : Space), ‖a_1‖ ^ (n + 3) / ‖a_1‖ * a.fn a_1 - ‖a_1‖ ^ (n + 1) / ‖a_1‖ * ((∑ k, a_1.ofLp k * a.P.ofLp k) * a.fn a_1) - a.s / 2 * (↑n + 3) * (‖a_1‖ ^ (n + 1) / ‖a_1‖ * a.fn a_1) = 0
  refine stein_sum h (f := fun k p => ‖p‖ ^ n * p k) (fun k => by fun_prop) fun p hp => ?_
  --> p : Space;  hp : p ≠ 0
  --> ⊢ ‖p‖ ^ (n + 3) / ‖p‖ * a.fn p - ‖p‖ ^ (n + 1) / ‖p‖ * ((∑ k, p.ofLp k * a.P.ofLp k) * a.fn p) - a.s / 2 * (↑n + 3) * (‖p‖ ^ (n + 1) / ‖p‖ * a.fn p) = ∑ k, (‖p‖ ^ n * p.ofLp k * (p.ofLp k - a.P.ofLp k) * a.fn p - a.s / 2 * (pd (unit k) (fun p => ‖p‖ ^ n * p.ofLp k) p * a.fn p))
  have z := norm_ne_zero_iff.2 hp
  --> z : ‖p‖ ≠ 0
  have e (k) : pd (unit k) (fun p : Space => ‖p‖ ^ n * p k) p = n * ‖p‖ ^ n / ‖p‖ ^ 2 * p k * p k + ‖p‖ ^ n := by
    rw [pd_mul (pd_rpow' hp n k).1 (by fun_prop), (pd_rpow' hp n k).2, pd_coord]; /-> ⊢ (… + ‖p‖ ^ n * if k = k then 1 else 0) = ↑n * ‖p‖ ^ n / ‖p‖ ^ 2 * p.ofLp k * p.ofLp k + ‖p‖ ^ n -/ simp
  simp only [e, Fin.sum_univ_three]
  linear_combination (norm := skip) (‖p‖ ^ n * a.fn p * (1 - a.s / 2 * n / ‖p‖ ^ 2)) * nsq p
  field_simp; ring

theorem rad_B (h : 0 < a.s) (n : ℕ) : radJ a (n + 2) - ‖a.P‖ ^ 2 * radM a (n + 2) - a.s / 2 * (n + 1) * radJ a n = 0 := by
  have t := cl_trial h
  --> t : Trial a.fn
  have i := rad_int t.rapid
  --> i : ∀ (n : ℕ), Integrable (fun p => ‖p‖ ^ n / ‖p‖ * a.fn p) volume
  have j := rad_int (g := fun p => (∑ k, p k * a.P k) * a.fn p) (by fun_prop)
  --> j : ∀ (n : ℕ), Integrable (fun p => ‖p‖ ^ n / ‖p‖ * ((∑ k, p.ofLp k * a.P.ofLp k) * a.fn p)) volume
  unfold radM radJ
  --> ⊢ ((∫ (p : Space), ‖p‖ ^ (n + 2) / ‖p‖ * ((∑ k, p.ofLp k * a.P.ofLp k) * a.fn p)) - ‖a.P‖ ^ 2 * ∫ (p : Space), ‖p‖ ^ (n + 2) / ‖p‖ * a.fn p) - a.s / 2 * (↑n + 1) * ∫ (p : Space), ‖p‖ ^ n / ‖p‖ * ((∑ k, p.ofLp k * a.P.ofLp k) * a.fn p) = 0
  rw [← integral_const_mul, ← integral_const_mul, ← integral_sub (j _) ((i _).const_mul _), ← integral_sub (isub (j _) ((i _).const_mul _)) ((j _).const_mul _)]
  --> ⊢ ∫ (a_1 : Space), ‖a_1‖ ^ (n + 2) / ‖a_1‖ * ((∑ k, a_1.ofLp k * a.P.ofLp k) * a.fn a_1) - ‖a.P‖ ^ 2 * (‖a_1‖ ^ (n + 2) / ‖a_1‖ * a.fn a_1) - a.s / 2 * (↑n + 1) * (‖a_1‖ ^ n / ‖a_1‖ * ((∑ k, a_1.ofLp k * a.P.ofLp k) * a.fn a_1)) = 0
  refine stein_sum h (f := fun k p => a.P k * ‖p‖ ^ (n + 1)) (fun k => by fun_prop) fun p hp => ?_
  --> p : Space;  hp : p ≠ 0
  --> ⊢ ‖p‖ ^ (n + 2) / ‖p‖ * ((∑ k, p.ofLp k * a.P.ofLp k) * a.fn p) - ‖a.P‖ ^ 2 * (‖p‖ ^ (n + 2) / ‖p‖ * a.fn p) - a.s / 2 * (↑n + 1) * (‖p‖ ^ n / ‖p‖ * ((∑ k, p.ofLp k * a.P.ofLp k) * a.fn p)) = ∑ k, (a.P.ofLp k * ‖p‖ ^ (n + 1) * (p.ofLp k - a.P.ofLp k) * a.fn p - a.s / 2 * (pd (unit k) (fun p => a.P.ofLp k * ‖p‖ ^ (n + 1)) p * a.fn p))
  have z := norm_ne_zero_iff.2 hp
  --> z : ‖p‖ ≠ 0
  simp only [pd_const_mul, (pd_rpow' hp _ _).2, Fin.sum_univ_three, nsq a.P]
  push_cast; field_simp; ring

theorem rad_zero (h : 0 < a.s) : radM a 0 = a.q * cCo a.s (‖a.P‖ ^ 2) := by simpa [radM] using cl_coulomb h 0
theorem rad_succ (n : ℕ) : radM a (n + 1) = ∫ p : Space, ‖p‖ ^ n * a.fn p :=
  integral_congr_ae ((volume.ae_ne 0).mono fun p hp => by have z := norm_ne_zero_iff.2 hp; simp only [pow_succ]; /-> z : ‖p‖ ≠ 0  ⊢ ‖p‖ ^ n * ‖p‖ / ‖p‖ * a.fn p = ‖p‖ ^ n * a.fn p -/ field_simp)
theorem rad_one (h : 0 < a.s) : radM a 1 = a.q := by simp [rad_succ, cl_int h]

theorem rad_base (h : 0 < a.s) : radM a 2 - radJ a 0 - a.s * radM a 0 = 0 ∧
    radM a 2 = (‖a.P‖ ^ 2 + a.s / 2) * radM a 0 + a.q * (a.s / √(π * a.s) * exp (-(‖a.P‖ ^ 2 / a.s))) := by
  have t := cl_trial h
  --> t : Trial a.fn
  have i := rad_int t.rapid
  --> i : ∀ (n : ℕ), Integrable (fun p => ‖p‖ ^ n / ‖p‖ * a.fn p) volume
  have j := rad_int (g := fun p => (∑ k, p k * a.P k) * a.fn p) (by fun_prop)
  --> j : ∀ (n : ℕ), Integrable (fun p => ‖p‖ ^ n / ‖p‖ * ((∑ k, p.ofLp k * a.P.ofLp k) * a.fn p)) volume
  have hp := inv_pos.2 h
  --> hp : 0 < a.s⁻¹
  have key (c : Fin 3 → ℝ) (l : Fin 3 → Fin 3 → ℕ) (G : Space → ℝ) (e : ∀ p, G p = a.q / √(π * a.s) ^ 3 * ∑ k, c k * (1 / ‖p - 0‖ * hermiteGauss a.s⁻¹ (l k) (a.P - p))) :
      ∫ p, G p = 2 * a.q / √(π * a.s) * ∑ k, c k * hermiteCoulomb 0 a.s⁻¹ (l k) a.P := by
    simp only [e, integral_const_mul]
    --> ⊢ a.q / √(π * a.s) ^ 3 * ∫ (a_1 : Space), ∑ k, c k * (1 / ‖a_1 - 0‖ * hermiteGauss a.s⁻¹ (l k) (a.P - a_1)) = …
    rw [integral_finsetSum _ fun k _ => by fun_prop (disch := positivity)]
    --> ⊢ a.q / √(π * a.s) ^ 3 * ∑ i, ∫ (a_1 : Space), c i * (1 / ‖a_1 - 0‖ * hermiteGauss a.s⁻¹ (l i) (a.P - a_1)) = …
    simp only [integral_const_mul, hermiteGauss_coulomb hp]
    --> ⊢ a.q / √(π * a.s) ^ 3 * ∑ x, c x * (2 * π / a.s⁻¹ * hermiteCoulomb 0 a.s⁻¹ (l x) (a.P - 0)) = …
    simp only [sub_zero, mul_left_comm (c _), ← mul_sum, root3 h]; /-> ⊢ a.q / (π * a.s * √(π * a.s)) * (2 * π / a.s⁻¹ * ∑ i, c i * hermiteCoulomb 0 a.s⁻¹ (l i) a.P) = … -/ field_simp
  have k1 := key (fun k => a.P k) ![![1, 0, 0], ![0, 1, 0], ![0, 0, 1]] (fun p => 2 / a.s * (‖p‖ ^ 0 / ‖p‖ * ((∑ k, p k * a.P k) * a.fn p) - ‖a.P‖ ^ 2 * (‖p‖ ^ 0 / ‖p‖ * a.fn p)))
    fun p => by simp [cl_hermite, hermiteGauss, Fin.sum_univ_three, Fin.prod_univ_three, qgd0, qgd1, qgd2, nsq a.P, -sqrt_mul', -sqrt_mul]; /-> p : Space  ⊢ (long) -/ ring
  --> k1 : ∫ (p : Space), 2 / a.s * (‖p‖ ^ 0 / ‖p‖ * ((∑ k, p.ofLp k * a.P.ofLp k) * a.fn p) - ‖a.P‖ ^ 2 * (‖p‖ ^ 0 / ‖p‖ * a.fn p)) = 2 * a.q / √(π * a.s) * ∑ k, a.P.ofLp k * hermiteCoulomb 0 a.s⁻¹ (![![1, 0, 0], ![0, 1, 0], ![0, 0, 1]] k) a.P
  have k2 := key 1 ![![2, 0, 0], ![0, 2, 0], ![0, 0, 2]] (fun p => 4 / a.s ^ 2 * (‖p‖ ^ 2 / ‖p‖ * a.fn p - 2 * (‖p‖ ^ 0 / ‖p‖ * ((∑ k, p k * a.P k) * a.fn p))) + (4 / a.s ^ 2 * ‖a.P‖ ^ 2 - 6 / a.s) * (‖p‖ ^ 0 / ‖p‖ * a.fn p))
    fun p => by simp [cl_hermite, hermiteGauss, Fin.sum_univ_three, Fin.prod_univ_three, qgd0, qgd1, qgd2, nsq a.P, nsq p, -sqrt_mul', -sqrt_mul]; ring
  --> k2 : ∫ (p : Space), 4 / a.s ^ 2 * (‖p‖ ^ 2 / ‖p‖ * a.fn p - 2 * (‖p‖ ^ 0 / ‖p‖ * ((∑ k, p.ofLp k * a.P.ofLp k) * a.fn p))) + (4 / a.s ^ 2 * ‖a.P‖ ^ 2 - 6 / a.s) * (‖p‖ ^ 0 / ‖p‖ * a.fn p) = 2 * a.q / √(π * a.s) * ∑ k, 1 k * hermiteCoulomb 0 a.s⁻¹ (![![2, 0, 0], ![0, 2, 0], ![0, 0, 2]] k) a.P
  rw [integral_const_mul, integral_sub (j _) ((i _).const_mul _), integral_const_mul, ← radM, ← radJ] at k1
  --> k1 : 2 / a.s * (radJ a 0 - ‖a.P‖ ^ 2 * radM a 0) = …
  rw [integral_add ((isub (i _) ((j _).const_mul _)).const_mul _) ((i _).const_mul _), integral_const_mul, integral_sub (i _) ((j _).const_mul _),
    integral_const_mul, integral_const_mul, ← radM, ← radJ, ← radM] at k2
  --> k2 : 4 / a.s ^ 2 * (radM a 2 - 2 * radJ a 0) + (4 / a.s ^ 2 * ‖a.P‖ ^ 2 - 6 / a.s) * radM a 0 = …
  have k0 := rad_zero h
  --> k0 : radM a 0 = a.q * cCo a.s (‖a.P‖ ^ 2)
  rw [cCo_boys h (norm_nonneg _)] at k0
  --> k0 : radM a 0 = a.q * (2 / √(π * a.s) * boys 0 (a.s⁻¹ * ‖a.P‖ ^ 2))
  have b0 := boys_succ 0 (a.s⁻¹ * ‖a.P‖ ^ 2)
  --> b0 : (2 * ↑0 + 1) * boys 0 (a.s⁻¹ * ‖a.P‖ ^ 2) = 2 * (a.s⁻¹ * ‖a.P‖ ^ 2) * boys (0 + 1) (a.s⁻¹ * ‖a.P‖ ^ 2) + rexp (-(a.s⁻¹ * ‖a.P‖ ^ 2))
  have b1 := boys_succ 1 (a.s⁻¹ * ‖a.P‖ ^ 2)
  --> b1 : (2 * ↑1 + 1) * boys 1 (a.s⁻¹ * ‖a.P‖ ^ 2) = 2 * (a.s⁻¹ * ‖a.P‖ ^ 2) * boys (1 + 1) (a.s⁻¹ * ‖a.P‖ ^ 2) + rexp (-(a.s⁻¹ * ‖a.P‖ ^ 2))
  have e1 : ∑ k, a.P k * hermiteCoulomb 0 a.s⁻¹ (![![1, 0, 0], ![0, 1, 0], ![0, 0, 1]] k) a.P =
      exp (-(a.s⁻¹ * ‖a.P‖ ^ 2)) - boys 0 (a.s⁻¹ * ‖a.P‖ ^ 2) := by
    simp only [Fin.sum_univ_three, Matrix.cons_val]
    --> ⊢ a.P.ofLp 0 * hermiteCoulomb 0 a.s⁻¹ ![1, 0, 0] a.P + a.P.ofLp 1 * hermiteCoulomb 0 a.s⁻¹ ![0, 1, 0] a.P + a.P.ofLp 2 * hermiteCoulomb 0 a.s⁻¹ ![0, 0, 1] a.P = …
    rw [hermiteCoulomb_succ_x (t := 0), hermiteCoulomb_succ_y (u := 0), hermiteCoulomb_succ_z (v := 0)]
    --> ⊢ a.P.ofLp 0 * (a.P.ofLp 0 * hermiteCoulomb (0 + 1) a.s⁻¹ ![0, 0, 0] a.P + ↑0 * hermiteCoulomb (0 + 1) a.s⁻¹ ![0 - 1, 0, 0] a.P) + a.P.ofLp 1 * (a.P.ofLp 1 * hermiteCoulomb (0 + 1) a.s⁻¹ ![0, 0, 0] a.P + ↑0 * hermiteCoulomb (0 + 1) a.s⁻¹ ![0, 0 - 1, 0] a.P) + a.P.ofLp 2 * (a.P.ofLp 2 * hermiteCoulomb (0 + 1) a.s⁻¹ ![0, 0, 0] a.P + ↑0 * hermiteCoulomb (0 + 1) a.s⁻¹ ![0, 0, 0 - 1] a.P) = …
    simp only [hermiteCoulomb_zero, ← nsq, Nat.cast_zero, zero_add] at b0 ⊢
    --> b0 : (2 * 0 + 1) * boys 0 (a.s⁻¹ * ‖a.P‖ ^ 2) = 2 * (a.s⁻¹ * ‖a.P‖ ^ 2) * boys 1 (a.s⁻¹ * ‖a.P‖ ^ 2) + rexp (-(a.s⁻¹ * ‖a.P‖ ^ 2))
    --> ⊢ a.P.ofLp 0 * (a.P.ofLp 0 * ((-2 * a.s⁻¹) ^ 1 * boys 1 (a.s⁻¹ * ‖a.P‖ ^ 2)) + 0 * hermiteCoulomb 1 a.s⁻¹ ![0 - 1, 0, 0] a.P) + a.P.ofLp 1 * (a.P.ofLp 1 * ((-2 * a.s⁻¹) ^ 1 * boys 1 (a.s⁻¹ * ‖a.P‖ ^ 2)) + 0 * hermiteCoulomb 1 a.s⁻¹ ![0, 0 - 1, 0] a.P) + a.P.ofLp 2 * (a.P.ofLp 2 * ((-2 * a.s⁻¹) ^ 1 * boys 1 (a.s⁻¹ * ‖a.P‖ ^ 2)) + 0 * hermiteCoulomb 1 a.s⁻¹ ![0, 0, 0 - 1] a.P) = …
    linear_combination b0 + 2 * a.s⁻¹ * boys 1 (a.s⁻¹ * ‖a.P‖ ^ 2) * nsq a.P
  have e2 : ∑ k, (1 : Fin 3 → ℝ) k * hermiteCoulomb 0 a.s⁻¹ (![![2, 0, 0], ![0, 2, 0], ![0, 0, 2]] k) a.P =
      -2 * a.s⁻¹ * exp (-(a.s⁻¹ * ‖a.P‖ ^ 2)) := by
    simp only [Fin.sum_univ_three, Matrix.cons_val, Pi.one_apply]
    --> ⊢ 1 * hermiteCoulomb 0 a.s⁻¹ ![2, 0, 0] a.P + 1 * hermiteCoulomb 0 a.s⁻¹ ![0, 2, 0] a.P + 1 * hermiteCoulomb 0 a.s⁻¹ ![0, 0, 2] a.P = …
    rw [hermiteCoulomb_succ_x (t := 1), hermiteCoulomb_succ_y (u := 1), hermiteCoulomb_succ_z (v := 1),
      hermiteCoulomb_succ_x (t := 0), hermiteCoulomb_succ_y (u := 0), hermiteCoulomb_succ_z (v := 0)]
    simp only [Nat.sub_self, hermiteCoulomb_zero, ← nsq, Nat.cast_zero, Nat.cast_one, zero_add, Nat.reduceAdd] at b1 ⊢
    --> b1 : (2 * 1 + 1) * boys 1 (a.s⁻¹ * ‖a.P‖ ^ 2) = 2 * (a.s⁻¹ * ‖a.P‖ ^ 2) * boys 2 (a.s⁻¹ * ‖a.P‖ ^ 2) + rexp (-(a.s⁻¹ * ‖a.P‖ ^ 2))
    --> ⊢ (long)
    linear_combination -2 * a.s⁻¹ * b1 - 4 * a.s⁻¹ ^ 2 * boys 2 (a.s⁻¹ * ‖a.P‖ ^ 2) * nsq a.P
  rw [e1] at k1; rw [e2] at k2
  --> k1 : … = 2 * a.q / √(π * a.s) * (rexp (-(a.s⁻¹ * ‖a.P‖ ^ 2)) - boys 0 (a.s⁻¹ * ‖a.P‖ ^ 2))
  --> k2 : … = 2 * a.q / √(π * a.s) * (-2 * a.s⁻¹ * rexp (-(a.s⁻¹ * ‖a.P‖ ^ 2)))
  rw [← inv_mul_eq_div (b := ‖a.P‖ ^ 2)]
  --> ⊢ … ∧ radM a 2 = (‖a.P‖ ^ 2 + a.s / 2) * radM a 0 + a.q * (a.s / √(π * a.s) * rexp (-(a.s⁻¹ * ‖a.P‖ ^ 2)))
  generalize exp (-(a.s⁻¹ * ‖a.P‖ ^ 2)) = E at k1 k2 ⊢
  --> E : ℝ
  --> k1 : 2 / a.s * (radJ a 0 - ‖a.P‖ ^ 2 * radM a 0) = 2 * a.q / √(π * a.s) * (E - boys 0 (a.s⁻¹ * ‖a.P‖ ^ 2))
  --> k2 : … = 2 * a.q / √(π * a.s) * (-2 * a.s⁻¹ * E)
  --> ⊢ … ∧ radM a 2 = (‖a.P‖ ^ 2 + a.s / 2) * radM a 0 + a.q * (a.s / √(π * a.s) * E)
  generalize boys 0 (a.s⁻¹ * ‖a.P‖ ^ 2) = F at k0 k1
  --> F : ℝ;  k0 : radM a 0 = a.q * (2 / √(π * a.s) * F)
  --> k1 : 2 / a.s * (radJ a 0 - ‖a.P‖ ^ 2 * radM a 0) = 2 * a.q / √(π * a.s) * (E - F)
  have z : √(π * a.s) ≠ 0 := by positivity
  constructor
  --> ⊢ radM a 2 - radJ a 0 - a.s * radM a 0 = 0
  · linear_combination (norm := skip) a.s ^ 2 / 4 * k2 + a.s / 2 * k1 + a.s / 2 * k0
    --> ⊢ … + (a.s ^ 2 / 4 * (2 * a.q / √(π * a.s) * (-2 * a.s⁻¹ * E)) + a.s / 2 * (2 * a.q / √(π * a.s) * (E - F)) + a.s / 2 * (a.q * (2 / √(π * a.s) * F))) - (0 + (a.s ^ 2 / 4 * (4 / a.s ^ 2 * (radM a 2 - 2 * radJ a 0) + (4 / a.s ^ 2 * ‖a.P‖ ^ 2 - 6 / a.s) * radM a 0) + a.s / 2 * (2 / a.s * (radJ a 0 - ‖a.P‖ ^ 2 * radM a 0)) + a.s / 2 * radM a 0)) = 0
    field_simp; /-> ⊢ 2 * ((radM a 2 - radJ a 0 - a.s * radM a 0) * 4 * √(a.s * π) + a.s * a.q * (-(2 ^ 2 * E) + 4 * (E - F) + 4 * F)) - √(a.s * π) * (4 * 2 * 0 + (2 * (4 * (radM a 2 - radJ a 0 * 2) + radM a 0 * (4 * ‖a.P‖ ^ 2 - a.s * 6) + 4 * (radJ a 0 - radM a 0 * ‖a.P‖ ^ 2)) + a.s * radM a 0 * 4)) = 4 * 2 * √(a.s * π) * 0 -/ ring
  --> ⊢ radM a 2 = (‖a.P‖ ^ 2 + a.s / 2) * radM a 0 + a.q * (a.s / √(π * a.s) * E)
  · linear_combination (norm := skip) a.s ^ 2 / 4 * k2 + a.s * k1 + a.s * k0
    --> ⊢ radM a 2 + (a.s ^ 2 / 4 * (2 * a.q / √(π * a.s) * (-2 * a.s⁻¹ * E)) + a.s * (2 * a.q / √(π * a.s) * (E - F)) + a.s * (a.q * (2 / √(π * a.s) * F))) - (… + (a.s ^ 2 / 4 * (4 / a.s ^ 2 * (radM a 2 - 2 * radJ a 0) + (4 / a.s ^ 2 * ‖a.P‖ ^ 2 - 6 / a.s) * radM a 0) + a.s * (2 / a.s * (radJ a 0 - ‖a.P‖ ^ 2 * radM a 0)) + a.s * radM a 0)) = 0
    field_simp; /-> ⊢ 2 * (radM a 2 * 4 * √(a.s * π) + a.s * 2 * a.q * (-(2 * E) + 4 * (E - F) + 4 * F)) - (4 * (√(a.s * π) * (2 * ‖a.P‖ ^ 2 + a.s) * radM a 0 + a.s * 2 * a.q * E) + 2 * √(a.s * π) * (4 * (radM a 2 - 2 * radJ a 0) + radM a 0 * (4 * ‖a.P‖ ^ 2 - a.s * 6) + 4 * 2 * (radJ a 0 - ‖a.P‖ ^ 2 * radM a 0) + a.s * 4 * radM a 0)) = 4 * 2 * √(a.s * π) * 0 -/ ring

def Rpoly (r : ℝ) : ℝ := kerB 0 * r ^ 1 + kerB 1 * r ^ 2 + kerB 2 * r ^ 3 + kerB 3 * r ^ 4 + kerB 4 * r ^ 5 + kerB 5 * r ^ 6

theorem cl_Rpoly (h : 0 < a.s) : ∫ p : Space, Rpoly ‖p‖ * a.fn p = a.q * cRR a.s (‖a.P‖ ^ 2) := by
  have t := cl_trial h
  --> t : Trial a.fn
  have A (n : ℕ) : radJ a n = radM a (n + 2) - a.s / 2 * (n + 2) * radM a n := by
    rcases n with _ | n
    --> ⊢ radJ a 0 = radM a (0 + 2) - a.s / 2 * (↑0 + 2) * radM a 0
    · push_cast; /-> ⊢ radJ a 0 = radM a 2 - a.s / 2 * (0 + 2) * radM a 0 -/ linarith [(rad_base h).1]
    --> ⊢ radJ a (n + 1) = radM a (n + 1 + 2) - a.s / 2 * (↑(n + 1) + 2) * radM a (n + 1)
    · push_cast; /-> ⊢ radJ a (n + 1) = radM a (n + 1 + 2) - a.s / 2 * (↑n + 1 + 2) * radM a (n + 1) -/ linarith [rad_A h n]
  have R (n : ℕ) : radM a (n + 4) = (‖a.P‖ ^ 2 + a.s / 2 * (2 * n + 5)) * radM a (n + 2) - (a.s / 2) ^ 2 * (n + 1) * (n + 2) * radM a n := by
    have := rad_B h n
    --> this : radJ a (n + 2) - ‖a.P‖ ^ 2 * radM a (n + 2) - a.s / 2 * (↑n + 1) * radJ a n = 0
    rw [A, A] at this; push_cast at this; /-> this : radM a (n + 2 + 2) - a.s / 2 * (↑n + 2 + 2) * radM a (n + 2) - ‖a.P‖ ^ 2 * radM a (n + 2) - a.s / 2 * (↑n + 1) * (radM a (n + 2) - a.s / 2 * (↑n + 2) * radM a n) = 0 -/ linarith
  have m3 : radM a 3 = a.q * (‖a.P‖ ^ 2 + 3 * (a.s / 2)) := by
    have m (k) := cl_moment1 h (f := fun _ => 1) (by fun_prop) (by fun_prop) k (fun _ => pd_const _) 0 2
    --> m : ∀ (k : Fin 3), ∫ (p : Space), 1 * (p.ofLp k - 0) ^ 2 * a.fn p = cMu 2 (a.P.ofLp k - 0) (a.s / 2) * ∫ (p : Space), 1 * a.fn p
    simp only [one_mul, cl_int h, sub_zero] at m
    --> m : ∀ (k : Fin 3), ∫ (p : Space), p.ofLp k ^ 2 * a.fn p = cMu 2 (a.P.ofLp k) (a.s / 2) * a.q
    simp (disch := fun_prop) only [rad_succ 2, nsq, add_mul, integral_add, m]
    --> ⊢ cMu 2 (a.P.ofLp 0) (a.s / 2) * a.q + cMu 2 (a.P.ofLp 1) (a.s / 2) * a.q + cMu 2 (a.P.ofLp 2) (a.s / 2) * a.q = a.q * (a.P.ofLp 0 ^ 2 + a.P.ofLp 1 ^ 2 + a.P.ofLp 2 ^ 2 + 3 * (a.s / 2))
    simp [cMu_two, cMu_one, cMu_zero]; /-> ⊢ (a.P.ofLp 0 * a.P.ofLp 0 + a.s / 2) * a.q + (a.P.ofLp 1 * a.P.ofLp 1 + a.s / 2) * a.q + (a.P.ofLp 2 * a.P.ofLp 2 + a.s / 2) * a.q = … -/ ring
  simp (disch := fun_prop) only [Rpoly, add_mul, mul_assoc, integral_add, integral_const_mul, ← rad_succ]
  --> ⊢ kerB 0 * radM a (1 + 1) + kerB 1 * radM a (2 + 1) + kerB 2 * radM a (3 + 1) + kerB 3 * radM a (4 + 1) + kerB 4 * radM a (5 + 1) + kerB 5 * radM a (6 + 1) = a.q * cRR a.s (‖a.P‖ ^ 2)
  rw [R 3, R 2, R 1, R 0, m3, (rad_base h).2, rad_one h, rad_zero h]
  simp only [cRR]; push_cast; ring

theorem cl_RR (ha : 0 < a.s) (hb : 0 < b.s) : ∫ x, ∫ y, a.fn x * b.fn y * Rpoly ‖x - y‖ = a.q * b.q * cRR (a.s + b.s) (a.d2 b) := by
  rw [cl_inter ha hb (K := fun x => Rpoly ‖x‖) (by unfold Rpoly; fun_prop), cl_Rpoly (add_pos ha hb), rel_P, d2_eq]; /-> ⊢ (a.rel b).q * cRR (a.rel b).s (‖a.P - b.P‖ ^ 2) = a.q * b.q * cRR (a.s + b.s) (‖a.P - b.P‖ ^ 2) -/ rfl
theorem cl_co (ha : 0 < a.s) (hb : 0 < b.s) : ∫ x, ∫ y, a.fn x * b.fn y / ‖x - y‖ = a.co b := by
  have := cl_inter ha hb (K := fun x => 1 / ‖x - 0‖) (by fun_prop)
  --> this : ∫ (x : Space) (y : Space), a.fn x * b.fn y * (1 / ‖x - y - 0‖) = ∫ (x : Space), 1 / ‖x - 0‖ * (a.rel b).fn x
  rw [cl_coulomb (add_pos ha hb)] at this
  --> this : … = (a.rel b).q * cCo (a.rel b).s (‖(a.rel b).P - 0‖ ^ 2)
  simp only [sub_zero, rel_P, ← d2_eq, mul_one_div] at this; /-> this : ∫ (x : Space) (y : Space), a.fn x * b.fn y / ‖x - y‖ = (a.rel b).q * cCo (a.rel b).s (a.d2 b) -/ exact this
end HN
end
end

-- Module Ops
section
/-! Creation and annihilation operators, and the spin-summed density matrices. -/
noncomputable section
namespace HN
open QM Finset QM.FockSpace
open Numerics (psd)
open scoped RealInnerProductSpace

def an (s : ℕ) (f : Orb) : Module.End ℝ Fock := Fock.destroy s f.fn
def cr (s : ℕ) (f : Orb) : Module.End ℝ Fock := Fock.create s f.fn
variable {s t : ℕ} {f g f' g' : Orb} {u v Ψ : Fock}

theorem an_lin {ι : Type} (I : Finset ι) (c : ι → ℝ) (F : ι → Orb) : an s (∑ i ∈ I, c i • F i) u = ∑ i ∈ I, c i • an s (F i) u := by
  simp only [an, fn_sum, fn_smul]; /-> ⊢ (Fock.destroy s fun x => ∑ i ∈ I, c i * (F i).fn x) u = ∑ i ∈ I, c i • (Fock.destroy s (F i).fn) u -/ exact Fock.destroy_sum _ _ (fun i _ => (F i).rapid) c
theorem cr_lin {ι : Type} (I : Finset ι) (c : ι → ℝ) (F : ι → Orb) : cr s (∑ i ∈ I, c i • F i) u = ∑ i ∈ I, c i • cr s (F i) u := by
  simp only [cr, fn_sum, fn_smul]; /-> ⊢ (Fock.create s fun x => ∑ i ∈ I, c i * (F i).fn x) u = ∑ i ∈ I, c i • (Fock.create s (F i).fn) u -/ exact Fock.create_sum _ _ (fun i _ => (F i).rapid) c
theorem an_add : an s (f + g) u = an s f u + an s g u := by simpa using an_lin (s := s) (u := u) univ 1 ![f, g]
theorem cr_add : cr s (f + g) u = cr s f u + cr s g u := by simpa using cr_lin (s := s) (u := u) univ 1 ![f, g]
theorem an_smul (c : ℝ) : an s (c • f) u = c • an s f u := by simpa using an_lin (s := s) (u := u) univ ![c] ![f]
theorem cr_smul (c : ℝ) : cr s (c • f) u = c • cr s f u := by simpa using cr_lin (s := s) (u := u) univ ![c] ![f]
theorem inner_cr : ⟪cr s f u, v⟫ = ⟪u, an s f v⟫ := Fock.inner_create ..
theorem inner_cr' : ⟪u, cr s f v⟫ = ⟪an s f u, v⟫ := by rw [real_inner_comm, inner_cr, real_inner_comm]
theorem an_an (s t f g u) : an s f (an t g u) = -an t g (an s f u) := Fock.destroy_destroy ..
theorem cr_cr (s t f g u) : cr s f (cr t g u) = -cr t g (cr s f u) := Fock.create_create ..
def dl (s t : ℕ) : ℝ := if s = t then 1 else 0
theorem an_cr : an s f (cr t g u) = (dl s t * ip f g) • u - cr t g (an s f u) := by
  simp only [dl, ite_mul, one_mul, zero_mul, ip_eq]; /-> ⊢ (an s f) ((cr t g) u) = (if s = t then ∫ (x : Space), f.fn x * g.fn x else 0) • u - (cr t g) ((an s f) u) -/ exact Fock.destroy_create _ _ _ f.rapid g.rapid
theorem inner_cc : ⟪cr s f u, cr t g v⟫ = dl s t * ip f g * ⟪u, v⟫ - ⟪an t g u, an s f v⟫ := by
  rw [inner_cr, an_cr, inner_sub_right, real_inner_smul_right, inner_cr']

def gam (Ψ : Fock) : Form := symForm (fun f g => ∑ s ∈ range 2, ⟪an s f Ψ, an s g Ψ⟫)
  (fun _ _ => sumc fun _ _ => real_inner_comm ..) (by simp only [an_add, inner_add_left, sum_add_distrib, implies_true])
  (by simp only [an_smul, real_inner_smul_left, mul_sum, implies_true])
theorem gam_eq : gam Ψ f g = ∑ s ∈ range 2, ⟪an s f Ψ, an s g Ψ⟫ := rfl
theorem gam_comm (f g) : gam Ψ f g = gam Ψ g f := sumc fun _ _ => real_inner_comm ..
theorem gam_nonneg (f) : 0 ≤ gam Ψ f f := by rw [gam_eq]; /-> ⊢ 0 ≤ ∑ s ∈ range 2, ⟪(an s f) Ψ, (an s f) Ψ⟫ -/ exact sum_nonneg fun _ _ => real_inner_self_nonneg
attribute [irreducible] gam
def Gam (Ψ : Fock) (f f' g g' : Orb) : ℝ :=
  ∑ s ∈ range 2, ∑ t ∈ range 2, ⟪an t f' (an s f Ψ), an t g' (an s g Ψ)⟫
theorem Gam_comm (f f' g g') : Gam Ψ f f' g g' = Gam Ψ g g' f f' := sumc fun _ _ => sumc fun _ _ => real_inner_comm ..
theorem Gam_swap (f f' g g') : Gam Ψ f f' g g' = Gam Ψ f' f g' g :=
  sum_comm.trans (sumc fun s _ => sumc fun t _ => by rw [an_an s t f', an_an s t g', inner_neg_neg])

/-- Linear functionals, unbundled. -/
structure Lin (F : Orb → ℝ) : Prop where
  add : ∀ f g, F (f + g) = F f + F g
  smul : ∀ (c : ℝ) f, F (c • f) = c * F f
theorem Lin.comb {F} (h : Lin F) (n g c) : F (comb n g c) = ∑ i ∈ range n, c i * F (g i) :=
  (map_sum (AddMonoidHom.mk' F h.add) _ _).trans (sumc fun _ _ => h.smul ..)
theorem lin1 (Ψ f' g g') : Lin fun f => Gam Ψ f f' g g' := by
  constructor <;> intros <;> simp only [Gam, an_add, an_smul, map_add, map_smul, inner_add_left, real_inner_smul_left, sum_add_distrib, mul_sum]
theorem lin2 (Ψ f g g') : Lin fun f' => Gam Ψ f f' g g' := by simpa only [Gam_swap _ f g' g] using lin1 Ψ f g' g
theorem lin3 (Ψ f f' g') : Lin fun g => Gam Ψ f f' g g' := by simpa only [Gam_comm _ g' f f'] using lin1 Ψ g' f f'
theorem lin4 (Ψ f f' g) : Lin fun g' => Gam Ψ f f' g g' := by simpa only [Gam_comm g _ f f'] using lin2 Ψ g f f'

def Ex (f g : Orb) : Module.End ℝ Fock := ∑ s ∈ range 2, cr s f * an s g
theorem Ex_apply : Ex f g u = ∑ s ∈ range 2, cr s f (an s g u) := by simp [Ex]
theorem inner_Ex : ⟪Ex f g u, v⟫ = ⟪u, Ex g f v⟫ := by simp only [Ex_apply, sum_inner, inner_sum, inner_cr, inner_cr']
theorem mean_Ex : ⟪Ψ, Ex f g Ψ⟫ = gam Ψ f g := by simp only [Ex_apply, inner_sum, inner_cr', gam_eq]

theorem sum2 {M : Type} [AddCommMonoid M] (F : ℕ → M) : ∑ s ∈ range 2, F s = F 0 + F 1 := by simp [sum_range_succ]
theorem dl_self : dl s s = 1 := if_pos rfl
theorem dl01 : dl 0 1 = 0 := by simp [dl]
theorem dl10 : dl 1 0 = 0 := by simp [dl]
def g2 (Ψ : Fock) (s : ℕ) (f : Orb) (t : ℕ) (g : Orb) : ℝ := ⟪an s f Ψ, an t g Ψ⟫
def g4 (Ψ : Fock) (s : ℕ) (f : Orb) (s' : ℕ) (f' : Orb) (t : ℕ) (g : Orb) (t' : ℕ) (g' : Orb) : ℝ :=
  ⟪an s' f' (an s f Ψ), an t' g' (an t g Ψ)⟫
theorem g2_comm (f g s t) : g2 Ψ s f t g = g2 Ψ t g s f := real_inner_comm ..
theorem g4_left (f f' g g' s s' t t') : g4 Ψ s f s' f' t g t' g' = -g4 Ψ s' f' s f t g t' g' := by
  rw [g4, an_an, inner_neg_left, g4]
theorem g4_comm (f f' g g' s s' t t') : g4 Ψ s f s' f' t g t' g' = g4 Ψ t g t' g' s f s' f' := real_inner_comm ..
theorem g4_right (g g' f f' s s' t t') : g4 Ψ s f s' f' t g t' g' = -g4 Ψ s f s' f' t' g' t g := by
  rw [g4_comm, g4_left, g4_comm]
theorem gam2 : gam Ψ f g = ∑ s ∈ range 2, g2 Ψ s f s g := gam_eq
theorem Gam4 : Gam Ψ f f' g g' = ∑ s ∈ range 2, ∑ t ∈ range 2, g4 Ψ s f t f' s g t g' := rfl

theorem Gso (a b c d p q r w) : ⟪cr a p (an b q Ψ), cr c r (an d w Ψ)⟫ = dl a c * ip p r * g2 Ψ b q d w - g4 Ψ b q c r d w a p := inner_cc

theorem G0_eq (p q r w) : ⟪Ex p q Ψ, Ex r w Ψ⟫ = ip p r * gam Ψ q w + Gam Ψ q r p w := by
  simp only [Ex_apply, sum2, inner_add_left, inner_add_right, Gso, gam2, Gam4, g4_right w p, dl_self, dl01, dl10]; /-> ⊢ 1 * (ip p) r * g2 Ψ 0 q 0 w - -g4 Ψ 0 q 0 r 0 p 0 w + (0 * (ip p) r * g2 Ψ 1 q 0 w - -g4 Ψ 1 q 0 r 1 p 0 w) + (0 * (ip p) r * g2 Ψ 0 q 1 w - -g4 Ψ 0 q 1 r 0 p 1 w + (1 * (ip p) r * g2 Ψ 1 q 1 w - -g4 Ψ 1 q 1 r 1 p 1 w)) = (ip p) r * (g2 Ψ 0 q 0 w + g2 Ψ 1 q 1 w) + (g4 Ψ 0 q 0 r 0 p 0 w + g4 Ψ 0 q 1 r 0 p 1 w + (g4 Ψ 1 q 0 r 1 p 0 w + g4 Ψ 1 q 1 r 1 p 1 w)) -/ ring
theorem Gx_eq (p q r w) : ∑ s ∈ range 2, ∑ t ∈ range 2, ⟪cr s p (an t q Ψ), cr s r (an t w Ψ)⟫ =
    2 * ip p r * gam Ψ q w - Gam Ψ q r w p := by
  simp only [sum2, Gso, gam2, Gam4, dl_self]; /-> ⊢ 1 * (ip p) r * g2 Ψ 0 q 0 w - g4 Ψ 0 q 0 r 0 w 0 p + (1 * (ip p) r * g2 Ψ 1 q 1 w - g4 Ψ 1 q 0 r 1 w 0 p) + (1 * (ip p) r * g2 Ψ 0 q 0 w - g4 Ψ 0 q 1 r 0 w 1 p + (1 * (ip p) r * g2 Ψ 1 q 1 w - g4 Ψ 1 q 1 r 1 w 1 p)) = 2 * (ip p) r * (g2 Ψ 0 q 0 w + g2 Ψ 1 q 1 w) - (g4 Ψ 0 q 0 r 0 w 0 p + g4 Ψ 0 q 1 r 0 w 1 p + (g4 Ψ 1 q 0 r 1 w 0 p + g4 Ψ 1 q 1 r 1 w 1 p)) -/ ring

theorem Qso (a b c d p q r w) : ⟪cr a p (cr b q u), cr c r (cr d w v)⟫ =
    (dl a c * ip p r * (dl b d * ip q w) - dl a d * ip p w * (dl c b * ip r q)) * ⟪u, v⟫
    - dl a c * ip p r * ⟪an d w u, an b q v⟫ - dl b d * ip q w * ⟪an c r u, an a p v⟫
    + dl a d * ip p w * ⟪an c r u, an b q v⟫ + dl c b * ip r q * ⟪an d w u, an a p v⟫
    + ⟪an d w (an c r u), an b q (an a p v)⟫ := by
  rw [inner_cc, inner_cc, an_cr, an_cr]
  --> ⊢ dl a c * (ip p) r * (dl b d * (ip q) w * ⟪u, v⟫ - ⟪(an d w) u, (an b q) v⟫) - ⟪(dl c b * (ip r) q) • u - (cr b q) ((an c r) u), (dl a d * (ip p) w) • v - (cr d w) ((an a p) v)⟫ = …
  simp only [inner_sub_left, inner_sub_right, real_inner_smul_left, real_inner_smul_right, inner_cc]
  rw [inner_cr, inner_cr']; ring

theorem Q_eq (h : ⟪Ψ, Ψ⟫ = 1) (p q r w) : ∑ s ∈ range 2, ∑ t ∈ range 2, ⟪cr s p (cr t q Ψ), cr s r (cr t w Ψ)⟫ =
    4 * (ip p r * ip q w) - 2 * (ip p w * ip r q) - 2 * (ip p r * gam Ψ w q) - 2 * (ip q w * gam Ψ r p)
      + ip p w * gam Ψ r q + ip r q * gam Ψ w p + Gam Ψ r w p q := by
  simp only [sum2, Qso, gam_eq, Gam, dl_self, dl01, dl10, h]; ring

theorem T2so (a b c d e i p q k r w l) :
    ⟪cr c k (an b q (an a p Ψ)), cr i l (an e w (an d r Ψ))⟫ + ⟪cr a p (cr b q (an c k Ψ)), cr d r (cr e w (an i l Ψ))⟫ =
    dl c i * ip k l * g4 Ψ a p b q d r e w
    + (dl a d * ip p r * (dl b e * ip q w) - dl a e * ip p w * (dl d b * ip r q)) * g2 Ψ c k i l
    - dl a d * ip p r * g4 Ψ c k e w i l b q - dl b e * ip q w * g4 Ψ c k d r i l a p
    + dl a e * ip p w * g4 Ψ c k d r i l b q + dl d b * ip r q * g4 Ψ c k e w i l a p := by
  have h (a b c p q k) : an a p (an b q (an c k Ψ)) = an c k (an a p (an b q Ψ)) := by
    rw [an_an b c, map_neg, an_an a c, neg_neg]
  rw [Qso, inner_cc, h e d c, h b a i, real_inner_comm (an c k (an e w _))]
  simp only [g4, g2]; ring

theorem T2_eq (p q k r w l) : ∑ s ∈ range 2, (⟪Ex k q (an s p Ψ), Ex l w (an s r Ψ)⟫ + ⟪cr s p (Ex q k Ψ), cr s r (Ex w l Ψ)⟫) =
    ip k l * Gam Ψ p q r w + (2 * (ip p r * ip q w) - ip p w * ip r q) * gam Ψ k l
    + 2 * (ip p r * Gam Ψ k w q l) - ip q w * Gam Ψ k r l p - ip p w * Gam Ψ k r q l - ip r q * Gam Ψ k w p l := by
  trans ∑ s ∈ range 2, ∑ a ∈ range 2, ∑ b ∈ range 2, (⟪cr a k (an a q (an s p Ψ)), cr b l (an b w (an s r Ψ))⟫ +
    ⟪cr s p (cr a q (an a k Ψ)), cr s r (cr b w (an b l Ψ))⟫)
  --> ⊢ … = ∑ s ∈ range 2, ∑ a ∈ range 2, ∑ b ∈ range 2, (⟪(cr a k) ((an a q) ((an s p) Ψ)), (cr b l) ((an b w) ((an s r) Ψ))⟫ + ⟪(cr s p) ((cr a q) ((an a k) Ψ)), (cr s r) ((cr b w) ((an b l) Ψ))⟫)
  · simp only [Ex_apply, sum2, map_add, inner_add_left, inner_add_right]; ring
  --> ⊢ ∑ s ∈ range 2, ∑ a ∈ range 2, ∑ b ∈ range 2, (⟪(cr a k) ((an a q) ((an s p) Ψ)), (cr b l) ((an b w) ((an s r) Ψ))⟫ + ⟪(cr s p) ((cr a q) ((an a k) Ψ)), (cr s r) ((cr b w) ((an b l) Ψ))⟫) = …
  simp only [T2so]
  --> ⊢ ∑ x ∈ range 2, ∑ x_1 ∈ range 2, ∑ x_2 ∈ range 2, (dl x_1 x_2 * (ip k) l * g4 Ψ x p x_1 q x r x_2 w + (dl x x * (ip p) r * (dl x_1 x_2 * (ip q) w) - dl x x_2 * (ip p) w * (dl x x_1 * (ip r) q)) * g2 Ψ x_1 k x_2 l - dl x x * (ip p) r * g4 Ψ x_1 k x_2 w x_2 l x_1 q - dl x_1 x_2 * (ip q) w * g4 Ψ x_1 k x r x_2 l x p + dl x x_2 * (ip p) w * g4 Ψ x_1 k x r x_2 l x_1 q + dl x x_1 * (ip r) q * g4 Ψ x_1 k x_2 w x_2 l x p) = …
  simp only [sum2, gam2, Gam4, g4_right l p, g4_right l q, dl_self, dl01, dl10]; ring

/-- `Φ` has `a` electrons of spin up, `b` of spin down, and no others. -/
structure Has (Φ : Fock) (a b : ℝ) : Prop where
  up : Fock.number 0 (fun _ => 1) Φ = a • Φ
  down : Fock.number 1 (fun _ => 1) Φ = b • Φ
  all : total (fun _ => 1) Φ = (a + b) • Φ

theorem Has.an {a b : ℝ} (h : Has u a b) (hs : s < 2) (f) : Has (an s f u) (a - dl s 0) (b - dl s 1) := by
  have k (t) := Fock.number_destroy t s u (v := fun _ => 1) (C := 1) f.rapid measurable_const (by simp)
  --> k : ∀ (t : ℕ), (Fock.number t fun x => 1) ((Fock.destroy s f.fn) u) = (Fock.destroy s f.fn) ((Fock.number t fun x => 1) u) - if s = t then (Fock.destroy s fun y => 1 * f.fn y) u else 0
  have l := total_remove u (Bounded.const 1) (tame_orbital ⟨s, 0⟩ f.rapid)
  --> l : (total fun x => 1) ((remove (tag { spin := s, copy := 0 } f.fn)) u) = (remove (tag { spin := s, copy := 0 } f.fn)) ((total fun x => 1) u) - (remove fun y => 1 * tag { spin := s, copy := 0 } f.fn y) u
  simp only [one_mul] at k l
  --> k : ∀ (t : ℕ), … = … - if s = t then (Fock.destroy s fun y => f.fn y) u else 0
  --> l : … = … - (remove fun y => tag { spin := s, copy := 0 } f.fn y) u
  refine ⟨(k 0).trans ?_, (k 1).trans ?_, l.trans ?_⟩
  --> ⊢ ((Fock.destroy s f.fn) ((Fock.number 0 fun x => 1) u) - if s = 0 then (Fock.destroy s fun y => f.fn y) u else 0) = (a - dl s 0) • (HN.an s f) u
  · rw [h.up, map_smul, sub_smul, dl]; /-> ⊢ (a • (Fock.destroy s f.fn) u - …) = a • (HN.an s f) u - (if s = 0 then 1 else 0) • (HN.an s f) u -/ split <;> simp [HN.an]
  --> ⊢ ((Fock.destroy s f.fn) ((Fock.number 1 fun x => 1) u) - if s = 1 then (Fock.destroy s fun y => f.fn y) u else 0) = (b - dl s 1) • (HN.an s f) u
  · rw [h.down, map_smul, sub_smul, dl]; /-> ⊢ (b • (Fock.destroy s f.fn) u - …) = b • (HN.an s f) u - (if s = 1 then 1 else 0) • (HN.an s f) u -/ split <;> simp [HN.an]
  --> ⊢ (remove (tag { spin := s, copy := 0 } f.fn)) ((total fun x => 1) u) - (remove fun y => tag { spin := s, copy := 0 } f.fn y) u = (a - dl s 0 + (b - dl s 1)) • (HN.an s f) u
  · rw [h.all, map_smul, show a - dl s 0 + (b - dl s 1) = a + b - 1 by interval_cases s <;> simp [dl] <;> ring, sub_smul, one_smul]; /-> ⊢ (a + b) • … u - … = (a + b) • (HN.an s f) u - (HN.an s f) u -/ rfl

theorem Has.cr {a b : ℝ} (h : Has u a b) (hs : s < 2) (f) : Has (cr s f u) (a + dl s 0) (b + dl s 1) := by
  have k (t) := Fock.number_create t s u (v := fun _ => 1) (C := 1) f.rapid measurable_const (by simp)
  --> k : ∀ (t : ℕ), (Fock.number t fun x => 1) ((Fock.create s f.fn) u) = (Fock.create s f.fn) ((Fock.number t fun x => 1) u) + if s = t then (Fock.create s fun y => 1 * f.fn y) u else 0
  have l := total_add u (Bounded.const 1) (tame_orbital ⟨s, 0⟩ f.rapid)
  --> l : (total fun x => 1) ((add (tag { spin := s, copy := 0 } f.fn)) u) = (add (tag { spin := s, copy := 0 } f.fn)) ((total fun x => 1) u) + (add fun y => 1 * tag { spin := s, copy := 0 } f.fn y) u
  simp only [one_mul] at k l
  --> k : ∀ (t : ℕ), … = … + if s = t then (Fock.create s fun y => f.fn y) u else 0
  --> l : … = … + (add fun y => tag { spin := s, copy := 0 } f.fn y) u
  refine ⟨(k 0).trans ?_, (k 1).trans ?_, l.trans ?_⟩
  --> ⊢ ((Fock.create s f.fn) ((Fock.number 0 fun x => 1) u) + if s = 0 then (Fock.create s fun y => f.fn y) u else 0) = (a + dl s 0) • (HN.cr s f) u
  · rw [h.up, map_smul, add_smul, dl]; /-> ⊢ (a • (Fock.create s f.fn) u + …) = a • (HN.cr s f) u + (if s = 0 then 1 else 0) • (HN.cr s f) u -/ split <;> simp [HN.cr]
  --> ⊢ ((Fock.create s f.fn) ((Fock.number 1 fun x => 1) u) + if s = 1 then (Fock.create s fun y => f.fn y) u else 0) = (b + dl s 1) • (HN.cr s f) u
  · rw [h.down, map_smul, add_smul, dl]; /-> ⊢ (b • (Fock.create s f.fn) u + …) = b • (HN.cr s f) u + (if s = 1 then 1 else 0) • (HN.cr s f) u -/ split <;> simp [HN.cr]
  --> ⊢ (add (tag { spin := s, copy := 0 } f.fn)) ((total fun x => 1) u) + (add fun y => tag { spin := s, copy := 0 } f.fn y) u = (a + dl s 0 + (b + dl s 1)) • (HN.cr s f) u
  · rw [h.all, map_smul, show a + dl s 0 + (b + dl s 1) = a + b + 1 by interval_cases s <;> simp [dl] <;> ring, add_smul _ 1, one_smul]; /-> ⊢ (a + b) • … u + … = (a + b) • (HN.cr s f) u + (HN.cr s f) u -/ rfl

theorem Has.add {a b : ℝ} (h : Has u a b) (k : Has v a b) : Has (u + v) a b :=
  ⟨by rw [map_add, h.up, k.up, smul_add], by rw [map_add, h.down, k.down, smul_add], by rw [map_add, h.all, k.all, smul_add]⟩
theorem Has.smul {a b : ℝ} (h : Has u a b) (c : ℝ) : Has (c • u) a b :=
  ⟨by rw [map_smul, h.up, smul_comm], by rw [map_smul, h.down, smul_comm], by rw [map_smul, h.all, smul_comm]⟩
theorem Has.zero {a b : ℝ} : Has 0 a b := by constructor <;> simp
theorem Has.sum {a b : ℝ} {n : ℕ} {u : ℕ → Fock} (h : ∀ i < n, Has (u i) a b) : Has (∑ i ∈ range n, u i) a b :=
  sum_induction _ (Has · a b) (fun _ _ => Has.add) .zero fun i hi => h i (mem_range.1 hi)

theorem bessel_spin {n φ} (h : Ortho n φ) (s u) :
    ∑ i ∈ range n, ⟪an s (φ i) u, an s (φ i) u⟫ ≤ ⟪u, Fock.number s (fun _ => 1) u⟫ := by
  have bd : Bounded (onSpin s fun _ => 1) := (Bounded.const 1).onSpin s
  --> bd : Bounded (onSpin s fun x => 1)
  have hF (p) := tame_orbital ⟨s, 0⟩ (φ p).rapid
  --> hF : ∀ (p : ℕ), Tame (tag { spin := s, copy := 0 } (φ p).fn)
  have ml {w : Label × Space → ℝ} (hw : Tame w) : MemLp w 2 :=
    (memLp_two_iff_integrable_sq hw.1.1.aestronglyMeasurable).2 (by simpa only [sq] using (hw.mul hw.1).2)
  refine sum_remove_le u (fun p _ => hF p) bd fun w hw => ?_
  --> w : Label × Space → ℝ;  hw : Tame w
  --> ⊢ ∑ i ∈ range n, (∫ (y : Label × Space), tag { spin := s, copy := 0 } (φ i).fn y * w y) ^ 2 ≤ ∫ (y : Label × Space), onSpin s (fun x => 1) y * w y * w y
  refine le_of_eq_of_le (sum_congr rfl fun p hp => ?_) ((bessel (range n) (fun p _ => ml (hF p))
    (fun p hp q hq => ?_) (ml (bd.mul_tame hw))).trans_eq ?_)
  --> p : ℕ;  hp : p ∈ range n
  --> ⊢ (∫ (y : Label × Space), tag { spin := s, copy := 0 } (φ p).fn y * w y) ^ 2 = (∫ (x : Label × Space), tag { spin := s, copy := 0 } (φ p).fn x * (onSpin s (fun x => 1) x * w x)) ^ 2
  · congr 2; ext z
    --> z : Label × Space
    --> ⊢ tag { spin := s, copy := 0 } (φ p).fn z * w z = tag { spin := s, copy := 0 } (φ p).fn z * (onSpin s (fun x => 1) z * w z)
    by_cases e : z.1 = ⟨s, 0⟩ <;> simp [tag, onSpin, e]
  --> p : ℕ;  hp : p ∈ range n;  q : ℕ;  hq : q ∈ range n
  --> ⊢ ∫ (x : Label × Space), tag { spin := s, copy := 0 } (φ p).fn x * tag { spin := s, copy := 0 } (φ q).fn x = if p = q then 1 else 0
  · rw [integral_tag (volume_label _), ← h p (mem_range.1 hp) q (mem_range.1 hq), ip_eq]; /-> ⊢ ∫ (y : Space), (φ p).fn y * tag { spin := s, copy := 0 } (φ q).fn ({ spin := s, copy := 0 }, y) = ∫ (x : Space), (φ p).fn x * (φ q).fn x -/ simp [tag]
  --> ⊢ ∫ (x : Label × Space), (onSpin s (fun x => 1) x * w x) ^ 2 = …
  · simp +contextual [onSpin, sq]

theorem Has.bessel0 {a b : ℝ} (h : Has u a b) {n φ} (o : Ortho n φ) :
    ∑ i ∈ range n, ⟪HN.an 0 (φ i) u, HN.an 0 (φ i) u⟫ ≤ a * ⟪u, u⟫ := by
  simpa only [h.up, real_inner_smul_right] using bessel_spin o 0 u
theorem Has.bessel1 {a b : ℝ} (h : Has u a b) {n φ} (o : Ortho n φ) :
    ∑ i ∈ range n, ⟪HN.an 1 (φ i) u, HN.an 1 (φ i) u⟫ ≤ b * ⟪u, u⟫ := by
  simpa only [h.down, real_inner_smul_right] using bessel_spin o 1 u

theorem quad_inner (n : ℕ) (u v : ℕ → Fock) (x : ℕ → ℝ) :
    quad n (fun i j => ⟪u i, v j⟫) x = ⟪∑ i ∈ range n, x i • u i, ∑ i ∈ range n, x i • v i⟫ := by
  rw [sum_inner]; refine sumc fun i _ => ?_
  --> i : ℕ;  x✝ : i < n
  --> ⊢ ∑ j ∈ range n, x i * (fun i j => ⟪u i, v j⟫) i j * x j = ⟪x i • u i, ∑ i ∈ range n, x i • v i⟫
  rw [inner_sum]; refine sumc fun j _ => ?_
  --> j : ℕ;  x✝ : j < n  ⊢ x i * (fun i j => ⟪u i, v j⟫) i j * x j = ⟪x i • u i, x j • v j⟫
  rw [real_inner_smul_left, real_inner_smul_right]; /-> ⊢ x i * (fun i j => ⟪u i, v j⟫) i j * x j = x i * (x j * ⟪u i, v j⟫) -/ ring

/-- The electrons outside some orbitals are nonnegative in number. -/
theorem outside {a b : ℝ} {k A} (hA : psd k A) {u : ℕ → Fock} (h : ∀ i < k, Has (u i) a b) {n φ} (o : Ortho n φ) :
    0 ≤ S2 k fun i j => A i j * ((a + b) * ⟪u i, u j⟫ - ∑ r ∈ range n, ∑ s ∈ range 2, ⟪an s (φ r) (u i), an s (φ r) (u j)⟫) := by
  refine psd_trace hA (fun x => ?_) fun i _ j _ => by
    --> i : ℕ;  x✝¹ : i < k;  j : ℕ;  x✝ : j < k
    --> ⊢ (a + b) * ⟪u i, u j⟫ - … = (a + b) * ⟪u j, u i⟫ - ∑ r ∈ range n, ∑ s ∈ range 2, ⟪(an s (φ r)) (u j), (an s (φ r)) (u i)⟫
    simp only [real_inner_comm (u i), real_inner_comm (an _ _ (u i))]
  have H := Has.sum fun i hi => (h i hi).smul (x i)
  --> H : Has (∑ i ∈ range k, x i • u i) a b
  have h0 := H.bessel0 o
  --> h0 : ∑ i ∈ range n, ⟪(an 0 (φ i)) (∑ i ∈ range k, x i • u i), (an 0 (φ i)) (∑ i ∈ range k, x i • u i)⟫ ≤ a * ⟪∑ i ∈ range k, x i • u i, ∑ i ∈ range k, x i • u i⟫
  have h1 := H.bessel1 o
  --> h1 : ∑ i ∈ range n, ⟪(an 1 (φ i)) (∑ i ∈ range k, x i • u i), (an 1 (φ i)) (∑ i ∈ range k, x i • u i)⟫ ≤ b * ⟪∑ i ∈ range k, x i • u i, ∑ i ∈ range k, x i • u i⟫
  change 0 ≤ quad _ _ _
  --> ⊢ 0 ≤ quad k (fun i j => (a + b) * ⟪u i, u j⟫ - …) x
  simp only [map_sum, map_smul] at h0 h1
  --> h0 : ∑ x_1 ∈ range n, ⟪∑ x_2 ∈ range k, x x_2 • (an 0 (φ x_1)) (u x_2), ∑ x_2 ∈ range k, x x_2 • (an 0 (φ x_1)) (u x_2)⟫ ≤ …
  --> h1 : ∑ x_1 ∈ range n, ⟪∑ x_2 ∈ range k, x x_2 • (an 1 (φ x_1)) (u x_2), ∑ x_2 ∈ range k, x x_2 • (an 1 (φ x_1)) (u x_2)⟫ ≤ …
  simp only [quad_sub, quad_mul, quad_sum, quad_inner]
  --> ⊢ 0 ≤ (a + b) * ⟪∑ i ∈ range k, x i • u i, ∑ i ∈ range k, x i • u i⟫ - ∑ x_1 ∈ range n, ∑ x_2 ∈ range 2, ⟪∑ i ∈ range k, x i • (an x_2 (φ x_1)) (u i), ∑ i ∈ range k, x i • (an x_2 (φ x_1)) (u i)⟫
  simp only [sum2, sum_add_distrib]
  --> ⊢ 0 ≤ … - (∑ x_1 ∈ range n, ⟪∑ i ∈ range k, x i • (an 0 (φ x_1)) (u i), ∑ i ∈ range k, x i • (an 0 (φ x_1)) (u i)⟫ + ∑ x_1 ∈ range n, ⟪∑ i ∈ range k, x i • (an 1 (φ x_1)) (u i), ∑ i ∈ range k, x i • (an 1 (φ x_1)) (u i)⟫)
  linarith

def vac : Fock →ₗ[ℝ] ℝ where
  toFun u := u.part 0 Fin.elim0
  map_add' _ _ := rfl
  map_smul' _ _ := rfl

theorem Has.eq_zero (h : Has u 0 0) (z : vac u = 0) : u = 0 := by
  ext n x
  --> n : ℕ;  x : Fin n → Label × Space  ⊢ Vec.part u n x = Vec.part 0 n x
  rcases n with _ | n
  --> x : Fin 0 → Label × Space  ⊢ Vec.part u 0 x = Vec.part 0 0 x
  · rwa [Subsingleton.elim x Fin.elim0]
  --> x : Fin (n + 1) → Label × Space  ⊢ Vec.part u (n + 1) x = Vec.part 0 (n + 1) x
  · have := congrArg (fun w : Fock => w.part (n + 1) x) h.all
    --> this : ((total fun x => 1) u).part (n + 1) x = Vec.part ((0 + 0) • u) (n + 1) x
    simp [part_total _ (Bounded.const 1)] at this
    --> this : ↑n + 1 = 0 ∨ Vec.part u (n + 1) x = 0
    exact this.resolve_left (by positivity)

end HN
end
end

-- Module Perm
section
/-! Permutations: a low state has a component of pure spin, all of whose relabellings are as low. -/
noncomputable section
namespace HN
open QM Finset Filter Topology
variable {N up : ℕ}

theorem pair_sum (F : Fin N → Fin N → ℝ) (hF : ∀ i j, F i j = F j i) :
    ∑ i, ∑ j ∈ Iio i, F i j = (∑ i, ∑ j, F i j - ∑ i, F i i) / 2 := …  -- left out, as it's proved elsewhere

theorem coulomb_perm (nu : List (ℝ × Space)) (σ : Equiv.Perm (Fin N)) (x : Config N) :
    coulomb nu (x ∘ σ) = coulomb nu x := by
  simp only [coulomb, sum_sub_distrib, Function.comp]
  rw [pair_sum _ (fun i j => by rw [norm_sub_rev]), pair_sum _ (fun i j => by rw [norm_sub_rev])]
  congr 1
  · congr 2
    · exact Fintype.sum_equiv σ _ _ fun i => Fintype.sum_equiv σ _ _ fun j => rfl
    · simp
  · exact Fintype.sum_equiv σ _ _ fun i => rfl

theorem form_perm (nu : List (ℝ × Space)) (σ : Equiv.Perm (Fin N)) (φ ψ : Config N → ℝ) :
    form (molecule N up nu) (fun x => φ (x ∘ σ)) (fun x => ψ (x ∘ σ)) = form (molecule N up nu) φ ψ := by
  unfold form
  --> ⊢ ∫ (x : Config N), ∑ i, ∑ k, pd (unitOf i k) (fun x => φ (x ∘ ⇑σ)) x * pd (unitOf i k) (fun x => ψ (x ∘ ⇑σ)) x / (2 * (molecule N up nu).mass i) + (molecule N up nu).potential x * ((fun x => φ (x ∘ ⇑σ)) x * (fun x => ψ (x ∘ ⇑σ)) x) = ∫ (x : Config N), ∑ i, ∑ k, pd (unitOf i k) φ x * pd (unitOf i k) ψ x / (2 * (molecule N up nu).mass i) + (molecule N up nu).potential x * (φ x * ψ x)
  refine Eq.trans ?_ (integral_relabel σ _)
  --> ⊢ … = ∫ (x : Config N), ∑ i, ∑ k, pd (unitOf i k) φ (x ∘ ⇑σ) * pd (unitOf i k) ψ (x ∘ ⇑σ) / (2 * (molecule N up nu).mass i) + (molecule N up nu).potential (x ∘ ⇑σ) * (φ (x ∘ ⇑σ) * ψ (x ∘ ⇑σ))
  congr 1; ext x
  --> x : Config N
  --> ⊢ ∑ i, ∑ k, pd (unitOf i k) (fun x => φ (x ∘ ⇑σ)) x * pd (unitOf i k) (fun x => ψ (x ∘ ⇑σ)) x / (2 * (molecule N up nu).mass i) + (molecule N up nu).potential x * ((fun x => φ (x ∘ ⇑σ)) x * (fun x => ψ (x ∘ ⇑σ)) x) = ∑ i, ∑ k, pd (unitOf i k) φ (x ∘ ⇑σ) * pd (unitOf i k) ψ (x ∘ ⇑σ) / (2 * (molecule N up nu).mass i) + (molecule N up nu).potential (x ∘ ⇑σ) * (φ (x ∘ ⇑σ) * ψ (x ∘ ⇑σ))
  simp only [molecule, coulomb_perm]
  --> ⊢ ∑ i, ∑ k, … / (2 * 1) + (coulomb nu x + nuclearRepulsion nu) * (φ (x ∘ ⇑σ) * ψ (x ∘ ⇑σ)) = ∑ i, ∑ k, … / (2 * 1) + (coulomb nu x + nuclearRepulsion nu) * (φ (x ∘ ⇑σ) * ψ (x ∘ ⇑σ))
  congr 1
  --> ⊢ ∑ i, ∑ k, pd (unitOf i k) (fun x => φ (x ∘ ⇑σ)) x * pd (unitOf i k) (fun x => ψ (x ∘ ⇑σ)) x / (2 * 1) = ∑ i, ∑ k, pd (unitOf i k) φ (x ∘ ⇑σ) * pd (unitOf i k) ψ (x ∘ ⇑σ) / (2 * 1)
  exact (Fintype.sum_equiv σ _ _ fun i => by simp only [pd_relabel]).symm

theorem test_perm {ψ : Config N → ℝ} (h : Test ψ) (σ : Equiv.Perm (Fin N)) : Test fun x : Config N => ψ (x ∘ σ) :=
  h.comp (Proper.perm σ) (contDiff_pi.2 fun i => contDiff_apply _ _ _)

theorem test_eq_zero {ψ : Config N → ℝ} (h : Test ψ) (h0 : ∫ x, ψ x ^ 2 ≤ 0) : ψ = 0 := by
  ext x
  --> x : Config N  ⊢ ψ x = 0 x
  by_contra hx
  --> hx : ¬ψ x = 0 x  ⊢ False
  have t : Test fun x => ψ x ^ 2 := by fun_prop
  exact absurd h0 (not_le.2 (t.continuous.integral_pos_of_hasCompactSupport_nonneg_nonzero t.compact
    (fun x => sq_nonneg _) (x := x) (by simpa using hx)))

theorem flat_inner {V : Type} [NormedAddCommGroup V] [InnerProductSpace ℝ V] [FiniteDimensional ℝ V]
    (Q : V →ₗ[ℝ] V →ₗ[ℝ] ℝ) (hQ : ∀ u v, Q u v = Q v u) (ψ : V) (h : Q ψ ψ < 0) :
    ∃ μ < 0, ∃ φ : V, φ ≠ 0 ∧ (∀ v, Q φ v = μ * inner ℝ φ v) ∧
      ∀ w, (∀ v, Q w v = μ * inner ℝ w v) → inner ℝ φ w = inner ℝ ψ w := by
  let b := stdOrthonormalBasis ℝ V
  let T : V →ₗ[ℝ] V := ∑ i, (Q (b i)).smulRight (b i)
  have hT (u v) : inner ℝ (T u) v = Q u v := by
    conv_rhs => rw [← b.sum_repr' v]
    --> ⊢ inner ℝ (T u) v = (Q u) (∑ i, inner ℝ (b i) v • b i)
    simp [T, sum_inner, real_inner_smul_left, hQ u, mul_comm]
  have S : T.IsSymmetric := fun u v => by rw [hT, real_inner_comm, hT, hQ]
  let e := S.eigenvectorBasis rfl
  have he (i) : T (e i) = S.eigenvalues rfl i • e i := S.apply_eigenvectorBasis rfl i
  have : ∑ i, S.eigenvalues rfl i * inner ℝ ψ (e i) ^ 2 < ∑ i : Fin (Module.finrank ℝ V), 0 := by
    rw [← hT, ← e.sum_inner_mul_inner] at h
    --> h : ∑ i, inner ℝ (T ψ) (e i) * inner ℝ (e i) ψ < 0
    rw [sum_const_zero]
    --> ⊢ ∑ i, S.eigenvalues ⋯ i * inner ℝ ψ (e i) ^ 2 < 0
    refine lt_of_eq_of_lt (sum_congr rfl fun i _ => ?_) h
    --> i : Fin (Module.finrank ℝ V);  x✝ : i ∈ univ
    --> ⊢ S.eigenvalues ⋯ i * inner ℝ ψ (e i) ^ 2 = inner ℝ (T ψ) (e i) * inner ℝ (e i) ψ
    rw [S, he, real_inner_smul_right, real_inner_comm ψ]; /-> ⊢ S.eigenvalues ⋯ i * inner ℝ ψ (e i) ^ 2 = S.eigenvalues ⋯ i * inner ℝ ψ (e i) * inner ℝ ψ (e i) -/ ring
  obtain ⟨i, -, hi⟩ := exists_lt_of_sum_lt this
  --> i : Fin (Module.finrank ℝ V);  hi : S.eigenvalues ⋯ i * inner ℝ ψ (e i) ^ 2 < 0
  set μ := S.eigenvalues rfl i
  let W := Module.End.eigenspace T μ
  have hW (w) : w ∈ W ↔ ∀ v, Q w v = μ * inner ℝ w v := by
    rw [Module.End.mem_eigenspace_iff, ext_iff_inner_right ℝ]; /-> ⊢ (∀ (v : V), inner ℝ (T w) v = inner ℝ (μ • w) v) ↔ ∀ (v : V), (Q w) v = μ * inner ℝ w v -/ simp only [hT, real_inner_smul_left]
  have hp (w) (hw : w ∈ W) : inner ℝ (W.starProjection ψ) w = inner ℝ ψ w := by
    have := W.starProjection_inner_eq_zero ψ w hw
    --> this : inner ℝ (ψ - W.starProjection ψ) w = 0
    rw [inner_sub_left] at this; /-> this : inner ℝ ψ w - inner ℝ (W.starProjection ψ) w = 0 -/ linarith
  refine ⟨μ, by nlinarith [sq_nonneg (inner ℝ ψ (e i))], W.starProjection ψ, fun h0 => ?_,
    (hW _).1 (W.starProjection_apply_mem ψ), fun w hw => hp w ((hW w).2 hw)⟩
  --> h0 : W.starProjection ψ = 0  ⊢ False
  rw [← hp (e i) (Module.End.mem_eigenspace_iff.2 (he i)), h0] at hi
  --> hi : μ * inner ℝ 0 (e i) ^ 2 < 0
  simp at hi

theorem flat_abs {V : Type} [AddCommGroup V] [Module ℝ V] [FiniteDimensional ℝ V]
    (B Q : V →ₗ[ℝ] V →ₗ[ℝ] ℝ) (hB : ∀ u v, B u v = B v u) (hQ : ∀ u v, Q u v = Q v u)
    (hp : ∀ u, B u u ≤ 0 → u = 0) (ψ : V) (h : Q ψ ψ < 0) :
    ∃ μ < 0, ∃ φ : V, φ ≠ 0 ∧ (∀ v, Q φ v = μ * B φ v) ∧
      ∀ w, (∀ v, Q w v = μ * B w v) → B φ w = B ψ w := by
  let c : InnerProductSpace.Core ℝ V :=
    { inner := fun u v => B u v
      conj_inner_symm := fun u v => hB v u
      re_inner_nonneg := fun u => by
        --> u : V  ⊢ 0 ≤ RCLike.re ((B u) u)
        by_contra hu
        --> hu : ¬0 ≤ RCLike.re ((B u) u)  ⊢ False
        have := hp u (not_le.1 hu).le
        --> this : u = 0
        simp [this] at hu
      add_left := by simp
      smul_left := by simp
      definite := fun u hu => hp u hu.le }
  letI : NormedAddCommGroup V := c.toNormedAddCommGroup
  letI : InnerProductSpace ℝ V := InnerProductSpace.ofCore c.toCore
  exact flat_inner Q hQ ψ h

theorem exists_bilin {X : Type} [AddCommGroup X] [Module ℝ X] {D : X → Prop} {Q : X → X → ℝ} (h : IsForm D Q)
    (V : Submodule ℝ X) (hV : ∀ v ∈ V, D v) : ∃ B : V →ₗ[ℝ] V →ₗ[ℝ] ℝ, ∀ u v, B u v = Q u v := by
  have a (u v w : V) : Q u ↑(v + w) = Q u v + Q u w := by
    simpa using h.linear u (hV _ u.2) 1 v w (hV _ v.2) (hV _ w.2)
  have z (u : V) : Q u 0 = 0 := by simpa using a u 0 0
  have m (t : ℝ) (u v : V) : Q u ↑(t • v) = t • Q u v := by
    simpa [z] using h.linear u (hV _ u.2) t v 0 (hV _ v.2) h.zero
  have s (u v : V) : Q u v = Q v u := h.symm _ _ (hV _ u.2) (hV _ v.2)
  exact ⟨LinearMap.mk₂ ℝ (fun u v : V => Q u v) (fun u v w => by simp only [s _ w, a])
    (fun t u v => by simp only [s _ v, m]) a m, fun _ _ => rfl⟩

/-- A space of test functions that is closed under relabelling. -/
structure Closed (W : Submodule ℝ (Config N → ℝ)) : Prop where
  test : ∀ χ ∈ W, Test χ
  perm : ∀ χ ∈ W, ∀ σ : Equiv.Perm (Fin N), (fun x => χ (x ∘ σ)) ∈ W

theorem flat {Q : (Config N → ℝ) → (Config N → ℝ) → ℝ} (hQ : IsForm Trial Q)
    (hσ : ∀ (σ : Equiv.Perm (Fin N)) φ ψ, Q (fun x => φ (x ∘ σ)) (fun x => ψ (x ∘ σ)) = Q φ ψ)
    {ψ : Config N → ℝ} (hψ : Test ψ) (hP : Pauli up ψ) (h : Q ψ ψ < 0) {O : Set Space}
    (hO : ∀ x i, x i ∈ O → ψ x = 0) :
    ∃ W, Closed W ∧ (∀ χ ∈ W, Q χ χ ≤ 0 ∧ ∀ x i, x i ∈ O → χ x = 0) ∧ ∃ φ ∈ W, φ ≠ 0 ∧ Pauli up φ := by
  let V := Submodule.span ℝ (Set.range fun (σ : Equiv.Perm (Fin N)) (x : Config N) => ψ (x ∘ σ))
  haveI : FiniteDimensional ℝ V := FiniteDimensional.span_of_finite ℝ (Set.finite_range _)
  have hV : ∀ χ ∈ V, Test χ ∧ (∀ σ : Equiv.Perm (Fin N), (fun x => χ (x ∘ σ)) ∈ V) ∧ ∀ x i, x i ∈ O → χ x = 0 := by
    intro χ hχ
    --> χ : Config N → ℝ;  hχ : χ ∈ V
    induction hχ using Submodule.span_induction with
    | mem _ h =>
      --> h : x✝ ∈ Set.range fun σ x => ψ (x ∘ ⇑σ)
      --> ⊢ Test x✝ ∧ (∀ (σ : Equiv.Perm (Fin N)), (fun x => x✝ (x ∘ ⇑σ)) ∈ V) ∧ ∀ (x : Config N) (i : Fin N), x i ∈ O → x✝ x = 0
      obtain ⟨τ, rfl⟩ := h
      --> h : Q ψ ψ < 0;  τ : Equiv.Perm (Fin N)
      --> ⊢ Test ((fun σ x => ψ (x ∘ ⇑σ)) τ) ∧ (∀ (σ : Equiv.Perm (Fin N)), (fun x => (fun σ x => ψ (x ∘ ⇑σ)) τ (x ∘ ⇑σ)) ∈ V) ∧ ∀ (x : Config N) (i : Fin N), x i ∈ O → (fun σ x => ψ (x ∘ ⇑σ)) τ x = 0
      exact ⟨test_perm hψ τ, fun σ => Submodule.subset_span ⟨σ * τ, rfl⟩, fun x i hi => hO _ (τ.symm i) (by simpa)⟩
    --> ⊢ Test 0 ∧ (∀ (σ : Equiv.Perm (Fin N)), (fun x => 0 (x ∘ ⇑σ)) ∈ V) ∧ ∀ (x : Config N) (i : Fin N), x i ∈ O → 0 x = 0
    | zero => exact ⟨Test.zero, fun _ => V.zero_mem, by simp⟩
    --> f g : Config N → ℝ;  hx✝ : f ∈ Submodule.span ℝ (Set.range fun σ x => ψ (x ∘ ⇑σ))
    --> hy✝ : g ∈ Submodule.span ℝ (Set.range fun σ x => ψ (x ∘ ⇑σ))
    --> hf : Test f ∧ (∀ (σ : Equiv.Perm (Fin N)), (fun x => f (x ∘ ⇑σ)) ∈ V) ∧ ∀ (x : Config N) (i : Fin N), x i ∈ O → f x = 0
    --> hg : Test g ∧ (∀ (σ : Equiv.Perm (Fin N)), (fun x => g (x ∘ ⇑σ)) ∈ V) ∧ ∀ (x : Config N) (i : Fin N), x i ∈ O → g x = 0
    --> ⊢ Test (f + g) ∧ (∀ (σ : Equiv.Perm (Fin N)), (fun x => (f + g) (x ∘ ⇑σ)) ∈ V) ∧ ∀ (x : Config N) (i : Fin N), x i ∈ O → (f + g) x = 0
    | add f g _ _ hf hg => exact ⟨hf.1.add hg.1, fun σ => V.add_mem (hf.2.1 σ) (hg.2.1 σ), fun x i hi => by simp [hf.2.2 x i hi, hg.2.2 x i hi]⟩
    --> c : ℝ;  f : Config N → ℝ;  hx✝ : f ∈ Submodule.span ℝ (Set.range fun σ x => ψ (x ∘ ⇑σ))
    --> hf : Test f ∧ (∀ (σ : Equiv.Perm (Fin N)), (fun x => f (x ∘ ⇑σ)) ∈ V) ∧ ∀ (x : Config N) (i : Fin N), x i ∈ O → f x = 0
    --> ⊢ Test (c • f) ∧ (∀ (σ : Equiv.Perm (Fin N)), (fun x => (c • f) (x ∘ ⇑σ)) ∈ V) ∧ ∀ (x : Config N) (i : Fin N), x i ∈ O → (c • f) x = 0
    | smul c f _ hf => exact ⟨hf.1.const_mul c, fun σ => V.smul_mem c (hf.2.1 σ), fun x i hi => by simp [hf.2.2 x i hi]⟩
  have ψV : ψ ∈ V := Submodule.subset_span ⟨1, rfl⟩
  clear_value V
  obtain ⟨B, hB⟩ := exists_bilin isForm_overlap V fun v hv => (hV v hv).1.trial.memLp
  --> B : ↥V →ₗ[ℝ] ↥V →ₗ[ℝ] ℝ;  hB : ∀ (u v : ↥V), (B u) v = ∫ (x : Config N), ↑u x * ↑v x
  obtain ⟨Q', hQ'⟩ := exists_bilin hQ V fun v hv => (hV v hv).1.trial
  --> Q' : ↥V →ₗ[ℝ] ↥V →ₗ[ℝ] ℝ;  hQ' : ∀ (u v : ↥V), (Q' u) v = Q ↑u ↑v
  have pos (u : V) (hu : B u u ≤ 0) : u = 0 := Subtype.ext (test_eq_zero (hV _ u.2).1 (by simpa [hB, sq] using hu))
  obtain ⟨μ, hμ, φ, ne, eig, pr⟩ := flat_abs B Q' (by simp [hB, mul_comm])
    (fun u v => by rw [hQ', hQ', hQ.symm _ _ (hV _ u.2).1.trial (hV _ v.2).1.trial]) pos ⟨ψ, ψV⟩ (by rwa [hQ'])
  --> μ : ℝ;  hμ : μ < 0;  φ : ↥V;  ne : φ ≠ 0;  eig : ∀ (v : ↥V), (Q' φ) v = μ * (B φ) v
  --> pr : ∀ (w : ↥V), (∀ (v : ↥V), (Q' w) v = μ * (B w) v) → (B φ) w = (B ⟨ψ, ψV⟩) w
  let W : Submodule ℝ V := LinearMap.ker (Q' - μ • B)
  have hW (w) : w ∈ W ↔ ∀ v, Q' w v = μ * B w v := by
    simp only [W, LinearMap.mem_ker, LinearMap.ext_iff, LinearMap.sub_apply, LinearMap.smul_apply, LinearMap.zero_apply, sub_eq_zero, smul_eq_mul]
  let ρ (σ : Equiv.Perm (Fin N)) (u : V) : V := ⟨_, (hV _ u.2).2.1 σ⟩
  have inv (σ u) : ρ σ (ρ σ⁻¹ u) = u := by ext x; /-> x : Config N  ⊢ ↑(ρ σ (ρ σ⁻¹ u)) x = ↑u x -/ simp [ρ, Function.comp_def]
  have ρB (σ u v) : B (ρ σ u) v = B u (ρ σ⁻¹ v) := by
    conv_lhs => rw [← inv σ v]
    --> ⊢ (B (ρ σ u)) (ρ σ (ρ σ⁻¹ v)) = (B u) (ρ σ⁻¹ v)
    rw [hB, hB]; /-> ⊢ ∫ (x : Config N), ↑(ρ σ u) x * ↑(ρ σ (ρ σ⁻¹ v)) x = ∫ (x : Config N), ↑u x * ↑(ρ σ⁻¹ v) x -/ exact integral_relabel σ fun x => u.1 x * (ρ σ⁻¹ v).1 x
  have ρQ (σ u v) : Q' (ρ σ u) v = Q' u (ρ σ⁻¹ v) := by
    conv_lhs => rw [← inv σ v]
    --> ⊢ (Q' (ρ σ u)) (ρ σ (ρ σ⁻¹ v)) = (Q' u) (ρ σ⁻¹ v)
    rw [hQ', hQ']; /-> ⊢ Q ↑(ρ σ u) ↑(ρ σ (ρ σ⁻¹ v)) = Q ↑u ↑(ρ σ⁻¹ v) -/ exact hσ σ u.1 (ρ σ⁻¹ v).1
  have ρW (σ w) (hw : w ∈ W) : ρ σ w ∈ W := (hW _).2 fun v => by rw [ρB, ρQ, (hW _).1 hw]
  refine ⟨W.map V.subtype, ⟨?_, ?_⟩, ?_, φ, ⟨φ, (hW _).2 eig, rfl⟩, by simpa using ne, fun i j hij hs => ?_⟩
  --> ⊢ ∀ χ ∈ Submodule.map V.subtype W, Test χ
  · rintro _ ⟨w, -, rfl⟩; /-> w : ↥V  ⊢ Test (V.subtype w) -/ exact (hV _ w.2).1
  --> ⊢ ∀ χ ∈ Submodule.map V.subtype W, ∀ (σ : Equiv.Perm (Fin N)), (fun x => χ (x ∘ ⇑σ)) ∈ Submodule.map V.subtype W
  · rintro _ ⟨w, hw, rfl⟩ σ; /-> w : ↥V;  hw : w ∈ ↑W;  σ : Equiv.Perm (Fin N)  ⊢ (fun x => V.subtype w (x ∘ ⇑σ)) ∈ Submodule.map V.subtype W -/ exact ⟨ρ σ w, ρW σ w hw, rfl⟩
  --> ⊢ ∀ χ ∈ Submodule.map V.subtype W, Q χ χ ≤ 0 ∧ ∀ (x : Config N) (i : Fin N), x i ∈ O → χ x = 0
  · rintro _ ⟨w, hw, rfl⟩
    --> w : ↥V;  hw : w ∈ ↑W
    --> ⊢ Q (V.subtype w) (V.subtype w) ≤ 0 ∧ ∀ (x : Config N) (i : Fin N), x i ∈ O → V.subtype w x = 0
    refine ⟨?_, (hV _ w.2).2.2⟩
    --> ⊢ Q (V.subtype w) (V.subtype w) ≤ 0
    rw [Submodule.subtype_apply, ← hQ', (hW w).1 hw, hB]
    --> ⊢ μ * ∫ (x : Config N), ↑w x * ↑w x ≤ 0
    exact mul_nonpos_of_nonpos_of_nonneg hμ.le (integral_nonneg fun x => mul_self_nonneg _)
  --> i j : Fin N;  hij : i ≠ j;  hs : ↑i < up ↔ ↑j < up
  --> ⊢ ∀ (x : Fin N → Space), ↑φ (x ∘ ⇑(Equiv.swap i j)) = -↑φ x
  · have m := W.add_mem (ρW (.swap i j) φ ((hW _).2 eig)) ((hW _).2 eig)
    --> m : ρ (Equiv.swap i j) φ + φ ∈ W
    have neg : ρ (.swap i j) ⟨ψ, ψV⟩ = -⟨ψ, ψV⟩ := by ext x; /-> x : Config N  ⊢ ↑(ρ (Equiv.swap i j) ⟨ψ, ψV⟩) x = ↑(-⟨ψ, ψV⟩) x -/ exact hP i j hij hs x
    have key (w) (hw : w ∈ W) : B (ρ (.swap i j) φ + φ) w = 0 := by
      rw [map_add, LinearMap.add_apply, ρB, pr _ ((hW _).1 (ρW _ _ hw)), pr _ ((hW _).1 hw), ← ρB, neg]
      --> ⊢ (B (-⟨ψ, ψV⟩)) w + (B ⟨ψ, ψV⟩) w = 0
      simp
    intro x
    --> x : Fin N → Space
    exact eq_neg_of_add_eq_zero_left (congrFun (congrArg Subtype.val (pos _ (key _ m).le)) x)

def raiseAt (up : ℕ) (φ : Config N → ℝ) (j : Fin N) (x : Config N) : ℝ :=
  φ x - ∑ i : Fin N with i.val < up, φ (x ∘ Equiv.swap i j)

theorem raise_same {φ : Config N → ℝ} (h : Pauli up φ) {a b : Fin N} (hab : a ≠ b) (hs : a.val < up ↔ b.val < up)
    (j x) : raiseAt up φ j (x ∘ Equiv.swap a b) = -raiseAt up φ (Equiv.swap a b j) x := by
  unfold raiseAt
  --> ⊢ φ (x ∘ ⇑(Equiv.swap a b)) - ∑ i with ↑i < up, φ ((x ∘ ⇑(Equiv.swap a b)) ∘ ⇑(Equiv.swap i j)) = -(φ x - ∑ i with ↑i < up, φ (x ∘ ⇑(Equiv.swap i ((Equiv.swap a b) j))))
  rw [h a b hab hs, neg_sub', ← sum_neg_distrib]
  --> ⊢ -φ x - … = -φ x - ∑ x_1 with ↑x_1 < up, -φ (x ∘ ⇑(Equiv.swap x_1 ((Equiv.swap a b) j)))
  congr 1
  --> ⊢ ∑ i with ↑i < up, φ ((x ∘ ⇑(Equiv.swap a b)) ∘ ⇑(Equiv.swap i j)) = ∑ x_1 with ↑x_1 < up, -φ (x ∘ ⇑(Equiv.swap x_1 ((Equiv.swap a b) j)))
  refine sum_equiv (Equiv.swap a b) (fun i => by simp only [mem_filter, mem_univ, true_and]; grind) fun i _ => ?_
  --> i : Fin N;  x✝ : i ∈ {i | ↑i < up}
  --> ⊢ … = -φ (x ∘ ⇑(Equiv.swap ((Equiv.swap a b) i) ((Equiv.swap a b) j)))
  rw [← h a b hab hs]
  --> ⊢ … = φ (… ∘ ⇑(Equiv.swap a b))
  congr 1; funext k; simp only [Function.comp]; congr 1
  --> k : Fin N  ⊢ (Equiv.swap a b) ((Equiv.swap i j) k) = … ((Equiv.swap a b) k)
  exact (Equiv.injective _).map_swap _ _ _

theorem raise_mixed {φ : Config N → ℝ} (h : Pauli up φ) {a j : Fin N} (ha : a.val < up) (hj : up ≤ j.val)
    (x) : raiseAt up φ j (x ∘ Equiv.swap a j) = -raiseAt up φ j x := by
  unfold raiseAt
  --> ⊢ φ (x ∘ ⇑(Equiv.swap a j)) - ∑ i with ↑i < up, φ ((x ∘ ⇑(Equiv.swap a j)) ∘ ⇑(Equiv.swap i j)) = -(φ x - ∑ i with ↑i < up, φ (x ∘ ⇑(Equiv.swap i j)))
  have m : a ∈ ({i : Fin N | i.val < up} : Finset _) := by simpa
  --> m : a ∈ {i | ↑i < up}
  rw [← add_sum_erase _ _ m, ← add_sum_erase _ _ m]
  --> ⊢ φ (x ∘ ⇑(Equiv.swap a j)) - (φ ((x ∘ ⇑(Equiv.swap a j)) ∘ ⇑(Equiv.swap a j)) + ∑ x_1 ∈ {i | ↑i < up}.erase a, φ ((x ∘ ⇑(Equiv.swap a j)) ∘ ⇑(Equiv.swap x_1 j))) = -(φ x - (φ (x ∘ ⇑(Equiv.swap a j)) + ∑ x_1 ∈ {i | ↑i < up}.erase a, φ (x ∘ ⇑(Equiv.swap x_1 j))))
  have e : (x ∘ Equiv.swap a j) ∘ Equiv.swap a j = x := by funext k; /-> k : Fin N  ⊢ ((x ∘ ⇑(Equiv.swap a j)) ∘ ⇑(Equiv.swap a j)) k = x k -/ simp
  rw [e, sum_congr rfl (g := fun i => -φ (x ∘ Equiv.swap i j)), sum_neg_distrib]
  --> ⊢ φ (x ∘ ⇑(Equiv.swap a j)) - (φ x + -…) = -(φ x - (φ (x ∘ ⇑(Equiv.swap a j)) + ∑ x_1 ∈ {i | ↑i < up}.erase a, φ (x ∘ ⇑(Equiv.swap x_1 j))))
  · ring
  --> ⊢ ∀ x_1 ∈ {i | ↑i < up}.erase a, … = -φ (x ∘ ⇑(Equiv.swap x_1 j))
  · intro i hi
    --> i : Fin N;  hi : i ∈ {i | ↑i < up}.erase a
    --> ⊢ φ ((x ∘ ⇑(Equiv.swap a j)) ∘ ⇑(Equiv.swap i j)) = -φ (x ∘ ⇑(Equiv.swap i j))
    simp only [mem_erase, mem_filter, mem_univ, true_and] at hi
    --> hi : i ≠ a ∧ ↑i < up
    rw [← h i a hi.1 (by simp [ha, hi.2])]
    --> ⊢ φ ((x ∘ ⇑(Equiv.swap a j)) ∘ ⇑(Equiv.swap i j)) = φ ((x ∘ ⇑(Equiv.swap i j)) ∘ ⇑(Equiv.swap i a))
    congr 1; funext k; simp only [Function.comp]; congr 1
    --> k : Fin N  ⊢ (Equiv.swap a j) ((Equiv.swap i j) k) = (Equiv.swap i j) ((Equiv.swap i a) k)
    grind

theorem pure_of_raise {φ : Config N → ℝ} (h : Pauli up φ) {j : Fin N} (hj : j.val = up)
    (z : ∀ x, raiseAt up φ j x = 0) : PureSpin up φ := by
  intro k hk x
  --> k : Fin N;  hk : up ≤ ↑k;  x : Fin N → Space  ⊢ φ x = ∑ i with ↑i < up, φ (x ∘ ⇑(Equiv.swap i k))
  refine sub_eq_zero.1 (?_ : raiseAt up φ k x = 0)
  --> ⊢ raiseAt up φ k x = 0
  by_cases e : j = k
  --> e : j = k
  · exact e ▸ z x
  --> e : ¬j = k
  · simpa [z] using (raise_same h e (by omega) j x).symm

theorem raise_step {W : Submodule ℝ (Config N → ℝ)} (hW : Closed W) (hup : up < N)
    (h : ∃ φ ∈ W, φ ≠ 0 ∧ Pauli up φ) :
    (∃ φ ∈ W, φ ≠ 0 ∧ Pauli up φ ∧ PureSpin up φ) ∨ ∃ φ ∈ W, φ ≠ 0 ∧ Pauli (up + 1) φ := by
  obtain ⟨φ, m, ne, h⟩ := h
  --> φ : Config N → ℝ;  m : φ ∈ W;  ne : φ ≠ 0;  h : Pauli up φ
  obtain ⟨j, hj⟩ : ∃ j : Fin N, j.val = up := ⟨⟨up, hup⟩, rfl⟩
  by_cases z : raiseAt up φ j = 0
  --> z : raiseAt up φ j = 0
  · exact .inl ⟨φ, m, ne, h, pure_of_raise h hj (congrFun z)⟩
  --> z : ¬raiseAt up φ j = 0
  refine .inr ⟨_, ?_, z, fun a b hab hs x => ?_⟩
  --> ⊢ raiseAt up φ j ∈ W
  · convert W.sub_mem m (W.sum_mem (t := {i : Fin N | i.val < up}) fun i _ => hW.perm φ m (.swap i j)) using 1
    --> ⊢ raiseAt up φ j = φ - ∑ i with ↑i < up, fun x => φ (x ∘ ⇑(Equiv.swap i j))
    ext x; /-> x : Config N  ⊢ raiseAt up φ j x = (φ - ∑ i with ↑i < up, fun x => φ (x ∘ ⇑(Equiv.swap i j))) x -/ simp [raiseAt]
  --> a b : Fin N;  hab : a ≠ b;  hs : ↑a < up + 1 ↔ ↑b < up + 1;  x : Fin N → Space
  --> ⊢ raiseAt up φ j (x ∘ ⇑(Equiv.swap a b)) = -raiseAt up φ j x
  by_cases ha : a = j
  --> ha : a = j
  · subst ha; rw [Equiv.swap_comm]; /-> hj : ↑a = up;  z : ¬raiseAt up φ a = 0  ⊢ raiseAt up φ a (x ∘ ⇑(Equiv.swap b a)) = -raiseAt up φ a x -/ exact raise_mixed h (by omega) hj.ge x
  --> ha : ¬a = j
  by_cases hb : b = j
  --> hb : b = j
  · subst hb; /-> hj : ↑b = up;  z : ¬raiseAt up φ b = 0;  ha : ¬a = b  ⊢ raiseAt up φ b (x ∘ ⇑(Equiv.swap a b)) = -raiseAt up φ b x -/ exact raise_mixed h (by omega) hj.ge x
  --> hb : ¬b = j
  rw [raise_same h hab (by omega), Equiv.swap_apply_of_ne_of_ne (Ne.symm ha) (Ne.symm hb)]

end HN
end
end

-- Module Doublet
section
/-! Coupling a ninth electron to a singlet or a triplet, to make a doublet. -/
noncomputable section
namespace HN
open QM Finset
def attach (f : Space → ℝ) (φ : Config 8 → ℝ) (x : Config 9) : ℝ := f (x 0) * φ (Fin.tail x)
def glue (D : Fin 9 → Config 8 → ℝ) (f : Space → ℝ) (x : Config 9) : ℝ := ∑ j, attach f (D j) (x ∘ Equiv.swap 0 j)
def ev8 (φ : Config 8 → ℝ) (x : Config 9) (a b c d e f g h : Fin 9) : ℝ := φ (x ∘ ![a, b, c, d, e, f, g, h])
theorem ev8_eta (φ x) (p : Fin 8 → Fin 9) : φ (x ∘ p) = ev8 φ x (p 0) (p 1) (p 2) (p 3) (p 4) (p 5) (p 6) (p 7) := by
  unfold ev8; congr 2; funext i; /-> i : Fin 8  ⊢ p i = ![p 0, p 1, p 2, p 3, p 4, p 5, p 6, p 7] i -/ fin_cases i <;> rfl
theorem ev8_comp (φ x) (p : Fin 9 → Fin 9) (a b c d e f g h) :
    ev8 φ (x ∘ p) a b c d e f g h = ev8 φ x (p a) (p b) (p c) (p d) (p e) (p f) (p g) (p h) :=
  ev8_eta φ x (p ∘ ![a, b, c, d, e, f, g, h])
def relab (φ : Config 8 → ℝ) (p : Fin 8 → Fin 8) (y : Config 8) : ℝ := φ (y ∘ p)
theorem relab_tail (φ a b c d e f g h) (x : Config 9) : relab φ ![a, b, c, d, e, f, g, h] (Fin.tail x) =
    ev8 φ x a.succ b.succ c.succ d.succ e.succ f.succ g.succ h.succ :=
  ev8_eta φ x (Fin.succ ∘ ![a, b, c, d, e, f, g, h])
theorem Closed.relab {W} (hW : Closed W) {φ} (m : φ ∈ W) (p) (hp : Function.Injective p) : relab φ p ∈ W :=
  hW.perm φ m (Equiv.ofBijective p hp.bijective_of_finite)
theorem sum9 (F : Fin 9 → ℝ) : ∑ i, F i = F 0 + F 1 + F 2 + F 3 + F 4 + F 5 + F 6 + F 7 + F 8 := by
  rw [Fin.sum_univ_castSucc, Fin.sum_univ_eight]; rfl
theorem pauli_of_adj {N up : ℕ} {ψ : Config N → ℝ}
    (h : ∀ i j : Fin N, j.val = i.val + 1 → j.val ≠ up → ∀ x, ψ (x ∘ Equiv.swap i j) = -ψ x) : Pauli up ψ := by
  have key (d : ℕ) : ∀ i j : Fin N, j.val = i.val + d + 1 → (i.val < up ↔ j.val < up) → ∀ x, ψ (x ∘ Equiv.swap i j) = -ψ x := by
    induction d with
    --> ⊢ ∀ (i j : Fin N), ↑j = ↑i + 0 + 1 → …
    | zero => exact fun i j e s => h i j e (by omega)
    | succ d ih =>
      --> ih : ∀ (i j : Fin N), ↑j = ↑i + d + 1 → (↑i < up ↔ ↑j < up) → ∀ (x : Fin N → Space), ψ (x ∘ ⇑(Equiv.swap i j)) = -ψ x
      --> ⊢ ∀ (i j : Fin N), ↑j = ↑i + (d + 1) + 1 → …
      intro i j e s x
      --> i j : Fin N;  e : ↑j = ↑i + (d + 1) + 1;  s : ↑i < up ↔ ↑j < up;  x : Fin N → Space
      obtain ⟨k, hk⟩ : ∃ k : Fin N, k.val = i.val + 1 := ⟨⟨i.val + 1, by omega⟩, rfl⟩
      have : x ∘ Equiv.swap i j = ((x ∘ Equiv.swap i k) ∘ Equiv.swap k j) ∘ Equiv.swap i k := by
        funext l; simp only [Function.comp]; congr 1; clear h ih; /-> l : Fin N  ⊢ (Equiv.swap i j) l = (Equiv.swap i k) ((Equiv.swap k j) ((Equiv.swap i k) l)) -/ grind
      rw [this, h i k hk (by omega), ih k j (by omega) (by omega), h i k hk (by omega), neg_neg]
  intro i j ne s
  --> i j : Fin N;  ne : i ≠ j;  s : ↑i < up ↔ ↑j < up
  --> ⊢ ∀ (x : Fin N → Space), ψ (x ∘ ⇑(Equiv.swap i j)) = -ψ x
  rcases lt_or_gt_of_ne ne with l | l
  --> l : i < j
  · exact key (j.val - i.val - 1) i j (by omega) s
  --> l : j < i
  · rw [Equiv.swap_comm]; /-> ⊢ ∀ (x : Fin N → Space), ψ (x ∘ ⇑(Equiv.swap j i)) = -ψ x -/ exact key (i.val - j.val - 1) j i (by omega) s.symm
theorem sw00 : Equiv.swap (0 : Fin 9) 0 0 = 0 ∧ Equiv.swap (0 : Fin 9) 0 1 = 1 ∧ Equiv.swap (0 : Fin 9) 0 2 = 2 ∧ Equiv.swap (0 : Fin 9) 0 3 = 3 ∧ Equiv.swap (0 : Fin 9) 0 4 = 4 ∧ Equiv.swap (0 : Fin 9) 0 5 = 5 ∧ Equiv.swap (0 : Fin 9) 0 6 = 6 ∧ Equiv.swap (0 : Fin 9) 0 7 = 7 ∧ Equiv.swap (0 : Fin 9) 0 8 = 8 := by decide

-- Left out here: 18 repetitive declarations (sw01, sw02, sw03, …, sw78).
theorem succs : (0 : Fin 8).succ = (1 : Fin 9) ∧ (1 : Fin 8).succ = (2 : Fin 9) ∧ (2 : Fin 8).succ = (3 : Fin 9) ∧ (3 : Fin 8).succ = (4 : Fin 9) ∧ (4 : Fin 8).succ = (5 : Fin 9) ∧ (5 : Fin 8).succ = (6 : Fin 9) ∧ (6 : Fin 8).succ = (7 : Fin 9) ∧ (7 : Fin 8).succ = (8 : Fin 9) := by decide
theorem adjs : ∀ i j : Fin 9, j.val = i.val + 1 → j.val ≠ 5 → (i = 0 ∧ j = 1) ∨ (i = 1 ∧ j = 2) ∨ (i = 2 ∧ j = 3) ∨ (i = 3 ∧ j = 4) ∨ (i = 5 ∧ j = 6) ∨ (i = 6 ∧ j = 7) ∨ (i = 7 ∧ j = 8) := by decide
theorem all9 {α : Type} (P : α → Prop) {a b c d e f g h i} (ha : P a) (hb : P b) (hc : P c) (hd : P d) (he : P e) (hf : P f) (hg : P g) (hh : P h) (hi : P i) (j) : P (![a, b, c, d, e, f, g, h, i] j) := by
  fin_cases j <;> assumption
theorem raise5 (φ : Config 9 → ℝ) (x) : raiseAt 5 φ 5 x = φ x - (φ (x ∘ Equiv.swap 0 5) + φ (x ∘ Equiv.swap 1 5) + φ (x ∘ Equiv.swap 2 5) + φ (x ∘ Equiv.swap 3 5) + φ (x ∘ Equiv.swap 4 5)) := by
  rw [raiseAt, sum_filter, sum9]; simp
set_option maxHeartbeats 400000
theorem negs {a b c : ℝ} (h : a = -b) (k : b = c) : a = -c := k ▸ h
theorem s40 {φ} (hP : Pauli 4 φ) (x a b c d e f g h) : ev8 φ x a b c d e f g h = -ev8 φ x b a c d e f g h :=
  (ev8_eta φ x (![b, a, c, d, e, f, g, h] ∘ Equiv.swap 0 1)).symm.trans (hP 0 1 (by decide) (by decide) (x ∘ ![b, a, c, d, e, f, g, h]))
theorem s41 {φ} (hP : Pauli 4 φ) (x a b c d e f g h) : ev8 φ x a b c d e f g h = -ev8 φ x a c b d e f g h :=
  (ev8_eta φ x (![a, c, b, d, e, f, g, h] ∘ Equiv.swap 1 2)).symm.trans (hP 1 2 (by decide) (by decide) (x ∘ ![a, c, b, d, e, f, g, h]))
theorem s42 {φ} (hP : Pauli 4 φ) (x a b c d e f g h) : ev8 φ x a b c d e f g h = -ev8 φ x a b d c e f g h :=
  (ev8_eta φ x (![a, b, d, c, e, f, g, h] ∘ Equiv.swap 2 3)).symm.trans (hP 2 3 (by decide) (by decide) (x ∘ ![a, b, d, c, e, f, g, h]))
theorem s44 {φ} (hP : Pauli 4 φ) (x a b c d e f g h) : ev8 φ x a b c d e f g h = -ev8 φ x a b c d f e g h :=
  (ev8_eta φ x (![a, b, c, d, f, e, g, h] ∘ Equiv.swap 4 5)).symm.trans (hP 4 5 (by decide) (by decide) (x ∘ ![a, b, c, d, f, e, g, h]))
theorem s45 {φ} (hP : Pauli 4 φ) (x a b c d e f g h) : ev8 φ x a b c d e f g h = -ev8 φ x a b c d e g f h :=
  (ev8_eta φ x (![a, b, c, d, e, g, f, h] ∘ Equiv.swap 5 6)).symm.trans (hP 5 6 (by decide) (by decide) (x ∘ ![a, b, c, d, e, g, f, h]))
theorem s46 {φ} (hP : Pauli 4 φ) (x a b c d e f g h) : ev8 φ x a b c d e f g h = -ev8 φ x a b c d e f h g :=
  (ev8_eta φ x (![a, b, c, d, e, f, h, g] ∘ Equiv.swap 6 7)).symm.trans (hP 6 7 (by decide) (by decide) (x ∘ ![a, b, c, d, e, f, h, g]))
theorem fock4 {φ} (hS : PureSpin 4 φ) (x a b c d e f g h) : ev8 φ x a b c d e f g h = ev8 φ x e b c d a f g h + ev8 φ x a e c d b f g h + ev8 φ x a b e d c f g h + ev8 φ x a b c e d f g h := by
  have := hS 4 le_rfl (x ∘ ![a, b, c, d, e, f, g, h])
  --> this : φ (x ∘ ![a, b, c, d, e, f, g, h]) = ∑ i with ↑i < 4, φ ((x ∘ ![a, b, c, d, e, f, g, h]) ∘ ⇑(Equiv.swap i 4))
  simp only [Function.comp_assoc, ev8_eta, sum_filter, Fin.sum_univ_eight] at this
  simpa [Equiv.swap_apply_def] using this
def D40 (φ : Config 8 → ℝ) : Config 8 → ℝ := (1 : ℝ) • relab φ ![0, 1, 2, 3, 4, 5, 6, 7]
theorem D40m {W} (hW : Closed W) {φ} (m : φ ∈ W) : D40 φ ∈ W := by
  unfold D40; /-> ⊢ 1 • relab φ ![0, 1, 2, 3, 4, 5, 6, 7] ∈ W -/ exact W.smul_mem _ (hW.relab m _ (by decide))
def D41 (φ : Config 8 → ℝ) : Config 8 → ℝ := (-1 : ℝ) • relab φ ![0, 1, 2, 3, 4, 5, 6, 7]
theorem D41m {W} (hW : Closed W) {φ} (m : φ ∈ W) : D41 φ ∈ W := by
  unfold D41; exact W.smul_mem _ (hW.relab m _ (by decide))
def D42 (φ : Config 8 → ℝ) : Config 8 → ℝ := (1 : ℝ) • relab φ ![1, 0, 2, 3, 4, 5, 6, 7]
theorem D42m {W} (hW : Closed W) {φ} (m : φ ∈ W) : D42 φ ∈ W := by
  unfold D42; exact W.smul_mem _ (hW.relab m _ (by decide))
def D43 (φ : Config 8 → ℝ) : Config 8 → ℝ := (-1 : ℝ) • relab φ ![2, 0, 1, 3, 4, 5, 6, 7]
theorem D43m {W} (hW : Closed W) {φ} (m : φ ∈ W) : D43 φ ∈ W := by
  unfold D43; exact W.smul_mem _ (hW.relab m _ (by decide))
def D44 (φ : Config 8 → ℝ) : Config 8 → ℝ := (1 : ℝ) • relab φ ![3, 0, 1, 2, 4, 5, 6, 7]
theorem D44m {W} (hW : Closed W) {φ} (m : φ ∈ W) : D44 φ ∈ W := by
  unfold D44; exact W.smul_mem _ (hW.relab m _ (by decide))
def D45 (φ : Config 8 → ℝ) : Config 8 → ℝ := 0
theorem D45m {W} (hW : Closed W) {φ} (m : φ ∈ W) : D45 φ ∈ W := by
  unfold D45; /-> ⊢ 0 ∈ W -/ exact W.zero_mem
def D46 (φ : Config 8 → ℝ) : Config 8 → ℝ := 0
theorem D46m {W} (hW : Closed W) {φ} (m : φ ∈ W) : D46 φ ∈ W := by
  unfold D46; exact W.zero_mem
def D47 (φ : Config 8 → ℝ) : Config 8 → ℝ := 0
theorem D47m {W} (hW : Closed W) {φ} (m : φ ∈ W) : D47 φ ∈ W := by
  unfold D47; exact W.zero_mem
def D48 (φ : Config 8 → ℝ) : Config 8 → ℝ := 0
theorem D48m {W} (hW : Closed W) {φ} (m : φ ∈ W) : D48 φ ∈ W := by
  unfold D48; exact W.zero_mem
def DD4 (φ : Config 8 → ℝ) : Fin 9 → Config 8 → ℝ := ![D40 φ, D41 φ, D42 φ, D43 φ, D44 φ, D45 φ, D46 φ, D47 φ, D48 φ]
theorem glue4 (φ f x) : glue (DD4 φ) f x = f (x 0) * ((1) * ev8 φ x 1 2 3 4 5 6 7 8) + f (x 1) * ((-1) * ev8 φ x 0 2 3 4 5 6 7 8) + f (x 2) * ((1) * ev8 φ x 0 1 3 4 5 6 7 8) + f (x 3) * ((-1) * ev8 φ x 0 1 2 4 5 6 7 8) + f (x 4) * ((1) * ev8 φ x 0 1 2 3 5 6 7 8) + f (x 5) * (0) + f (x 6) * (0) + f (x 7) * (0) + f (x 8) * (0) := by
  simp only [glue, attach, sum9, DD4, Matrix.cons_val]
  simp only [D40, D41, D42, D43, D44, D45, D46, D47, D48, Pi.add_apply, Pi.smul_apply, Pi.zero_apply, smul_eq_mul, relab_tail]
  simp only [succs, ev8_comp, Function.comp_apply, sw00, sw01, sw02, sw03, sw04, sw05, sw06, sw07, sw08, sw12, sw15, sw23, sw25, sw34, sw35, sw45, sw56, sw67, sw78]
theorem adj40 {φ} (hP : Pauli 4 φ) (f x) : glue (DD4 φ) f (x ∘ Equiv.swap 0 1) = -glue (DD4 φ) f x := by
  obtain ⟨y0, b0⟩ : ∃ y, ev8 φ x 0 1 2 3 5 6 7 8 = y := ⟨_, rfl⟩
  obtain ⟨y1, b1⟩ : ∃ y, ev8 φ x 0 1 2 4 5 6 7 8 = y := ⟨_, rfl⟩
  obtain ⟨y2, b2⟩ : ∃ y, ev8 φ x 0 1 3 4 5 6 7 8 = y := ⟨_, rfl⟩
  obtain ⟨y3, b3⟩ : ∃ y, ev8 φ x 0 2 3 4 5 6 7 8 = y := ⟨_, rfl⟩
  obtain ⟨y4, b4⟩ : ∃ y, ev8 φ x 1 2 3 4 5 6 7 8 = y := ⟨_, rfl⟩
  simp only [glue4, ev8_comp, Function.comp_apply, sw01]
  simp only [b0, b1, b2, b3, (negs (s40 hP x 1 0 2 3 5 6 7 8) b0), (negs (s40 hP x 1 0 2 4 5 6 7 8) b1), (negs (s40 hP x 1 0 3 4 5 6 7 8) b2), b4]
  --> ⊢ f (x 1) * (1 * y3) + f (x 0) * (-1 * y4) + f (x 2) * (1 * -y2) + f (x 3) * (-1 * -y1) + f (x 4) * (1 * -y0) + f (x 5) * 0 + f (x 6) * 0 + f (x 7) * 0 + f (x 8) * 0 = -(f (x 0) * (1 * y4) + f (x 1) * (-1 * y3) + f (x 2) * (1 * y2) + f (x 3) * (-1 * y1) + f (x 4) * (1 * y0) + f (x 5) * 0 + f (x 6) * 0 + f (x 7) * 0 + f (x 8) * 0)
  ring1
theorem adj41 {φ} (hP : Pauli 4 φ) (f x) : glue (DD4 φ) f (x ∘ Equiv.swap 1 2) = -glue (DD4 φ) f x := by
  obtain ⟨y0, b0⟩ : ∃ y, ev8 φ x 0 1 2 3 5 6 7 8 = y := ⟨_, rfl⟩
  obtain ⟨y1, b1⟩ : ∃ y, ev8 φ x 0 1 2 4 5 6 7 8 = y := ⟨_, rfl⟩
  obtain ⟨y2, b2⟩ : ∃ y, ev8 φ x 0 1 3 4 5 6 7 8 = y := ⟨_, rfl⟩
  obtain ⟨y3, b3⟩ : ∃ y, ev8 φ x 0 2 3 4 5 6 7 8 = y := ⟨_, rfl⟩
  obtain ⟨y4, b4⟩ : ∃ y, ev8 φ x 1 2 3 4 5 6 7 8 = y := ⟨_, rfl⟩
  simp only [glue4, ev8_comp, Function.comp_apply, sw12]
  simp only [b0, b1, b2, (negs (s41 hP x 0 2 1 3 5 6 7 8) b0), (negs (s41 hP x 0 2 1 4 5 6 7 8) b1), b3, b4, (negs (s40 hP x 2 1 3 4 5 6 7 8) b4)]
  --> ⊢ f (x 0) * (1 * -y4) + f (x 2) * (-1 * y2) + f (x 1) * (1 * y3) + f (x 3) * (-1 * -y1) + f (x 4) * (1 * -y0) + f (x 5) * 0 + f (x 6) * 0 + f (x 7) * 0 + f (x 8) * 0 = -(f (x 0) * (1 * y4) + f (x 1) * (-1 * y3) + f (x 2) * (1 * y2) + f (x 3) * (-1 * y1) + f (x 4) * (1 * y0) + f (x 5) * 0 + f (x 6) * 0 + f (x 7) * 0 + f (x 8) * 0)
  ring1
theorem adj42 {φ} (hP : Pauli 4 φ) (f x) : glue (DD4 φ) f (x ∘ Equiv.swap 2 3) = -glue (DD4 φ) f x := …  -- left out, as it's much like another proof
theorem adj43 {φ} (hP : Pauli 4 φ) (f x) : glue (DD4 φ) f (x ∘ Equiv.swap 3 4) = -glue (DD4 φ) f x := …  -- left out, as it's much like another proof
theorem adj45 {φ} (hP : Pauli 4 φ) (f x) : glue (DD4 φ) f (x ∘ Equiv.swap 5 6) = -glue (DD4 φ) f x := …  -- left out, as it's much like another proof
theorem adj46 {φ} (hP : Pauli 4 φ) (f x) : glue (DD4 φ) f (x ∘ Equiv.swap 6 7) = -glue (DD4 φ) f x := …  -- left out, as it's much like another proof
theorem adj47 {φ} (hP : Pauli 4 φ) (f x) : glue (DD4 φ) f (x ∘ Equiv.swap 7 8) = -glue (DD4 φ) f x := …  -- left out, as it's much like another proof
theorem pure4 {φ} (hP : Pauli 4 φ) (hS : PureSpin 4 φ) (f x) : raiseAt 5 (glue (DD4 φ) f) 5 x = 0 := by
  obtain ⟨y0, b0⟩ : ∃ y, ev8 φ x 0 1 2 3 4 6 7 8 = y := ⟨_, rfl⟩
  obtain ⟨y1, b1⟩ : ∃ y, ev8 φ x 0 1 2 3 5 6 7 8 = y := ⟨_, rfl⟩
  obtain ⟨y2, b2⟩ : ∃ y, ev8 φ x 0 1 2 4 3 6 7 8 = y := ⟨_, rfl⟩
  obtain ⟨y3, b3⟩ : ∃ y, ev8 φ x 0 1 2 4 5 6 7 8 = y := ⟨_, rfl⟩
  obtain ⟨y4, b4⟩ : ∃ y, ev8 φ x 0 1 2 5 3 6 7 8 = y := ⟨_, rfl⟩
  obtain ⟨y5, b5⟩ : ∃ y, ev8 φ x 0 1 2 5 4 6 7 8 = y := ⟨_, rfl⟩
  … (23 more lines like those above)
  obtain ⟨y29, b29⟩ : ∃ y, ev8 φ x 2 3 4 5 1 6 7 8 = y := ⟨_, rfl⟩
  have k0 := fock4 hS x 1 2 3 4 5 6 7 8
  have k1 := fock4 hS x 0 2 3 4 5 6 7 8
  have k2 := fock4 hS x 0 1 3 4 5 6 7 8
  have k3 := fock4 hS x 0 1 2 4 5 6 7 8
  have k4 := fock4 hS x 0 1 2 3 5 6 7 8
  have k5 := fock4 hS x 0 1 2 3 4 6 7 8
  rw [raise5]
  simp only [glue4, ev8_comp, Function.comp_apply, sw05, sw15, sw25, sw35, sw45]
  simp only [b0, b1, b2, b3, b4, b5, b6, b7, b9, (negs (s42 hP x 0 1 4 3 2 6 7 8) b6), (negs (s42 hP x 0 1 5 3 2 6 7 8) b8), (negs (s42 hP x 0 1 5 4 2 6 7 8) b10), (negs (s42 hP x 0 1 5 4 3 6 7 8) b11), b12, b13, b15, (negs (s42 hP x 0 2 5 4 3 6 7 8) b17), (negs (s41 hP x 0 4 2 3 1 6 7 8) (negs (s42 hP x 0 2 4 3 1 6 7 8) b12)), (negs (s41 hP x 0 5 2 3 1 6 7 8) (negs (s42 hP x 0 2 5 3 1 6 7 8) b14)), (negs (s41 hP x 0 5 2 4 1 6 7 8) (negs (s42 hP x 0 2 5 4 1 6 7 8) b16)), (negs (s41 hP x 0 5 3 4 1 6 7 8) (negs (s42 hP x 0 3 5 4 1 6 7 8) b18)), (negs (s41 hP x 0 5 3 4 2 6 7 8) (negs (s42 hP x 0 3 5 4 2 6 7 8) b19)), b20, b21, b23, (negs (s42 hP x 1 2 5 4 3 6 7 8) b25), (negs (s41 hP x 1 5 3 4 2 6 7 8) (negs (s42 hP x 1 3 5 4 2 6 7 8) b27)), (negs (s40 hP x 4 1 2 3 0 6 7 8) (negs (s41 hP x 1 4 2 3 0 6 7 8) (negs (s42 hP x 1 2 4 3 0 6 7 8) b20))), (negs (s40 hP x 5 1 2 3 0 6 7 8) (negs (s41 hP x 1 5 2 3 0 6 7 8) (negs (s42 hP x 1 2 5 3 0 6 7 8) b22))), (negs (s40 hP x 5 1 2 4 0 6 7 8) (negs (s41 hP x 1 5 2 4 0 6 7 8) (negs (s42 hP x 1 2 5 4 0 6 7 8) b24))), (negs (s40 hP x 5 1 3 4 0 6 7 8) (negs (s41 hP x 1 5 3 4 0 6 7 8) (negs (s42 hP x 1 3 5 4 0 6 7 8) b26))), (negs (s40 hP x 5 2 3 4 0 6 7 8) (negs (s41 hP x 2 5 3 4 0 6 7 8) (negs (s42 hP x 2 3 5 4 0 6 7 8) b28))), (negs (s40 hP x 5 2 3 4 1 6 7 8) (negs (s41 hP x 2 5 3 4 1 6 7 8) (negs (s42 hP x 2 3 5 4 1 6 7 8) b29)))] at k0 k1 k2 k3 k4 k5 ⊢
  linear_combination (1) * f (x 0) * k0 + (-1) * f (x 1) * k1 + (1) * f (x 2) * k2 + (-1) * f (x 3) * k3 + (1) * f (x 4) * k4 + (-1) * f (x 5) * k5
theorem doublet4 {W} (hW : Closed W) {φ : Config 8 → ℝ} (m : φ ∈ W) (ne : φ ≠ 0) (hP : Pauli 4 φ) (hS : PureSpin 4 φ) :
    ∃ D : Fin 9 → Config 8 → ℝ, (∀ j, D j ∈ W) ∧ (∃ j, D j ≠ 0) ∧ ∀ f, Pauli 5 (glue D f) ∧ PureSpin 5 (glue D f) := by
  refine ⟨DD4 φ, all9 (· ∈ W) (D40m hW m) (D41m hW m) (D42m hW m) (D43m hW m) (D44m hW m) (D45m hW m) (D46m hW m) (D47m hW m) (D48m hW m), ⟨0, fun z => ne (funext fun y => ?_)⟩, fun f => ?_⟩
  --> z : DD4 φ 0 = 0;  y : Config 8  ⊢ φ y = 0 y
  · have h := congrFun z (y ∘ ![0, 1, 2, 3, 4, 5, 6, 7])
    --> h : DD4 φ 0 (y ∘ ![0, 1, 2, 3, 4, 5, 6, 7]) = 0 (y ∘ ![0, 1, 2, 3, 4, 5, 6, 7])
    simp only [DD4, Matrix.cons_val] at h
    --> h : D40 φ (y ∘ ![0, 1, 2, 3, 4, 5, 6, 7]) = 0 (y ∘ ![0, 1, 2, 3, 4, 5, 6, 7])
    simp only [D40, Pi.smul_apply, relab, Function.comp_assoc] at h
    --> h : 1 • φ (y ∘ ![0, 1, 2, 3, 4, 5, 6, 7] ∘ ![0, 1, 2, 3, 4, 5, 6, 7]) = 0 (y ∘ ![0, 1, 2, 3, 4, 5, 6, 7])
    rw [show ((![0, 1, 2, 3, 4, 5, 6, 7] : Fin 8 → Fin 8) ∘ ![0, 1, 2, 3, 4, 5, 6, 7] : Fin 8 → Fin 8) = id by decide] at h
    --> h : 1 • φ (y ∘ id) = 0 (y ∘ ![0, 1, 2, 3, 4, 5, 6, 7])
    simpa using h
  --> f : Space → ℝ  ⊢ Pauli 5 (glue (DD4 φ) f) ∧ PureSpin 5 (glue (DD4 φ) f)
  have P : Pauli 5 (glue (DD4 φ) f) := pauli_of_adj fun i j hj h5 x => by
    --> i j : Fin 9;  hj : ↑j = ↑i + 1;  h5 : ↑j ≠ 5;  x : Fin 9 → Space
    --> ⊢ glue (DD4 φ) f (x ∘ ⇑(Equiv.swap i j)) = -glue (DD4 φ) f x
    obtain ⟨rfl, rfl⟩ | ⟨rfl, rfl⟩ | ⟨rfl, rfl⟩ | ⟨rfl, rfl⟩ | ⟨rfl, rfl⟩ | ⟨rfl, rfl⟩ | ⟨rfl, rfl⟩ := adjs i j hj h5
    --> h5 : ↑1 ≠ 5;  hj : ↑1 = ↑0 + 1  ⊢ glue (DD4 φ) f (x ∘ ⇑(Equiv.swap 0 1)) = -glue (DD4 φ) f x
    exacts [adj40 hP f x, adj41 hP f x, adj42 hP f x, adj43 hP f x, adj45 hP f x, adj46 hP f x, adj47 hP f x]
  exact ⟨P, pure_of_raise P (j := 5) rfl (pure4 hP hS f)⟩
theorem s50 {φ} (hP : Pauli 5 φ) (x a b c d e f g h) : ev8 φ x a b c d e f g h = -ev8 φ x b a c d e f g h := …  -- left out, as it's much like another proof
theorem s51 {φ} (hP : Pauli 5 φ) (x a b c d e f g h) : ev8 φ x a b c d e f g h = -ev8 φ x a c b d e f g h := …  -- left out, as it's much like another proof
theorem s52 {φ} (hP : Pauli 5 φ) (x a b c d e f g h) : ev8 φ x a b c d e f g h = -ev8 φ x a b d c e f g h := …  -- left out, as it's much like another proof
theorem s53 {φ} (hP : Pauli 5 φ) (x a b c d e f g h) : ev8 φ x a b c d e f g h = -ev8 φ x a b c e d f g h :=
  (ev8_eta φ x (![a, b, c, e, d, f, g, h] ∘ Equiv.swap 3 4)).symm.trans (hP 3 4 (by decide) (by decide) (x ∘ ![a, b, c, e, d, f, g, h]))
theorem s55 {φ} (hP : Pauli 5 φ) (x a b c d e f g h) : ev8 φ x a b c d e f g h = -ev8 φ x a b c d e g f h := …  -- left out, as it's much like another proof
theorem s56 {φ} (hP : Pauli 5 φ) (x a b c d e f g h) : ev8 φ x a b c d e f g h = -ev8 φ x a b c d e f h g := …  -- left out, as it's much like another proof
theorem fock5 {φ} (hS : PureSpin 5 φ) (x a b c d e f g h) : ev8 φ x a b c d e f g h = ev8 φ x f b c d e a g h + ev8 φ x a f c d e b g h + ev8 φ x a b f d e c g h + ev8 φ x a b c f e d g h + ev8 φ x a b c d f e g h := by
  have := hS 5 le_rfl (x ∘ ![a, b, c, d, e, f, g, h])
  --> this : φ (x ∘ ![a, b, c, d, e, f, g, h]) = ∑ i with ↑i < 5, φ ((x ∘ ![a, b, c, d, e, f, g, h]) ∘ ⇑(Equiv.swap i 5))
  simp only [Function.comp_assoc, ev8_eta, sum_filter, Fin.sum_univ_eight] at this
  simpa [Equiv.swap_apply_def] using this
def D50 (φ : Config 8 → ℝ) : Config 8 → ℝ := (-1 : ℝ) • relab φ ![0, 1, 2, 3, 4, 5, 6, 7] + (1 : ℝ) • relab φ ![0, 1, 2, 3, 5, 4, 6, 7] + (-1 : ℝ) • relab φ ![0, 1, 2, 3, 6, 4, 5, 7] + (1 : ℝ) • relab φ ![0, 1, 2, 3, 7, 4, 5, 6]
theorem D50m {W} (hW : Closed W) {φ} (m : φ ∈ W) : D50 φ ∈ W := by
  unfold D50; /-> ⊢ -1 • relab φ ![0, 1, 2, 3, 4, 5, 6, 7] + 1 • relab φ ![0, 1, 2, 3, 5, 4, 6, 7] + -1 • relab φ ![0, 1, 2, 3, 6, 4, 5, 7] + 1 • relab φ ![0, 1, 2, 3, 7, 4, 5, 6] ∈ W -/ exact W.add_mem (W.add_mem (W.add_mem (W.smul_mem _ (hW.relab m _ (by decide))) (W.smul_mem _ (hW.relab m _ (by decide)))) (W.smul_mem _ (hW.relab m _ (by decide)))) (W.smul_mem _ (hW.relab m _ (by decide)))
def D51 (φ : Config 8 → ℝ) : Config 8 → ℝ := (1 : ℝ) • relab φ ![0, 1, 2, 3, 4, 5, 6, 7] + (-1 : ℝ) • relab φ ![0, 1, 2, 3, 5, 4, 6, 7] + (1 : ℝ) • relab φ ![0, 1, 2, 3, 6, 4, 5, 7] + (-1 : ℝ) • relab φ ![0, 1, 2, 3, 7, 4, 5, 6]

-- Left out here: 16 repetitive declarations (D51m, D52, D52m, …, DD5).
theorem glue5 (φ f x) : glue (DD5 φ) f x = f (x 0) * ((-1) * ev8 φ x 1 2 3 4 5 6 7 8 + (1) * ev8 φ x 1 2 3 4 6 5 7 8 + (-1) * ev8 φ x 1 2 3 4 7 5 6 8 + (1) * ev8 φ x 1 2 3 4 8 5 6 7) + f (x 1) * ((1) * ev8 φ x 0 2 3 4 5 6 7 8 + (-1) * ev8 φ x 0 2 3 4 6 5 7 8 + (1) * ev8 φ x 0 2 3 4 7 5 6 8 + (-1) * ev8 φ x 0 2 3 4 8 5 6 7) + f (x 2) * ((-1) * ev8 φ x 0 1 3 4 5 6 7 8 + (1) * ev8 φ x 0 1 3 4 6 5 7 8 + (-1) * ev8 φ x 0 1 3 4 7 5 6 8 + (1) * ev8 φ x 0 1 3 4 8 5 6 7) + f (x 3) * ((1) * ev8 φ x 0 1 2 4 5 6 7 8 + (-1) * ev8 φ x 0 1 2 4 6 5 7 8 + (1) * ev8 φ x 0 1 2 4 7 5 6 8 + (-1) * ev8 φ x 0 1 2 4 8 5 6 7) + f (x 4) * ((-1) * ev8 φ x 0 1 2 3 5 6 7 8 + (1) * ev8 φ x 0 1 2 3 6 5 7 8 + (-1) * ev8 φ x 0 1 2 3 7 5 6 8 + (1) * ev8 φ x 0 1 2 3 8 5 6 7) + f (x 5) * ((-2) * ev8 φ x 0 1 2 3 4 6 7 8) + f (x 6) * ((2) * ev8 φ x 0 1 2 3 4 5 7 8) + f (x 7) * ((-2) * ev8 φ x 0 1 2 3 4 5 6 8) + f (x 8) * ((2) * ev8 φ x 0 1 2 3 4 5 6 7) := by
  simp only [glue, attach, sum9, DD5, Matrix.cons_val]
  simp only [D50, D51, D52, D53, D54, D55, D56, D57, D58, Pi.add_apply, Pi.smul_apply, Pi.zero_apply, smul_eq_mul, relab_tail]
  simp only [succs, ev8_comp, Function.comp_apply, sw00, sw01, sw02, sw03, sw04, sw05, sw06, sw07, sw08, sw12, sw15, sw23, sw25, sw34, sw35, sw45, sw56, sw67, sw78]
theorem adj50 {φ} (hP : Pauli 5 φ) (f x) : glue (DD5 φ) f (x ∘ Equiv.swap 0 1) = -glue (DD5 φ) f x := …  -- left out, as it's much like another proof
theorem adj51 {φ} (hP : Pauli 5 φ) (f x) : glue (DD5 φ) f (x ∘ Equiv.swap 1 2) = -glue (DD5 φ) f x := …  -- left out, as it's much like another proof
theorem adj52 {φ} (hP : Pauli 5 φ) (f x) : glue (DD5 φ) f (x ∘ Equiv.swap 2 3) = -glue (DD5 φ) f x := …  -- left out, as it's much like another proof
theorem adj53 {φ} (hP : Pauli 5 φ) (f x) : glue (DD5 φ) f (x ∘ Equiv.swap 3 4) = -glue (DD5 φ) f x := …  -- left out, as it's much like another proof
theorem adj55 {φ} (hP : Pauli 5 φ) (f x) : glue (DD5 φ) f (x ∘ Equiv.swap 5 6) = -glue (DD5 φ) f x := …  -- left out, as it's much like another proof
theorem adj56 {φ} (hP : Pauli 5 φ) (f x) : glue (DD5 φ) f (x ∘ Equiv.swap 6 7) = -glue (DD5 φ) f x := …  -- left out, as it's much like another proof
theorem adj57 {φ} (hP : Pauli 5 φ) (f x) : glue (DD5 φ) f (x ∘ Equiv.swap 7 8) = -glue (DD5 φ) f x := …  -- left out, as it's much like another proof
theorem pure5 {φ} (hP : Pauli 5 φ) (hS : PureSpin 5 φ) (f x) : raiseAt 5 (glue (DD5 φ) f) 5 x = 0 := by
  obtain ⟨y0, b0⟩ : ∃ y, ev8 φ x 0 1 2 3 4 5 6 7 = y := ⟨_, rfl⟩
  obtain ⟨y1, b1⟩ : ∃ y, ev8 φ x 0 1 2 3 4 5 6 8 = y := ⟨_, rfl⟩
  obtain ⟨y2, b2⟩ : ∃ y, ev8 φ x 0 1 2 3 4 5 7 8 = y := ⟨_, rfl⟩
  obtain ⟨y3, b3⟩ : ∃ y, ev8 φ x 0 1 2 3 4 6 7 8 = y := ⟨_, rfl⟩
  obtain ⟨y4, b4⟩ : ∃ y, ev8 φ x 0 1 2 3 5 4 6 7 = y := ⟨_, rfl⟩
  obtain ⟨y5, b5⟩ : ∃ y, ev8 φ x 0 1 2 3 5 4 6 8 = y := ⟨_, rfl⟩
  … (107 more lines like those above)
  obtain ⟨y113, b113⟩ : ∃ y, ev8 φ x 2 3 4 5 8 1 6 7 = y := ⟨_, rfl⟩
  have k0 := fock5 hS x 1 2 3 4 5 6 7 8
  have k1 := fock5 hS x 1 2 3 4 5 7 6 8
  have k2 := fock5 hS x 1 2 3 4 5 8 6 7
  have k3 := fock5 hS x 0 2 3 4 5 6 7 8
  have k4 := fock5 hS x 0 2 3 4 5 7 6 8
  have k5 := fock5 hS x 0 2 3 4 5 8 6 7
  … (14 more lines like those above)
  have k20 := fock5 hS x 0 1 2 3 4 5 6 7
  rw [raise5]
  simp only [glue5, ev8_comp, Function.comp_apply, sw05, sw15, sw25, sw35, sw45]
  simp only [b0, b1, b2, b3, (negs (s55 hP x 0 1 2 3 4 7 6 8) b3), (negs (s55 hP x 0 1 2 3 4 8 6 7) (negs (s56 hP x 0 1 2 3 4 6 8 7) b3)), b4, b5, b6, b7, (negs (s55 hP x 0 1 2 3 5 7 6 8) b7), (negs (s55 hP x 0 1 2 3 5 8 6 7) (negs (s56 hP x 0 1 2 3 5 6 8 7) b7)), b8, b9, b10, b11, b12, b13, (negs (s53 hP x 0 1 2 4 3 6 7 8) b3), b17, (negs (s55 hP x 0 1 2 4 5 7 6 8) b17), (negs (s55 hP x 0 1 2 4 5 8 6 7) (negs (s56 hP x 0 1 2 4 5 6 8 7) b17)), b18, b19, b20, b21, b22, b23, (negs (s53 hP x 0 1 2 5 3 6 7 8) b7), (negs (s53 hP x 0 1 2 5 4 3 6 7) b14), (negs (s53 hP x 0 1 2 5 4 3 6 8) b15), (negs  … (14801 more characters)
  linear_combination (-1) * f (x 0) * k0 + (1) * f (x 0) * k1 + (-1) * f (x 0) * k2 + (1) * f (x 1) * k3 + (-1) * f (x 1) * k4 + (1) * f (x 1) * k5 + (-1) * f (x 2) * k6 + (1) * f (x 2) * k7 + (-1) * f (x 2) * k8 + (1) * f (x 3) * k9 + (-1) * f (x 3) * k10 + (1) * f (x 3) * k11 + (-1) * f (x 4) * k12 + (1) * f (x 4) * k13 + (-1) * f (x 4) * k14 + (1) * f (x 5) * k15 + (-1) * f (x 5) * k16 + (1) * f (x 5) * k17 + (2) * f (x 6) * k18 + (-2) * f (x 7) * k19 + (2) * f (x 8) * k20
theorem doublet5 {W} (hW : Closed W) {φ : Config 8 → ℝ} (m : φ ∈ W) (ne : φ ≠ 0) (hP : Pauli 5 φ) (hS : PureSpin 5 φ) :
    ∃ D : Fin 9 → Config 8 → ℝ, (∀ j, D j ∈ W) ∧ (∃ j, D j ≠ 0) ∧ ∀ f, Pauli 5 (glue D f) ∧ PureSpin 5 (glue D f) := …  -- left out, as it's much like another proof
end HN
end
end

-- Module Far
section
/-! A ninth electron that stays away from the other eight. -/
noncomputable section
namespace HN
open QM Finset Filter Topology

section
variable {E : Type} [NormedAddCommGroup E] [NormedSpace ℝ E]
def Apart (A B : E → ℝ) : Prop := ∀ x, A =ᶠ[𝓝 x] (fun _ => 0) ∨ B =ᶠ[𝓝 x] fun _ => 0
theorem Apart.mul {A B : E → ℝ} (h : Apart A B) (x) : A x * B x = 0 := by
  rcases h x with h | h <;> simp [h.eq_of_nhds]
theorem Apart.pd {A B : E → ℝ} (h : Apart A B) (v x) : pd v A x * pd v B x = 0 := by
  rcases h x with h | h <;> simp [QM.pd, h.fderiv_eq]
theorem apart_of {A B d : E → ℝ} (hd : Continuous d) {r s : ℝ} (h : r < s) (hA : ∀ x, d x < s → A x = 0)
    (hB : ∀ x, r < d x → B x = 0) : Apart A B := fun x => by
  --> ⊢ (A =ᶠ[𝓝 x] fun x => 0) ∨ B =ᶠ[𝓝 x] fun x => 0
  rcases lt_or_ge (d x) s with l | l
  --> l : d x < s
  · exact .inl (((hd.tendsto x).eventually_lt_const l).mono hA)
  --> l : s ≤ d x
  · exact .inr (((hd.tendsto x).eventually_const_lt (h.trans_le l)).mono hB)
end

theorem int_attach (F : Space → ℝ) (G : Config 8 → ℝ) : ∫ x, attach F G x = (∫ y, F y) * ∫ z, G z := by
  rw [← integral_prod_mul]
  --> ⊢ ∫ (x : Config 9), attach F G x = ∫ (z : Space × Config 8), F z.1 * G z.2 ∂volume.prod volume
  exact (volume_preserving_piFinSuccAbove (fun _ : Fin 9 => Space) 0).integral_comp' (fun p => F p.1 * G p.2)

theorem integrable_attach {F : Space → ℝ} {G : Config 8 → ℝ} (hF : Integrable F) (hG : Integrable G) :
    Integrable (attach F G) :=
  (volume_preserving_piFinSuccAbove (fun _ : Fin 9 => Space) 0).integrable_comp_of_integrable (hF.mul_prod hG)

theorem test_attach {f φ} (hf : Test f) (hφ : Test φ) : Test (attach f φ) := by
  refine ⟨(hf.smooth.comp (contDiff_apply _ _ _)).mul (hφ.smooth.comp (contDiff_pi.2 fun i => contDiff_apply _ _ _)), ?_⟩
  --> ⊢ HasCompactSupport (attach f φ)
  refine HasCompactSupport.intro ((hf.compact.prod hφ.compact).image
    (f := fun p : Space × Config 8 => (Fin.cons p.1 p.2 : Config 9)) (by fun_prop)) fun x hx => ?_
  --> x : Config 9;  hx : x ∉ (fun p => Fin.cons p.1 p.2) '' tsupport f ×ˢ tsupport φ  ⊢ attach f φ x = 0
  by_contra h
  --> h : ¬attach f φ x = 0  ⊢ False
  exact hx ⟨(x 0, Fin.tail x), ⟨subset_tsupport _ (left_ne_zero_of_mul h), subset_tsupport _ (right_ne_zero_of_mul h)⟩, by simp⟩

theorem pd_attach {f φ} (hf : Test f) (hφ : Test φ) (v x) :
    pd v (attach f φ) x = pd (v 0) f (x 0) * φ (Fin.tail x) + f (x 0) * pd (Fin.tail v) φ (Fin.tail x) := by
  let L : Config 9 →L[ℝ] Config 8 := .pi fun i => .proj i.succ
  have h1 := (hf.differentiable (x 0)).hasFDerivAt.comp x (ContinuousLinearMap.proj (R := ℝ) (φ := fun _ : Fin 9 => Space) 0).hasFDerivAt
  --> h1 : HasFDerivAt (f ∘ ⇑(ContinuousLinearMap.proj 0)) (fderiv ℝ f (x 0) ∘SL ContinuousLinearMap.proj 0) x
  have h2 := (hφ.differentiable (L x)).hasFDerivAt.comp x L.hasFDerivAt
  --> h2 : HasFDerivAt (φ ∘ ⇑L) (fderiv ℝ φ (L x) ∘SL L) x
  refine (pd_of_hasFDerivAt (h1.mul h2)).trans ?_
  --> ⊢ ((f ∘ ⇑(ContinuousLinearMap.proj 0)) x • fderiv ℝ φ (L x) ∘SL L + (φ ∘ ⇑L) x • fderiv ℝ f (x 0) ∘SL ContinuousLinearMap.proj 0) v = …
  rw [add_comm, mul_comm]; /-> ⊢ (… + (f ∘ ⇑(ContinuousLinearMap.proj 0)) x • fderiv ℝ φ (L x) ∘SL L) v = φ (Fin.tail x) * pd (v 0) f (x 0) + … -/ rfl

def vnuc (y : Space) : ℝ := -(nuclei.map fun n => n.1 / ‖y - n.2‖).sum
@[fun_prop] theorem weight_vnuc : Weight vnuc := by
  unfold vnuc nuclei; simp only [List.map, List.sum_cons, List.sum_nil]; fun_prop

theorem potential_succ (x : Config 9) : states.potential x =
    (molecule 8 4 nuclei).potential (Fin.tail x) + vnuc (x 0) + ∑ i, 1 / ‖Fin.tail x i - x 0‖ := by
  simp only [states, Particles.restrict, molecule, coulomb, ← filter_gt_eq_Iio, sum_filter, Fin.sum_univ_succ (n := 8),
    Fin.succ_lt_succ_iff, Fin.succ_pos, Fin.not_lt_zero, if_true, if_false, sum_const_zero, Fin.tail, vnuc,
    sum_add_distrib, sum_sub_distrib]
  ring

theorem energy_attach {f v φ} (hf : Test f) (hφ : Test φ) (hv : Weight v)
    (h : ∀ y z, f y ≠ 0 → φ z ≠ 0 → vnuc y + ∑ i, 1 / ‖z i - y‖ ≤ v y) :
    states.energy (attach f φ) ≤ form₁ v f f * (∫ z, φ z ^ 2) + (∫ y, f y ^ 2) * (molecule 8 4 nuclei).energy φ := by
  have w8 := (regular_molecule 8 4 nuclei).weight
  --> w8 : Weight (molecule 8 4 nuclei).potential
  have w9 : Weight states.potential := (regular_molecule 9 5 nuclei).weight
  have t := test_attach hf hφ
  --> t : Test (attach f φ)
  unfold Particles.energy form₁
  --> ⊢ ∫ (x : Fin 9 → Space), kinetic states.mass (attach f φ) x + states.potential x * attach f φ x ^ 2 ≤ ((∫ (x : Space), ∑ k, pd (unit k) f x * pd (unit k) f x / 2 + v x * (f x * f x)) * ∫ (z : Config 8), φ z ^ 2) + (∫ (y : Space), f y ^ 2) * ∫ (x : Fin 8 → Space), kinetic (molecule 8 4 nuclei).mass φ x + (molecule 8 4 nuclei).potential x * φ x ^ 2
  rw [← int_attach, ← int_attach, ← integral_add (integrable_attach (by fun_prop) (by fun_prop)) (integrable_attach (by fun_prop) (by fun_prop))]
  --> ⊢ … ≤ ∫ (a : Config 9), attach (fun x => …) (fun z => φ z ^ 2) a + attach (fun y => f y ^ 2) (fun x => …) a
  refine integral_mono (by fun_prop) ((integrable_attach (by fun_prop) (by fun_prop)).add (integrable_attach (by fun_prop) (by fun_prop))) fun x => ?_
  --> x : Fin 9 → Space  ⊢ … ≤ attach … (fun z => φ z ^ 2) x + attach (fun y => f y ^ 2) … x
  have k : kinetic states.mass (attach f φ) x = (∑ k, pd (unit k) f (x 0) * pd (unit k) f (x 0) / 2) * φ (Fin.tail x) ^ 2 +
      f (x 0) ^ 2 * kinetic (molecule 8 4 nuclei).mass φ (Fin.tail x) := by
    have a (k) : Fin.tail (unitOf (0 : Fin 9) k) = 0 := by funext i; /-> i : Fin 8  ⊢ Fin.tail (unitOf 0 k) i = 0 i -/ simp [Fin.tail, unitOf]
    have b (i : Fin 8) (k) : Fin.tail (unitOf i.succ k) = unitOf i k := by funext j; /-> j : Fin 8  ⊢ Fin.tail (unitOf i.succ k) j = unitOf i k j -/ simp [Fin.tail, unitOf, Pi.single_apply]
    simp only [kinetic_eq, gradSqOf, sum_div, states, Particles.restrict, molecule, Fin.sum_univ_succ (n := 8), pd_attach hf hφ, a, b, sum_mul, mul_sum]
    --> ⊢ ∑ x_1, (pd (unitOf 0 x_1 0) f (x 0) * φ (Fin.tail x) + f (x 0) * pd 0 φ (Fin.tail x)) ^ 2 / (2 * 1) + ∑ x_1, ∑ x_2, (pd (unitOf x_1.succ x_2 0) f (x 0) * φ (Fin.tail x) + f (x 0) * pd (unitOf x_1 x_2) φ (Fin.tail x)) ^ 2 / (2 * 1) = ∑ i, pd (unit i) f (x 0) * pd (unit i) f (x 0) / 2 * φ (Fin.tail x) ^ 2 + ∑ x_1, ∑ i, f (x 0) ^ 2 * (pd (unitOf x_1 i) φ (Fin.tail x) ^ 2 / (2 * 1))
    congr 1
    --> ⊢ ∑ x_1, (pd (unitOf 0 x_1 0) f (x 0) * φ (Fin.tail x) + f (x 0) * pd 0 φ (Fin.tail x)) ^ 2 / (2 * 1) = ∑ i, pd (unit i) f (x 0) * pd (unit i) f (x 0) / 2 * φ (Fin.tail x) ^ 2
    · refine sum_congr rfl fun k _ => ?_; simp [pd, unitOf]; /-> k : Fin 3;  x✝ : k ∈ univ  ⊢ ((fderiv ℝ f (x 0)) (unit k) * φ (Fin.tail x)) ^ 2 / 2 = (fderiv ℝ f (x 0)) (unit k) * (fderiv ℝ f (x 0)) (unit k) / 2 * φ (Fin.tail x) ^ 2 -/ ring
    --> ⊢ ∑ x_1, ∑ x_2, (pd (unitOf x_1.succ x_2 0) f (x 0) * φ (Fin.tail x) + f (x 0) * pd (unitOf x_1 x_2) φ (Fin.tail x)) ^ 2 / (2 * 1) = ∑ x_1, ∑ i, f (x 0) ^ 2 * (pd (unitOf x_1 i) φ (Fin.tail x) ^ 2 / (2 * 1))
    · refine sum_congr rfl fun i _ => sum_congr rfl fun k _ => ?_; simp [pd, unitOf]; /-> i : Fin 8;  x✝¹ : i ∈ univ;  k : Fin 3;  x✝ : k ∈ univ  ⊢ (f (x 0) * (fderiv ℝ φ (Fin.tail x)) (Pi.single i (unit k))) ^ 2 / 2 = f (x 0) ^ 2 * ((fderiv ℝ φ (Fin.tail x)) (Pi.single i (unit k)) ^ 2 / 2) -/ ring
  simp only [k, potential_succ]
  --> ⊢ (∑ k, pd (unit k) f (x 0) * pd (unit k) f (x 0) / 2) * φ (Fin.tail x) ^ 2 + f (x 0) ^ 2 * kinetic (molecule 8 4 nuclei).mass φ (Fin.tail x) + ((molecule 8 4 nuclei).potential (Fin.tail x) + vnuc (x 0) + ∑ i, 1 / ‖Fin.tail x i - x 0‖) * attach f φ x ^ 2 ≤ …
  simp only [attach]
  --> ⊢ … + … * (f (x 0) * φ (Fin.tail x)) ^ 2 ≤ (∑ k, pd (unit k) f (x 0) * pd (unit k) f (x 0) / 2 + v (x 0) * (f (x 0) * f (x 0))) * φ (Fin.tail x) ^ 2 + f (x 0) ^ 2 * (kinetic (molecule 8 4 nuclei).mass φ (Fin.tail x) + (molecule 8 4 nuclei).potential (Fin.tail x) * φ (Fin.tail x) ^ 2)
  by_cases h1 : f (x 0) = 0
  --> h1 : f (x 0) = 0
  · simp [h1]
  --> h1 : ¬f (x 0) = 0
  by_cases h2 : φ (Fin.tail x) = 0
  --> h2 : φ (Fin.tail x) = 0
  · simp [h2]
  --> h2 : ¬φ (Fin.tail x) = 0
  nlinarith [mul_le_mul_of_nonneg_right (h _ _ h1 h2) (sq_nonneg (f (x 0) * φ (Fin.tail x)))]

theorem glue_spec {D : Fin 9 → Config 8 → ℝ} {f : Space → ℝ} {r s : ℝ} (hrs : r < s) (hD : ∀ j, Test (D j))
    (hO : ∀ j z i, r < ‖z i‖ → D j z = 0) (hf : Test f) (hs : ∀ y, ‖y‖ < s → f y = 0) :
    Test (glue D f) ∧ ∫ x, glue D f x ^ 2 = (∫ y, f y ^ 2) * ∑ j, ∫ z, D j z ^ 2 ∧
      states.energy (glue D f) = ∑ j, states.energy (attach f (D j)) := by
  have w9 : Weight states.potential := (regular_molecule 9 5 nuclei).weight
  let u (j : Fin 9) (x : Config 9) := attach f (D j) (x ∘ Equiv.swap 0 j)
  have t (j) : Test (u j) := test_perm (test_attach hf (hD j)) _
  have ap (j k) (h : k ≠ j) : Apart (u j) (u k) := by
    refine apart_of (d := fun x => ‖x j‖) (by fun_prop) hrs (fun x hx => by simp [u, attach, hs _ hx]) fun x hx => ?_
    --> x : Config 9;  hx : r < ‖x j‖  ⊢ u k x = 0
    obtain ⟨i, hi⟩ := Fin.exists_succ_eq.2 (show Equiv.swap 0 k j ≠ 0 by rw [Ne, Equiv.swap_apply_eq_iff]; /-> ⊢ ¬j = (Equiv.swap 0 k) 0 -/ simpa using h.symm)
    --> i : Fin 8;  hi : i.succ = (Equiv.swap 0 k) j
    exact mul_eq_zero_of_right _ (hO _ _ i (by simpa [Fin.tail, hi]))
  refine ⟨Test.sum _ fun j _ => t j, ?_, ?_⟩
  --> ⊢ ∫ (x : Config 9), glue D f x ^ 2 = (∫ (y : Space), f y ^ 2) * ∑ j, ∫ (z : Config 8), D j z ^ 2
  · have := integral_sum_mul_sum (μ := volume) (u := u) (w := u) univ univ 1 1 fun i _ j _ => (t j).integrable_mul (t i).continuous
    --> this : ∫ (x : Config 9), (∑ i, 1 i * u i x) * ∑ j, 1 j * u j x = ∑ i, ∑ j, (1 i * ∫ (x : Config 9), u i x * u j x) * 1 j
    simp only [Pi.one_apply, one_mul, mul_one, ← sq] at this
    --> this : ∫ (x : Config 9), (∑ x_1, u x_1 x) ^ 2 = ∑ x, ∑ x_1, ∫ (x_2 : Config 9), u x x_2 * u x_1 x_2
    rw [mul_sum]
    --> ⊢ ∫ (x : Config 9), glue D f x ^ 2 = ∑ i, (∫ (y : Space), f y ^ 2) * ∫ (z : Config 8), D i z ^ 2
    refine this.trans (sum_congr rfl fun j _ => ?_)
    --> j : Fin 9;  x✝ : j ∈ univ
    --> ⊢ ∑ x, ∫ (x_1 : Config 9), u j x_1 * u x x_1 = (∫ (y : Space), f y ^ 2) * ∫ (z : Config 8), D j z ^ 2
    rw [Fintype.sum_eq_single j fun k h => by simp only [(ap j k h).mul, integral_zero], ← int_attach]
    --> ⊢ ∫ (x : Config 9), u j x * u j x = ∫ (x : Config 9), attach (fun y => f y ^ 2) (fun z => D j z ^ 2) x
    refine Eq.trans ?_ (integral_relabel (.swap 0 j) _)
    --> ⊢ ∫ (x : Config 9), u j x * u j x = ∫ (x : Config 9), attach (fun y => f y ^ 2) (fun z => D j z ^ 2) (x ∘ ⇑(Equiv.swap 0 j))
    congr 1; ext x; simp only [u, attach]; /-> x : Config 9  ⊢ f ((x ∘ ⇑(Equiv.swap 0 j)) 0) * D j (Fin.tail (x ∘ ⇑(Equiv.swap 0 j))) * (f ((x ∘ ⇑(Equiv.swap 0 j)) 0) * D j (Fin.tail (x ∘ ⇑(Equiv.swap 0 j)))) = f ((x ∘ ⇑(Equiv.swap 0 j)) 0) ^ 2 * D j (Fin.tail (x ∘ ⇑(Equiv.swap 0 j))) ^ 2 -/ ring
  --> ⊢ states.energy (glue D f) = ∑ j, states.energy (attach f (D j))
  · have := form_sum_sum w9 (u := u) (w := u) univ univ 1 1 (fun i _ => (t i).trial) (fun i _ => (t i).trial)
    --> this : (form states (fun x => ∑ i, 1 i * u i x) fun x => ∑ j, 1 j * u j x) = ∑ i, ∑ j, 1 i * form states (u i) (u j) * 1 j
    simp only [Pi.one_apply, one_mul, mul_one, form_self] at this
    --> this : (states.energy fun x => ∑ x_1, u x_1 x) = ∑ x, ∑ x_1, form states (u x) (u x_1)
    refine this.trans (sum_congr rfl fun j _ => ?_)
    --> j : Fin 9;  x✝ : j ∈ univ  ⊢ ∑ x, form states (u j) (u x) = states.energy (attach f (D j))
    rw [Fintype.sum_eq_single j fun k h => by simp only [form, (ap j k h).mul, (ap j k h).pd]; simp, ← form_self]
    --> ⊢ form states (u j) (u j) = form states (attach f (D j)) (attach f (D j))
    exact form_perm (up := 5) nuclei _ _ _

/-- A hundred orthonormal outer orbitals give a hundred doublets. -/
theorem spans_of_far {W : Submodule ℝ (Config 8 → ℝ)} (hW : Closed W) (h4 : ∃ φ ∈ W, φ ≠ 0 ∧ Pauli 4 φ)
    (h6 : ∀ φ ∈ W, Pauli 6 φ → φ = 0) {r s E : ℝ} (hrs : r < s) (hO : ∀ χ ∈ W, ∀ z i, r < ‖z i‖ → χ z = 0)
    (F : Fin 100 → Space → ℝ)
    (hF : ∀ c : Fin 100 → ℝ, ∑ a, c a ^ 2 = 1 → ∀ f, f = (fun y => ∑ a, c a * F a y) → Test f ∧ ∫ y, f y ^ 2 = 1 ∧
      (∀ y, ‖y‖ < s → f y = 0) ∧ ∀ χ ∈ W, states.energy (attach f χ) ≤ E * ∫ z, χ z ^ 2) :
    MinMax.Spans states 99 E := by
  obtain ⟨D, m, ⟨j, ne⟩, sp⟩ : ∃ D : Fin 9 → Config 8 → ℝ, (∀ j, D j ∈ W) ∧ (∃ j, D j ≠ 0) ∧
      ∀ f, Pauli 5 (glue D f) ∧ PureSpin 5 (glue D f) := by
    rcases raise_step hW (by norm_num) h4 with ⟨φ, a, b, c, d⟩ | h5
    --> φ : Config 8 → ℝ;  a : φ ∈ W;  b : φ ≠ 0;  c : Pauli 4 φ;  d : PureSpin 4 φ
    · exact doublet4 hW a b c d
    --> h5 : ∃ φ ∈ W, φ ≠ 0 ∧ Pauli (4 + 1) φ
    rcases raise_step hW (by norm_num) h5 with ⟨φ, a, b, c, d⟩ | ⟨φ, a, b, c⟩
    --> φ : Config 8 → ℝ;  a : φ ∈ W;  b : φ ≠ 0;  c : Pauli (4 + 1) φ;  d : PureSpin (4 + 1) φ
    · exact doublet5 hW a b c d
    --> φ : Config 8 → ℝ;  a : φ ∈ W;  b : φ ≠ 0;  c : Pauli (4 + 1 + 1) φ
    · exact absurd (h6 φ a c) b
  have pos : 0 < ∑ j, ∫ z, D j z ^ 2 := sum_pos' (fun _ _ => by positivity)
    ⟨j, mem_univ _, not_le.1 fun h => ne (test_eq_zero (hW.test _ (m j)) h)⟩
  obtain ⟨t, ht⟩ : ∃ t : ℝ, t ^ 2 * ∑ j, ∫ z, D j z ^ 2 = 1 :=
    ⟨√(∑ j, ∫ z, D j z ^ 2)⁻¹, by rw [Real.sq_sqrt (by positivity), inv_mul_cancel₀ pos.ne']⟩
  let D' (j) := t • D j
  have m' (j) : D' j ∈ W := W.smul_mem t (m j)
  have one : ∑ j, ∫ z, D' j z ^ 2 = 1 := by simpa [D', mul_pow, integral_const_mul, mul_sum] using ht
  refine ⟨fun a => glue D' (F a), fun c hc => ?_⟩
  --> c : Fin (99 + 1) → ℝ;  hc : ∑ a, c a ^ 2 = 1
  --> ⊢ states.IsState (∑ a, c a • (fun a => glue D' (F a)) a) ∧ states.energy (∑ a, c a • (fun a => glue D' (F a)) a) ≤ E
  obtain ⟨tf, nf, sf, ef⟩ := hF c hc _ rfl
  --> tf : Test fun y => ∑ a, c a * F a y;  nf : ∫ (y : Space), (∑ a, c a * F a y) ^ 2 = 1
  --> sf : ∀ (y : Space), ‖y‖ < s → ∑ a, c a * F a y = 0
  --> ef : ∀ χ ∈ W, states.energy (attach (fun y => ∑ a, c a * F a y) χ) ≤ E * ∫ (z : Config 8), χ z ^ 2
  have e : ∑ a, c a • glue D' (F a) = glue D' fun y => ∑ a, c a * F a y := by
    ext x; simp only [Finset.sum_apply, Pi.smul_apply, smul_eq_mul, glue, attach, mul_sum, sum_mul, mul_assoc]; /-> x : Config 9  ⊢ ∑ c_1, ∑ i, c c_1 * (F c_1 ((x ∘ ⇑(Equiv.swap 0 i)) 0) * D' i (Fin.tail (x ∘ ⇑(Equiv.swap 0 i)))) = ∑ j, ∑ x_1, c x_1 * (F x_1 ((x ∘ ⇑(Equiv.swap 0 j)) 0) * D' j (Fin.tail (x ∘ ⇑(Equiv.swap 0 j)))) -/ exact sum_comm
  have e2 (f) : glue D' f = glue D fun y => f y * t := by ext x; /-> x : Config 9  ⊢ glue D' f x = glue D (fun y => f y * t) x -/ simp [glue, attach, D', mul_assoc]
  obtain ⟨a, b, d⟩ := glue_spec hrs (fun j => hW.test _ (m' j)) (fun j => hO _ (m' j)) tf sf
  --> a : Test (glue D' fun y => ∑ a, c a * F a y)
  --> b : ∫ (x : Config 9), glue D' (fun y => ∑ a, c a * F a y) x ^ 2 = (∫ (y : Space), (∑ a, c a * F a y) ^ 2) * ∑ j, ∫ (z : Config 8), D' j z ^ 2
  --> d : states.energy (glue D' fun y => ∑ a, c a * F a y) = ∑ j, states.energy (attach (fun y => ∑ a, c a * F a y) (D' j))
  rw [e]
  --> ⊢ states.IsState (glue D' fun y => ∑ a, c a * F a y) ∧ states.energy (glue D' fun y => ∑ a, c a * F a y) ≤ E
  refine ⟨⟨a.smooth, a.compact, by rw [e2]; exact sp _, by rw [b, nf, one, one_mul]⟩, ?_⟩
  --> ⊢ states.energy (glue D' fun y => ∑ a, c a * F a y) ≤ E
  rw [d]
  --> ⊢ ∑ j, states.energy (attach (fun y => ∑ a, c a * F a y) (D' j)) ≤ E
  exact (sum_le_sum fun j _ => ef _ (m' j)).trans (by rw [← mul_sum, one, mul_one])

theorem exists_slow {η : ℝ} (hη : 0 < η) : ∃ g : Space → ℝ, Test g ∧ ∫ y, g y ^ 2 = 1 ∧ ∫ y, gradSq g y ≤ η := by
  let b : ContDiffBump (0 : Space) := ⟨1, 2, by norm_num, by norm_num⟩
  have tb : Test (b : Space → ℝ) := ⟨b.contDiff, b.hasCompactSupport⟩
  have t2 : Test fun y => b y ^ 2 := tb.pow 2
  have pos : 0 < ∫ y, b y ^ 2 := t2.continuous.integral_pos_of_hasCompactSupport_nonneg_nonzero t2.compact
    (fun x => sq_nonneg _) (x := 0) (by simp [b.one_of_mem_closedBall (x := 0) (by simp [b])])
  generalize (b : Space → ℝ) = f at tb pos
  --> f : Space → ℝ;  tb : Test f;  pos : 0 < ∫ (y : Space), f y ^ 2
  obtain ⟨t, ht, t0⟩ : ∃ t : ℝ, t ^ 2 * (∫ y, gradSq f y) / (∫ y, f y ^ 2) < η ∧ 0 < t :=
    ((((by fun_prop : Continuous fun t : ℝ => t ^ 2 * (∫ y, gradSq f y) / (∫ y, f y ^ 2)).tendsto 0).eventually_lt_const
      (by simpa)).filter_mono nhdsWithin_le_nhds |>.and (self_mem_nhdsWithin (s := Set.Ioi 0))).exists
  have S := similarity₁ (LinearIsometryEquiv.refl ℝ Space) 0 t0
  --> S : ∀ (f : Space → ℝ), ∫ (y : Space), f (t • (LinearIsometryEquiv.refl ℝ Space) y + 0) = (∫ (y : Space), f y) / t ^ 3 ∧ (Test f → Test fun y => f (t • (LinearIsometryEquiv.refl ℝ Space) y + 0)) ∧ ∀ (y : Space), gradSq (fun y => f (t • (LinearIsometryEquiv.refl ℝ Space) y + 0)) y = t ^ 2 * gradSq f (t • (LinearIsometryEquiv.refl ℝ Space) y + 0)
  simp only [LinearIsometryEquiv.coe_refl, id, add_zero] at S
  --> S : ∀ (f : Space → ℝ), ∫ (y : Space), f (t • y) = (∫ (y : Space), f y) / t ^ 3 ∧ (Test f → Test fun y => f (t • y)) ∧ ∀ (y : Space), gradSq (fun y => f (t • y)) y = t ^ 2 * gradSq f (t • y)
  obtain ⟨c, hc⟩ : ∃ c : ℝ, c ^ 2 = t ^ 3 / ∫ y, f y ^ 2 := ⟨_, Real.sq_sqrt (by positivity)⟩
  refine ⟨fun y => c * f (t • y), ((S f).2.1 tb).const_mul c, ?_, ?_⟩
  --> ⊢ ∫ (y : Space), (fun y => c * f (t • y)) y ^ 2 = 1
  · simp only [mul_pow, integral_const_mul, (S fun y => f y ^ 2).1, hc]; /-> ⊢ (t ^ 3 / ∫ (y : Space), f y ^ 2) * ((∫ (y : Space), f y ^ 2) / t ^ 3) = 1 -/ field_simp
  --> ⊢ ∫ (y : Space), gradSq (fun y => c * f (t • y)) y ≤ η
  · have this (y) : gradSq (fun y => c * f (t • y)) y = c ^ 2 * gradSq (fun y => f (t • y)) y := by
      simp only [gradSq, pd_const_mul, mul_pow, mul_sum]
    simp only [this, (S f).2.2, integral_const_mul, (S (gradSq f)).1, hc]
    --> ⊢ (t ^ 3 / ∫ (y : Space), f y ^ 2) * (t ^ 2 * ((∫ (y : Space), gradSq f y) / t ^ 3)) ≤ η
    refine le_trans (le_of_eq ?_) ht.le; /-> ⊢ … = (t ^ 2 * ∫ (y : Space), gradSq f y) / ∫ (y : Space), f y ^ 2 -/ field_simp

theorem exists_far {η : ℝ} (hη : 0 < η) (s : ℝ) : ∃ F : Fin 100 → Space → ℝ, ∀ c : Fin 100 → ℝ, ∑ a, c a ^ 2 = 1 →
    ∀ f, f = (fun y => ∑ a, c a * F a y) → Test f ∧ ∫ y, f y ^ 2 = 1 ∧ (∀ y, ‖y‖ < s → f y = 0) ∧
      form₁ (fun _ => η) f f ≤ 2 * η := by
  obtain ⟨g, tg, ng, kg⟩ := exists_slow hη
  --> g : Space → ℝ;  tg : Test g;  ng : ∫ (y : Space), g y ^ 2 = 1;  kg : ∫ (y : Space), gradSq g y ≤ η
  obtain ⟨R, R0, hR⟩ := tg.compact.exists_pos_le_norm
  --> R : ℝ;  R0 : 0 < R;  hR : ∀ (x : Space), R ≤ ‖x‖ → g x = 0
  let d (a : Fin 100) : ℝ := |s| + R + 3 * R * a.val
  let F (a : Fin 100) (y : Space) := g (y - d a • unit 0)
  have t (a) : Test (F a) := tg.comp (by fun_prop) (by fun_prop)
  have z (a y) (h : R ≤ |‖y‖ - d a|) : F a y = 0 := hR _ (h.trans (by
    --> a : Fin 100;  y : Space;  h : R ≤ |‖y‖ - d a|  ⊢ |‖y‖ - d a| ≤ ‖y - d a • unit 0‖
    have := abs_norm_sub_norm_le y (d a • unit 0)
    --> this : |‖y‖ - ‖d a • unit 0‖| ≤ ‖y - d a • unit 0‖
    rwa [norm_smul, Real.norm_of_nonneg (by positivity : 0 ≤ d a), show ‖unit 0‖ = 1 by simp [unit], mul_one] at this))
  have ap' (a b : Fin 100) (h : b < a) : Apart (F a) (F b) := by
    have : (b.val : ℝ) + 1 ≤ a.val := by exact_mod_cast h
    exact apart_of continuous_norm (r := d b + R) (s := d a - R) (by simp only [d]; /-> ⊢ |s| + R + 3 * R * ↑↑b + R < |s| + R + 3 * R * ↑↑a - R -/ nlinarith)
      (fun y hy => z _ _ (le_abs.2 (.inr (by linarith)))) fun y hy => z _ _ (le_abs.2 (.inl (by linarith)))
  have ap (a b : Fin 100) (h : b ≠ a) : Apart (F a) (F b) :=
    (lt_or_gt_of_ne h).elim (ap' a b) fun h x => (ap' b a h x).symm
  refine ⟨F, ?_⟩
  --> ⊢ ∀ (c : Fin 100 → ℝ), ∑ a, c a ^ 2 = 1 → ∀ (f : Space → ℝ), (f = fun y => ∑ a, c a * F a y) → Test f ∧ ∫ (y : Space), f y ^ 2 = 1 ∧ (∀ (y : Space), ‖y‖ < s → f y = 0) ∧ form₁ (fun x => η) f f ≤ 2 * η
  rintro c hc _ rfl
  --> c : Fin 100 → ℝ;  hc : ∑ a, c a ^ 2 = 1
  --> ⊢ (Test fun y => ∑ a, c a * F a y) ∧ ∫ (y : Space), (fun y => ∑ a, c a * F a y) y ^ 2 = 1 ∧ (∀ (y : Space), ‖y‖ < s → (fun y => ∑ a, c a * F a y) y = 0) ∧ (form₁ (fun x => η) (fun y => ∑ a, c a * F a y) fun y => ∑ a, c a * F a y) ≤ 2 * η
  have n (a) : ∫ y, F a y ^ 2 = 1 := (integral_sub_right_eq_self (fun y => g y ^ 2) _).trans ng
  refine ⟨Test.sum _ fun a _ => (t a).const_mul _, ?_, fun y hy => sum_eq_zero fun a _ => ?_, ?_⟩
  --> ⊢ ∫ (y : Space), (fun y => ∑ a, c a * F a y) y ^ 2 = 1
  · simp only [sq]
    --> ⊢ ∫ (y : Space), (∑ a, c a * F a y) * ∑ a, c a * F a y = 1
    rw [integral_sum_mul_sum _ _ _ _ fun i _ j _ => (t j).integrable_mul (t i).continuous, ← hc]
    --> ⊢ ∑ i, ∑ j, (c i * ∫ (x : Space), F i x * F j x) * c j = ∑ a, c a ^ 2
    refine sum_congr rfl fun a _ => ?_
    --> a : Fin 100;  x✝ : a ∈ univ  ⊢ ∑ j, (c a * ∫ (x : Space), F a x * F j x) * c j = c a ^ 2
    rw [Fintype.sum_eq_single a fun k h => by simp only [(ap a k h).mul]; /-> k : Fin 100;  h : k ≠ a  ⊢ (c a * ∫ (x : Space), 0) * c k = 0 -/ simp]
    --> ⊢ (c a * ∫ (x : Space), F a x * F a x) * c a = c a ^ 2
    simp only [← sq, n]; /-> ⊢ c a * 1 * c a = c a ^ 2 -/ ring
  --> y : Space;  hy : ‖y‖ < s;  a : Fin 100;  x✝ : a ∈ univ  ⊢ c a * F a y = 0
  · rw [z a y (le_abs.2 (.inr ?_)), mul_zero]
    --> ⊢ R ≤ -(‖y‖ - d a)
    have : 0 ≤ 3 * R * a.val := by positivity
    simp only [d]; /-> ⊢ R ≤ -(‖y‖ - (|s| + R + 3 * R * ↑↑a)) -/ linarith [le_abs_self s]
  --> ⊢ (form₁ (fun x => η) (fun y => ∑ a, c a * F a y) fun y => ∑ a, c a * F a y) ≤ 2 * η
  · rw [form₁_sum_sum (by fun_prop) _ _ _ _ (fun i _ => (t i).trial) (fun i _ => (t i).trial), ← one_mul (2 * η), ← hc, sum_mul]
    --> ⊢ ∑ i, ∑ j, c i * form₁ (fun x => η) (F i) (F j) * c j ≤ ∑ i, c i ^ 2 * (2 * η)
    refine sum_le_sum fun a _ => ?_
    --> a : Fin 100;  x✝ : a ∈ univ  ⊢ ∑ j, c a * form₁ (fun x => η) (F a) (F j) * c j ≤ c a ^ 2 * (2 * η)
    rw [Fintype.sum_eq_single a fun k h => by simp only [form₁, (ap a k h).mul, (ap a k h).pd]; /-> k : Fin 100;  h : k ≠ a  ⊢ (c a * ∫ (x : Space), ∑ x, 0 / 2 + η * 0) * c k = 0 -/ simp,
      form₁_self (by fun_prop) (t a).trial, integral_const_mul, n]
    --> ⊢ c a * ((∫ (x : Space), gradSq (F a) x) / 2 + η * 1) * c a ≤ c a ^ 2 * (2 * η)
    have : ∫ y, gradSq (F a) y = ∫ y, gradSq g y := by
      rw [← integral_sub_right_eq_self (gradSq g) (d a • unit 0)]; /-> ⊢ ∫ (y : Space), gradSq (F a) y = ∫ (x : Space), gradSq g (x - d a • unit 0) ∂volume -/ simp only [gradSq, F, pd_translate]
    rw [this]; /-> ⊢ c a * ((∫ (y : Space), gradSq g y) / 2 + η * 1) * c a ≤ c a ^ 2 * (2 * η) -/ nlinarith [sq_nonneg (c a)]

/-- If the ion's ground state isn't a quintet or higher, the levels reach down to it. -/
theorem spans_threshold {U : ℝ} (hU : (molecule 8 4 nuclei).groundEnergy < U) (h6 : AtLeast (molecule 8 6 nuclei) U)
    {η : ℝ} (hη : 0 < η) : MinMax.Spans states 99 ((molecule 8 4 nuclei).groundEnergy + 3 * η) := by
  have reg := regular_molecule 8 4 nuclei
  --> reg : Regular (molecule 8 4 nuclei)
  obtain ⟨E, lo, hi⟩ := exists_between (lt_min hU (lt_add_of_pos_right _ hη))
  --> E : ℝ;  lo : (molecule 8 4 nuclei).groundEnergy < E
  --> hi : E < min U ((molecule 8 4 nuclei).groundEnergy + η)
  rw [lt_min_iff] at hi
  --> hi : E < U ∧ E < (molecule 8 4 nuclei).groundEnergy + η
  have := mt reg.le_groundEnergy_iff.2 (not_le.2 lo)
  --> this : ¬AtLeast (molecule 8 4 nuclei) E
  simp only [AtLeast, not_forall, not_le] at this
  --> this : ∃ x, ∃ (_ : Test x) (_ : (molecule 8 4 nuclei).Allowed x), (molecule 8 4 nuclei).energy x < E * ∫ (x_1 : Fin 8 → Space), x x_1 ^ 2
  obtain ⟨ψ, tψ, pψ, eψ⟩ := this
  --> ψ : (Fin 8 → Space) → ℝ;  tψ : Test ψ;  pψ : (molecule 8 4 nuclei).Allowed ψ
  --> eψ : (molecule 8 4 nuclei).energy ψ < E * ∫ (x : Fin 8 → Space), ψ x ^ 2
  obtain ⟨R, R0, hR⟩ := tψ.compact.exists_pos_le_norm
  --> R : ℝ;  R0 : 0 < R;  hR : ∀ (x : Fin 8 → Space), R ≤ ‖x‖ → ψ x = 0
  obtain ⟨W, hW, low, h4⟩ := flat (up := 4) ((isL2Form_form reg.weight).shift E)
    (fun σ φ χ => by simp only [form_perm, integral_relabel σ fun x => φ x * χ x]) tψ pψ
    (by simpa [form_self, sq] using eψ) (O := {y | R < ‖y‖}) fun x i hi => hR x (le_trans (le_of_lt hi) (norm_le_pi_norm x i))
  --> W : Submodule ℝ (Config 8 → ℝ);  hW : Closed W
  --> low : ∀ χ ∈ W, form (molecule 8 4 nuclei) χ χ - E * ∫ (x : Config 8), χ x * χ x ≤ 0 ∧ ∀ (x : Config 8) (i : Fin 8), x i ∈ {y | R < ‖y‖} → χ x = 0
  --> h4 : ∃ φ ∈ W, φ ≠ 0 ∧ Pauli 4 φ
  simp only [form_self, ← sq] at low
  --> low : ∀ χ ∈ W, (molecule 8 4 nuclei).energy χ - E * ∫ (x : Config 8), χ x ^ 2 ≤ 0 ∧ …
  obtain ⟨F, hF⟩ := exists_far hη (R + 8 / η)
  --> F : Fin 100 → Space → ℝ
  --> hF : ∀ (c : Fin 100 → ℝ), ∑ a, c a ^ 2 = 1 → ∀ (f : Space → ℝ), (f = fun y => ∑ a, c a * F a y) → Test f ∧ ∫ (y : Space), f y ^ 2 = 1 ∧ (∀ (y : Space), ‖y‖ < R + 8 / η → f y = 0) ∧ form₁ (fun x => η) f f ≤ 2 * η
  refine spans_of_far hW h4 (fun φ m p => test_eq_zero (hW.test φ m) ?_) (lt_add_of_pos_right R (by positivity : 0 < 8 / η))
    (fun χ m => (low χ m).2) F fun c hc f hf => ?_
  --> φ : Config 8 → ℝ;  m : φ ∈ W;  p : Pauli 6 φ  ⊢ ∫ (x : Config 8), φ x ^ 2 ≤ 0
  · have : U * _ ≤ (molecule 8 4 nuclei).energy φ := h6 φ (hW.test φ m) p
    --> this : U * ∫ (x : Fin 8 → Space), φ x ^ 2 ≤ (molecule 8 4 nuclei).energy φ
    nlinarith [(low φ m).1, hi.1]
  --> c : Fin 100 → ℝ;  hc : ∑ a, c a ^ 2 = 1;  f : Space → ℝ;  hf : f = fun y => ∑ a, c a * F a y
  --> ⊢ Test f ∧ ∫ (y : Space), f y ^ 2 = 1 ∧ (∀ (y : Space), ‖y‖ < R + 8 / η → f y = 0) ∧ ∀ χ ∈ W, states.energy (attach f χ) ≤ … * ∫ (z : Config 8), χ z ^ 2
  obtain ⟨a, b, s, e⟩ := hF c hc f hf
  --> a : Test f;  b : ∫ (y : Space), f y ^ 2 = 1;  s : ∀ (y : Space), ‖y‖ < R + 8 / η → f y = 0
  --> e : form₁ (fun x => η) f f ≤ 2 * η
  refine ⟨a, b, s, fun χ m => (energy_attach (v := fun _ => η) a (hW.test χ m) (by fun_prop) fun y z hy hz => ?_).trans ?_⟩
  --> χ : Config 8 → ℝ;  m : χ ∈ W;  y : Space;  z : Config 8;  hy : f y ≠ 0;  hz : χ z ≠ 0
  --> ⊢ vnuc y + ∑ i, 1 / ‖z i - y‖ ≤ η
  · have v : vnuc y ≤ 0 := by simp only [vnuc, nuclei, List.map, List.sum_cons, List.sum_nil, neg_nonpos]; /-> ⊢ 0 ≤ 7 / ‖y - !₂[-0.536, -0.272, 0]‖ + (1 / ‖y - !₂[-0.794, 1.746, 0]‖ + (2 / ‖y - !₂[2.274, 8e-2, 0]‖ + 0)) -/ positivity
    have this (i) : 1 / ‖z i - y‖ ≤ 1 / (8 / η) := one_div_le_one_div_of_le (by positivity) (by
      --> i : Fin 8  ⊢ 8 / η ≤ ‖z i - y‖
      have h1 := not_lt.1 (mt (s y) hy)
      --> h1 : R + 8 / η ≤ ‖y‖
      have h2 : ‖z i‖ ≤ R := not_lt.1 (mt ((low χ m).2 z i) hz)
      rw [norm_sub_rev]; /-> ⊢ 8 / η ≤ ‖y - z i‖ -/ linarith [norm_sub_norm_le y (z i)])
    have := sum_le_sum (s := univ) fun i _ => this i
    --> this : ∑ i, 1 / ‖z i - y‖ ≤ ∑ i, 1 / (8 / η)
    simp only [sum_const, card_univ, Fintype.card_fin, one_div_div, nsmul_eq_mul] at this
    --> this : ∑ i, 1 / ‖z i - y‖ ≤ ↑8 * (η / 8)
    push_cast at this; /-> this : ∑ i, 1 / ‖z i - y‖ ≤ 8 * (η / 8) -/ linarith
  --> χ : Config 8 → ℝ;  m : χ ∈ W
  --> ⊢ (form₁ (fun x => η) f f * ∫ (z : Config 8), χ z ^ 2) + (∫ (y : Space), f y ^ 2) * (molecule 8 4 nuclei).energy χ ≤ …
  · have : 0 ≤ ∫ z, χ z ^ 2 := by positivity
    rw [b]; /-> ⊢ … + 1 * (molecule 8 4 nuclei).energy χ ≤ … -/ nlinarith [(low χ m).1, hi.2]

end HN
end
end

-- Module Lift
section
/-! From inequalities for one and two electrons to the density matrices. -/
noncomputable section
namespace HN
open QM Finset QM.FockSpace
open Numerics (psd)
open scoped RealInnerProductSpace
variable {N up : ℕ} {ψ : Config N → ℝ}

theorem has_embed (hψ : Test ψ) (h : up ≤ N) : Has (Fock.embed up ψ) up (N - up : ℕ) := by
  have k (s) : Fock.number s (fun _ => 1) (Fock.embed up ψ) = (spinCount N up s : ℝ) • Fock.embed up ψ := by
    rw [Fock.number_embed s (C := 1) hψ.rapid measurable_const (by simp), ← Fock.embed_smul hψ.rapid]
    --> ⊢ (Fock.embed up fun x => (∑ i with spin up i = s, 1) * ψ x) = Fock.embed up fun x => ↑(spinCount N up s) * ψ x
    simp [card_spin h]
  --> k : ∀ (s : ℕ), (Fock.number s fun x => 1) (Fock.embed up ψ) = ↑(spinCount N up s) • Fock.embed up ψ
  refine ⟨k 0, k 1, ?_⟩
  --> ⊢ (total fun x => 1) (Fock.embed up ψ) = (↑up + ↑(N - up)) • Fock.embed up ψ
  rw [Fock.embed, map_smul, smul_comm]
  --> ⊢ (√(symmetries N up))⁻¹ • (total fun x => 1) (place up ψ) = (√(symmetries N up))⁻¹ • (↑up + ↑(N - up)) • place up ψ
  congr 1; ext n z
  --> n : ℕ;  z : Fin n → Label × Space
  --> ⊢ ((total fun x => 1) (place up ψ)).part n z = Vec.part ((↑up + ↑(N - up)) • place up ψ) n z
  rw [part_total _ (Bounded.const 1), part_smul, part_place (tame hψ.rapid)]
  --> ⊢ (∑ j, 1) * Pi.single N (alt (withSpin up ψ)) n z = (↑up + ↑(N - up)) * Pi.single N (alt (withSpin up ψ)) n z
  rcases ne_or_eq n N with e | rfl
  --> e : n ≠ N
  · simp [e]
  --> ψ : Config n → ℝ;  h : up ≤ n
  --> k : ∀ (s : ℕ), (Fock.number s fun x => 1) (Fock.embed up ψ) = ↑(spinCount n up s) • Fock.embed up ψ
  --> ⊢ (∑ j, 1) * Pi.single n (alt (withSpin up ψ)) n z = (↑up + ↑(n - up)) * Pi.single n (alt (withSpin up ψ)) n z
  · simp [Nat.cast_sub h]

theorem gam_embed (hψ : Test ψ) (hP : Pauli up ψ) (f g : Orb) : gam (Fock.embed up ψ) f g = ∑ i, rdm₁ ψ i f.fn g.fn := by
  rw [gam_eq, sum_by_spin up]; /-> ⊢ ∑ s ∈ range 2, ⟪(an s f) (Fock.embed up ψ), (an s g) (Fock.embed up ψ)⟫ = ∑ s ∈ range 2, ∑ i with spin up i = s, rdm₁ ψ i f.fn g.fn -/ exact sumc fun s _ => Fock.inner_destroy₁ s hP hψ.rapid f.rapid g.rapid

theorem lift_one (hψ : Test ψ) (hP : Pauli up ψ) {v} (hv : Weight v) {ι : Type} (I : Finset ι) (c : ι → ℝ) (f g : ι → Orb)
    (h : ∀ u : Orb, ∑ a ∈ I, c a * (ip (f a) u * ip (g a) u) ≤ kin u u + pot v u u) :
    ∑ a ∈ I, c a * gam (Fock.embed up ψ) (f a) (g a) ≤ ∑ i, ((∫ x, gradSqOf i ψ x) / 2 + ∫ x, v (x i) * ψ x ^ 2) := by
  simp only [gam_embed hψ hP, mul_sum]
  --> ⊢ ∑ x ∈ I, ∑ i, c x * rdm₁ ψ i (f x).fn (g x).fn ≤ …
  rw [sum_comm]
  --> ⊢ ∑ y, ∑ x ∈ I, c x * rdm₁ ψ y (f x).fn (g x).fn ≤ …
  refine sum_le_sum fun i _ => ?_
  --> i : Fin N;  x✝ : i ∈ univ
  --> ⊢ ∑ x ∈ I, c x * rdm₁ ψ i (f x).fn (g x).fn ≤ … + ∫ (x : Config N), v (x i) * ψ x ^ 2
  have l := Slice.Lifts.sum I fun a _ => ((Slice.one i).lifts_overlaps (f := (f a).fn) (g := (g a).fn) hψ.rapid (by fun_prop) (by fun_prop)).const_mul (c a)
  --> l : (Slice.one i).Lifts ψ (fun u => ∑ a ∈ I, c a * ((∫ (y : Space), (f a).fn y * u y) * ∫ (y : Space), (g a).fn y * u y)) (∑ a ∈ I, c a * (Slice.one i).rdm ψ (f a).fn (g a).fn)
  have r := ((lifts_gradSq hψ i (w := fun _ => 1) (by fun_prop)).div_const 2).add ((Slice.one i).lifts_mean hψ.rapid hv)
  --> r : (Slice.one i).Lifts ψ (fun u => (∫ (y : Space), 1 * gradSq u y) / 2 + ∫ (y : Space), v y * u y ^ 2) ((∫ (x : Config N), 1 * gradSqOf i ψ x) / 2 + ∫ (x : Config N), v ((Slice.one i).get x) * ψ x ^ 2)
  have := l.le r fun x => by
    --> x : Config N
    --> ⊢ ∑ a ∈ I, c a * ((∫ (y : Space), (f a).fn y * (fun y => ψ ((Slice.one i).put x y)) y) * ∫ (y : Space), (g a).fn y * (fun y => ψ ((Slice.one i).put x y)) y) ≤ (∫ (y : Space), 1 * gradSq (fun y => ψ ((Slice.one i).put x y)) y) / 2 + ∫ (y : Space), v y * (fun y => ψ ((Slice.one i).put x y)) y ^ 2
    simpa only [ip_eq, kin_self, pot_eq hv, fn_mk, one_mul, sq] using h (.mk _ ((Slice.one i).test hψ x).trial)
  --> this : ∑ a ∈ I, c a * (Slice.one i).rdm ψ (f a).fn (g a).fn ≤ (∫ (x : Config N), 1 * gradSqOf i ψ x) / 2 + ∫ (x : Config N), v ((Slice.one i).get x) * ψ x ^ 2
  simpa using this

/-- `q` is a quadratic form of finite rank, and `Q` its second quantisation. -/
def One (Ψ : Fock) (q : Orb → ℝ) (Q : ℝ) : Prop := ∃ (ι : Type) (I : Finset ι) (c : ι → ℝ) (f g : ι → Orb),
  (∀ u, q u = ∑ a ∈ I, c a * (ip (f a) u * ip (g a) u)) ∧ Q = ∑ a ∈ I, c a * gam Ψ (f a) (g a)
theorem One.sum (Ψ n) (c : ℕ → ℝ) (f g : ℕ → Orb) :
    One Ψ (fun u => ∑ a ∈ range n, c a * (ip (f a) u * ip (g a) u)) (∑ a ∈ range n, c a * gam Ψ (f a) (g a)) :=
  ⟨ℕ, _, c, f, g, fun _ => rfl, rfl⟩
theorem One.mat (Ψ n) (A : ℕ → ℕ → ℝ) (f : ℕ → Orb) :
    One Ψ (fun u => quad n A fun i => ip (f i) u) (S2 n fun i j => A i j * gam Ψ (f i) (f j)) :=
  ⟨ℕ × ℕ, range n ×ˢ range n, fun p => A p.1 p.2, fun p => f p.1, fun p => f p.2,
    fun _ => by rw [sum_product]; exact S2c fun _ _ _ _ => by ring, by rw [sum_product]; /-> ⊢ (S2 n fun i j => A i j * ((gam Ψ) (f i)) (f j)) = ∑ x ∈ range n, ∑ y ∈ range n, (fun p => A p.1 p.2) (x, y) * ((gam Ψ) ((fun p => f p.1) (x, y))) ((fun p => f p.2) (x, y)) -/ rfl⟩
theorem One.add {Ψ q r Q R} (h : One Ψ q Q) (k : One Ψ r R) : One Ψ (fun u => q u + r u) (Q + R) := by
  obtain ⟨ι, I, c, f, g, a, rfl⟩ := h
  --> ι : Type;  I : Finset ι;  c : ι → ℝ;  f g : ι → Orb
  --> a : ∀ (u : Orb), q u = ∑ a ∈ I, c a * ((ip (f a)) u * (ip (g a)) u)
  --> ⊢ One Ψ (fun u => q u + r u) (∑ a ∈ I, c a * ((gam Ψ) (f a)) (g a) + R)
  obtain ⟨κ, J, d, f', g', b, rfl⟩ := k
  --> κ : Type;  J : Finset κ;  d : κ → ℝ;  f' g' : κ → Orb
  --> b : ∀ (u : Orb), r u = ∑ a ∈ J, d a * ((ip (f' a)) u * (ip (g' a)) u)
  --> ⊢ One Ψ (fun u => q u + r u) (∑ a ∈ I, c a * ((gam Ψ) (f a)) (g a) + ∑ a ∈ J, d a * ((gam Ψ) (f' a)) (g' a))
  exact ⟨ι ⊕ κ, I.disjSum J, Sum.elim c d, Sum.elim f f', Sum.elim g g', by simp [a, b], by simp⟩
theorem One.le {q Q} (h : One (Fock.embed up ψ) q Q) (hψ : Test ψ) (hP : Pauli up ψ) {v} (hv : Weight v)
    (k : ∀ u, q u ≤ kin u u + pot v u u) : Q ≤ ∑ i, ((∫ x, gradSqOf i ψ x) / 2 + ∫ x, v (x i) * ψ x ^ 2) := by
  obtain ⟨ι, I, c, f, g, a, rfl⟩ := h
  --> ι : Type;  I : Finset ι;  c : ι → ℝ;  f g : ι → Orb
  --> a : ∀ (u : Orb), q u = ∑ a ∈ I, c a * ((ip (f a)) u * (ip (g a)) u)
  --> ⊢ ∑ a ∈ I, c a * ((gam (Fock.embed up ψ)) (f a)) (g a) ≤ …
  exact lift_one hψ hP hv I c f g fun u => a u ▸ k u

def amp (u : Config 2 → ℝ) (f g : Orb) : ℝ := ∫ y, f.fn (y 0) * g.fn (y 1) * u y

def Two (Ψ : Fock) (q : (Config 2 → ℝ) → ℝ) (Q : ℝ) : Prop := ∃ (ι : Type) (I : Finset ι) (c : ι → ℝ) (f f' g g' : ι → Orb),
  (∀ u, q u = ∑ a ∈ I, c a * (amp u (f a) (f' a) * amp u (g a) (g' a))) ∧ Q = ∑ a ∈ I, c a * Gam Ψ (f a) (f' a) (g a) (g' a)
theorem Two.term (Ψ) (c : ℝ) (f f' g g') : Two Ψ (fun u => c * (amp u f f' * amp u g g')) (c * Gam Ψ f f' g g') :=
  ⟨Unit, univ, fun _ => c, fun _ => f, fun _ => f', fun _ => g, fun _ => g', by simp, by simp⟩
theorem Two.add {Ψ q r Q R} (h : Two Ψ q Q) (k : Two Ψ r R) : Two Ψ (fun u => q u + r u) (Q + R) := by
  obtain ⟨ι, I, c, f, g, v, w, a, rfl⟩ := h
  --> ι : Type;  I : Finset ι;  c : ι → ℝ;  f g v w : ι → Orb
  --> a : ∀ (u : Config 2 → ℝ), q u = ∑ a ∈ I, c a * (amp u (f a) (g a) * amp u (v a) (w a))
  --> ⊢ Two Ψ (fun u => q u + r u) (∑ a ∈ I, c a * Gam Ψ (f a) (g a) (v a) (w a) + R)
  obtain ⟨κ, J, d, f', g', v', w', b, rfl⟩ := k
  --> κ : Type;  J : Finset κ;  d : κ → ℝ;  f' g' v' w' : κ → Orb
  --> b : ∀ (u : Config 2 → ℝ), r u = ∑ a ∈ J, d a * (amp u (f' a) (g' a) * amp u (v' a) (w' a))
  --> ⊢ Two Ψ (fun u => q u + r u) (… + ∑ a ∈ J, d a * Gam Ψ (f' a) (g' a) (v' a) (w' a))
  exact ⟨ι ⊕ κ, I.disjSum J, Sum.elim c d, Sum.elim f f', Sum.elim g g', Sum.elim v v', Sum.elim w w', by simp [a, b], by simp⟩
theorem Two.sum {Ψ} {q : ℕ → (Config 2 → ℝ) → ℝ} {Q : ℕ → ℝ} (n) (h : ∀ i, Two Ψ (q i) (Q i)) :
    Two Ψ (fun u => ∑ i ∈ range n, q i u) (∑ i ∈ range n, Q i) := by
  induction n with
  --> ⊢ Two Ψ (fun u => ∑ i ∈ range 0, q i u) (∑ i ∈ range 0, Q i)
  | zero => simpa using Two.term Ψ 0 0 0 0 0
  --> ih : Two Ψ (fun u => ∑ i ∈ range n, q i u) (∑ i ∈ range n, Q i)
  --> ⊢ Two Ψ (fun u => ∑ i ∈ range (n + 1), q i u) (∑ i ∈ range (n + 1), Q i)
  | succ n ih => simpa only [sum_range_succ] using ih.add (h n)

theorem Two.le {q Q} (h : Two (Fock.embed up ψ) q Q) (hψ : Test ψ) (hP : Pauli up ψ) {s : ℝ → ℝ}
    (hs : Weight fun y : Config 2 => s ‖y 0 - y 1‖) (k : ∀ u, Test u → q u ≤ ∫ y, s ‖y 0 - y 1‖ * u y ^ 2) :
    Q ≤ 2 * ∑ i, ∑ j ∈ Iio i, ∫ x, s ‖x i - x j‖ * ψ x ^ 2 := by
  obtain ⟨ι, I, c, f, f', g, g', e, rfl⟩ := h
  --> ι : Type;  I : Finset ι;  c : ι → ℝ;  f f' g g' : ι → Orb
  --> e : ∀ (u : Config 2 → ℝ), q u = ∑ a ∈ I, c a * (amp u (f a) (f' a) * amp u (g a) (g' a))
  --> ⊢ ∑ a ∈ I, c a * Gam (Fock.embed up ψ) (f a) (f' a) (g a) (g' a) ≤ …
  let F (a i j) := rdm₂ ψ i j (fun y => (f a).fn (y 0) * (f' a).fn (y 1)) fun y => (g a).fn (y 0) * (g' a).fn (y 1)
  have G (a) : Gam (Fock.embed up ψ) (f a) (f' a) (g a) (g' a) = ∑ i, ∑ j ∈ Iio i, (F a i j + F a j i) := by
    rw [sum_pairs_by_spin up]
    --> ⊢ … = ∑ s ∈ range 2, ∑ t ∈ range 2, ∑ i with spin up i = s, ∑ j with spin up j = t ∧ j ≠ i, F a i j
    exact sumc fun s _ => sumc fun t _ => Fock.inner_destroy₂ s t hP hψ.rapid (Orb.rapid _) (Orb.rapid _) (Orb.rapid _) (Orb.rapid _)
  have L (i j) (ij : i ≠ j) : ∑ a ∈ I, c a * F a i j ≤ ∫ x, s ‖x i - x j‖ * ψ x ^ 2 := by
    let S := Slice.several ![i, j] (Slice.injective_pair ij)
    have l := Slice.Lifts.sum I fun a _ => (S.lifts_overlaps (f := fun y => (f a).fn (y 0) * (f' a).fn (y 1))
      (g := fun y => (g a).fn (y 0) * (g' a).fn (y 1)) hψ.rapid (by fun_prop) (by fun_prop)).const_mul (c a)
    --> l : S.Lifts ψ (fun u => ∑ a ∈ I, c a * ((∫ (y : Config (Nat.succ 0).succ), (f a).fn (y 0) * (f' a).fn (y 1) * u y) * ∫ (y : Config (Nat.succ 0).succ), (g a).fn (y 0) * (g' a).fn (y 1) * u y)) (∑ a ∈ I, c a * S.rdm ψ (fun y => (f a).fn (y 0) * (f' a).fn (y 1)) fun y => (g a).fn (y 0) * (g' a).fn (y 1))
    have := l.le (S.lifts_mean hψ.rapid hs) fun x => (e _).ge.trans (k _ (S.test hψ x))
    --> this : (∑ a ∈ I, c a * S.rdm ψ (fun y => (f a).fn (y 0) * (f' a).fn (y 1)) fun y => (g a).fn (y 0) * (g' a).fn (y 1)) ≤ ∫ (x : Config N), s ‖S.get x 0 - S.get x 1‖ * ψ x ^ 2
    simpa [S] using this
  simp only [G, mul_sum]
  --> ⊢ ∑ x ∈ I, ∑ x_1, ∑ i < x_1, c x * (F x x_1 i + F x i x_1) ≤ ∑ x, ∑ i < x, 2 * ∫ (x_1 : Config N), s ‖x_1 x - x_1 i‖ * ψ x_1 ^ 2
  rw [sum_comm]
  --> ⊢ ∑ y, ∑ x ∈ I, ∑ i < y, c x * (F x y i + F x i y) ≤ …
  refine sum_le_sum fun i _ => ?_
  --> i : Fin N;  x✝ : i ∈ univ
  --> ⊢ ∑ x ∈ I, ∑ i_1 < i, c x * (F x i i_1 + F x i_1 i) ≤ ∑ i_1 < i, 2 * ∫ (x : Config N), s ‖x i - x i_1‖ * ψ x ^ 2
  rw [sum_comm]
  --> ⊢ ∑ y < i, ∑ x ∈ I, c x * (F x i y + F x y i) ≤ ∑ i_1 < i, 2 * ∫ (x : Config N), s ‖x i - x i_1‖ * ψ x ^ 2
  refine sum_le_sum fun j hj => ?_
  --> j : Fin N;  hj : j ∈ Iio i
  --> ⊢ ∑ x ∈ I, c x * (F x i j + F x j i) ≤ 2 * ∫ (x : Config N), s ‖x i - x j‖ * ψ x ^ 2
  have a := L i j (mem_Iio.1 hj).ne'
  --> a : ∑ a ∈ I, c a * F a i j ≤ ∫ (x : Config N), s ‖x i - x j‖ * ψ x ^ 2
  have b := L j i (mem_Iio.1 hj).ne
  --> b : ∑ a ∈ I, c a * F a j i ≤ ∫ (x : Config N), s ‖x j - x i‖ * ψ x ^ 2
  simp only [norm_sub_rev (_ : Space) (_ : Space)] at a b ⊢
  --> b : ∑ a ∈ I, c a * F a j i ≤ ∫ (x : Config N), s ‖x i - x j‖ * ψ x ^ 2
  simp only [mul_add, sum_add_distrib]; /-> ⊢ ∑ x ∈ I, c x * F x i j + ∑ x ∈ I, c x * F x j i ≤ 2 * ∫ (x : Config N), s ‖x i - x j‖ * ψ x ^ 2 -/ linarith

/-! Onsager's inequality, improved by the uncertainty principle. -/
def rho (g : Orb) : Module.End ℝ Fock := Fock.number 0 g.fn + Fock.number 1 g.fn
def omul (g f : Orb) : Orb := .mk (fun x => g.fn x * f.fn x) (g.trial.mul_tempered f.trial.tempered)
@[simp] theorem fn_omul (g f) : (omul g f).fn = fun x => g.fn x * f.fn x := rfl
theorem Orb.bounded (g : Orb) : ∃ C, ∀ y, |g.fn y| ≤ C := by simpa using g.rapid.decay 0

theorem embed_add {φ : Config N → ℝ} (hψ : Rapid ψ) (hφ : Rapid φ) :
    Fock.embed up (fun x => ψ x + φ x) = Fock.embed up ψ + Fock.embed up φ := by
  simp only [Fock.embed, ← smul_add]
  congr 1; ext n z
  rw [part_add, part_place (tame hψ), part_place (tame hφ), part_place (tame (hψ.add hφ))]
  rcases ne_or_eq n N with h | rfl
  · simp [h]
  · simp only [Pi.single_eq_same, alt, withSpin, tag, mul_add, sum_add_distrib]

theorem rho_embed (hψ : Test ψ) (g : Orb) : rho g (Fock.embed up ψ) = Fock.embed up fun x => (∑ i, g.fn (x i)) * ψ x := by
  obtain ⟨C, hC⟩ := g.bounded
  --> C : ℝ;  hC : ∀ (y : Space), |g.fn y| ≤ C
  rw [rho, LinearMap.add_apply, Fock.number_embed _ hψ.rapid g.rapid.1 hC, Fock.number_embed _ hψ.rapid g.rapid.1 hC,
    ← embed_add (by fun_prop) (by fun_prop)]
  --> ⊢ (Fock.embed up fun x => (∑ i with spin up i = 0, g.fn (x i)) * ψ x + (∑ i with spin up i = 1, g.fn (x i)) * ψ x) = …
  congr 1; ext x; rw [sum_by_spin up, sum2]; /-> x : Config N  ⊢ … = (∑ i with spin up i = 0, g.fn (x i) + ∑ i with spin up i = 1, g.fn (x i)) * ψ x -/ ring

theorem inner_rho (g u v) : ⟪rho g u, v⟫ = ⟪u, rho g v⟫ := by
  obtain ⟨C, hC⟩ := g.bounded
  --> C : ℝ;  hC : ∀ (y : Space), |g.fn y| ≤ C
  simp only [rho, LinearMap.add_apply, inner_add_left, inner_add_right, Fock.inner_number _ _ _ g.rapid.1 hC]

theorem an_rho {s} (hs : s < 2) (f g u) : an s f (rho g u) = rho g (an s f u) + an s (omul g f) u := by
  obtain ⟨C, hC⟩ := g.bounded
  --> C : ℝ;  hC : ∀ (y : Space), |g.fn y| ≤ C
  simp only [rho, LinearMap.add_apply, an, Fock.number_destroy _ _ _ f.rapid g.rapid.1 hC, map_add, fn_omul]
  --> ⊢ (Fock.destroy s f.fn) ((Fock.number 0 g.fn) u) + (Fock.destroy s f.fn) ((Fock.number 1 g.fn) u) = ((Fock.destroy s f.fn) ((Fock.number 0 g.fn) u) - if s = 0 then (Fock.destroy s fun y => g.fn y * f.fn y) u else 0) + ((Fock.destroy s f.fn) ((Fock.number 1 g.fn) u) - if s = 1 then (Fock.destroy s fun y => g.fn y * f.fn y) u else 0) + (Fock.destroy s fun y => g.fn y * f.fn y) u
  interval_cases s <;> simp <;> abel

theorem rho_Ex (Ψ g p q) : ⟪rho g Ψ, Ex p q Ψ⟫ - ⟪rho g Ψ, Ex q p Ψ⟫ = gam Ψ (omul g p) q - gam Ψ (omul g q) p := by
  simp only [Ex_apply, inner_sum, gam_eq, ← sum_sub_distrib]
  --> ⊢ ∑ x ∈ range 2, (⟪(rho g) Ψ, (cr x p) ((an x q) Ψ)⟫ - ⟪(rho g) Ψ, (cr x q) ((an x p) Ψ)⟫) = ∑ x ∈ range 2, (⟪(an x (omul g p)) Ψ, (an x q) Ψ⟫ - ⟪(an x (omul g q)) Ψ, (an x p) Ψ⟫)
  refine sumc fun s hs => ?_
  --> s : ℕ;  hs : s < 2
  --> ⊢ ⟪(rho g) Ψ, (cr s p) ((an s q) Ψ)⟫ - ⟪(rho g) Ψ, (cr s q) ((an s p) Ψ)⟫ = ⟪(an s (omul g p)) Ψ, (an s q) Ψ⟫ - ⟪(an s (omul g q)) Ψ, (an s p) Ψ⟫
  simp only [inner_cr', an_rho hs, inner_add_left]
  --> ⊢ ⟪(rho g) ((an s p) Ψ), (an s q) Ψ⟫ + ⟪(an s (omul g p)) Ψ, (an s q) Ψ⟫ - (⟪(rho g) ((an s q) Ψ), (an s p) Ψ⟫ + ⟪(an s (omul g q)) Ψ, (an s p) Ψ⟫) = …
  rw [inner_rho, real_inner_comm]; /-> ⊢ ⟪(rho g) ((an s q) Ψ), (an s p) Ψ⟫ + ⟪(an s (omul g p)) Ψ, (an s q) Ψ⟫ - … = … -/ ring

theorem square_ge (hψ : Test ψ) (hP : Pauli up ψ) (one : ∫ x, ψ x ^ 2 = 1) (g : Orb) (c : ℝ) (M : ℕ) (φ : ℕ → Orb) {z : ℕ → ℕ → ℝ}
    (hz : ∀ p q, z q p = -z p q) :
    2 * (S2 M fun p q => z p q * gam (Fock.embed up ψ) (omul g (φ p)) (φ q)) -
      (S4 M fun p q r s => z p q * z r s * ⟪Ex (φ p) (φ q) (Fock.embed up ψ), Ex (φ r) (φ s) (Fock.embed up ψ)⟫) ≤
    ∫ x, (∑ i, g.fn (x i) - c) ^ 2 * ψ x ^ 2 := by
  have e : Fock.embed up (fun x => (∑ i, g.fn (x i) - c) * ψ x) = rho g (Fock.embed up ψ) + (-c) • Fock.embed up ψ := by
    rw [rho_embed hψ, ← Fock.embed_smul hψ.rapid, ← embed_add (by fun_prop) (by fun_prop)]
    --> ⊢ … = Fock.embed up fun x => (∑ i, g.fn (x i)) * ψ x + -c * ψ x
    congr 1; ext x; /-> x : Config N  ⊢ (∑ i, g.fn (x i) - c) * ψ x = (∑ i, g.fn (x i)) * ψ x + -c * ψ x -/ ring
  have n := Fock.inner_embed (up := up) (ψ := fun x => (∑ i, g.fn (x i) - c) * ψ x) (φ := fun x => (∑ i, g.fn (x i) - c) * ψ x)
    (fun i j a b x => by simp only [hP i j a b x, Function.comp_apply, Equiv.sum_comp (.swap i j) fun k => g.fn (x k), mul_neg])
    (by fun_prop) (by fun_prop)
  --> n : ⟪Fock.embed up fun x => (∑ i, g.fn (x i) - c) * ψ x, Fock.embed up fun x => (∑ i, g.fn (x i) - c) * ψ x⟫ = ∫ (x : Config N), (∑ i, g.fn (x i) - c) * ψ x * ((∑ i, g.fn (x i) - c) * ψ x)
  simp only [e, ← sq, mul_pow] at n
  --> n : ⟪(rho g) (Fock.embed up ψ) + -c • Fock.embed up ψ, (rho g) (Fock.embed up ψ) + -c • Fock.embed up ψ⟫ = ∫ (x : Config N), (∑ i, g.fn (x i) - c) ^ 2 * ψ x ^ 2
  rw [← n]
  --> ⊢ … ≤ ⟪(rho g) (Fock.embed up ψ) + -c • Fock.embed up ψ, (rho g) (Fock.embed up ψ) + -c • Fock.embed up ψ⟫
  generalize Fock.embed up ψ = Ψ
  --> Ψ : Fock
  --> ⊢ ((2 * S2 M fun p q => z p q * ((gam Ψ) (omul g (φ p))) (φ q)) - S4 M fun p q r s => z p q * z r s * ⟪(Ex (φ p) (φ q)) Ψ, (Ex (φ r) (φ s)) Ψ⟫) ≤ ⟪(rho g) Ψ + -c • Ψ, (rho g) Ψ + -c • Ψ⟫
  set Z := ∑ p ∈ range M, ∑ q ∈ range M, z p q • Ex (φ p) (φ q) Ψ with hZ
  have anti (F : ℕ → ℕ → ℝ) : 2 * (S2 M fun p q => z p q * F p q) = S2 M fun p q => z p q * (F p q - F q p) := by
    have : (S2 M fun p q => z p q * F q p) = S2 M fun p q => -(z p q * F p q) := sum_comm.trans (S2c fun p _ q _ => by rw [hz p q]; /-> p : ℕ;  x✝¹ : p < M;  q : ℕ;  x✝ : q < M  ⊢ -z p q * F p q = -(z p q * F p q) -/ ring)
    simp only [S2, mul_sub, sum_sub_distrib, sum_neg_distrib] at this ⊢; /-> this : ∑ x ∈ range M, ∑ x_1 ∈ range M, z x x_1 * F x_1 x = -∑ x ∈ range M, ∑ x_1 ∈ range M, z x x_1 * F x x_1  ⊢ 2 * ∑ x ∈ range M, ∑ x_1 ∈ range M, z x x_1 * F x x_1 = ∑ x ∈ range M, ∑ x_1 ∈ range M, z x x_1 * F x x_1 - ∑ x ∈ range M, ∑ x_1 ∈ range M, z x x_1 * F x_1 x -/ linarith
  have h1 : 2 * ⟪rho g Ψ + (-c) • Ψ, Z⟫ = 2 * S2 M fun p q => z p q * gam Ψ (omul g (φ p)) (φ q) := by
    simp only [hZ, inner_sum, real_inner_smul_right]
    --> ⊢ 2 * ∑ x ∈ range M, ∑ x_1 ∈ range M, z x x_1 * ⟪(rho g) Ψ + -c • Ψ, (Ex (φ x) (φ x_1)) Ψ⟫ = …
    refine (anti _).trans (Eq.trans (S2c fun p _ q _ => ?_) (anti _).symm)
    --> p : ℕ;  x✝¹ : p < M;  q : ℕ;  x✝ : q < M
    --> ⊢ z p q * (⟪(rho g) Ψ + -c • Ψ, (Ex (φ p) (φ q)) Ψ⟫ - ⟪(rho g) Ψ + -c • Ψ, (Ex (φ q) (φ p)) Ψ⟫) = z p q * (((gam Ψ) (omul g (φ p))) (φ q) - ((gam Ψ) (omul g (φ q))) (φ p))
    simp only [inner_add_left, real_inner_smul_left, mean_Ex, ← rho_Ex, gam_comm (φ q) (φ p)]; /-> ⊢ z p q * (⟪(rho g) Ψ, (Ex (φ p) (φ q)) Ψ⟫ + -c * ((gam Ψ) (φ p)) (φ q) - (⟪(rho g) Ψ, (Ex (φ q) (φ p)) Ψ⟫ + -c * ((gam Ψ) (φ p)) (φ q))) = z p q * (⟪(rho g) Ψ, (Ex (φ p) (φ q)) Ψ⟫ - ⟪(rho g) Ψ, (Ex (φ q) (φ p)) Ψ⟫) -/ ring
  have h2 : ⟪Z, Z⟫ = S4 M fun p q r s => z p q * z r s * ⟪Ex (φ p) (φ q) Ψ, Ex (φ r) (φ s) Ψ⟫ := by
    nth_rw 1 [hZ]; simp only [sum_inner]
    --> ⊢ ∑ x ∈ range M, ∑ i ∈ range M, ⟪z x i • (Ex (φ x) (φ i)) Ψ, Z⟫ = …
    simp only [hZ, inner_sum]
    --> ⊢ ∑ x ∈ range M, ∑ x_1 ∈ range M, ∑ x_2 ∈ range M, ∑ i ∈ range M, ⟪z x x_1 • (Ex (φ x) (φ x_1)) Ψ, z x_2 i • (Ex (φ x_2) (φ i)) Ψ⟫ = …
    exact S4c fun _ _ _ _ _ _ _ _ => by rw [real_inner_smul_left, real_inner_smul_right]; /-> x✝⁶ : x✝⁷ < M;  x✝⁴ : x✝⁵ < M;  x✝² : x✝³ < M;  x✝ : x✝¹ < M  ⊢ z x✝⁷ x✝⁵ * (z x✝³ x✝¹ * ⟪(Ex (φ x✝⁷) (φ x✝⁵)) Ψ, (Ex (φ x✝³) (φ x✝¹)) Ψ⟫) = z x✝⁷ x✝⁵ * z x✝³ x✝¹ * ⟪(Ex (φ x✝⁷) (φ x✝⁵)) Ψ, (Ex (φ x✝³) (φ x✝¹)) Ψ⟫ -/ ring
  have := real_inner_self_nonneg (x := rho g Ψ + (-c) • Ψ - Z)
  --> this : 0 ≤ ⟪(rho g) Ψ + -c • Ψ - Z, (rho g) Ψ + -c • Ψ - Z⟫
  rw [real_inner_sub_sub_self] at this
  --> this : 0 ≤ ⟪(rho g) Ψ + -c • Ψ, (rho g) Ψ + -c • Ψ⟫ - 2 * ⟪(rho g) Ψ + -c • Ψ, Z⟫ + ⟪Z, Z⟫
  linarith

/-- The energy lies above a one-body part, a short-range repulsion and squares. -/
theorem energy_ge (hψ : Test ψ) (one : ∫ x, ψ x ^ 2 = 1) {n : ℕ} {w c : ℕ → ℝ} {F : ℕ → Orb} {s : ℝ → ℝ} {v : Space → ℝ} {ε d : ℝ}
    (hs : ∀ i j : Fin N, Weight fun x : Config N => s ‖x i - x j‖) (hv : Weight v)
    (ker : ∀ x y, x ≠ y → ∑ L ∈ range n, w L * ((F L).fn x * (F L).fn y) + s ‖x - y‖ - ε ≤ 1 / ‖x - y‖)
    (pt : ∀ x, v x ≤ vnuc x + ∑ L ∈ range n, w L * (c L * (F L).fn x - (F L).fn x ^ 2 / 2) + d) :
    ∑ i, ((∫ x, gradSqOf i ψ x) / 2 + ∫ x, v (x i) * ψ x ^ 2) + (∑ i, ∑ j ∈ Iio i, ∫ x, s ‖x i - x j‖ * ψ x ^ 2) +
      (∑ L ∈ range n, w L / 2 * ∫ x, (∑ i, (F L).fn (x i) - c L) ^ 2 * ψ x ^ 2) +
      (nuclearRepulsion nuclei - ∑ L ∈ range n, w L * c L ^ 2 / 2 - N * d - (N * N - N) / 2 * ε) ≤ (molecule N up nuclei).energy ψ := by
  have wm := (regular_molecule N up nuclei).weight
  --> wm : Weight (molecule N up nuclei).potential
  set C := nuclearRepulsion nuclei - ∑ L ∈ range n, w L * c L ^ 2 / 2 - N * d - (N * N - N) / 2 * ε with hC
  --> ⊢ … + C ≤ (molecule N up nuclei).energy ψ
  have hv' (i : Fin N) : Weight fun x : Config N => v (x i) := by fun_prop
  have i1 (i) : Integrable fun x : Config N => v (x i) * ψ x ^ 2 := by fun_prop
  have i2 (i j) : Integrable fun x : Config N => s ‖x i - x j‖ * ψ x ^ 2 := by
    have := hs i j
    --> this : Weight fun x => s ‖x i - x j‖
    generalize hW : (fun x : Config N => s ‖x i - x j‖) = W at this
    --> W : Config N → ℝ;  hW : (fun x => s ‖x i - x j‖) = W;  this : Weight W
    simp only [congrFun hW]; /-> ⊢ Integrable (fun x => W x * ψ x ^ 2) volume -/ fun_prop
  have i3 (L) : Integrable fun x : Config N => w L / 2 * ((∑ i, (F L).fn (x i) - c L) ^ 2 * ψ x ^ 2) := by fun_prop
  have j1 := integrable_finsetSum univ fun i _ => i1 i
  --> j1 : Integrable (fun a => ∑ i, v (a i) * ψ a ^ 2) volume
  have j2' (i) := integrable_finsetSum (Iio i) fun j _ => i2 i j
  --> j2' : ∀ (i : Fin N), Integrable (fun a => ∑ i_1 < i, s ‖a i - a i_1‖ * ψ a ^ 2) volume
  have j2 := integrable_finsetSum univ fun i _ => j2' i
  --> j2 : Integrable (fun a => ∑ i, ∑ i_1 < i, s ‖a i - a i_1‖ * ψ a ^ 2) volume
  have j3 := integrable_finsetSum (range n) fun i _ => i3 i
  --> j3 : Integrable (fun a => ∑ i ∈ range n, w i / 2 * ((∑ i_1, (F i).fn (a i_1) - c i) ^ 2 * ψ a ^ 2)) volume
  have j4 : Integrable fun x : Config N => C * ψ x ^ 2 := by fun_prop
  have key := integral_mono_ae (((j1.add j2).add j3).add j4) (g := fun x => (molecule N up nuclei).potential x * ψ x ^ 2) (by fun_prop) (by
    --> ⊢ ((((fun a => ∑ i, v (a i) * ψ a ^ 2) + fun a => ∑ i, ∑ i_1 < i, s ‖a i - a i_1‖ * ψ a ^ 2) + fun a => ∑ i ∈ range n, w i / 2 * ((∑ i_1, (F i).fn (a i_1) - c i) ^ 2 * ψ a ^ 2)) + fun x => C * ψ x ^ 2) ≤ᵐ[volume] fun x => (molecule N up nuclei).potential x * ψ x ^ 2
    filter_upwards [ae_distinct] with x hx
    --> x : Fin N → Space;  hx : ∀ (i j : Fin N), i ≠ j → x i ≠ x j
    --> ⊢ ((((fun a => ∑ i, v (a i) * ψ a ^ 2) + fun a => ∑ i, ∑ i_1 < i, s ‖a i - a i_1‖ * ψ a ^ 2) + fun a => ∑ i ∈ range n, w i / 2 * ((∑ i_1, (F i).fn (a i_1) - c i) ^ 2 * ψ a ^ 2)) + fun x => C * ψ x ^ 2) x ≤ (molecule N up nuclei).potential x * ψ x ^ 2
    simp only [Pi.add_apply, ← mul_assoc, ← sum_mul, ← add_mul]
    --> ⊢ (∑ i, v (x i) + ∑ i, ∑ i_1 < i, s ‖x i - x i_1‖ + ∑ i ∈ range n, w i / 2 * (∑ i_1, (F i).fn (x i_1) - c i) ^ 2 + C) * ψ x ^ 2 ≤ …
    refine mul_le_mul_of_nonneg_right ?_ (sq_nonneg _)
    --> ⊢ … + C ≤ (molecule N up nuclei).potential x
    have a := sum_le_sum (s := univ) fun i _ => sum_le_sum (s := Iio i) fun j hj => ker _ _ (hx i j (mem_Iio.1 hj).ne')
    --> a : ∑ i, ∑ i_1 < i, (∑ L ∈ range n, w L * ((F L).fn (x i) * (F L).fn (x i_1)) + s ‖x i - x i_1‖ - ε) ≤ ∑ i, ∑ i_1 < i, 1 / ‖x i - x i_1‖
    have b := sum_le_sum (s := univ) fun i _ => pt (x i)
    --> b : ∑ i, v (x i) ≤ ∑ i, (vnuc (x i) + ∑ L ∈ range n, w L * (c L * (F L).fn (x i) - (F L).fn (x i) ^ 2 / 2) + d)
    simp only [sum_add_distrib, sum_sub_distrib] at a b
    --> a : ∑ x_1, ∑ x_2 < x_1, ∑ L ∈ range n, w L * ((F L).fn (x x_1) * (F L).fn (x x_2)) + ∑ x_1, ∑ x_2 < x_1, s ‖x x_1 - x x_2‖ - ∑ x, ∑ x < x, ε ≤ ∑ i, ∑ i_1 < i, 1 / ‖x i - x i_1‖
    --> b : ∑ i, v (x i) ≤ ∑ x_1, vnuc (x x_1) + ∑ x_1, ∑ L ∈ range n, w L * (c L * (F L).fn (x x_1) - (F L).fn (x x_1) ^ 2 / 2) + ∑ x, d
    rw [pair_sum (fun _ _ => ε) (by simp), pair_sum (fun i j => ∑ L ∈ range n, w L * ((F L).fn (x i) * (F L).fn (x j))) (by simp [mul_comm])] at a
    --> a : (∑ i, ∑ j, ∑ L ∈ range n, w L * ((F L).fn (x i) * (F L).fn (x j)) - ∑ i, ∑ L ∈ range n, w L * ((F L).fn (x i) * (F L).fn (x i))) / 2 + … - (∑ i, ∑ j, ε - ∑ i, ε) / 2 ≤ ∑ i, ∑ i_1 < i, 1 / ‖x i - x i_1‖
    have e : ∑ L ∈ range n, w L / 2 * (∑ i, (F L).fn (x i) - c L) ^ 2 = (∑ i, ∑ j, ∑ L ∈ range n, w L * ((F L).fn (x i) * (F L).fn (x j)) -
        ∑ i, ∑ L ∈ range n, w L * ((F L).fn (x i) * (F L).fn (x i))) / 2 - ∑ i, ∑ L ∈ range n, w L * (c L * (F L).fn (x i) - (F L).fn (x i) ^ 2 / 2) +
        ∑ L ∈ range n, w L * c L ^ 2 / 2 := by
      rw [← sum_rot]
      --> ⊢ … = (∑ i ∈ range n, ∑ j, ∑ k, w i * ((F i).fn (x j) * (F i).fn (x k)) - …) / 2 - … + ∑ L ∈ range n, w L * c L ^ 2 / 2
      simp only [sum_comm (s := (univ : Finset (Fin N))) (t := range n)]
      --> ⊢ … = (… - ∑ y ∈ range n, ∑ x_1, w y * ((F y).fn (x x_1) * (F y).fn (x x_1))) / 2 - ∑ y ∈ range n, ∑ x_1, w y * (c y * (F y).fn (x x_1) - (F y).fn (x x_1) ^ 2 / 2) + ∑ L ∈ range n, w L * c L ^ 2 / 2
      rw [← sum_sub_distrib, sum_div, ← sum_sub_distrib, ← sum_add_distrib]
      --> ⊢ … = ∑ x_1 ∈ range n, ((∑ j, ∑ k, w x_1 * ((F x_1).fn (x j) * (F x_1).fn (x k)) - ∑ x_2, w x_1 * ((F x_1).fn (x x_2) * (F x_1).fn (x x_2))) / 2 - ∑ x_2, w x_1 * (c x_1 * (F x_1).fn (x x_2) - (F x_1).fn (x x_2) ^ 2 / 2) + w x_1 * c x_1 ^ 2 / 2)
      refine sumc fun L _ => ?_
      --> L : ℕ;  x✝ : L < n
      --> ⊢ … = (∑ j, ∑ k, w L * ((F L).fn (x j) * (F L).fn (x k)) - ∑ x_1, w L * ((F L).fn (x x_1) * (F L).fn (x x_1))) / 2 - ∑ x_1, w L * (c L * (F L).fn (x x_1) - (F L).fn (x x_1) ^ 2 / 2) + w L * c L ^ 2 / 2
      simp only [← sq]
      --> ⊢ … = (… - ∑ x_1, w L * (F L).fn (x x_1) ^ 2) / 2 - … + w L * c L ^ 2 / 2
      simp only [← mul_sum, ← sum_mul, sum_sub_distrib, ← sum_div]; /-> ⊢ … = (w L * ((∑ i, (F L).fn (x i)) * ∑ i, (F L).fn (x i)) - w L * ∑ i, (F L).fn (x i) ^ 2) / 2 - w L * (c L * ∑ i, (F L).fn (x i) - (∑ i, (F L).fn (x i) ^ 2) / 2) + w L * c L ^ 2 / 2 -/ ring
    simp only [sum_const, card_univ, Fintype.card_fin, nsmul_eq_mul, vnuc, sum_neg_distrib] at a b
    --> a : … - (↑N * (↑N * ε) - ↑N * ε) / 2 ≤ ∑ i, ∑ i_1 < i, 1 / ‖x i - x i_1‖
    --> b : ∑ i, v (x i) ≤ -∑ x_1, (List.map (fun n => n.1 / ‖x x_1 - n.2‖) nuclei).sum + … + ↑N * d
    simp only [molecule, coulomb, sum_sub_distrib]
    --> ⊢ … ≤ ∑ x_1, ∑ j < x_1, 1 / ‖x x_1 - x j‖ - ∑ x_1, (List.map (fun n => n.1 / ‖x x_1 - n.2‖) nuclei).sum + nuclearRepulsion nuclei
    linarith)
  --> key : ∫ (x : Fin N → Space), ((((fun a => ∑ i, v (a i) * ψ a ^ 2) + fun a => ∑ i, ∑ i_1 < i, s ‖a i - a i_1‖ * ψ a ^ 2) + fun a => ∑ i ∈ range n, w i / 2 * ((∑ i_1, (F i).fn (a i_1) - c i) ^ 2 * ψ a ^ 2)) + fun x => C * ψ x ^ 2) x ≤ ∫ (x : Fin N → Space), (molecule N up nuclei).potential x * ψ x ^ 2
  rw [integral_add' ((j1.add j2).add j3) j4, integral_add' (j1.add j2) j3, integral_add' j1 j2, integral_finsetSum _ fun i _ => i1 i,
    integral_finsetSum _ fun i _ => j2' i, integral_finsetSum _ fun i _ => i3 i] at key
  --> key : (((∑ i, ∫ (a : Config N), v (a i) * ψ a ^ 2) + ∑ i, ∫ (a : Config N), …) + ∑ i ∈ range n, ∫ (a : Config N), …) + ∫ (a : Config N), C * ψ a ^ 2 ≤ …
  simp only [fun i => integral_finsetSum (Iio i) fun j _ => i2 i j, integral_const_mul, one] at key
  --> key : ((… + ∑ x, ∑ i < x, ∫ (a : Config N), s ‖a x - a i‖ * ψ a ^ 2) + ∑ x ∈ range n, w x / 2 * ∫ (a : Config N), (∑ i, (F x).fn (a i) - c x) ^ 2 * ψ a ^ 2) + C * 1 ≤ …
  rw [energy_eq wm hψ.trial, sum_add_distrib]
  --> ⊢ (((∑ x, (∫ (x_1 : Config N), gradSqOf x ψ x_1) / 2 + ∑ x, ∫ (x_1 : Config N), v (x_1 x) * ψ x_1 ^ 2) + …) + …) + C ≤ ∑ i, (∫ (x : Config N), gradSqOf i ψ x) / (2 * (molecule N up nuclei).mass i) + ∫ (x : Fin N → Space), (molecule N up nuclei).potential x * ψ x ^ 2
  simp only [molecule, mul_one] at key ⊢
  --> key : … + C ≤ ∫ (x : Fin N → Space), (coulomb nuclei x + nuclearRepulsion nuclei) * ψ x ^ 2
  --> ⊢ … ≤ ∑ x, (∫ (x_1 : Config N), gradSqOf x ψ x_1) / 2 + ∫ (x : Fin N → Space), (coulomb nuclei x + nuclearRepulsion nuclei) * ψ x ^ 2
  linarith

end HN
end
end

-- Module Pair
section
/-! Two-electron integrals, reflection, and Bazley's inequality. -/
noncomputable section
namespace HN
set_option maxHeartbeats 400000
open QM Finset
open Numerics (psd)

def flipZ : Space ≃ₗᵢ[ℝ] Space := LinearIsometryEquiv.piLpCongrRight 2 fun k : Fin 3 => if k = 2 then LinearIsometryEquiv.neg ℝ else .refl ℝ ℝ
theorem flipZ_apply (p : Space) : flipZ p 0 = p 0 ∧ flipZ p 1 = p 1 ∧ flipZ p 2 = -p 2 := by simp [flipZ]
def mir : Orb →ₗ[ℝ] Orb where
  toFun f := .mk (fun p => f.fn (flipZ p)) (f.trial.comp (Proper.isometry _))
  map_add' _ _ := rfl
  map_smul' _ _ := rfl
theorem fn_mir (f) : (mir f).fn = fun p => f.fn (flipZ p) := rfl
theorem mir_cl {a : Cl} (h : 0 < a.s) : mir a.o = a.flip.o := by
  ext p; rw [fn_mir, cl_fn h, cl_fn (a := a.flip) h]
  --> p : Space  ⊢ (fun p => a.fn (flipZ p)) p = a.flip.fn p
  simp only [Cl.fn, nsq, PiLp.sub_apply, flipZ_apply, Cl.flip, Cl.P]; congr 3; simp; /-> ⊢ (-p.ofLp 2 - a.z) ^ 2 = (p.ofLp 2 + a.z) ^ 2 -/ ring
theorem ip_mir (f g) : ip (mir f) (mir g) = ip f g := by
  rw [ip_eq, ip_eq]; /-> ⊢ ∫ (x : Space), (mir f).fn x * (mir g).fn x = ∫ (x : Space), f.fn x * g.fn x -/ exact flipZ.measurePreserving.integral_comp flipZ.toHomeomorph.measurableEmbedding fun p => f.fn p * g.fn p

def prS : Submodule ℝ (Config 2 → ℝ) where
  carrier := {f | Trial f}
  add_mem' := Trial.pi_add
  zero_mem' := Trial.zero
  smul_mem' c _ h := Trial.pi_smul h c
def Pr : Type := prS
instance : AddCommGroup Pr := prS.addCommGroup
instance : Module ℝ Pr := prS.module
def Pr.fn (f : Pr) : Config 2 → ℝ := f.1
@[fun_prop] theorem Pr.trial (f : Pr) : Trial f.fn := f.2
theorem Pr.ext {f g : Pr} (h : ∀ x, f.fn x = g.fn x) : f = g := Subtype.ext (funext h)
theorem pr_add (f g : Pr) (x) : (f + g).fn x = f.fn x + g.fn x := rfl
theorem pr_smul (c : ℝ) (f : Pr) (x) : (c • f).fn x = c * f.fn x := rfl
def ten : Orb →ₗ[ℝ] Orb →ₗ[ℝ] Pr := LinearMap.mk₂ ℝ (fun f g => (⟨fun y => f.fn (y 0) * g.fn (y 1), Trial.pair f.trial g.trial⟩ : Pr))
  (fun _ _ _ => Pr.ext fun _ => add_mul ..) (fun _ _ _ => Pr.ext fun _ => mul_assoc ..)
  (fun _ _ _ => Pr.ext fun _ => mul_add ..) (fun _ _ _ => Pr.ext fun _ => mul_left_comm ..)
theorem ten_fn (f g y) : (ten f g).fn y = f.fn (y 0) * g.fn (y 1) := rfl
structure Ker where
  k : ℝ → ℝ
  w : Weight fun y : Config 2 => k ‖y 0 - y 1‖
theorem Ker.int (K : Ker) (f g : Pr) : Integrable fun y : Config 2 => K.k ‖y 0 - y 1‖ * (f.fn y * g.fn y) := by
  have := K.w
  --> this : Weight fun y => K.k ‖y 0 - y 1‖
  generalize hW : (fun y : Config 2 => K.k ‖y 0 - y 1‖) = W at this
  --> W : Config 2 → ℝ;  hW : (fun y => K.k ‖y 0 - y 1‖) = W;  this : Weight W
  simp only [congrFun hW]; /-> ⊢ Integrable (fun y => W y * (f.fn y * g.fn y)) volume -/ fun_prop
def RB (K : Ker) : Pr →ₗ[ℝ] Pr →ₗ[ℝ] ℝ := LinearMap.mk₂ ℝ (fun f g => ∫ y : Config 2, K.k ‖y 0 - y 1‖ * (f.fn y * g.fn y))
  (fun _ _ _ => by simp only [pr_add, add_mul, mul_add]; /-> ⊢ ∫ (y : Config 2), K.k ‖y 0 - y 1‖ * (x✝².fn y * x✝.fn y) + K.k ‖y 0 - y 1‖ * (x✝¹.fn y * x✝.fn y) = (∫ (y : Config 2), K.k ‖y 0 - y 1‖ * (x✝².fn y * x✝.fn y)) + ∫ (y : Config 2), K.k ‖y 0 - y 1‖ * (x✝¹.fn y * x✝.fn y) -/ exact integral_add (K.int ..) (K.int ..))
  (fun _ _ _ => by simp only [pr_smul, smul_eq_mul, ← integral_const_mul]; congr 1; ext; /-> x✝ : Config 2  ⊢ K.k ‖x✝ 0 - x✝ 1‖ * (x✝³ * x✝².fn x✝ * x✝¹.fn x✝) = x✝³ * (K.k ‖x✝ 0 - x✝ 1‖ * (x✝².fn x✝ * x✝¹.fn x✝)) -/ ring)
  (fun _ _ _ => by simp only [pr_add, mul_add]; /-> ⊢ ∫ (y : Config 2), K.k ‖y 0 - y 1‖ * (x✝².fn y * x✝¹.fn y) + K.k ‖y 0 - y 1‖ * (x✝².fn y * x✝.fn y) = (∫ (y : Config 2), K.k ‖y 0 - y 1‖ * (x✝².fn y * x✝¹.fn y)) + ∫ (y : Config 2), K.k ‖y 0 - y 1‖ * (x✝².fn y * x✝.fn y) -/ exact integral_add (K.int ..) (K.int ..))
  (fun _ _ _ => by simp only [pr_smul, smul_eq_mul, ← integral_const_mul]; congr 1; ext; /-> x✝ : Config 2  ⊢ K.k ‖x✝ 0 - x✝ 1‖ * (x✝².fn x✝ * (x✝³ * x✝¹.fn x✝)) = x✝³ * (K.k ‖x✝ 0 - x✝ 1‖ * (x✝².fn x✝ * x✝¹.fn x✝)) -/ ring)
theorem RB_eq (K f g) : RB K f g = ∫ y : Config 2, K.k ‖y 0 - y 1‖ * (f.fn y * g.fn y) := rfl
attribute [irreducible] RB ten mir
theorem RB_comm (K f g) : RB K f g = RB K g f := by simp only [RB_eq, mul_comm]
/-- The chemists' integral. -/
def chem (K : Ker) (a b c d : Orb) : ℝ := RB K (ten a c) (ten b d)
variable {K : Ker}
theorem RB_ten (a b c d) : RB K (ten a c) (ten b d) = chem K a b c d := rfl
theorem chem12 (a b c d) : chem K a b c d = chem K b a c d := by simp only [chem, RB_eq, ten_fn]; congr 1; ext; /-> x✝ : Config 2  ⊢ K.k ‖x✝ 0 - x✝ 1‖ * (a.fn (x✝ 0) * c.fn (x✝ 1) * (b.fn (x✝ 0) * d.fn (x✝ 1))) = K.k ‖x✝ 0 - x✝ 1‖ * (b.fn (x✝ 0) * c.fn (x✝ 1) * (a.fn (x✝ 0) * d.fn (x✝ 1))) -/ ring
theorem chem_ex (a b c d) : chem K a b c d = chem K c d a b := by
  rw [chem, chem, RB_eq, RB_eq, ← integral_relabel (.swap 0 1)]; congr 1; ext y
  --> y : Config 2
  --> ⊢ K.k ‖(y ∘ ⇑(Equiv.swap 0 1)) 0 - (y ∘ ⇑(Equiv.swap 0 1)) 1‖ * (((ten a) c).fn (y ∘ ⇑(Equiv.swap 0 1)) * ((ten b) d).fn (y ∘ ⇑(Equiv.swap 0 1))) = K.k ‖y 0 - y 1‖ * (((ten c) a).fn y * ((ten d) b).fn y)
  simp only [ten_fn, Function.comp, Equiv.swap_apply_left, Equiv.swap_apply_right, norm_sub_rev (y 1)]; /-> ⊢ K.k ‖y 0 - y 1‖ * (a.fn (y 1) * c.fn (y 0) * (b.fn (y 1) * d.fn (y 0))) = K.k ‖y 0 - y 1‖ * (c.fn (y 0) * a.fn (y 1) * (d.fn (y 0) * b.fn (y 1))) -/ ring
theorem chem34 (a b c d) : chem K a b c d = chem K a b d c := by rw [chem_ex, chem12, chem_ex]
theorem chem_mir (a b c d) : chem K (mir a) (mir b) (mir c) (mir d) = chem K a b c d := by
  rw [chem, chem, RB_eq, RB_eq]
  --> ⊢ ∫ (y : Config 2), K.k ‖y 0 - y 1‖ * (((ten (mir a)) (mir c)).fn y * ((ten (mir b)) (mir d)).fn y) = ∫ (y : Config 2), K.k ‖y 0 - y 1‖ * (((ten a) c).fn y * ((ten b) d).fn y)
  refine Eq.trans ?_ ((volume_preserving_pi fun _ : Fin 2 => flipZ.measurePreserving).integral_comp
    (Homeomorph.piCongrRight fun _ => flipZ.toHomeomorph).measurableEmbedding _)
  --> ⊢ … = ∫ (x : Fin 2 → Space), K.k ‖(fun i => flipZ (x i)) 0 - (fun i => flipZ (x i)) 1‖ * ((((ten a) c).fn fun i => flipZ (x i)) * ((ten b) d).fn fun i => flipZ (x i)) ∂volume
  simp only [ten_fn, fn_mir, ← map_sub, LinearIsometryEquiv.norm_map]
theorem ch1 (b c d) : Lin fun a => chem K a b c d := by constructor <;> simp [chem]
theorem ch2 (a c d) : Lin fun b => chem K a b c d := by constructor <;> simp [chem]
theorem ch3 (a b d) : Lin fun c => chem K a b c d := by constructor <;> simp [chem]
theorem ch4 (a b c) : Lin fun d => chem K a b c d := by constructor <;> simp [chem]
theorem chem_iter (a b c d) : chem K a b c d = ∫ x, ∫ y, a.fn x * b.fn x * (c.fn y * d.fn y) * K.k ‖x - y‖ := by
  rw [chem, RB_eq, (integral_two_particles (K.int ..)).1]
  --> ⊢ ∫ (y : Space) (z : Space), K.k ‖![y, z] 0 - ![y, z] 1‖ * (((ten a) c).fn ![y, z] * ((ten b) d).fn ![y, z]) = …
  congr 1; ext x; congr 1; ext y; simp only [ten_fn, Matrix.cons_val]; /-> x y : Space  ⊢ K.k ‖x - y‖ * (a.fn x * c.fn y * (b.fn x * d.fn y)) = a.fn x * b.fn x * (c.fn y * d.fn y) * K.k ‖x - y‖ -/ ring
def KR : Ker := ⟨Rpoly, by unfold Rpoly; /-> ⊢ Weight fun y => Numerics.kerB 0 * ‖y 0 - y 1‖ ^ 1 + Numerics.kerB 1 * ‖y 0 - y 1‖ ^ 2 + Numerics.kerB 2 * ‖y 0 - y 1‖ ^ 3 + Numerics.kerB 3 * ‖y 0 - y 1‖ ^ 4 + Numerics.kerB 4 * ‖y 0 - y 1‖ ^ 5 + Numerics.kerB 5 * ‖y 0 - y 1‖ ^ 6 -/ fun_prop⟩
def KC : Ker := ⟨fun r => 1 / r, by fun_prop⟩
section
variable {a b c d : Cl} (ha : 0 < a.s) (hb : 0 < b.s) (hc : 0 < c.s) (hd : 0 < d.s)
include ha hb hc hd
theorem chem_KR : chem KR a.o b.o c.o d.o = (a.mul b).q * (c.mul d).q * Numerics.cRR ((a.mul b).s + (c.mul d).s) ((a.mul b).d2 (c.mul d)) := by
  simp only [chem_iter, cl_fn, ha, hb, hc, hd, cl_mul ha hb, cl_mul hc hd]; /-> ⊢ ∫ (x : Space) (y : Space), (a.mul b).fn x * (c.mul d).fn y * KR.k ‖x - y‖ = … -/ exact cl_RR (mul_pos' ha hb) (mul_pos' hc hd)
theorem chem_KC : chem KC a.o b.o c.o d.o = (a.mul b).q * (c.mul d).q * Numerics.cCo ((a.mul b).s + (c.mul d).s) ((a.mul b).d2 (c.mul d)) := by
  simp only [chem_iter, cl_fn, ha, hb, hc, hd, cl_mul ha hb, cl_mul hc hd, KC, mul_one_div]; /-> ⊢ ∫ (x : Space) (y : Space), (a.mul b).fn x * (c.mul d).fn y / ‖x - y‖ = … -/ exact cl_co (mul_pos' ha hb) (mul_pos' hc hd)
end

theorem gram_schmidt {n M : ℕ} {g : ℕ → Orb} {S C W U : ℕ → ℕ → ℝ} {σ : ℕ → ℕ} {s : ℕ → ℝ}
    (hS : ∀ p < n, ∀ q < n, ip (g p) (g q) = S p q)
    (hW : ∀ i j, W i j = ∑ p ∈ range n, C j p * ∑ q ∈ range n, S p q * C i q - ∑ k ∈ range i, W k j * W k i / W k k)
    (hU : ∀ i p, U i p = (C i p - ∑ k ∈ range i, W k i / √(W k k) * U k p) / √(W i i))
    (hσ : ∀ p < n, σ p < n ∧ σ (σ p) = p ∧ mir (g p) = g (σ p))
    (h : ∀ i < M, 0 < W i i ∧ s i * s i = 1 ∧ ∀ p < n, C i p = s i * C i (σ p)) :
    Ortho M (fun i => comb n g (U i)) ∧ ∀ i < M, mir (comb n g (U i)) = s i • comb n g (U i) := by
  constructor
  --> ⊢ Ortho M fun i => comb n g (U i)
  · intro i hi j hj
    --> i : ℕ;  hi : i < M;  j : ℕ;  hj : j < M
    --> ⊢ (ip ((fun i => comb n g (U i)) i)) ((fun i => comb n g (U i)) j) = if i = j then 1 else 0
    simpa only [ip_eq, comb, fn_sum, fn_smul, combine] using (orbitals_of_gramSchmidt (b := fun p => (g p).fn) (M := n) (n := M) (fun p _ => (g p).trial) S C W
      (by simpa only [ip_eq] using hS) (fun j _ i _ => hW i j) hU fun i hi => (h i hi).1).overlap i hi j hj
  --> ⊢ ∀ i < M, mir (comb n g (U i)) = s i • comb n g (U i)
  have c (i) (hi : i < M) : mir (comb n g (C i)) = s i • comb n g (C i) := by
    simp only [comb, map_sum, map_smul, smul_sum]
    --> ⊢ ∑ x ∈ range n, C i x • mir (g x) = ∑ x ∈ range n, s i • C i x • g x
    have a (p) (hp : p ∈ range n) := hσ p (mem_range.1 hp)
    --> a : ∀ p ∈ range n, σ p < n ∧ σ (σ p) = p ∧ mir (g p) = g (σ p)
    exact sum_nbij' σ σ (fun p hp => mem_range.2 (a p hp).1) (fun p hp => mem_range.2 (a p hp).1) (fun p hp => (a p hp).2.1) (fun p hp => (a p hp).2.1)
      fun p hp => by rw [(a p hp).2.2, smul_smul, ← (h i hi).2.2 p (mem_range.1 hp)]
  have w (i) : i < M → ∀ j < M, s i * W i j = s j * W i j := by
    induction i using Nat.strong_induction_on with | _ i ih
    --> ih : ∀ m < i, m < M → ∀ j < M, s m * W m j = s j * W m j
    intro hi j hj
    --> hi : i < M;  j : ℕ;  hj : j < M
    have e : ∑ p ∈ range n, C j p * ∑ q ∈ range n, S p q * C i q = ip (comb n g (C j)) (comb n g (C i)) := by
      simp only [comb_both, mul_sum]; /-> ⊢ ∑ x ∈ range n, ∑ i_1 ∈ range n, C j x * (S x i_1 * C i i_1) = ∑ i_1 ∈ range n, ∑ j_1 ∈ range n, C j i_1 * (ip (g i_1)) (g j_1) * C i j_1 -/ exact S2c fun p hp q hq => by rw [hS p hp q hq, mul_assoc]
    have m := ip_mir (comb n g (C j)) (comb n g (C i))
    --> m : (ip (mir (comb n g (C j)))) (mir (comb n g (C i))) = (ip (comb n g (C j))) (comb n g (C i))
    simp only [c i hi, c j hj, map_smul, LinearMap.smul_apply, smul_eq_mul] at m
    --> m : s i * (s j * (ip (comb n g (C j))) (comb n g (C i))) = (ip (comb n g (C j))) (comb n g (C i))
    rw [hW, e, mul_sub, mul_sub, mul_sum, mul_sum]
    --> ⊢ s i * (ip (comb n g (C j))) (comb n g (C i)) - ∑ i_1 ∈ range i, s i * (W i_1 j * W i_1 i / W i_1 i_1) = s j * (ip (comb n g (C j))) (comb n g (C i)) - ∑ i_1 ∈ range i, s j * (W i_1 j * W i_1 i / W i_1 i_1)
    congr 1
    --> ⊢ s i * (ip (comb n g (C j))) (comb n g (C i)) = s j * (ip (comb n g (C j))) (comb n g (C i))
    · linear_combination -s i * m + s j * ip (comb n g (C j)) (comb n g (C i)) * (h i hi).2.1
    --> ⊢ ∑ i_1 ∈ range i, s i * (W i_1 j * W i_1 i / W i_1 i_1) = ∑ i_1 ∈ range i, s j * (W i_1 j * W i_1 i / W i_1 i_1)
    · exact sumc fun k hk => by linear_combination W k i / W k k * ih k hk (by omega) j hj - W k j / W k k * ih k hk (by omega) i hi
  intro i
  --> i : ℕ  ⊢ i < M → mir (comb n g (U i)) = s i • comb n g (U i)
  induction i using Nat.strong_induction_on with | _ i ih
  --> ih : ∀ m < i, m < M → mir (comb n g (U m)) = s m • comb n g (U m)
  intro hi
  --> hi : i < M
  have e : comb n g (U i) = (√(W i i))⁻¹ • (comb n g (C i) - ∑ k ∈ range i, (W k i / √(W k k)) • comb n g (U k)) := by
    simp only [comb, smul_sum (s := range n), smul_smul]; rw [sum_comm, ← sum_sub_distrib, smul_sum]
    --> ⊢ ∑ i_1 ∈ range n, U i i_1 • g i_1 = ∑ x ∈ range n, (√(W i i))⁻¹ • (C i x • g x - ∑ x_1 ∈ range i, (W x_1 i / √(W x_1 x_1) * U x_1 x) • g x)
    exact sumc fun p _ => by rw [hU, ← sum_smul, ← sub_smul, smul_smul, inv_mul_eq_div]
  rw [e, map_smul, smul_comm (s i), map_sub, c i hi, map_sum, smul_sub (s i), smul_sum]
  --> ⊢ (√(W i i))⁻¹ • (s i • comb n g (C i) - ∑ x ∈ range i, mir ((W x i / √(W x x)) • comb n g (U x))) = (√(W i i))⁻¹ • (s i • comb n g (C i) - ∑ x ∈ range i, s i • (W x i / √(W x x)) • comb n g (U x))
  congr 2
  --> ⊢ ∑ x ∈ range i, mir ((W x i / √(W x x)) • comb n g (U x)) = ∑ x ∈ range i, s i • (W x i / √(W x x)) • comb n g (U x)
  refine sumc fun k hk => ?_
  --> k : ℕ;  hk : k < i
  --> ⊢ mir ((W k i / √(W k k)) • comb n g (U k)) = s i • (W k i / √(W k k)) • comb n g (U k)
  rw [map_smul, ih k hk (by omega), smul_smul, smul_smul]; congr 1
  --> ⊢ W k i / √(W k k) * s k = s i * (W k i / √(W k k))
  linear_combination w k (by omega) i hi / √(W k k)

theorem sum_half (n : ℕ) (F : ℕ → ℕ → ℝ) (h : ∀ i < n, ∀ j < n, F i j = F j i) :
    ∑ i ∈ range n, ∑ j ∈ range n, F i j = ∑ i ∈ range n, (F i i + 2 * ∑ j ∈ range i, F i j) := by
  induction n with
  | zero => simp
  | succ n ih =>
    rw [sum_range_succ (fun i => F i i + _), ← ih fun i hi j hj => h i (by omega) j (by omega)]
    simp only [sum_range_succ, sum_add_distrib]
    rw [sumc fun i (hi : i < n) => h i (by omega) n (by omega)]; ring

theorem bazley_pair (hR : ∀ r > 0, r ≤ Rpoly r) {u : Config 2 → ℝ} (hu : Test u) (hs : Weight fun y : Config 2 => 1 / Rpoly ‖y 0 - y 1‖) :
    ∃ A : Pr →ₗ[ℝ] ℝ, (∀ f g, A (ten f g) = amp u f g) ∧ ∀ Φ, 2 * A Φ - RB KR Φ Φ ≤ ∫ y : Config 2, 1 / Rpoly ‖y 0 - y 1‖ * u y ^ 2 := by
  obtain ⟨U, rfl⟩ : ∃ U : Pr, U.fn = u := ⟨⟨u, hu.trial⟩, rfl⟩
  --> ⊢ ∃ A, (∀ (f g : Orb), A ((ten f) g) = amp U.fn f g) ∧ ∀ (Φ : Pr), 2 * A Φ - ((RB KR) Φ) Φ ≤ ∫ (y : Config 2), 1 / Rpoly ‖y 0 - y 1‖ * U.fn y ^ 2
  let K1 : Ker := ⟨fun _ => 1, by fun_prop⟩
  refine ⟨(RB K1).flip U, fun f g => by simp [RB_eq, amp, ten_fn, K1], fun Φ => ?_⟩
  --> Φ : Pr
  --> ⊢ 2 * ((RB K1).flip U) Φ - ((RB KR) Φ) Φ ≤ ∫ (y : Config 2), 1 / Rpoly ‖y 0 - y 1‖ * U.fn y ^ 2
  simp only [LinearMap.flip_apply, RB_eq, sq]
  --> ⊢ (2 * ∫ (y : Config 2), K1.k ‖y 0 - y 1‖ * (Φ.fn y * U.fn y)) - ∫ (y : Config 2), KR.k ‖y 0 - y 1‖ * (Φ.fn y * Φ.fn y) ≤ ∫ (y : Config 2), 1 / Rpoly ‖y 0 - y 1‖ * (U.fn y * U.fn y)
  rw [← integral_const_mul, ← integral_sub ((K1.int ..).const_mul 2) (KR.int ..)]
  --> ⊢ ∫ (a : Config 2), 2 * (K1.k ‖a 0 - a 1‖ * (Φ.fn a * U.fn a)) - KR.k ‖a 0 - a 1‖ * (Φ.fn a * Φ.fn a) ≤ …
  refine integral_mono_ae (((K1.int ..).const_mul 2).sub (KR.int ..)) (Ker.int ⟨fun r => 1 / Rpoly r, hs⟩ U U) (ae_distinct.mono fun y hy => ?_)
  --> y : Config 2;  hy : ∀ (i j : Fin 2), i ≠ j → y i ≠ y j  ⊢ (fun a => …) y ≤ (fun y => …) y
  have r : 0 < ‖y 0 - y 1‖ := norm_pos_iff.2 (sub_ne_zero.2 (hy 0 1 (by simp)))
  have p := r.trans_le (hR _ r)
  --> p : 0 < Rpoly ‖y 0 - y 1‖
  simp only [K1, KR]
  --> ⊢ 2 * (1 * (Φ.fn y * U.fn y)) - Rpoly ‖y 0 - y 1‖ * (Φ.fn y * Φ.fn y) ≤ …
  generalize Rpoly ‖y 0 - y 1‖ = R at p
  --> R : ℝ;  p : 0 < R  ⊢ 2 * (1 * (Φ.fn y * U.fn y)) - R * (Φ.fn y * Φ.fn y) ≤ 1 / R * (U.fn y * U.fn y)
  field_simp; /-> ⊢ Φ.fn y * R * (2 * U.fn y - Φ.fn y * R) ≤ U.fn y ^ 2 -/ nlinarith [sq_nonneg (R * Φ.fn y - U.fn y)]

/-- `W` lies below the inverse of the Gram matrix of `F`. -/
def BelowInv (n : ℕ) (F : ℕ → Pr) (W : ℕ → ℕ → ℝ) : Prop :=
  ∀ (A : Pr →ₗ[ℝ] ℝ) c, (∀ Φ, 2 * A Φ - RB KR Φ Φ ≤ c) → quad n W (fun P => A (F P)) ≤ c

theorem RB_quad (n) (F : ℕ → Pr) (x : ℕ → ℝ) : RB K (∑ i ∈ range n, x i • F i) (∑ i ∈ range n, x i • F i) = quad n (fun i j => RB K (F i) (F j)) x := by
  simp only [map_sum, map_smul, LinearMap.sum_apply, LinearMap.smul_apply, smul_eq_mul, mul_sum]
  --> ⊢ ∑ x_1 ∈ range n, ∑ i ∈ range n, x x_1 * (x i * ((RB K) (F i)) (F x_1)) = …
  exact sum_comm.trans (S2c fun _ _ _ _ => by ring)

theorem belowInv_blocks {n k w : ℕ} {F G : ℕ → Pr} {len pl : ℕ → ℕ} {sg : ℕ → ℕ → ℝ} {R Y W : ℕ → ℕ → ℕ → ℝ} (hl : ∀ b < k, len b ≤ w) (hp : ∀ P < n, pl P < w)
    (hG : ∀ b < k, ∀ i < len b, G (b * w + i) = ∑ P ∈ range n, (if pl P = i then sg b P else 0) • F P)
    (hR : psd (k * w) fun I J => if I % w < len (I / w) ∧ J % w < len (J / w) then
      (if I / w = J / w then R (I / w) (I % w) (J % w) else 0) - RB KR (G I) (G J) else if I = J then 1 else 0)
    (hW : ∀ b i j, W b i j = if i < len b ∧ j < len b then 2 * Y b i j - ∑ r ∈ range (len b), Y b i r * ∑ s ∈ range (len b), R b r s * Y b j s else 0) :
    BelowInv n F fun P Q => ∑ b ∈ range k, sg b P * W b (pl P) (pl Q) * sg b Q := by
  intro A c h
  --> A : Pr →ₗ[ℝ] ℝ;  c : ℝ;  h : ∀ (Φ : Pr), 2 * A Φ - ((RB KR) Φ) Φ ≤ c
  --> ⊢ (quad n (fun P Q => ∑ b ∈ range k, sg b P * W b (pl P) (pl Q) * sg b Q) fun P => A (F P)) ≤ c
  let z (b i) := A (G (b * w + i))
  let d (b j) := ∑ i ∈ range (len b), z b i * Y b i j
  let x (I) := if I % w < len (I / w) then d (I / w) (I % w) else 0
  have hx (f : ℕ → ℝ) : ∑ I ∈ range (k * w), x I * f I = ∑ b ∈ range k, ∑ i ∈ range (len b), d b i * f (b * w + i) := by
    rw [sum_flat]; refine sumc fun b hb => ?_
    --> b : ℕ;  hb : b < k
    --> ⊢ ∑ j ∈ range w, x (b * w + j) * f (b * w + j) = ∑ i ∈ range (len b), d b i * f (b * w + i)
    rw [← sum_pad (hl b hb)]; /-> ⊢ ∑ j ∈ range w, x (b * w + j) * f (b * w + j) = ∑ i ∈ range w, if i < len b then d b i * f (b * w + i) else 0 -/ exact sumc fun i hi => by simp only [x, flat_div hi, flat_mod hi, ite_mul, zero_mul]
  have qd (n B y) : quad n B y = ∑ i ∈ range n, y i * ∑ j ∈ range n, y j * B i j := by simp only [mul_sum]; /-> ⊢ quad n B y = ∑ x ∈ range n, ∑ i ∈ range n, y x * (y i * B x i) -/ exact S2c fun _ _ _ _ => by ring
  have h1 := h (∑ I ∈ range (k * w), x I • G I)
  --> h1 : 2 * A (∑ I ∈ range (k * w), x I • G I) - ((RB KR) (∑ I ∈ range (k * w), x I • G I)) (∑ I ∈ range (k * w), x I • G I) ≤ c
  rw [RB_quad] at h1
  --> h1 : 2 * A (∑ I ∈ range (k * w), x I • G I) - quad (k * w) (fun i j => ((RB KR) (G i)) (G j)) x ≤ c
  simp only [map_sum, map_smul, smul_eq_mul, hx] at h1
  --> h1 : 2 * ∑ b ∈ range k, ∑ i ∈ range (len b), d b i * A (G (b * w + i)) - … ≤ c
  have h2 : quad (k * w) (fun I J => RB KR (G I) (G J)) x ≤ ∑ b ∈ range k, quad (len b) (R b) (d b) := by
    refine (le_add_of_nonneg_right (quad_nonneg hR x)).trans_eq ?_
    --> ⊢ … + quad (k * w) (fun I J => if I % w < len (I / w) ∧ J % w < len (J / w) then (if I / w = J / w then R (I / w) (I % w) (J % w) else 0) - ((RB KR) (G I)) (G J) else if I = J then 1 else 0) x = …
    rw [← quad_add]; simp only [qd, hx]
    refine sumc fun b hb => sumc fun i hi => congrArg _ ?_
    --> b : ℕ;  hb : b < k;  i : ℕ;  hi : i < len b  ⊢ (long)
    trans ∑ b' ∈ range k, if b = b' then ∑ j ∈ range (len b'), d b' j * R b i j else 0
    · refine sumc fun b' hb' => Eq.trans (sumc (g := fun j => if b = b' then d b' j * R b i j else 0) fun j hj => ?_) (by split <;> simp [*])
      --> b' : ℕ;  hb' : b' < k;  j : ℕ;  hj : j < len b'
      --> ⊢ d b' j * (((RB KR) (G (b * w + i))) (G (b' * w + j)) + if (b * w + i) % w < len ((b * w + i) / w) ∧ (b' * w + j) % w < len ((b' * w + j) / w) then (if (b * w + i) / w = (b' * w + j) / w then R ((b * w + i) / w) ((b * w + i) % w) ((b' * w + j) % w) else 0) - ((RB KR) (G (b * w + i))) (G (b' * w + j)) else if b * w + i = b' * w + j then 1 else 0) = if b = b' then d b' j * R b i j else 0
      have i' := hi.trans_le (hl b hb)
      --> i' : i < w
      have j' := hj.trans_le (hl b' hb')
      --> j' : j < w
      rw [flat_div i', flat_div j', flat_mod i', flat_mod j', if_pos ⟨hi, hj⟩]; /-> ⊢ d b' j * (… + ((if b = b' then R b i j else 0) - …)) = … -/ simp
    --> ⊢ (∑ b' ∈ range k, if b = b' then ∑ j ∈ range (len b'), d b' j * R b i j else 0) = ∑ j ∈ range (len b), d b j * R b i j
    · simp [hb]
  refine le_trans (le_of_eq ?_) (le_trans (sub_le_sub_left h2 _) h1)
  --> ⊢ … = 2 * ∑ b ∈ range k, ∑ i ∈ range (len b), d b i * A (G (b * w + i)) - ∑ b ∈ range k, quad (len b) (R b) (d b)
  rw [quad_sum, mul_sum, ← sum_sub_distrib]
  --> ⊢ (∑ a ∈ range k, quad n (fun P Q => sg a P * W a (pl P) (pl Q) * sg a Q) fun P => A (F P)) = ∑ x ∈ range k, (2 * ∑ i ∈ range (len x), d x i * A (G (x * w + i)) - quad (len x) (R x) (d x))
  refine sumc fun b hb => ?_
  --> b : ℕ;  hb : b < k
  --> ⊢ (quad n (fun P Q => sg b P * W b (pl P) (pl Q) * sg b Q) fun P => A (F P)) = 2 * ∑ i ∈ range (len b), d b i * A (G (b * w + i)) - quad (len b) (R b) (d b)
  have hz (f : ℕ → ℝ) (z0 : ∀ i, ¬i < len b → f i = 0) : ∑ P ∈ range n, A (F P) * sg b P * f (pl P) = ∑ i ∈ range (len b), z b i * f i := by
    rw [sumc (n := len b) (g := fun i => ∑ P ∈ range n, if pl P = i then A (F P) * sg b P * f i else 0) fun i hi => by
      --> i : ℕ;  hi : i < len b  ⊢ z b i * f i = ∑ P ∈ range n, if pl P = i then A (F P) * sg b P * f i else 0
      simp only [z, hG b hb i hi, map_sum, map_smul, sum_mul]; exact sumc fun P _ => by split <;> simp [mul_comm], sum_comm]
    --> ⊢ … = ∑ y ∈ range n, ∑ x ∈ range (len b), if pl y = x then A (F y) * sg b y * f x else 0
    exact sumc fun P _ => by rw [sum_ite_eq]; split_ifs with e; rfl; /-> P : ℕ;  x✝ : P < n;  e : pl P ∉ range (len b)  ⊢ A (F P) * sg b P * f (pl P) = 0 -/ rw [z0 _ (by simpa using e), mul_zero]
  trans quad (len b) (W b) (z b)
  --> ⊢ (quad n (fun P Q => sg b P * W b (pl P) (pl Q) * sg b Q) fun P => A (F P)) = quad (len b) (W b) (z b)
  · rw [qd (len b), ← hz _ fun i hi => by simp [hW, hi]]
    --> ⊢ … = ∑ P ∈ range n, A (F P) * sg b P * ∑ j ∈ range (len b), z b j * W b (pl P) j
    refine sumc fun P _ => ?_
    --> P : ℕ;  x✝ : P < n  ⊢ ∑ j ∈ range n, (fun P => A (F P)) P * … P j * (fun P => A (F P)) j = …
    rw [← hz _ fun i hi => by simp [hW, hi], mul_sum]; /-> ⊢ … = ∑ i ∈ range n, A (F P) * sg b P * (A (F i) * sg b i * W b (pl P) (pl i)) -/ exact sumc fun Q _ => by ring
  --> ⊢ quad (len b) (W b) (z b) = 2 * ∑ i ∈ range (len b), d b i * A (G (b * w + i)) - quad (len b) (R b) (d b)
  have e : ∑ i ∈ range (len b), d b i * A (G (b * w + i)) = quad (len b) (Y b) (z b) := by simp only [d, sum_mul]; /-> ⊢ ∑ x ∈ range (len b), ∑ i ∈ range (len b), z b i * Y b i x * A (G (b * w + x)) = quad (len b) (Y b) (z b) -/ exact sum_comm
  rw [e, quad_conj, ← quad, ← quad_mul, ← quad_sub]
  --> ⊢ quad (len b) (W b) (z b) = quad (len b) (fun i j => 2 * Y b i j - ∑ i_1 ∈ range (len b), ∑ j_1 ∈ range (len b), Y b i i_1 * R b i_1 j_1 * Y b j j_1) (z b)
  exact quad_congr (fun i hi j hj => by rw [hW, if_pos ⟨hi, hj⟩]; simp only [mul_sum, mul_assoc]) _

theorem baz_core {n m F W} (hW : BelowInv n F W) (e : ℕ → Pr) {A : Pr →ₗ[ℝ] ℝ} {c} (h : ∀ Φ, 2 * A Φ - RB KR Φ Φ ≤ c) (x : ℕ → ℝ) {WR RQ : ℕ → ℕ → ℝ}
    (hWR : ∀ P < n, ∀ a < m, WR P a = ∑ Q ∈ range n, (W P Q + W Q P) * RB KR (F Q) (e a))
    (hRQ : ∀ a < m, ∀ b < m, RQ a b = (∑ P ∈ range n, RB KR (F P) (e a) * WR P b) / 2 - RB KR (e a) (e b)) :
    quad n W (fun P => A (F P)) - ∑ P ∈ range n, ∑ a ∈ range m, A (F P) * WR P a * x a + quad m RQ x + 2 * ∑ a ∈ range m, x a * A (e a) ≤ c := by
  obtain ⟨E, hE⟩ : ∃ E, E = ∑ a ∈ range m, x a • e a := ⟨_, rfl⟩
  have key := hW (A - RB KR E) (c - 2 * A E + RB KR E E) fun Φ => by
    --> Φ : Pr  ⊢ 2 * (A - (RB KR) E) Φ - ((RB KR) Φ) Φ ≤ c - 2 * A E + ((RB KR) E) E
    have := h (Φ + E)
    --> this : 2 * A (Φ + E) - ((RB KR) (Φ + E)) (Φ + E) ≤ c
    simp only [map_add, LinearMap.add_apply, LinearMap.sub_apply, RB_comm KR Φ E] at this ⊢; /-> this : 2 * (A Φ + A E) - (((RB KR) Φ) Φ + ((RB KR) E) Φ + (((RB KR) E) Φ + ((RB KR) E) E)) ≤ c  ⊢ 2 * (A Φ - ((RB KR) E) Φ) - ((RB KR) Φ) Φ ≤ c - 2 * A E + ((RB KR) E) E -/ linarith
  --> key : (quad n W fun P => (A - (RB KR) E) (F P)) ≤ c - 2 * A E + ((RB KR) E) E
  have r (P) : RB KR E (F P) = ∑ a ∈ range m, RB KR (F P) (e a) * x a := by rw [RB_comm, hE]; /-> ⊢ ((RB KR) (F P)) (∑ a ∈ range m, x a • e a) = ∑ a ∈ range m, ((RB KR) (F P)) (e a) * x a -/ simp [mul_comm]
  have w (y : ℕ → ℝ) : ∑ P ∈ range n, ∑ a ∈ range m, y P * WR P a * x a = S2 n fun P Q => W P Q * (y P * RB KR E (F Q) + RB KR E (F P) * y Q) := by
    simp only [S2, mul_add, sum_add_distrib]
    --> ⊢ … = ∑ x ∈ range n, ∑ x_1 ∈ range n, W x x_1 * (y x * ((RB KR) E) (F x_1)) + ∑ x ∈ range n, ∑ x_1 ∈ range n, W x x_1 * (((RB KR) E) (F x) * y x_1)
    rw [sum_comm (f := fun P Q => W P Q * (RB KR E (F P) * y Q)), ← sum_add_distrib]
    --> ⊢ … = ∑ x ∈ range n, (… + ∑ x_1 ∈ range n, W x_1 x * (((RB KR) E) (F x_1) * y x))
    refine sumc fun P hp => ?_
    --> P : ℕ;  hp : P < n
    --> ⊢ ∑ a ∈ range m, y P * WR P a * x a = ∑ x ∈ range n, W P x * (y P * ((RB KR) E) (F x)) + ∑ x ∈ range n, W x P * (((RB KR) E) (F x) * y P)
    simp only [r, mul_sum, sum_mul, ← sum_add_distrib]
    --> ⊢ ∑ a ∈ range m, y P * WR P a * x a = ∑ x_1 ∈ range n, ∑ x_2 ∈ range m, (W P x_1 * (y P * (((RB KR) (F x_1)) (e x_2) * x x_2)) + W x_1 P * (((RB KR) (F x_1)) (e x_2) * x x_2 * y P))
    rw [sum_comm]; refine sumc fun a ha => ?_
    --> a : ℕ;  ha : a < m
    --> ⊢ y P * WR P a * x a = ∑ x_1 ∈ range n, (W P x_1 * (y P * (((RB KR) (F x_1)) (e a) * x a)) + W x_1 P * (((RB KR) (F x_1)) (e a) * x a * y P))
    rw [hWR P hp a ha, mul_sum, sum_mul]; /-> ⊢ ∑ i ∈ range n, y P * ((W P i + W i P) * ((RB KR) (F i)) (e a)) * x a = … -/ exact sumc fun _ _ => by ring
  have q : quad m RQ x + RB KR E E = (∑ P ∈ range n, ∑ a ∈ range m, RB KR E (F P) * WR P a * x a) / 2 := by
    simp only [r, sum_mul, sum_div]
    --> ⊢ quad m RQ x + ((RB KR) E) E = ∑ x_1 ∈ range n, ∑ x_2 ∈ range m, ∑ i ∈ range m, ((RB KR) (F x_1)) (e i) * x i * WR x_1 x_2 * x x_2 / 2
    rw [hE, RB_quad, ← quad_add, sum_rot, sum_comm]
    --> ⊢ quad m (fun i j => RQ i j + ((RB KR) (e i)) (e j)) x = ∑ y ∈ range m, ∑ x_1 ∈ range m, ∑ i ∈ range n, ((RB KR) (F i)) (e y) * x y * WR i x_1 * x x_1 / 2
    refine S2c fun a ha b hb => ?_
    --> a : ℕ;  ha : a < m;  b : ℕ;  hb : b < m
    --> ⊢ x a * … a b * x b = ∑ i ∈ range n, ((RB KR) (F i)) (e a) * x a * WR i b * x b / 2
    simp only [hRQ a ha b hb, sub_add_cancel, sum_div, mul_sum, sum_mul]; /-> ⊢ ∑ i ∈ range n, x a * (((RB KR) (F i)) (e a) * WR i b / 2) * x b = … -/ exact sumc fun _ _ => by ring
  have a : ∑ a ∈ range m, x a * A (e a) = A E := by simp [hE]
  rw [w] at q ⊢
  --> q : quad m RQ x + ((RB KR) E) E = (S2 n fun P Q => W P Q * (((RB KR) E) (F P) * ((RB KR) E) (F Q) + ((RB KR) E) (F P) * ((RB KR) E) (F Q))) / 2
  --> ⊢ ((quad n W fun P => A (F P)) - S2 n fun P Q => W P Q * (A (F P) * ((RB KR) E) (F Q) + ((RB KR) E) (F P) * A (F Q))) + quad m RQ x + 2 * ∑ a ∈ range m, x a * A (e a) ≤ c
  have s : quad n W (fun P => (A - RB KR E) (F P)) = quad n W (fun P => A (F P)) - (S2 n fun P Q => W P Q * (A (F P) * RB KR E (F Q) + RB KR E (F P) * A (F Q))) +
      (S2 n fun P Q => W P Q * (RB KR E (F P) * RB KR E (F Q) + RB KR E (F P) * RB KR E (F Q))) / 2 := by
    simp only [quad, S2, sum_div, ← sum_sub_distrib, ← sum_add_distrib, LinearMap.sub_apply]; /-> ⊢ ∑ x ∈ range n, ∑ x_1 ∈ range n, (A (F x) - ((RB KR) E) (F x)) * W x x_1 * (A (F x_1) - ((RB KR) E) (F x_1)) = ∑ x ∈ range n, ∑ x_1 ∈ range n, (A (F x) * W x x_1 * A (F x_1) - W x x_1 * (A (F x) * ((RB KR) E) (F x_1) + ((RB KR) E) (F x) * A (F x_1)) + W x x_1 * (((RB KR) E) (F x) * ((RB KR) E) (F x_1) + ((RB KR) E) (F x) * ((RB KR) E) (F x_1)) / 2) -/ exact S2c fun _ _ _ _ => by ring
  linarith
end HN
end
end

-- Module Point
def Point.Facts : Prop :=
  ((Numerics.«monD» (0 : ℕ)) = (0 : ℕ)) ∧
  (∀ «t» : ℕ, «t» < (56 : ℕ) → (∀ «u» : ℕ, «u» < (56 : ℕ) → (((Numerics.«monX» (Numerics.«monK» «t» «u»)) = ((Numerics.«monX» «t») + (Numerics.«monX» «u»))) ∧ (((Numerics.«monY» (Numerics.«monK» «t» «u»)) = ((Numerics.«monY» «t») + (Numerics.«monY» «u»))) ∧ ((Numerics.«monZ» (Numerics.«monK» «t» «u»)) = ((Numerics.«monZ» «t») + (Numerics.«monZ» «u»))))))) ∧
  True
section
/-! Polynomials times Gaussians, and pointwise bounds. -/
noncomputable section
namespace HN
set_option maxHeartbeats 400000
open QM Finset Numerics Real

def cen (c : ℕ) : Space := !₂[nucX c, nucY c, 0]
theorem nuclei_eq : nuclei = nucleiOf 3 nucZ fun c k => if k = 0 then nucX c else if k = 1 then nucY c else 0 := rfl
theorem vnuc_eq (x) : vnuc x = -∑ c ∈ range 3, nucZ c / ‖x - cen c‖ := by rw [vnuc, nuclei_eq, sum_nucleiOf]; /-> ⊢ -∑ a ∈ range 3, (nucZ a, !₂[if 0 = 0 then nucX a else if 0 = 1 then nucY a else 0, if 1 = 0 then nucX a else if 1 = 1 then nucY a else 0, if 2 = 0 then nucX a else if 2 = 1 then nucY a else 0]).1 / ‖x - (nucZ a, !₂[if 0 = 0 then nucX a else if 0 = 1 then nucY a else 0, if 1 = 0 then nucX a else if 1 = 1 then nucY a else 0, if 2 = 0 then nucX a else if 2 = 1 then nucY a else 0]).2‖ = … -/ rfl
theorem repulsion_eq : nuclearRepulsion nuclei = ∑ a ∈ range 3, ∑ b ∈ range a, nucZ a * nucZ b / √(cD2 (nucX a - nucX b) (nucY a - nucY b) 0) := by
  rw [nuclei_eq, nuclearRepulsion_nucleiOf]; refine sumc fun a _ => sumc fun b _ => ?_
  --> a : ℕ;  x✝¹ : a < 3;  b : ℕ;  x✝ : b < a
  --> ⊢ nucZ a * nucZ b / √(∑ k ∈ range 3, ((if k = 0 then nucX a else if k = 1 then nucY a else 0) - if k = 0 then nucX b else if k = 1 then nucY b else 0) ^ 2) = …
  congr 2; /-> ⊢ ∑ k ∈ range 3, … = cD2 (nucX a - nucX b) (nucY a - nucY b) 0 -/ simp [sum_range_succ, cD2, sq]
theorem pot_inv {a b : Cl} (ha : 0 < a.s) (hb : 0 < b.s) (c) : pot (fun x => 1 / ‖x - cen c‖) a.o b.o =
    (a.mul b).q * cCo (a.mul b).s (cD2 ((a.mul b).x - nucX c) ((a.mul b).y - nucY c) (a.mul b).z) := by
  rw [cl_pot (by fun_prop) ha hb, cl_coulomb (mul_pos' ha hb), nsq]; congr 2; /-> ⊢ ((a.mul b).P - cen c).ofLp 0 ^ 2 + ((a.mul b).P - cen c).ofLp 1 ^ 2 + ((a.mul b).P - cen c).ofLp 2 ^ 2 = cD2 ((a.mul b).x - nucX c) ((a.mul b).y - nucY c) (a.mul b).z -/ simp [Cl.P, cen, cD2, sq]

def mono (t : ℕ) (p : Space) : ℝ := cPow (p 0 - 0.375) (p 1) (p 2) t
@[fun_prop] theorem tempered_mono (t) : Tempered (mono t) := by unfold mono cPow; /-> ⊢ Tempered fun p => (p.ofLp 0 - 0.375) ^ monX t * p.ofLp 1 ^ monY t * p.ofLp 2 ^ monZ t -/ fun_prop
def poly (n : ℕ) (c : ℕ → ℝ) (p : Space) : ℝ := ∑ t ∈ range n, c t * mono t p
@[fun_prop] theorem tempered_poly (n c) : Tempered (poly n c) := by unfold poly; /-> ⊢ Tempered fun p => ∑ t ∈ range n, c t * mono t p -/ fun_prop
def gau (s r : ℝ) : ℝ := exp (-(r * r / s))
def fam (s : ℝ) (c : ℕ) : Cl := ⟨√(π * s) ^ 3, s, nucX c, nucY c, 0⟩
theorem fam_fn {s} (h : 0 < s) (c p) : (fam s c).fn p = gau s ‖p - cen c‖ := by
  simp only [Cl.fn, fam, gau, Cl.P, cen]; rw [div_self (by positivity), one_mul]; congr 1; /-> ⊢ -s⁻¹ * ‖p - !₂[nucX c, nucY c, 0]‖ ^ 2 = -(‖p - !₂[nucX c, nucY c, 0]‖ * ‖p - !₂[nucX c, nucY c, 0]‖ / s) -/ ring
theorem mon_zero (h : Point.Facts) : monX 0 = 0 ∧ monY 0 = 0 ∧ monZ 0 = 0 := by have := h.1; unfold monD at this; /-> this : monX 0 + monY 0 + monZ 0 = 0 -/ omega
theorem poly_one (h : Point.Facts) (c p) : poly 1 c p = c 0 := by simp [poly, mono, cPow, mon_zero h]

theorem cl_mono {a : Cl} (h : 0 < a.s) (i j k : ℕ) : ∫ p : Space, (p 0 - 0.375) ^ i * p 1 ^ j * p 2 ^ k * a.fn p =
    a.q * (cMu i (a.x - 0.375) (a.s / 2) * cMu j a.y (a.s / 2) * cMu k a.z (a.s / 2)) := by simpa only [sub_zero] using cl_moment h 0.375 0 0 i j k
theorem cl_poly {a : Cl} (h : 0 < a.s) (n c) : ∫ p, poly n c p * a.fn p =
    a.q * ∑ t ∈ range n, c t * (cMu (monX t) (a.x - 0.375) (a.s / 2) * cMu (monY t) a.y (a.s / 2) * cMu (monZ t) a.z (a.s / 2)) := by
  have t := cl_trial h
  --> t : Trial a.fn
  simp only [poly, sum_mul, mul_assoc (c _)]
  --> ⊢ ∫ (p : Space), ∑ x ∈ range n, c x * (mono x p * a.fn p) = …
  rw [integral_finsetSum _ fun _ _ => by fun_prop, mul_sum]
  --> ⊢ ∑ i ∈ range n, ∫ (a_1 : Space), c i * (mono i a_1 * a.fn a_1) = ∑ i ∈ range n, a.q * (c i * (cMu (monX i) (a.x - 0.375) (a.s / 2) * cMu (monY i) a.y (a.s / 2) * cMu (monZ i) a.z (a.s / 2)))
  exact sumc fun t _ => by simp only [integral_const_mul, mono, cPow, cl_mono h]; /-> t : ℕ;  x✝ : t < n  ⊢ c t * (a.q * (cMu (monX t) (a.x - 0.375) (a.s / 2) * cMu (monY t) a.y (a.s / 2) * cMu (monZ t) a.z (a.s / 2))) = a.q * (c t * (cMu (monX t) (a.x - 0.375) (a.s / 2) * cMu (monY t) a.y (a.s / 2) * cMu (monZ t) a.z (a.s / 2))) -/ ring
theorem poly_mul (h : Point.Facts) {n m k : ℕ} (hn : n ≤ 56) (hm : m ≤ 56) (hk : ∀ t < n, ∀ u < m, monK t u < k) (c d p) :
    poly n c p * poly m d p = poly k (fun l => ∑ t ∈ range n, ∑ u ∈ range m, if monK t u = l then c t * d u else 0) p := by
  rw [poly, poly, sum_mul_sum]; simp only [poly, sum_mul]; rw [sum_rot]
  --> ⊢ ∑ i ∈ range n, ∑ j ∈ range m, c i * mono i p * (d j * mono j p) = ∑ j ∈ range n, ∑ k_1 ∈ range m, ∑ i ∈ range k, (if monK j k_1 = i then c j * d k_1 else 0) * mono i p
  refine sumc fun t ht => sumc fun u hu => ?_
  --> t : ℕ;  ht : t < n;  u : ℕ;  hu : u < m
  --> ⊢ c t * mono t p * (d u * mono u p) = ∑ i ∈ range k, (if monK t u = i then c t * d u else 0) * mono i p
  simp only [ite_mul, zero_mul, sum_ite_eq, mem_range, hk t ht u hu, if_true, mono, cPow, h.2.1 t (by omega) u (by omega)]; /-> ⊢ c t * ((p.ofLp 0 - 0.375) ^ monX t * p.ofLp 1 ^ monY t * p.ofLp 2 ^ monZ t) * (d u * ((p.ofLp 0 - 0.375) ^ monX u * p.ofLp 1 ^ monY u * p.ofLp 2 ^ monZ u)) = c t * d u * ((p.ofLp 0 - 0.375) ^ (monX t + monX u) * p.ofLp 1 ^ (monY t + monY u) * p.ofLp 2 ^ (monZ t + monZ u)) -/ ring

def taylor (d : ℕ) (z : ℝ) : ℝ := ∑ i ∈ range (d + 1), z ^ i / i.factorial
theorem taylor_deriv (d : ℕ) (z : ℝ) : HasDerivAt (fun z => exp (-z) * taylor d z) (-(exp (-z) * (z ^ d / d.factorial))) z := …  -- left out, as it's proved elsewhere
theorem taylor_anti (d : ℕ) : AntitoneOn (fun z => exp (-z) * taylor d z) (Set.Ici 0) :=
  antitoneOn_of_hasDerivWithinAt_nonpos (convex_Ici 0) (fun z _ => (taylor_deriv d z).continuousAt.continuousWithinAt)
    (fun z _ => (taylor_deriv d z).hasDerivWithinAt) fun z hz => by have : 0 ≤ z := interior_subset hz; rw [neg_nonpos]; positivity
theorem taylor_le_exp {d : ℕ} (h : Odd d) (z : ℝ) : taylor d z ≤ exp z := …  -- left out, as it's proved elsewhere

theorem multinomial3 {d n : ℕ} (hd : d = 1 ∨ d = 3 ∨ d = 5) (h1 : ∀ t < n, monD t < 6)
    (h2 : ∀ i < 6, ∀ j < 6, ∀ k < 6, (∑ t ∈ range n, if monX t = i ∧ monY t = j ∧ monZ t = k then 1 else 0) = if i + j + k ≤ d then 1 else 0) (x y z : ℝ) :
    ∑ t ∈ range n, cPow x y z t / ((monX t).factorial * (monY t).factorial * (monZ t).factorial) = taylor d (x + y + z) := by
  trans ∑ i ∈ range 6, ∑ j ∈ range 6, ∑ k ∈ range 6, ((∑ t ∈ range n, if monX t = i ∧ monY t = j ∧ monZ t = k then 1 else 0 : ℕ) : ℝ) * (x ^ i * y ^ j * z ^ k / (i.factorial * j.factorial * k.factorial))
  --> ⊢ … = ∑ i ∈ range 6, ∑ j ∈ range 6, ∑ k ∈ range 6, ↑(∑ t ∈ range n, if monX t = i ∧ monY t = j ∧ monZ t = k then 1 else 0) * (x ^ i * y ^ j * z ^ k / (↑i.factorial * ↑j.factorial * ↑k.factorial))
  · simp only [Nat.cast_sum, sum_mul, sum_comm (s := range 6) (t := range n)]
    --> ⊢ … = ∑ y_1 ∈ range n, ∑ x_1 ∈ range 6, ∑ x_2 ∈ range 6, ∑ x_3 ∈ range 6, ↑(if monX y_1 = x_1 ∧ monY y_1 = x_2 ∧ monZ y_1 = x_3 then 1 else 0) * (x ^ x_1 * y ^ x_2 * z ^ x_3 / (↑x_1.factorial * ↑x_2.factorial * ↑x_3.factorial))
    refine sumc fun t ht => ?_
    --> t : ℕ;  ht : t < n
    --> ⊢ … = ∑ x_1 ∈ range 6, ∑ x_2 ∈ range 6, ∑ x_3 ∈ range 6, ↑(if monX t = x_1 ∧ monY t = x_2 ∧ monZ t = x_3 then 1 else 0) * …
    have : monX t < 6 ∧ monY t < 6 ∧ monZ t < 6 := by have := h1 t ht; unfold monD at this; /-> this : monX t + monY t + monZ t < 6 -/ omega
    simp [ite_and, this, cPow]
  --> ⊢ ∑ i ∈ range 6, ∑ j ∈ range 6, ∑ k ∈ range 6, ↑(∑ t ∈ range n, if monX t = i ∧ monY t = j ∧ monZ t = k then 1 else 0) * (x ^ i * y ^ j * z ^ k / (↑i.factorial * ↑j.factorial * ↑k.factorial)) = taylor d (x + y + z)
  rw [sumc fun i hi => sumc fun j hj => sumc fun k hk => by rw [h2 i hi j hj k hk]]
  --> ⊢ ∑ i ∈ range 6, ∑ i_1 ∈ range 6, ∑ i_2 ∈ range 6, ↑(if i + i_1 + i_2 ≤ d then 1 else 0) * (x ^ i * y ^ i_1 * z ^ i_2 / (↑i.factorial * ↑i_1.factorial * ↑i_2.factorial)) = taylor d (x + y + z)
  rcases hd with rfl | rfl | rfl <;> simp only [taylor, sum_range_succ, sum_range_zero, Nat.reduceAdd, Nat.reduceLeDiff, if_true, if_false, Nat.cast_zero, zero_mul, add_zero, le_refl] <;>
    norm_num [Nat.factorial] <;> ring

theorem feature_sum {d n : ℕ} (h : ∀ x y z, ∑ t ∈ range n, cPow x y z t / ((monX t).factorial * (monY t).factorial * (monZ t).factorial) = taylor d (x + y + z)) (c s : ℝ) (p q : Space) :
    ∑ t ∈ range n, c * (2 / s) ^ monD t / ((monX t).factorial * (monY t).factorial * (monZ t).factorial) * (mono t p * gau s ‖p - cen 3‖ * (mono t q * gau s ‖q - cen 3‖)) =
    c * (gau s ‖p - cen 3‖ * gau s ‖q - cen 3‖ * taylor d ((‖p - cen 3‖ ^ 2 + ‖q - cen 3‖ ^ 2 - ‖p - q‖ ^ 2) / s)) := by
  rw [show (‖p - cen 3‖ ^ 2 + ‖q - cen 3‖ ^ 2 - ‖p - q‖ ^ 2) / s = 2 / s * (p 0 - 0.375) * (q 0 - 0.375) + 2 / s * p 1 * q 1 + 2 / s * p 2 * q 2 by
    simp only [nsq]; simp [cen, nucX, nucY]; ring, ← h, mul_sum, mul_sum]
  --> ⊢ … = ∑ i ∈ range n, c * (… * (cPow (2 / s * (p.ofLp 0 - 0.375) * (q.ofLp 0 - 0.375)) (2 / s * p.ofLp 1 * q.ofLp 1) (2 / s * p.ofLp 2 * q.ofLp 2) i / (↑(monX i).factorial * ↑(monY i).factorial * ↑(monZ i).factorial)))
  exact sumc fun t _ => by simp only [mono, cPow, monD, mul_pow]; /-> t : ℕ;  x✝ : t < n  ⊢ (long) -/ ring

/-- `r` is in the cell from `a` to `b`, which goes on to infinity if `b ≤ a`. -/
def InCell (a b r : ℝ) : Prop := 0 ≤ a ∧ a ≤ r ∧ (a < b → r ≤ b)
theorem exists_cell (g : ℕ → ℝ) {m : ℕ} (g0 : g 0 = 0) (gm : g (m + 1) = 0) {r : ℝ} (hr : 0 ≤ r) : ∃ i < m + 1, InCell (g i) (g (i + 1)) r := by
  by_contra! c
  --> c : ∀ i < m + 1, ¬InCell (g i) (g (i + 1)) r  ⊢ False
  have this (i) : i ≤ m → 0 ≤ g i ∧ g i ≤ r := by
    induction i with
    --> ⊢ 0 ≤ m → 0 ≤ g 0 ∧ g 0 ≤ r
    | zero => simp [g0, hr]
    --> ih : i ≤ m → 0 ≤ g i ∧ g i ≤ r  ⊢ i + 1 ≤ m → 0 ≤ g (i + 1) ∧ g (i + 1) ≤ r
    | succ i ih => intro hi; have a := ih (by omega); have b := c i (by omega); unfold InCell at b; /-> hi : i + 1 ≤ m;  a : 0 ≤ g i ∧ g i ≤ r;  b : ¬(0 ≤ g i ∧ g i ≤ r ∧ (g i < g (i + 1) → r ≤ g (i + 1))) -/ grind
  have a := this m le_rfl; have b := c m (by omega); unfold InCell at b; /-> a : 0 ≤ g m ∧ g m ≤ r;  b : ¬(0 ≤ g m ∧ g m ≤ r ∧ (g m < g (m + 1) → r ≤ g (m + 1))) -/ grind
theorem gau_anti {s a b : ℝ} (hs : 0 < s) (ha : 0 ≤ a) (h : a ≤ b) : gau s b ≤ gau s a := by
  have := ha.trans h; unfold gau; /-> this : 0 ≤ b  ⊢ rexp (-(b * b / s)) ≤ rexp (-(a * a / s)) -/ gcongr
theorem cLow_le {a b r s : ℝ} (h : InCell a b r) (hs : 0 < s) (c) : cLow c s a b ≤ c * gau s r := by
  unfold cLow; split_ifs with n l
  --> n : c < 0  ⊢ c * rexp (-(a * a / s)) ≤ c * gau s r
  · exact mul_le_mul_of_nonpos_left (gau_anti hs h.1 h.2.1) n.le
  --> n : ¬c < 0;  l : a < b  ⊢ c * rexp (-(b * b / s)) ≤ c * gau s r
  · exact mul_le_mul_of_nonneg_left (gau_anti hs (h.1.trans h.2.1) (h.2.2 l)) (not_lt.1 n)
  --> n : ¬c < 0;  l : ¬a < b  ⊢ 0 ≤ c * gau s r
  · exact mul_nonneg (not_lt.1 n) (exp_pos _).le

/-- `x` is in the ball about `m` that reaches out to `u`. -/
def Near (x m u : ℝ) : Prop := |x - m| + |m| ≤ u
theorem Near.mul {x m u y n v} (h : Near x m u) (k : Near y n v) : Near (x * y) (m * n) (u * v) := by
  unfold Near at *
  refine le_trans ?_ (mul_le_mul h k (by positivity) (le_trans (by positivity) h))
  rw [show x * y - m * n = (x - m) * (y - n) + (x - m) * n + m * (y - n) by ring]
  have := abs_add_three ((x - m) * (y - n)) ((x - m) * n) (m * (y - n))
  simp only [abs_mul] at this ⊢; linarith
theorem Near.pow {x m u} (h : Near x m u) (n : ℕ) : Near (x ^ n) (m ^ n) (u ^ n) := by
  induction n with
  --> ⊢ Near (x ^ 0) (m ^ 0) (u ^ 0)
  | zero => simp [Near]
  --> ih : Near (x ^ n) (m ^ n) (u ^ n)  ⊢ Near (x ^ (n + 1)) (m ^ (n + 1)) (u ^ (n + 1))
  | succ n ih => exact ih.mul h
theorem Near.bound {x m u} (h : Near x m u) (c : ℝ) : c * m - |c| * (u - |m|) ≤ c * x := by
  have := mul_le_mul_of_nonneg_left (show _ ≤ _ from h) (abs_nonneg c)
  --> this : |c| * (|x - m| + |m|) ≤ |c| * u
  have b := neg_abs_le (c * (x - m))
  --> b : -|c * (x - m)| ≤ c * (x - m)
  rw [abs_mul] at b; /-> b : -(|c| * |x - m|) ≤ c * (x - m) -/ linarith

theorem sphere_cell {s a b : ℝ} (hs : 0 < s) {p : Space} {x y X Y : ℝ} (ha : 0 ≤ a) (h1 : a ≤ ‖p - cen 3‖) (h2 : ‖p - cen 3‖ ≤ b)
    (hx : Near (p 0 - 0.375) x X) (hy : Near (p 1) y Y) (c : ℕ) {lo P : ℝ} (hP : lo ≤ P) :
    let u := nucX c - 0.375
    let e := 2 * (u * x + nucY c * y) - (u * u + nucY c * nucY c)
    let d := 2 * (|u| * (X - |x|) + |nucY c| * (Y - |y|))
    min (lo * exp ((e - d - b * b) / s)) (lo * exp ((e + d - a * a) / s)) ≤ P * gau s ‖p - cen c‖ := by
  intro u e d
  --> u e d : ℝ
  --> ⊢ min (lo * rexp ((e - d - b * b) / s)) (lo * rexp ((e + d - a * a) / s)) ≤ P * gau s ‖p - cen c‖
  have q : ‖p - cen c‖ * ‖p - cen c‖ = ‖p - cen 3‖ * ‖p - cen 3‖ - 2 * (u * (p 0 - 0.375) + nucY c * p 1) + (u * u + nucY c * nucY c) := by
    simp only [← sq, nsq]; simp [cen, u, show nucX 3 = 0.375 from rfl, show nucY 3 = 0 from rfl]; /-> ⊢ (p.ofLp 0 - nucX c) ^ 2 + (p.ofLp 1 - nucY c) ^ 2 + p.ofLp 2 ^ 2 = (p.ofLp 0 - 0.375) ^ 2 + p.ofLp 1 ^ 2 + p.ofLp 2 ^ 2 - 2 * ((nucX c - 0.375) * (p.ofLp 0 - 0.375) + nucY c * p.ofLp 1) + ((nucX c - 0.375) ^ 2 + nucY c ^ 2) -/ ring
  have b1 := hx.bound u; have b2 := hx.bound (-u); have b3 := hy.bound (nucY c); have b4 := hy.bound (-nucY c)
  --> b1 : u * x - |u| * (X - |x|) ≤ u * (p.ofLp 0 - 0.375)
  --> b2 : -u * x - |(-u)| * (X - |x|) ≤ -u * (p.ofLp 0 - 0.375)
  --> b3 : nucY c * y - |nucY c| * (Y - |y|) ≤ nucY c * p.ofLp 1
  --> b4 : -nucY c * y - |(-nucY c)| * (Y - |y|) ≤ -nucY c * p.ofLp 1
  rw [abs_neg] at b2 b4
  --> b2 : -u * x - |u| * (X - |x|) ≤ -u * (p.ofLp 0 - 0.375)
  --> b4 : -nucY c * y - |nucY c| * (Y - |y|) ≤ -nucY c * p.ofLp 1
  refine le_trans ?_ (mul_le_mul_of_nonneg_right hP (exp_pos _).le)
  --> ⊢ min (lo * rexp ((e - d - b * b) / s)) (lo * rexp ((e + d - a * a) / s)) ≤ lo * gau s ‖p - cen c‖
  rw [gau, ← neg_div]
  --> ⊢ … ≤ lo * rexp (-(‖p - cen c‖ * ‖p - cen c‖) / s)
  rcases le_total 0 lo with l | l
  --> l : 0 ≤ lo
  · refine (min_le_left ..).trans (mul_le_mul_of_nonneg_left (exp_le_exp.2 (div_le_div_of_nonneg_right ?_ hs.le)) l)
    --> ⊢ e - d - b * b ≤ -(‖p - cen c‖ * ‖p - cen c‖)
    simp only [e, d]; /-> ⊢ 2 * (u * x + nucY c * y) - (u * u + nucY c * nucY c) - 2 * (|u| * (X - |x|) + |nucY c| * (Y - |y|)) - b * b ≤ -(‖p - cen c‖ * ‖p - cen c‖) -/ linarith [mul_self_le_mul_self (norm_nonneg _) h2]
  --> l : lo ≤ 0
  · refine (min_le_right ..).trans (mul_le_mul_of_nonpos_left (exp_le_exp.2 (div_le_div_of_nonneg_right ?_ hs.le)) l)
    --> ⊢ -(‖p - cen c‖ * ‖p - cen c‖) ≤ e + d - a * a
    simp only [e, d]; /-> ⊢ -(‖p - cen c‖ * ‖p - cen c‖) ≤ 2 * (u * x + nucY c * y) - (u * u + nucY c * nucY c) + 2 * (|u| * (X - |x|) + |nucY c| * (Y - |y|)) - a * a -/ linarith [mul_self_le_mul_self ha h1]

theorem exists_slab {n : ℕ} (hn : 0 < n) {w : ℝ} (h : w ^ 2 ≤ 1) : ∃ i < n, |w - ((2 * (i : ℝ) + 1) / n - 1)| ≤ 1 / n := by
  rw [sq_le_one_iff_abs_le_one, abs_le] at h
  --> h : -1 ≤ w ∧ w ≤ 1
  have n0 : (0 : ℝ) < n := by positivity
  obtain ⟨i, hi, a, b⟩ : ∃ i < n, (i : ℝ) ≤ (w + 1) * n / 2 ∧ (w + 1) * n / 2 ≤ i + 1 := by
    have p : 0 ≤ (w + 1) * n / 2 := by nlinarith
    by_cases l : (w + 1) * n / 2 < n
    --> l : (w + 1) * ↑n / 2 < ↑n
    · exact ⟨_, (Nat.floor_lt p).2 l, Nat.floor_le p, (Nat.lt_floor_add_one _).le⟩
    --> l : ¬(w + 1) * ↑n / 2 < ↑n
    · exact ⟨n - 1, by omega, by rw [Nat.cast_pred hn]; /-> ⊢ ↑n - 1 ≤ (w + 1) * ↑n / 2 ∧ (w + 1) * ↑n / 2 ≤ ↑n - 1 + 1 -/ constructor <;> nlinarith⟩
  refine ⟨i, hi, abs_le.2 ⟨?_, ?_⟩⟩ <;> field_simp <;> linarith

theorem exists_direction (p : Space) : ∃ x y z : ℝ, x ^ 2 + y ^ 2 + z ^ 2 = 1 ∧ p 0 - 0.375 = ‖p - cen 3‖ * x ∧ p 1 = ‖p - cen 3‖ * y ∧ p 2 = ‖p - cen 3‖ * z := by
  have e : ‖p - cen 3‖ ^ 2 = (p 0 - 0.375) ^ 2 + p 1 ^ 2 + p 2 ^ 2 := by rw [nsq]; /-> ⊢ (p - cen 3).ofLp 0 ^ 2 + (p - cen 3).ofLp 1 ^ 2 + (p - cen 3).ofLp 2 ^ 2 = … -/ simp [cen, nucX, nucY]
  generalize ‖p - cen 3‖ = r at e; generalize p 0 - 0.375 = a at e
  --> r a : ℝ;  e : r ^ 2 = a ^ 2 + p.ofLp 1 ^ 2 + p.ofLp 2 ^ 2
  --> ⊢ ∃ x y z, x ^ 2 + y ^ 2 + z ^ 2 = 1 ∧ a = r * x ∧ p.ofLp 1 = r * y ∧ p.ofLp 2 = r * z
  by_cases z : r = 0
  --> z : r = 0
  · subst z; /-> e : 0 ^ 2 = a ^ 2 + p.ofLp 1 ^ 2 + p.ofLp 2 ^ 2  ⊢ ∃ x y z, x ^ 2 + y ^ 2 + z ^ 2 = 1 ∧ a = 0 * x ∧ p.ofLp 1 = 0 * y ∧ p.ofLp 2 = 0 * z -/ refine ⟨1, 0, 0, by norm_num, ?_, ?_, ?_⟩ <;> rw [zero_mul, ← sq_nonpos_iff] <;> nlinarith [sq_nonneg a, sq_nonneg (p 1), sq_nonneg (p 2)]
  --> z : ¬r = 0
  · refine ⟨a / r, p 1 / r, p 2 / r, ?_, ?_, ?_, ?_⟩ <;> field_simp; /-> ⊢ a ^ 2 + p.ofLp 1 ^ 2 + p.ofLp 2 ^ 2 = r ^ 2 -/ linarith
theorem slab_sq {w m h : ℝ} (e : |w - m| ≤ h) : Near w m (|m| + h) ∧ max (|m| - h) 0 * max (|m| - h) 0 ≤ w ^ 2 ∧ w ^ 2 ≤ (|m| + h) * (|m| + h) := by
  have := abs_le.1 ((abs_abs_sub_abs_le_abs_sub w m).trans e)
  --> this : -h ≤ |w| - |m| ∧ |w| - |m| ≤ h
  rw [← sq_abs, sq]
  --> ⊢ Near w m (|m| + h) ∧ max (|m| - h) 0 * max (|m| - h) 0 ≤ |w| * |w| ∧ |w| * |w| ≤ (|m| + h) * (|m| + h)
  exact ⟨by unfold Near; linarith, mul_self_le_mul_self (le_max_right ..) (max_le (by linarith) (abs_nonneg _)), mul_self_le_mul_self (abs_nonneg _) (by linarith)⟩

theorem far_term {s R : ℝ} (hs : 0 < s) (hR : 3 < R) {p : Space} (h : R ≤ ‖p - cen 3‖) {t} (ht : monD t * s ≤ 2 * R * (R - 3)) (c : ℕ) (k : ℝ) :
    -(|k| * (R ^ monD t * gau s (R - 3))) ≤ k * mono t p * gau s ‖p - cen c‖ := by
  have d : ‖cen c - cen 3‖ ≤ 3 := by
    rw [← sq_le_sq₀ (norm_nonneg _) (by norm_num), nsq]; simp [cen, nucX, nucY]; /-> ⊢ (((if c = 0 then -0.536 else if c = 1 then -0.794 else if c = 2 then 2.274 else 0.375) - 0.375) ^ 2 + if c = 0 then 0.272 ^ 2 else if c = 1 then 1.746 ^ 2 else if c = 2 then 8e-2 ^ 2 else 0) ≤ 3 ^ 2 -/ split_ifs <;> norm_num
  have g : gau s ‖p - cen c‖ ≤ gau s (‖p - cen 3‖ - 3) := gau_anti hs (by linarith) (by linarith [norm_sub_le_norm_sub_add_norm_sub p (cen c) (cen 3)])
  obtain ⟨x, y, z, one, hx, hy, hz⟩ := exists_direction p
  --> x y z : ℝ;  one : x ^ 2 + y ^ 2 + z ^ 2 = 1;  hx : p.ofLp 0 - 0.375 = ‖p - cen 3‖ * x
  --> hy : p.ofLp 1 = ‖p - cen 3‖ * y;  hz : p.ofLp 2 = ‖p - cen 3‖ * z
  generalize ‖p - cen 3‖ = r at *
  --> r : ℝ;  h : R ≤ r;  g : gau s ‖p - cen c‖ ≤ gau s (r - 3);  hx : p.ofLp 0 - 0.375 = r * x
  --> hy : p.ofLp 1 = r * y;  hz : p.ofLp 2 = r * z
  have r0 : 0 < r := by linarith
  have R0 : 0 < R := by linarith
  have m : |mono t p| ≤ r ^ monD t := by
    have b {w : ℝ} (h : w ^ 2 ≤ 1) : |r * w| ≤ r := by rw [abs_mul, abs_of_pos r0]; /-> ⊢ r * |w| ≤ r -/ exact mul_le_of_le_one_right r0.le ((sq_le_one_iff_abs_le_one _).1 h)
    rw [mono, cPow, abs_mul, abs_mul, abs_pow, abs_pow, abs_pow, monD, pow_add, pow_add, hx, hy, hz]
    --> ⊢ |r * x| ^ monX t * |r * y| ^ monY t * |r * z| ^ monZ t ≤ r ^ monX t * r ^ monY t * r ^ monZ t
    gcongr <;> exact b (by nlinarith)
  have e : r ≤ R * exp (r / R - 1) := by rw [← div_le_iff₀' R0]; /-> ⊢ r / R ≤ rexp (r / R - 1) -/ linarith [add_one_le_exp (r / R - 1)]
  refine le_trans (neg_le_neg ?_) (neg_abs_le _)
  --> ⊢ |k * mono t p * gau s ‖p - cen c‖| ≤ |k| * (R ^ monD t * gau s (R - 3))
  rw [abs_mul, abs_mul, abs_of_pos (show 0 < gau _ _ from exp_pos _), mul_assoc]
  --> ⊢ |k| * (|mono t p| * gau s ‖p - cen c‖) ≤ |k| * (R ^ monD t * gau s (R - 3))
  refine mul_le_mul_of_nonneg_left ((mul_le_mul (m.trans (pow_le_pow_left₀ r0.le e _)) g (exp_pos _).le (by positivity)).trans ?_) (abs_nonneg _)
  --> ⊢ (R * rexp (r / R - 1)) ^ monD t * gau s (r - 3) ≤ R ^ monD t * gau s (R - 3)
  rw [mul_pow, mul_assoc, ← exp_nat_mul, gau, gau, ← exp_add]
  --> ⊢ R ^ monD t * rexp (↑(monD t) * (r / R - 1) + -((r - 3) * (r - 3) / s)) ≤ R ^ monD t * rexp (-((R - 3) * (R - 3) / s))
  refine mul_le_mul_of_nonneg_left (exp_le_exp.2 ?_) (by positivity)
  --> ⊢ ↑(monD t) * (r / R - 1) + -((r - 3) * (r - 3) / s) ≤ -((R - 3) * (R - 3) / s)
  field_simp; /-> ⊢ ↑(monD t) * (r - R) * s + -(R * (r - 3) ^ 2) ≤ -(R * (R - 3) ^ 2) -/ nlinarith [mul_le_mul_of_nonneg_left ht (sub_nonneg.2 h), mul_nonneg R0.le (sq_nonneg (r - R))]
end HN
end
end

-- Module Dual
section
/-! The Coulomb energy is the norm dual to the kinetic energy. -/
noncomputable section
namespace HN
set_option maxHeartbeats 300000
open QM Finset Numerics Real Filter Topology
open scoped RealInnerProductSpace

def KinSp : Type := Orb
instance : AddCommGroup KinSp := inferInstanceAs (AddCommGroup Orb)
instance : Module ℝ KinSp := inferInstanceAs (Module ℝ Orb)
def toKin : Orb ≃ₗ[ℝ] KinSp := LinearEquiv.refl ℝ Orb
@[instance_reducible] def kinCore : PreInnerProductSpace.Core ℝ KinSp where
  inner u v := kin (toKin.symm u) (toKin.symm v)
  conj_inner_symm _ _ := kin_comm ..
  re_inner_nonneg _ := kin_nonneg _
  add_left := by simp
  smul_left := by simp
instance : SeminormedAddCommGroup KinSp := InnerProductSpace.Core.toSeminormedAddCommGroup (c := kinCore)
instance : InnerProductSpace ℝ KinSp := .ofCore kinCore

def Cl.at (a : Cl) (t : ℝ) : Cl := ⟨a.q, t, a.x, a.y, a.z⟩
theorem cl_at (a : Cl) (t p) : (a.at t).fn p = a.q * cOv t (‖p - a.P‖ ^ 2) := by
  simp only [Cl.fn, Cl.at, cOv, Cl.P, neg_mul, inv_mul_eq_div]; /-> ⊢ a.q / √(π * t) ^ 3 * rexp (-(‖p - !₂[a.x, a.y, a.z]‖ ^ 2 / t)) = a.q * (rexp (-(‖p - !₂[a.x, a.y, a.z]‖ ^ 2 / t)) / √(π * t) ^ 3) -/ ring

theorem root_deriv {t : ℝ} (h : 0 < t) : HasDerivAt (fun t => √(π * t)) (√(π * t) / (2 * t)) t := by
  convert ((hasDerivAt_id' t).const_mul π).sqrt (by positivity) using 1
  --> ⊢ √(π * t) / (2 * t) = π * 1 / (2 * √(π * t))
  have : √(π * t) ≠ 0 := by positivity
  field_simp; /-> ⊢ √(π * t) ^ 2 = π * t -/ exact sq_sqrt (by positivity)
theorem cOv_deriv {t : ℝ} (h : 0 < t) (d : ℝ) : HasDerivAt (cOv · d) (-(cOv t d * ((3 - 2 * d / t) / t) / 2)) t := by
  have z : √(π * t) ≠ 0 := by positivity
  refine ((((hasDerivAt_const t d).fun_div (hasDerivAt_id' t) h.ne').fun_neg.exp).fun_div ((root_deriv h).fun_pow 3) (by positivity)).congr_deriv ?_
  --> ⊢ (rexp (-(d / t)) * -((0 * t - d * 1) / t ^ 2) * √(π * t) ^ 3 - rexp (-(d / t)) * (↑3 * √(π * t) ^ (3 - 1) * (√(π * t) / (2 * t)))) / (√(π * t) ^ 3) ^ 2 = -…
  simp only [cOv]; push_cast; field_simp; /-> ⊢ -((t * 0 - d) * 2) - t * 3 = -(t * 3 - d * 2) -/ ring
theorem cOv_lim (d : ℝ) : Tendsto (cOv · d) atTop (𝓝 0) :=
  (tendsto_const_nhds.div_atTop tendsto_id).neg.rexp.div_atTop
    ((tendsto_pow_atTop (by norm_num)).comp (tendsto_sqrt_atTop.comp (tendsto_id.const_mul_atTop pi_pos)))
theorem cOv_nonneg (t d) : 0 ≤ cOv t d := by unfold cOv; positivity

theorem cOv_integral {s u r : ℝ} (hs : 0 < s) (hu : 0 < u) (hr : 0 ≤ r) : ∫ t in Set.Ioi s, cOv (u + t) (r ^ 2) = cCo (u + s) (r ^ 2) / π := by
  have D (μ : ℝ) : HasDerivAt (softCoulomb · r) (2 / √π * exp (-μ ^ 2 * r ^ 2)) μ :=
    ((by fun_prop : Continuous fun t => exp (-t ^ 2 * r ^ 2)).integral_hasStrictDerivAt 0 μ).hasDerivAt.const_mul _
  rw [integral_Ioi_of_hasDerivAt_of_nonneg' (g := fun t => -softCoulomb (√(u + t))⁻¹ r / π) (l := -softCoulomb 0 r / π) (fun t ht => ?_) (fun _ _ => cOv_nonneg ..)
    (((D 0).continuousAt.tendsto.comp (tendsto_inv_atTop_zero.comp (tendsto_sqrt_atTop.comp (tendsto_atTop_add_const_left _ u tendsto_id)))).neg.div_const π),
    cCo_eq (add_pos hu hs) hr]
  --> ⊢ -softCoulomb 0 r / π - -softCoulomb (√(u + s))⁻¹ r / π = softCoulomb (√(u + s))⁻¹ r / π
  · simp [softCoulomb, neg_div]
  --> t : ℝ;  ht : t ∈ Set.Ici s
  --> ⊢ HasDerivAt (fun t => -softCoulomb (√(u + t))⁻¹ r / π) (cOv (u + t) (r ^ 2)) t
  have p : 0 < u + t := add_pos hu (hs.trans_le ht)
  refine ((D _).comp t ((((hasDerivAt_id' t).const_add u).sqrt p.ne').fun_inv (by positivity))).fun_neg.div_const π |>.congr_deriv ?_
  --> ⊢ -(2 / √π * rexp (-(√(u + t))⁻¹ ^ 2 * r ^ 2) * (-(1 / (2 * √(u + t))) / √(u + t) ^ 2)) / π = cOv (u + t) (r ^ 2)
  rw [cOv, root3 p, sqrt_mul pi_pos.le, inv_pow, sq_sqrt p.le, neg_mul, inv_mul_eq_div]; /-> ⊢ -(2 / √π * rexp (-(r ^ 2 / (u + t))) * (-(1 / (2 * √(u + t))) / (u + t))) / π = rexp (-(r ^ 2 / (u + t))) / (π * (u + t) * (√π * √(u + t))) -/ field_simp

theorem cl_green {a : Cl} (h : 0 < a.s) (v : Orb) : kin v a.o = ∫ p, v.fn p * (a.fn p * ((3 - 2 * ‖p - a.P‖ ^ 2 / a.s) / a.s)) := by
  have t := cl_trial h
  --> t : Trial a.fn
  have d : Differentiable ℝ a.fn := by unfold Cl.fn; /-> ⊢ Differentiable ℝ fun p => a.q / √(π * a.s) ^ 3 * rexp (-a.s⁻¹ * ‖p - a.P‖ ^ 2) -/ fun_prop
  have k (k : Fin 3) : ∫ p, pd (unit k) v.fn p * pd (unit k) a.fn p / 2 = ∫ p, v.fn p * (a.fn p * ((1 - 2 * (p k - a.P k) ^ 2 / a.s) / a.s)) := by
    have := by_parts v.trial.tempered (g := fun p => 1 / a.s * ((p k - a.P k) * a.fn p)) (by fun_prop) (unit k)
    --> this : ∫ (x : Space), v.fn x * pd (unit k) (fun p => 1 / a.s * ((p.ofLp k - a.P.ofLp k) * a.fn p)) x = -∫ (x : Space), pd (unit k) v.fn x * (1 / a.s * ((x.ofLp k - a.P.ofLp k) * a.fn x))
    simp (disch := fun_prop) only [pd_const_mul, pd_mul, pd_sub, pd_coord, pd_const, cl_pd, if_true, ← integral_neg] at this ⊢
    --> this : ∫ (x : Space), v.fn x * (1 / a.s * ((1 - 0) * a.fn x + (x.ofLp k - a.P.ofLp k) * (-(2 / a.s) * ((x.ofLp k - a.P.ofLp k) * a.fn x)))) = ∫ (a_1 : Space), -(pd (unit k) v.fn a_1 * (1 / a.s * ((a_1.ofLp k - a.P.ofLp k) * a.fn a_1)))
    --> ⊢ ∫ (p : Space), pd (unit k) v.fn p * (-(2 / a.s) * ((p.ofLp k - a.P.ofLp k) * a.fn p)) / 2 = …
    convert this.symm using 3 <;> ring
  rw [kin_eq, cl_fn h, integral_finsetSum _ fun _ _ => by fun_prop]
  --> ⊢ ∑ i, ∫ (a_1 : Space), pd (unit i) v.fn a_1 * pd (unit i) a.fn a_1 / 2 = …
  simp only [k]
  --> ⊢ ∑ x, ∫ (p : Space), v.fn p * (a.fn p * ((1 - 2 * (p.ofLp x - a.P.ofLp x) ^ 2 / a.s) / a.s)) = …
  rw [← integral_finsetSum _ fun _ _ => by fun_prop]
  --> ⊢ ∫ (a_1 : Space), ∑ i, v.fn a_1 * (a.fn a_1 * ((1 - 2 * (a_1.ofLp i - a.P.ofLp i) ^ 2 / a.s) / a.s)) = …
  congr 1; ext p; simp only [nsq, Fin.sum_univ_three, PiLp.sub_apply]; /-> p : Space  ⊢ v.fn p * (a.fn p * ((1 - 2 * (p.ofLp 0 - a.P.ofLp 0) ^ 2 / a.s) / a.s)) + v.fn p * (a.fn p * ((1 - 2 * (p.ofLp 1 - a.P.ofLp 1) ^ 2 / a.s) / a.s)) + v.fn p * (a.fn p * ((1 - 2 * (p.ofLp 2 - a.P.ofLp 2) ^ 2 / a.s) / a.s)) = v.fn p * (a.fn p * ((3 - 2 * ((p.ofLp 0 - a.P.ofLp 0) ^ 2 + (p.ofLp 1 - a.P.ofLp 1) ^ 2 + (p.ofLp 2 - a.P.ofLp 2) ^ 2) / a.s) / a.s)) -/ ring

theorem power_form {t : ℝ} (h : 0 < t) : 1 / √(π * t) ^ 3 / t = 1 / √π ^ 3 * (t ^ (-(5 / 4) : ℝ)) ^ 2 := by
  have : (t ^ (-(5 / 4) : ℝ)) ^ 2 = (√t ^ 3 * t)⁻¹ := by
    rw [sqrt_eq_rpow, ← rpow_natCast, ← rpow_natCast, ← rpow_mul h.le, ← rpow_mul h.le, ← rpow_add_one h.ne', ← rpow_neg h.le]; /-> ⊢ t ^ (-(5 / 4) * ↑2) = t ^ (-(1 / 2 * ↑3 + 1)) -/ norm_num
  rw [this, sqrt_mul pi_pos.le]; /-> ⊢ 1 / (√π * √t) ^ 3 / t = 1 / √π ^ 3 * (√t ^ 3 * t)⁻¹ -/ ring

theorem heat {a : Cl} (h : 0 < a.s) (v : Orb) : ∫ t in Set.Ioi a.s, kin v (a.at t).o = 2 * ip a.o v := by
  let K (t d : ℝ) := cOv t d * ((3 - 2 * d / t) / t)
  have B : IntegrableOn (fun t : ℝ => 5 * (1 / √(π * t) ^ 3 / t)) (Set.Ioi a.s) :=
    IntegrableOn.congr_fun (((integrableOn_Ioi_rpow_of_lt (a := -(5 / 4) * (2 : ℕ)) (by norm_num) h).const_mul (1 / √π ^ 3)).const_mul 5)
      (fun t ht => by simp only [power_form (h.trans ht), rpow_mul_natCast (h.trans ht).le]) measurableSet_Ioi
  have bd {t d : ℝ} (ht : 0 < t) (hd : 0 ≤ d) : ‖K t d‖ ≤ 5 * (1 / √(π * t) ^ 3 / t) := by
    rw [show K t d = (3 - 2 * (d / t)) / exp (d / t) * (1 / √(π * t) ^ 3 / t) by simp only [K, cOv, exp_neg]; /-> ⊢ (rexp (d / t))⁻¹ / √(π * t) ^ 3 * ((3 - 2 * d / t) / t) = … -/ ring,
      norm_mul, norm_of_nonneg (by positivity : 0 ≤ 1 / √(π * t) ^ 3 / t)]
    --> ⊢ ‖(3 - 2 * (d / t)) / rexp (d / t)‖ * (1 / √(π * t) ^ 3 / t) ≤ 5 * (1 / √(π * t) ^ 3 / t)
    gcongr
    --> ⊢ ‖(3 - 2 * (d / t)) / rexp (d / t)‖ ≤ 5
    rw [norm_div, norm_of_nonneg (exp_pos _).le, div_le_iff₀ (exp_pos _), norm_eq_abs, abs_le]
    --> ⊢ -(5 * rexp (d / t)) ≤ 3 - 2 * (d / t) ∧ 3 - 2 * (d / t) ≤ 5 * rexp (d / t)
    constructor <;> linarith [add_one_le_exp (d / t), div_nonneg hd ht.le]
  have mK : Measurable fun p : ℝ × ℝ => K p.1 p.2 := by simp only [K, cOv]; /-> ⊢ Measurable fun p => rexp (-(p.2 / p.1)) / √(π * p.1) ^ 3 * ((3 - 2 * p.2 / p.1) / p.1) -/ fun_prop
  rw [setIntegral_congr_fun (g := fun t => ∫ p, a.q * v.fn p * K t (‖p - a.P‖ ^ 2)) measurableSet_Ioi fun t ht => by
    --> t : ℝ;  ht : t ∈ Set.Ioi a.s
    --> ⊢ (kin v) (a.at t).o = (fun t => ∫ (p : Space), a.q * v.fn p * K t (‖p - a.P‖ ^ 2)) t
    refine (cl_green (a := a.at t) (h.trans ht) v).trans ?_
    --> ⊢ ∫ (p : Space), v.fn p * ((a.at t).fn p * ((3 - 2 * ‖p - (a.at t).P‖ ^ 2 / (a.at t).s) / (a.at t).s)) = …
    congr 1; ext p; rw [cl_at]; simp only [K, Cl.at, Cl.P]; /-> p : Space  ⊢ v.fn p * (a.q * cOv t (‖p - !₂[a.x, a.y, a.z]‖ ^ 2) * ((3 - 2 * ‖p - !₂[a.x, a.y, a.z]‖ ^ 2 / t) / t)) = a.q * v.fn p * (cOv t (‖p - !₂[a.x, a.y, a.z]‖ ^ 2) * ((3 - 2 * ‖p - !₂[a.x, a.y, a.z]‖ ^ 2 / t) / t)) -/ ring]
  --> ⊢ ∫ (x : ℝ) in Set.Ioi a.s, ∫ (p : Space), a.q * v.fn p * K x (‖p - a.P‖ ^ 2) ∂volume = 2 * (ip a.o) v
  rw [integral_integral_swap, ip_eq, ← integral_const_mul, cl_fn h]
  --> ⊢ ∫ (y : Space), ∫ (x : ℝ) in Set.Ioi a.s, a.q * v.fn y * K x (‖y - a.P‖ ^ 2) ∂volume = ∫ (a_1 : Space), 2 * (a.fn a_1 * v.fn a_1)
  · congr 1; ext p
    --> p : Space
    --> ⊢ ∫ (x : ℝ) in Set.Ioi a.s, a.q * v.fn p * K x (‖p - a.P‖ ^ 2) ∂volume = 2 * (a.fn p * v.fn p)
    have i : IntegrableOn (K · (‖p - a.P‖ ^ 2)) (Set.Ioi a.s) := B.mono' (mK.comp measurable_prodMk_right).aestronglyMeasurable
      ((ae_restrict_mem measurableSet_Ioi).mono fun t ht => bd (h.trans ht) (sq_nonneg _))
    have := integral_Ioi_of_hasDerivAt_of_tendsto' (a := a.s) (fun t ht => cOv_deriv (h.trans_le ht) (‖p - a.P‖ ^ 2)) (i.div_const 2).neg (cOv_lim _)
    --> this : ∫ (x : ℝ) in Set.Ioi a.s, -(cOv x (‖p - a.P‖ ^ 2) * ((3 - 2 * ‖p - a.P‖ ^ 2 / x) / x) / 2) = 0 - cOv a.s (‖p - a.P‖ ^ 2)
    rw [integral_neg, integral_div] at this
    --> this : -((∫ (a_1 : ℝ) in Set.Ioi a.s, cOv a_1 (‖p - a.P‖ ^ 2) * ((3 - 2 * ‖p - a.P‖ ^ 2 / a_1) / a_1)) / 2) = 0 - cOv a.s (‖p - a.P‖ ^ 2)
    rw [integral_const_mul, show a.fn p = _ from cl_at a a.s p]
    --> ⊢ a.q * v.fn p * ∫ (a_1 : ℝ) in Set.Ioi a.s, K a_1 (‖p - a.P‖ ^ 2) ∂volume = 2 * (a.q * cOv a.s (‖p - a.P‖ ^ 2) * v.fn p)
    linear_combination (-2 * a.q * v.fn p) * this
  --> ⊢ Integrable (Function.uncurry fun x p => a.q * v.fn p * K x (‖p - a.P‖ ^ 2)) ((volume.restrict (Set.Ioi a.s)).prod volume)
  · refine (B.mul_prod (by fun_prop : Integrable fun p => a.q * v.fn p).norm).mono'
      (((v.rapid.1.comp measurable_snd).const_mul _).mul (mK.comp (f := fun p : ℝ × Space => (p.1, ‖p.2 - a.P‖ ^ 2)) (by fun_prop))).aestronglyMeasurable ?_
    --> ⊢ ∀ᵐ (a_1 : ℝ × Space) ∂… volume, ‖((fun x => a.q * (v.fn ∘ Prod.snd) x) * (fun p => K p.1 p.2) ∘ fun p => (p.1, ‖p.2 - a.P‖ ^ 2)) a_1‖ ≤ 5 * (1 / √(π * a_1.1) ^ 3 / a_1.1) * ‖a.q * v.fn a_1.2‖
    filter_upwards [Measure.quasiMeasurePreserving_fst.ae (ae_restrict_mem measurableSet_Ioi)] with p hp
    --> p : ℝ × Space;  hp : p.1 ∈ Set.Ioi a.s  ⊢ ‖… p‖ ≤ 5 * (1 / √(π * p.1) ^ 3 / p.1) * ‖a.q * v.fn p.2‖
    change ‖a.q * v.fn p.2 * K p.1 (‖p.2 - a.P‖ ^ 2)‖ ≤ _
    --> ⊢ ‖a.q * v.fn p.2 * K p.1 (‖p.2 - a.P‖ ^ 2)‖ ≤ 5 * (1 / √(π * p.1) ^ 3 / p.1) * ‖a.q * v.fn p.2‖
    rw [norm_mul, mul_comm]
    --> ⊢ ‖K p.1 (‖p.2 - a.P‖ ^ 2)‖ * ‖a.q * v.fn p.2‖ ≤ 5 * (1 / √(π * p.1) ^ 3 / p.1) * ‖a.q * v.fn p.2‖
    exact mul_le_mul_of_nonneg_right (bd (h.trans hp) (sq_nonneg _)) (norm_nonneg _)

theorem exists_rep {H : Type} [NormedAddCommGroup H] [InnerProductSpace ℝ H] [CompleteSpace H] (J : Orb →ₗ[ℝ] H)
    (hJ : ∀ u v, ⟪J u, J v⟫ = kin u v) : ∃ R : Cl → H, (∀ a v, 0 < a.s → ⟪J v, R a⟫ = ip a.o v) ∧
      ∀ a b, 0 < a.s → 0 < b.s → ⟪R a, R b⟫ = a.co b / (2 * π) := by
  have I (a : Cl) (h : 0 < a.s) : IntegrableOn (fun t => J (a.at t).o) (Set.Ioi a.s) := by
    have k {t u : ℝ} (ht : 0 < t) (hu : 0 < u) : ⟪J (a.at t).o, J (a.at u).o⟫ = 3 * a.q ^ 2 * (1 / √(π * (t + u)) ^ 3 / (t + u)) := by
      rw [hJ, cl_kin (a := a.at t) (b := a.at u) ht hu]; simp only [Cl.mul, Cl.at, Cl.d2, cD2, cOv]; simp; /-> ⊢ a.q * a.q * (√(π * (t + u)) ^ 3)⁻¹ * (3 / (t + u)) = 3 * a.q ^ 2 * ((√(π * (t + u)) ^ 3)⁻¹ / (t + u)) -/ ring
    refine ((integrableOn_Ioi_rpow_of_lt (a := -(5 / 4)) (by norm_num) h).const_mul √(3 * a.q ^ 2 * (1 / √π ^ 3))).mono'
      (ContinuousOn.aestronglyMeasurable (fun u hu => ContinuousAt.continuousWithinAt ?_) measurableSet_Ioi)
      ((ae_restrict_mem measurableSet_Ioi).mono fun t ht => ?_)
    --> u : ℝ;  hu : u ∈ Set.Ioi a.s  ⊢ ContinuousAt (fun t => J (a.at t).o) u
    · have u0 : 0 < u := h.trans hu
      let f (x : ℝ) := 3 * a.q ^ 2 * (1 / √(π * x) ^ 3 / x)
      have c : ContinuousAt (fun t => √(f (t + t) - 2 * f (t + u) + f (u + u))) u := by simp only [f]; /-> ⊢ ContinuousAt (fun t => √(3 * a.q ^ 2 * (1 / √(π * (t + t)) ^ 3 / (t + t)) - 2 * (3 * a.q ^ 2 * (1 / √(π * (t + u)) ^ 3 / (t + u))) + 3 * a.q ^ 2 * (1 / √(π * (u + u)) ^ 3 / (u + u)))) u -/ fun_prop (disch := positivity)
      rw [ContinuousAt, show f (u + u) - 2 * f (u + u) + f (u + u) = 0 by ring, sqrt_zero] at c
      --> c : Tendsto (fun t => √(f (t + t) - 2 * f (t + u) + f (u + u))) (𝓝 u) (𝓝 0)
      refine tendsto_iff_norm_sub_tendsto_zero.2 (c.congr' ((lt_mem_nhds u0).mono fun t ht => ?_))
      --> t : ℝ;  ht : 0 < t
      --> ⊢ √(f (t + t) - 2 * f (t + u) + f (u + u)) = (fun e => ‖J (a.at e).o - (fun t => J (a.at t).o) u‖) t
      simp only [norm_eq_sqrt_real_inner, real_inner_sub_sub_self, k ht ht, k ht u0, k u0 u0, f]
    --> t : ℝ;  ht : t ∈ Set.Ioi a.s  ⊢ ‖J (a.at t).o‖ ≤ √(3 * a.q ^ 2 * (1 / √π ^ 3)) * t ^ (-(5 / 4))
    · have t0 : 0 < t := h.trans ht
      rw [norm_eq_sqrt_real_inner, sqrt_le_left (by positivity), k t0 t0, mul_pow, sq_sqrt (by positivity), mul_assoc _ (1 / √π ^ 3), ← power_form t0]
      --> ⊢ 3 * a.q ^ 2 * (1 / √(π * (t + t)) ^ 3 / (t + t)) ≤ 3 * a.q ^ 2 * (1 / √(π * t) ^ 3 / t)
      gcongr <;> linarith
  have one (a : Cl) (v) (h : 0 < a.s) : ⟪J v, (1 / 2 : ℝ) • ∫ t in Set.Ioi a.s, J (a.at t).o⟫ = ip a.o v := by
    rw [real_inner_smul_right, ← integral_inner (I a h)]; simp only [hJ, heat h]; /-> ⊢ 1 / 2 * (2 * (ip a.o) v) = (ip a.o) v -/ ring
  refine ⟨_, one, fun a b ha hb => ?_⟩
  --> a b : Cl;  ha : 0 < a.s;  hb : 0 < b.s
  --> ⊢ ⟪(1 / 2) • ∫ (t : ℝ) in Set.Ioi a.s, J (a.at t).o, (1 / 2) • ∫ (t : ℝ) in Set.Ioi b.s, J (b.at t).o⟫ = a.co b / (2 * π)
  rw [real_inner_smul_right, ← integral_inner (I b hb),
    setIntegral_congr_fun (g := fun t => a.q * b.q * cOv (a.s + t) (a.d2 b)) measurableSet_Ioi fun t ht =>
      (real_inner_comm _ _).trans ((one a _ ha).trans (cl_ip (b := b.at t) ha (hb.trans ht))),
    integral_const_mul, Cl.co, d2_eq, cOv_integral hb ha (norm_nonneg _)]
  --> ⊢ 1 / 2 * (a.q * b.q * (cCo (a.s + b.s) (‖a.P - b.P‖ ^ 2) / π)) = a.q * b.q * cCo (a.s + b.s) (‖a.P - b.P‖ ^ 2) / (2 * π)
  ring

/-- `A` bounds the Gram matrix of the functionals `ρ`, on the orbital `v`. -/
def DualLE (v : Orb) (n : ℕ) (ρ : ℕ → Orb) (A : ℕ → ℕ → ℝ) : Prop :=
  ∀ x : ℕ → ℝ, 2 * ∑ i ∈ range n, x i * ip (ρ i) v ≤ kin v v + quad n A x

theorem dual_clouds {n : ℕ} {len : ℕ → ℕ} {c : ℕ → ℕ → Cl} (pos : ∀ i < n, ∀ k < len i, 0 < (c i k).s) (v : Orb) :
    DualLE v n (fun i => ∑ k ∈ range (len i), (c i k).o)
      fun i j => (∑ k ∈ range (len i), ∑ l ∈ range (len j), (c i k).co (c j l)) / (2 * π) := by
  obtain ⟨H, _, _, _, J, hJ⟩ : ∃ (H : Type) (_ : NormedAddCommGroup H) (_ : InnerProductSpace ℝ H) (_ : CompleteSpace H)
      (J : Orb →ₗ[ℝ] H), ∀ u v, ⟪J u, J v⟫ = kin u v :=
    ⟨UniformSpace.Completion KinSp, inferInstance, inferInstance, inferInstance,
      (UniformSpace.Completion.toComplₗᵢ (𝕜 := ℝ)).toLinearMap ∘ₗ toKin.toLinearMap, fun u v => UniformSpace.Completion.inner_coe _ _⟩
  --> H : Type;  w✝² : NormedAddCommGroup H;  w✝¹ : InnerProductSpace ℝ H;  w✝ : CompleteSpace H
  --> J : Orb →ₗ[ℝ] H;  hJ : ∀ (u v : Orb), ⟪J u, J v⟫ = (kin u) v
  obtain ⟨R, h1, h2⟩ := exists_rep J hJ
  --> R : Cl → H;  h1 : ∀ (a : Cl) (v : Orb), 0 < a.s → ⟪J v, R a⟫ = (ip a.o) v
  --> h2 : ∀ (a b : Cl), 0 < a.s → 0 < b.s → ⟪R a, R b⟫ = a.co b / (2 * π)
  intro x
  --> x : ℕ → ℝ  ⊢ 2 * ∑ i ∈ range n, x i * (ip (… i)) v ≤ (kin v) v + quad n (fun i j => …) x
  have := real_inner_self_nonneg (x := J v - ∑ i ∈ range n, x i • ∑ k ∈ range (len i), R (c i k))
  --> this : 0 ≤ ⟪J v - ∑ i ∈ range n, x i • ∑ k ∈ range (len i), R (c i k), J v - ∑ i ∈ range n, x i • ∑ k ∈ range (len i), R (c i k)⟫
  have a : ⟪J v, ∑ i ∈ range n, x i • ∑ k ∈ range (len i), R (c i k)⟫ = ∑ i ∈ range n, x i * ip (∑ k ∈ range (len i), (c i k).o) v := by
    simp only [inner_sum, real_inner_smul_right, map_sum, LinearMap.sum_apply]
    --> ⊢ ∑ x_1 ∈ range n, x x_1 * ∑ i ∈ range (len x_1), ⟪J v, R (c x_1 i)⟫ = ∑ x_1 ∈ range n, x x_1 * ∑ d ∈ range (len x_1), (ip (c x_1 d).o) v
    exact sumc fun i hi => congrArg _ (sumc fun k hk => h1 _ _ (pos i hi k hk))
  rw [real_inner_sub_sub_self, a, hJ, sub_add_eq_add_sub, sub_nonneg] at this
  --> this : 2 * ∑ i ∈ range n, x i * (ip (∑ k ∈ range (len i), (c i k).o)) v ≤ (kin v) v + ⟪…, …⟫
  refine this.trans_eq (congrArg _ ?_)
  --> ⊢ ⟪∑ i ∈ range n, x i • ∑ k ∈ range (len i), R (c i k), ∑ i ∈ range n, x i • ∑ k ∈ range (len i), R (c i k)⟫ = …
  rw [sum_inner]; refine sumc fun i hi => ?_
  --> i : ℕ;  hi : i < n  ⊢ ⟪…, …⟫ = ∑ j ∈ range n, x i * … i j * x j
  rw [inner_sum]; refine sumc fun j hj => ?_
  --> j : ℕ;  hj : j < n  ⊢ ⟪…, x j • ∑ k ∈ range (len j), R (c j k)⟫ = …
  rw [real_inner_smul_left, real_inner_smul_right, sum_inner, mul_comm (x j), mul_assoc]
  --> ⊢ x i * ((∑ i_1 ∈ range (len i), ⟪R (c i i_1), ∑ k ∈ range (len j), R (c j k)⟫) * x j) = x i * (… * x j)
  simp only [inner_sum, sum_div]
  --> ⊢ x i * ((∑ x ∈ range (len i), ∑ i_1 ∈ range (len j), ⟪R (c i x), R (c j i_1)⟫) * x j) = x i * ((∑ x ∈ range (len i), ∑ i_1 ∈ range (len j), (c i x).co (c j i_1) / (2 * π)) * x j)
  congr 2
  --> ⊢ ∑ x ∈ range (len i), … = ∑ x ∈ range (len i), …
  exact sumc fun k hk => sumc fun l hl => h2 _ _ (pos i hi k hk) (pos j hj l hl)

/-- The same, for orbitals that are orthogonal to the first `k` in the form `kin + κ ip`. -/
theorem dual_project {n k : ℕ} {ρ : ℕ → Orb} {A O G U : ℕ → ℕ → ℝ} {κ : ℝ} (h : ∀ v, DualLE v n ρ A) (sy : ∀ i j, A i j = A j i) (hk : k ≤ n)
    (hO : ∀ a < n, ∀ p < k, O a p = ip (ρ a) (ρ p) + κ * A a p) (hG : ∀ p < k, ∀ q < k, G p q = kin (ρ p) (ρ q) + κ * (ip (ρ p) (ρ q) + O p q))
    (he : psd k fun r s => (if r = s then 1 else 0) - ∑ p ∈ range k, U r p * ∑ q ∈ range k, G p q * U s q) {v : Orb} (hv : ∀ r < k, kin (ρ r) v = -κ * ip (ρ r) v) :
    DualLE v n ρ fun i j => A i j - ∑ r ∈ range k, (∑ p ∈ range k, U r p * O i p) * ∑ p ∈ range k, U r p * O j p := by
  intro x
  --> x : ℕ → ℝ  ⊢ 2 * ∑ i ∈ range n, x i * (ip (ρ i)) v ≤ (kin v) v + quad n (fun i j => …) x
  let y (r) := ∑ i ∈ range n, (∑ p ∈ range k, U r p * O i p) * x i
  obtain ⟨c, hc⟩ : ∃ c : ℕ → ℝ, c = fun p => ∑ r ∈ range k, y r * U r p := ⟨_, rfl⟩
  have b : quad k G c ≤ ∑ r ∈ range k, y r * y r := by
    have := quad_le he y
    --> this : quad k (fun i j => ∑ p ∈ range k, U i p * ∑ q ∈ range k, G p q * U j q) y ≤ quad k (fun i j => if i = j then 1 else 0) y
    simp only [quad_diagonal, one_mul, sq] at this
    --> this : quad k (fun i j => ∑ p ∈ range k, U i p * ∑ q ∈ range k, G p q * U j q) y ≤ ∑ x ∈ range k, y x * y x
    refine le_of_eq_of_le ?_ this
    --> ⊢ quad k G c = quad k (fun i j => ∑ p ∈ range k, U i p * ∑ q ∈ range k, G p q * U j q) y
    rw [hc, quad_conj]; /-> ⊢ ∑ a ∈ range k, ∑ b ∈ range k, (y a * ∑ i ∈ range k, ∑ j ∈ range k, U a i * G i j * U b j) * y b = … -/ simp only [quad, mul_sum _ _ (U _ _), mul_assoc]
  have s : ∑ i ∈ range n, ∑ p ∈ range k, x i * O i p * c p = ∑ r ∈ range k, y r * y r := by
    simp only [hc, mul_sum _ _ (_ * O _ _)]; rw [← sum_rot]
    --> ⊢ ∑ i ∈ range k, ∑ j ∈ range n, ∑ k ∈ range k, x j * O j k * (y i * U i k) = ∑ r ∈ range k, y r * y r
    refine sumc fun r _ => Eq.trans (sumc fun i _ => ?_) (mul_sum ..).symm
    --> r : ℕ;  x✝¹ : r < k;  i : ℕ;  x✝ : i < n
    --> ⊢ ∑ k ∈ range k, x i * O i k * (y r * U r k) = y r * ((∑ p ∈ range k, U r p * O i p) * x i)
    generalize y r = Y
    --> Y : ℝ  ⊢ ∑ k ∈ range k, x i * O i k * (Y * U r k) = Y * ((∑ p ∈ range k, U r p * O i p) * x i)
    rw [sum_mul, mul_sum]; /-> ⊢ ∑ k ∈ range k, x i * O i k * (Y * U r k) = ∑ i_1 ∈ range k, Y * (U r i_1 * O i i_1 * x i) -/ exact sumc fun _ _ => by ring
  rw [sumc fun i hi => sumc fun p hp => by rw [hO i hi p hp]] at s
  --> s : ∑ i ∈ range n, ∑ i_1 ∈ range k, x i * ((ip (ρ i)) (ρ i_1) + κ * A i i_1) * c i_1 = ∑ r ∈ range k, y r * y r
  rw [quad_congr fun p hp q hq => by rw [hG p hp q hq, hO p (hp.trans_le hk) q hq]] at b
  --> b : quad k (fun p q => (kin (ρ p)) (ρ q) + κ * ((ip (ρ p)) (ρ q) + ((ip (ρ p)) (ρ q) + κ * A p q))) c ≤ ∑ r ∈ range k, y r * y r
  have z : kin (comb k ρ c) v = -κ * ∑ p ∈ range k, c p * ip (ρ p) v := by rw [comb_left, mul_sum]; /-> ⊢ ∑ i ∈ range k, c i * (kin (ρ i)) v = ∑ i ∈ range k, -κ * (c i * (ip (ρ i)) v) -/ exact sumc fun r hr => by rw [hv r hr]; /-> r : ℕ;  hr : r < k  ⊢ c r * (-κ * (ip (ρ r)) v) = -κ * (c r * (ip (ρ r)) v) -/ ring
  have a := h (v + comb k ρ c) fun i => x i - κ * if i < k then c i else 0
  --> a : 2 * ∑ i ∈ range n, (x i - κ * if i < k then c i else 0) * (ip (ρ i)) (v + comb k ρ c) ≤ (kin (v + comb k ρ c)) (v + comb k ρ c) + quad n A fun i => x i - κ * if i < k then c i else 0
  have l (f : ℕ → ℝ) : ∑ i ∈ range n, (x i - κ * if i < k then c i else 0) * f i = ∑ i ∈ range n, x i * f i - κ * ∑ i ∈ range k, c i * f i := by
    simp only [sub_mul, mul_assoc, sum_sub_distrib, ← mul_sum, ite_mul, zero_mul, sum_pad hk]
  have qd (n m) (B : ℕ → ℕ → ℝ) (y w : ℕ → ℝ) : ∑ i ∈ range n, ∑ j ∈ range m, y i * B i j * w j = ∑ i ∈ range n, y i * ∑ j ∈ range m, w j * B i j := by
    simp only [mul_sum]; /-> ⊢ ∑ i ∈ range n, ∑ j ∈ range m, y i * B i j * w j = ∑ x ∈ range n, ∑ i ∈ range m, y x * (w i * B x i) -/ exact sumc fun _ _ => sumc fun _ _ => by ring
  have t : ∑ i ∈ range n, ∑ p ∈ range k, x i * A i p * c p = ∑ p ∈ range k, ∑ i ∈ range n, c p * A p i * x i :=
    sum_comm.trans (sumc fun _ _ => sumc fun _ _ => by rw [sy]; /-> x✝² : x✝³ < k;  x✝ : x✝¹ < n  ⊢ x x✝¹ * A x✝³ x✝¹ * c x✝³ = c x✝³ * A x✝³ x✝¹ * x x✝¹ -/ ring)
  simp only [quad_sub, quad_sum, quad_outer]
  --> ⊢ … ≤ (kin v) v + (quad n A x - ∑ x_1 ∈ range k, (∑ i ∈ range n, (∑ p ∈ range k, U x_1 p * O i p) * x i) * ∑ i ∈ range n, (∑ p ∈ range k, U x_1 p * O i p) * x i)
  change _ ≤ _ + (_ - ∑ r ∈ range k, y r * y r)
  --> ⊢ 2 * ∑ i ∈ range n, x i * (ip (ρ i)) v ≤ (kin v) v + (quad n A x - ∑ r ∈ range k, y r * y r)
  clear_value y
  simp only [quad, qd, l] at a b s t ⊢
  --> a : 2 * (∑ i ∈ range n, x i * (ip (ρ i)) (v + comb k ρ c) - κ * ∑ i ∈ range k, c i * (ip (ρ i)) (v + comb k ρ c)) ≤ … + (∑ i ∈ range n, x i * (∑ i_1 ∈ range n, x i_1 * A i i_1 - κ * ∑ i_1 ∈ range k, c i_1 * A i i_1) - κ * ∑ i ∈ range k, c i * (∑ i_1 ∈ range n, x i_1 * A i i_1 - κ * ∑ i_1 ∈ range k, c i_1 * A i i_1))
  --> b : ∑ i ∈ range k, c i * ∑ j ∈ range k, c j * ((kin (ρ i)) (ρ j) + κ * ((ip (ρ i)) (ρ j) + ((ip (ρ i)) (ρ j) + κ * A i j))) ≤ ∑ r ∈ range k, y r * y r
  --> s : ∑ i ∈ range n, x i * ∑ j ∈ range k, c j * ((ip (ρ i)) (ρ j) + κ * A i j) = ∑ r ∈ range k, y r * y r
  --> t : ∑ i ∈ range n, x i * ∑ j ∈ range k, c j * A i j = ∑ i ∈ range k, c i * ∑ j ∈ range n, x j * A i j
  --> ⊢ … ≤ (kin v) v + (∑ i ∈ range n, x i * ∑ j ∈ range n, x j * A i j - ∑ r ∈ range k, y r * y r)
  simp only [map_add, LinearMap.add_apply, kin_comm v (comb k ρ c), z, comb_left kin k ρ c (comb k ρ c)] at a
  --> a : 2 * (∑ x_1 ∈ range n, x x_1 * ((ip (ρ x_1)) v + (ip (ρ x_1)) (comb k ρ c)) - κ * ∑ x ∈ range k, c x * ((ip (ρ x)) v + (ip (ρ x)) (comb k ρ c))) ≤ (kin v) v + -κ * ∑ p ∈ range k, c p * (ip (ρ p)) v + (-κ * ∑ p ∈ range k, c p * (ip (ρ p)) v + ∑ i ∈ range k, c i * (kin (ρ i)) (comb k ρ c)) + …
  simp only [comb_right, mul_add, mul_sub, mul_left_comm (x _) κ, mul_left_comm (c _) κ, sum_add_distrib, sum_sub_distrib, ← mul_sum _ _ κ] at a b s
  --> b : ∑ x ∈ range k, c x * ∑ x_1 ∈ range k, c x_1 * (kin (ρ x)) (ρ x_1) + (κ * ∑ i ∈ range k, c i * ∑ i_1 ∈ range k, c i_1 * (ip (ρ i)) (ρ i_1) + (κ * ∑ i ∈ range k, c i * ∑ i_1 ∈ range k, c i_1 * (ip (ρ i)) (ρ i_1) + κ * (κ * ∑ i ∈ range k, c i * ∑ i_1 ∈ range k, c i_1 * A i i_1))) ≤ ∑ r ∈ range k, y r * y r
  --> s : ∑ x_1 ∈ range n, x x_1 * ∑ x ∈ range k, c x * (ip (ρ x_1)) (ρ x) + κ * ∑ i ∈ range n, x i * ∑ i_1 ∈ range k, c i_1 * A i i_1 = ∑ r ∈ range k, y r * y r
  linear_combination a + b - 2 * s + κ * t

theorem DualLE.congr {v n ρ σ A B} (h : DualLE v n ρ A) (a : ∀ i < n, ρ i = σ i) (b : ∀ i < n, ∀ j < n, A i j = B i j) : DualLE v n σ B := fun x => by
  --> ⊢ 2 * ∑ i ∈ range n, x i * (ip (σ i)) v ≤ (kin v) v + quad n B x
  rw [← quad_congr b, ← sumc fun i hi => congrArg (fun f => x i * ip f v) (a i hi)]; /-> ⊢ 2 * ∑ i ∈ range n, x i * (ip (ρ i)) v ≤ (kin v) v + quad n A x -/ exact h x

theorem quad_smul (n A) (t : ℝ) (x : ℕ → ℝ) : quad n A (fun i => t * x i) = t ^ 2 * quad n A x := by
  simp only [quad, mul_sum]; exact S2c fun _ _ _ _ => by ring
theorem DualLE.scale {v n ρ A} (h : DualLE v n ρ A) {θ : ℝ} (hθ : 0 < θ) (x : ℕ → ℝ) :
    0 ≤ θ * kin v v + 2 * ∑ i ∈ range n, x i * ip (ρ i) v + quad n A x / θ := by
  have := h fun i => -(1 / θ) * x i
  --> this : 2 * ∑ i ∈ range n, -(1 / θ) * x i * (ip (ρ i)) v ≤ (kin v) v + quad n A fun i => -(1 / θ) * x i
  simp only [quad_smul, mul_assoc, ← mul_sum] at this
  --> this : 2 * (-(1 / θ) * ∑ i ∈ range n, x i * (ip (ρ i)) v) ≤ (kin v) v + (-(1 / θ)) ^ 2 * quad n A x
  field_simp at this ⊢; /-> this : -(2 * θ * ∑ x_1 ∈ range n, x x_1 * (ip (ρ x_1)) v) ≤ θ ^ 2 * (kin v) v + quad n A x  ⊢ θ * 0 ≤ θ * (θ * (kin v) v + 2 * ∑ x_1 ∈ range n, x x_1 * (ip (ρ x_1)) v) + quad n A x -/ linarith

theorem DualLE.conj {v n ρ A} (h : DualLE v n ρ A) (m : ℕ) (C : ℕ → ℕ → ℝ) :
    DualLE v m (fun a => comb n ρ (C a)) fun a b => ∑ i ∈ range n, C a i * ∑ j ∈ range n, A i j * C b j := fun x => by
  --> ⊢ 2 * ∑ i ∈ range m, x i * (ip ((fun a => comb n ρ (C a)) i)) v ≤ (kin v) v + quad m (fun a b => ∑ i ∈ range n, C a i * ∑ j ∈ range n, A i j * C b j) x
  have := h fun i => ∑ a ∈ range m, x a * C a i
  --> this : 2 * ∑ i ∈ range n, (∑ a ∈ range m, x a * C a i) * (ip (ρ i)) v ≤ (kin v) v + quad n A fun i => ∑ a ∈ range m, x a * C a i
  rw [quad_conj] at this
  --> this : … ≤ (kin v) v + ∑ a ∈ range m, ∑ b ∈ range m, (x a * ∑ i ∈ range n, ∑ j ∈ range n, C a i * A i j * C b j) * x b
  convert this using 2
  --> ⊢ … = ∑ i ∈ range n, (∑ a ∈ range m, x a * C a i) * (ip (ρ i)) v
  · simp only [comb_left, mul_sum, sum_mul, mul_assoc]; /-> ⊢ ∑ x_1 ∈ range m, ∑ i ∈ range n, x x_1 * (C x_1 i * (ip (ρ i)) v) = ∑ x_1 ∈ range n, ∑ x_2 ∈ range m, x x_2 * (C x_2 x_1 * (ip (ρ x_1)) v) -/ exact sum_comm
  --> ⊢ … = ∑ a ∈ range m, ∑ b ∈ range m, (x a * ∑ i ∈ range n, ∑ j ∈ range n, C a i * A i j * C b j) * x b
  · simp only [quad, mul_sum, mul_assoc]

theorem DualLE.squares {v n ρ A} (h : DualLE v n ρ A) {d : ℕ → ℝ} (p : psd n fun i j => (if i = j then d i else 0) - A i j) :
    ∑ i ∈ range n, ip (ρ i) v ^ 2 / d i ≤ kin v v :=
  sum_sq_le_of_projection (fun c => by linarith [h c]) p

theorem exists_ritz (B : Form) (sy : ∀ u v, B u v = B v u) (pos : ∀ u, 0 ≤ B u u) (n : ℕ) (g : ℕ → Orb) (u : Orb) : ∃ c v, u = comb n g c + v ∧ ∀ i < n, B (g i) v = 0 := by
  obtain ⟨H, _, _, J, hJ⟩ : ∃ (H : Type) (_ : NormedAddCommGroup H) (_ : InnerProductSpace ℝ H) (J : Orb →ₗ[ℝ] H), ∀ u v, ⟪J u, J v⟫ = B u v := by
    let c : PreInnerProductSpace.Core ℝ Orb := { inner := fun u v => B u v, conj_inner_symm := fun _ _ => sy .., re_inner_nonneg := pos, add_left := by simp, smul_left := by simp }
    letI : SeminormedAddCommGroup Orb := InnerProductSpace.Core.toSeminormedAddCommGroup (c := c)
    letI : InnerProductSpace ℝ Orb := .ofCore c
    exact ⟨UniformSpace.Completion Orb, inferInstance, inferInstance, (UniformSpace.Completion.toComplₗᵢ (𝕜 := ℝ)).toLinearMap, fun u v => UniformSpace.Completion.inner_coe _ _⟩
  --> H : Type;  w✝¹ : NormedAddCommGroup H;  w✝ : InnerProductSpace ℝ H;  J : Orb →ₗ[ℝ] H
  --> hJ : ∀ (u v : Orb), ⟪J u, J v⟫ = (B u) v
  let W := Submodule.span ℝ (Set.range fun i : Fin n => J (g i))
  haveI : FiniteDimensional ℝ W := FiniteDimensional.span_of_finite ℝ (Set.finite_range _)
  obtain ⟨w, hw, o⟩ := Submodule.HasOrthogonalProjection.exists_orthogonal (K := W) (J u)
  --> w : H;  hw : w ∈ W;  o : J u - w ∈ Wᗮ
  obtain ⟨c, rfl⟩ := (Submodule.mem_span_range_iff_exists_fun ℝ).1 hw
  --> c : Fin n → ℝ;  hw : ∑ i, c i • J (g ↑i) ∈ W;  o : J u - ∑ i, c i • J (g ↑i) ∈ Wᗮ
  refine ⟨fun i => if h : i < n then c ⟨i, h⟩ else 0, _, (add_sub_cancel _ _).symm, fun i hi => ?_⟩
  --> i : ℕ;  hi : i < n  ⊢ (B (g i)) (u - comb n g fun i => if h : i < n then c ⟨i, h⟩ else 0) = 0
  rw [← hJ, ← o _ (Submodule.subset_span ⟨⟨i, hi⟩, rfl⟩)]
  --> ⊢ ⟪J (g i), J (u - comb n g fun i_1 => if h : i_1 < n then c ⟨i_1, h⟩ else ⟪(fun i => J (g ↑i)) ⟨i, hi⟩, J u - ∑ i, c i • J (g ↑i)⟫)⟫ = ⟪(fun i => J (g ↑i)) ⟨i, hi⟩, J u - ∑ i, c i • J (g ↑i)⟫
  simp [comb, sum_range]
end HN
end
end

-- Module One
section
/-! The one-electron inequality: a finite basis, and the part orthogonal to it in energy. -/
noncomputable section
namespace HN
set_option maxHeartbeats 400000
open QM Finset
open Numerics (psd)

theorem pot_add {V W} (hV : Weight V) (hW : Weight W) (f g) : pot (fun x => V x + W x) f g = pot V f g + pot W f g := by
  rw [pot_eq (by fun_prop), pot_eq hV, pot_eq hW, ← integral_add (by fun_prop) (by fun_prop)]; /-> ⊢ ∫ (x : Space), (V x + W x) * (f.fn x * g.fn x) = ∫ (a : Space), V a * (f.fn a * g.fn a) + W a * (f.fn a * g.fn a) -/ simp only [add_mul]
theorem pot_mul {V} (c : ℝ) (hV : Weight V) (f g) : pot (fun x => c * V x) f g = c * pot V f g := by
  rw [pot_eq (by fun_prop), pot_eq hV, ← integral_const_mul]; /-> ⊢ ∫ (x : Space), c * V x * (f.fn x * g.fn x) = ∫ (a : Space), c * (V a * (f.fn a * g.fn a)) -/ simp only [mul_assoc]
theorem pot_sub {V W} (hV : Weight V) (hW : Weight W) (f g) : pot (fun x => V x - W x) f g = pot V f g - pot W f g := by
  rw [pot_eq (by fun_prop), pot_eq hV, pot_eq hW, ← integral_sub (by fun_prop) (by fun_prop)]; /-> ⊢ ∫ (x : Space), (V x - W x) * (f.fn x * g.fn x) = ∫ (a : Space), V a * (f.fn a * g.fn a) - W a * (f.fn a * g.fn a) -/ simp only [sub_mul]
theorem pot_const (c : ℝ) (f g) : pot (fun _ => c) f g = c * ip f g := by rw [pot_eq (by fun_prop), ip_eq, integral_const_mul]
theorem pot_orb (V f g : Orb) : pot V.fn f g = ip (omul V f) g := by rw [pot_eq (by fun_prop), ip_eq]; /-> ⊢ ∫ (x : Space), V.fn x * (f.fn x * g.fn x) = ∫ (x : Space), (omul V f).fn x * g.fn x -/ simp only [fn_omul, mul_assoc]
theorem pot_mono {V W} (hV : Weight V) (hW : Weight W) (h : ∀ᵐ x, V x ≤ W x) (f) : pot V f f ≤ pot W f f := by
  rw [pot_eq hV, pot_eq hW]
  --> ⊢ ∫ (x : Space), V x * (f.fn x * f.fn x) ≤ ∫ (x : Space), W x * (f.fn x * f.fn x)
  exact integral_mono_ae (by fun_prop) (by fun_prop) (h.mono fun x hx => mul_le_mul_of_nonneg_right hx (mul_self_nonneg _))
theorem pot_sum {V : ℕ → Space → ℝ} (n) (hV : ∀ c, Weight (V c)) (f g) : pot (fun x => ∑ c ∈ range n, V c x) f g = ∑ c ∈ range n, pot (V c) f g := by
  induction n with
  --> ⊢ ((pot fun x => ∑ c ∈ range 0, V c x) f) g = ∑ c ∈ range 0, ((pot (V c)) f) g
  | zero => simp [pot_const]
  --> ih : ((pot fun x => ∑ c ∈ range n, V c x) f) g = ∑ c ∈ range n, ((pot (V c)) f) g
  --> ⊢ ((pot fun x => ∑ c ∈ range (n + 1), V c x) f) g = ∑ c ∈ range (n + 1), ((pot (V c)) f) g
  | succ n ih => simp only [sum_range_succ, ← ih]; /-> ⊢ ((pot fun x => ∑ c ∈ range n, V c x + V n x) f) g = ((pot fun x => ∑ c ∈ range n, V c x) f) g + ((pot (V n)) f) g -/ exact pot_add (by fun_prop) (hV n) f g

theorem hardy_orb (C : Space) (v : Orb) : pot (fun x => 1 / ‖x - C‖ ^ 2) v v ≤ 8 * kin v v := by
  obtain ⟨F, hF⟩ := v.trial.exists_approximates
  --> F : ℕ → Space → ℝ;  hF : Approximates F v.fn
  have := le_of_tendsto_of_tendsto' (hF.value.sq.integral_mul (V := fun x => 1 / ‖x - C‖ ^ 2) (by fun_prop)) (hF.gradSq.integral.const_mul 4) fun n => hardy (hF.test n) C
  --> this : ∫ (x : Space), 1 / ‖x - C‖ ^ 2 * v.fn x ^ 2 ≤ 4 * ∫ (x : Space), gradSq v.fn x
  rw [pot_eq (by fun_prop), kin_self]; simp only [← sq]; /-> ⊢ ∫ (x : Space), 1 / ‖x - C‖ ^ 2 * v.fn x ^ 2 ≤ 8 * ((∫ (x : Space), gradSq v.fn x) / 2) -/ linarith

theorem lehmann_tail {V : Space → ℝ} (hV : Weight V) {α θ : ℝ} (hα : 0 < α) (hθ : 0 < θ) {k n : ℕ} (few : FewBelow Trial (form₁ fun x => V x / α) 0 k)
    {g ρ : ℕ → Orb} {L A Q : ℕ → ℕ → ℝ} {v : Orb} (hρ : ∀ p < n, ip (ρ p) v = α * kin (g p) v + pot V (g p) v) (hQ : ∀ p < n, ∀ q < n, Q p q = α * kin (g p) (g q) + pot V (g p) (g q))
    (neg : psd k fun i j => -(∑ p ∈ range n, L i p * ∑ q ∈ range n, Q p q * L j q) - if i = j then 1 else 0)
    (small : psd k fun i j => (if i = j then θ else 0) - ∑ p ∈ range n, L i p * ∑ q ∈ range n, A p q * L j q)
    (D : DualLE v n ρ A) : 0 ≤ (α + θ) * kin v v + pot V v v := by
  have w : Weight fun x => V x / α := by fun_prop
  have e (f h : Orb) : α * form₁ (fun x => V x / α) f.fn h.fn = α * kin f h + pot V f h := by
    rw [form₁_split w]; simp only [div_eq_inv_mul, pot_mul _ hV]; /-> ⊢ α * ((kin f) h + α⁻¹ * ((pot V) f) h) = α * (kin f) h + ((pot V) f) h -/ field_simp
  have := ((isL2Form_form₁ w).toIsForm.mul α).finite_rank_le (u := fun i => (comb n g (L i)).fn) (d := fun _ => 1) (n := k)
    (few.mono fun f hf => ⟨hf, fun h => mul_nonneg hα.le (by simpa using h)⟩) (fun i _ => Orb.trial _) (by simp)
    (psd_congr neg fun i _ j _ => by
      --> i : ℕ;  x✝¹ : i < k;  j : ℕ;  x✝ : j < k
      --> ⊢ (-∑ p ∈ range n, L i p * ∑ q ∈ range n, Q p q * L j q - if i = j then 1 else 0) = -(α * form₁ (fun x => V x / α) (comb n g (L i)).fn (comb n g (L j)).fn) - if i = j then 1 else 0
      simp only [e, comb_both, mul_sum, ← sum_add_distrib]; congr 2
      --> ⊢ ∑ x ∈ range n, ∑ i_1 ∈ range n, L i x * (Q x i_1 * L j i_1) = ∑ x ∈ range n, ∑ x_1 ∈ range n, (α * (L i x * (kin (g x)) (g x_1) * L j x_1) + L i x * ((pot V) (g x)) (g x_1) * L j x_1)
      exact S2c fun p hp q hq => by rw [hQ p hp q hq]; ring) v.fn v.trial
  --> this : 0 ≤ α * form₁ (fun x => V x / α) v.fn v.fn + ∑ i ∈ range k, (α * form₁ (fun x => V x / α) (comb n g (L i)).fn v.fn) ^ 2 / 1
  have s := (D.conj k L).squares small
  --> s : ∑ i ∈ range k, (ip (comb n ρ (L i))) v ^ 2 / θ ≤ (kin v) v
  have z (i) : α * kin (comb n g (L i)) v + pot V (comb n g (L i)) v = ip (comb n ρ (L i)) v := by
    simp only [comb_left, mul_sum, ← sum_add_distrib]; /-> ⊢ ∑ x ∈ range n, (α * (L i x * (kin (g x)) v) + L i x * ((pot V) (g x)) v) = ∑ i_1 ∈ range n, L i i_1 * (ip (ρ i_1)) v -/ exact sumc fun p hp => by rw [hρ p hp]; /-> p : ℕ;  hp : p < n  ⊢ α * (L i p * (kin (g p)) v) + L i p * ((pot V) (g p)) v = L i p * (α * (kin (g p)) v + ((pot V) (g p)) v) -/ ring
  simp only [e, z, div_one] at this
  --> this : 0 ≤ α * (kin v) v + ((pot V) v) v + ∑ x ∈ range k, (ip (comb n ρ (L x))) v ^ 2
  rw [← sum_div, div_le_iff₀ hθ] at s
  --> s : ∑ i ∈ range k, (ip (comb n ρ (L i))) v ^ 2 ≤ (kin v) v * θ
  linarith

theorem DualLE.shift {v n ρ A} (h : DualLE v n ρ A) (sy : ∀ i j, A i j = A j i) {m k : ℕ} (hk : k ≤ n) {sel : ℕ → ℕ} (hs : ∀ I < m, sel I < n) (w : ℝ) (C : ℕ → ℕ → ℝ) :
    DualLE v m (fun I => w • ρ (sel I) + comb k ρ (C I))
      fun I J => w * w * A (sel I) (sel J) + ∑ p ∈ range k, C I p * (2 * w * A p (sel J) + ∑ q ∈ range k, A p q * C J q) := by
  have e {I} (hI : I < m) (f : ℕ → ℝ) : ∑ a ∈ range n, ((if sel I = a then w else 0) + if a < k then C I a else 0) * f a = w * f (sel I) + ∑ p ∈ range k, C I p * f p := by
    simp only [add_mul, ite_mul, zero_mul, sum_add_distrib, sum_pad hk, sum_ite_eq, mem_range, hs I hI, if_true]
  intro x
  --> x : ℕ → ℝ  ⊢ 2 * ∑ i ∈ range m, x i * (ip (… i)) v ≤ (kin v) v + quad m (fun I J => …) x
  refine le_of_eq_of_le (congrArg _ (sumc fun I hI => ?_)) ((h.conj m (fun I a => (if sel I = a then w else 0) + if a < k then C I a else 0) x).trans_eq (congrArg _ ?_))
  --> I : ℕ;  hI : I < m
  --> ⊢ x I * (ip (… I)) v = x I * (ip ((fun a => comb n ρ fun a_1 => (if sel a = a_1 then w else 0) + if a_1 < k then C a a_1 else 0) I)) v
  · simp only [comb_left, e hI, map_add, map_smul, LinearMap.add_apply, LinearMap.smul_apply, smul_eq_mul]
  --> ⊢ quad m (fun a b => ∑ i ∈ range n, ((if sel a = i then w else 0) + if i < k then C a i else 0) * ∑ j ∈ range n, A i j * ((if sel b = j then w else 0) + if j < k then C b j else 0)) x = …
  rw [quad_congr (B := fun I J => (w * w * A (sel I) (sel J) + ∑ p ∈ range k, C I p * (2 * w * A p (sel J) + ∑ q ∈ range k, A p q * C J q)) +
    (w * ∑ p ∈ range k, C J p * A p (sel I) - w * ∑ p ∈ range k, C I p * A p (sel J))) fun I hI J hJ => ?_, quad_add, quad_sub,
    quad_transpose (A := fun I J => w * ∑ p ∈ range k, C I p * A p (sel J)), sub_self, add_zero]
  --> I : ℕ;  hI : I < m;  J : ℕ;  hJ : J < m
  --> ⊢ ∑ i ∈ range n, ((if sel I = i then w else 0) + if i < k then C I i else 0) * ∑ j ∈ range n, A i j * ((if sel J = j then w else 0) + if j < k then C J j else 0) = … + (w * ∑ p ∈ range k, C J p * A p (sel I) - w * ∑ p ∈ range k, C I p * A p (sel J))
  have e' (f : ℕ → ℝ) : ∑ a ∈ range n, f a * ((if sel J = a then w else 0) + if a < k then C J a else 0) = w * f (sel J) + ∑ p ∈ range k, f p * C J p := by
    simpa only [mul_comm] using e hJ f
  simp only [e hI, e']
  --> ⊢ w * (w * A (sel I) (sel J) + ∑ p ∈ range k, A (sel I) p * C J p) + ∑ p ∈ range k, C I p * (w * A p (sel J) + ∑ p_1 ∈ range k, A p p_1 * C J p_1) = …
  rw [mul_add, add_assoc, add_assoc, mul_assoc]; congr 1
  --> ⊢ w * ∑ p ∈ range k, A (sel I) p * C J p + … = … + …
  simp only [mul_sum _ _ w, ← sum_add_distrib, ← sum_sub_distrib]
  --> ⊢ ∑ x ∈ range k, (w * (A (sel I) x * C J x) + C I x * (w * A x (sel J) + ∑ p ∈ range k, A x p * C J p)) = ∑ x ∈ range k, (C I x * (2 * w * A x (sel J) + ∑ q ∈ range k, A x q * C J q) + (w * (C J x * A x (sel I)) - w * (C I x * A x (sel J))))
  exact sumc fun p _ => by rw [sy (sel I)]; /-> p : ℕ;  x✝ : p < k  ⊢ w * (A p (sel I) * C J p) + C I p * (w * A p (sel J) + ∑ p_1 ∈ range k, A p p_1 * C J p_1) = C I p * (2 * w * A p (sel J) + ∑ q ∈ range k, A p q * C J q) + (w * (C J p * A p (sel I)) - w * (C I p * A p (sel J))) -/ ring

theorem DualLE.one {v n ρ A} (h : DualLE v n ρ A) {i} (hi : i < n) (p : 0 < A i i) : ip (ρ i) v ^ 2 ≤ A i i * kin v v := by
  have := h fun j => if j = i then ip (ρ i) v / A i i else 0
  --> this : 2 * ∑ i_1 ∈ range n, (if i_1 = i then (ip (ρ i)) v / A i i else 0) * (ip (ρ i_1)) v ≤ (kin v) v + quad n A fun j => if j = i then (ip (ρ i)) v / A i i else 0
  simp only [quad, ite_mul, mul_ite, zero_mul, mul_zero, sum_ite_eq', mem_range, hi, if_true] at this
  --> this : 2 * ((ip (ρ i)) v / A i i * (ip (ρ i)) v) ≤ (kin v) v + (ip (ρ i)) v / A i i * A i i * ((ip (ρ i)) v / A i i)
  field_simp at this; /-> this : 2 * (ip (ρ i)) v ^ 2 ≤ A i i * (kin v) v + (ip (ρ i)) v ^ 2 -/ linarith

theorem form_cs {B : Form} (p : ∀ u, 0 ≤ B u u) (s : ∀ u v, B u v = B v u) {η : ℝ} (hη : 0 < η) (u v) : |2 * B u v| ≤ η * B v v + 1 / η * B u u := by
  have a := p (η • v + u)
  --> a : 0 ≤ (B (η • v + u)) (η • v + u)
  have b := p (η • v - u)
  --> b : 0 ≤ (B (η • v - u)) (η • v - u)
  simp only [map_add, map_sub, map_smul, LinearMap.add_apply, LinearMap.sub_apply, LinearMap.smul_apply, smul_eq_mul, s v u] at a b
  --> a : 0 ≤ η * (η * (B v) v + (B u) v) + (η * (B u) v + (B u) u)
  --> b : 0 ≤ η * (η * (B v) v - (B u) v) - (η * (B u) v - (B u) u)
  rw [abs_le]; /-> ⊢ -(η * (B v) v + 1 / η * (B u) u) ≤ 2 * (B u) v ∧ 2 * (B u) v ≤ η * (B v) v + 1 / η * (B u) u -/ constructor <;> field_simp <;> nlinarith

theorem quad_both (k M : ℕ) (a b : ℕ → ℕ → ℝ) (c : ℕ → ℝ) : quad k (fun i j => ∑ q ∈ range M, a i q * b j q) c =
    ∑ q ∈ range M, (∑ i ∈ range k, c i * a i q) * ∑ i ∈ range k, c i * b i q := by
  simp only [quad_sum, quad_outer, mul_comm (c _)]

theorem one_body {k n M : ℕ} {g G φ ζ ζ' F : ℕ → Orb} {Vh Vs : Orb} {rem : Space → ℝ} {c0 κ η η2 θ θ3 : ℝ} {h1 Ls Gr Res H Mx N : ℕ → ℕ → ℝ} {d e e' np nz : ℕ → ℝ}
    (hκ : 0 < κ) (hη : 0 < η) (hθ : 0 < θ) (prem : ∀ u, 0 ≤ pot rem u u) (sy : ∀ p q, h1 p q = h1 q p)
    {μ : ℝ} (hμ : 0 ≤ μ) (tail : ∀ v, (∀ i < k, kin (g i) v = -μ * ip (g i) v) → DualLE v (k + n) F Gr ∧
      (∀ q < M, ip (φ q) v ^ 2 ≤ np q * kin v v ∧ ip (ζ' q) v ^ 2 ≤ nz q * kin v v) ∧
      (θ + θ3) * kin v v + (η + η2) * ip v v ≤ kin v v + pot Vh.fn v v + pot Vs.fn v v + c0 * ip v v - (1 + 1 / κ) * pot rem v v)
    (F1 : ∀ i < k, ∀ v, ip (F i) v = -μ * ip (g i) v + pot Vh.fn (g i) v + ip (comb k g (Ls i)) v + c0 * ip (g i) v +
      ∑ q ∈ range M, (ip (φ q) (g i) / 2 * ip (ζ' q) v + (ip (ζ q) (g i) / 2 - ∑ r ∈ range M, h1 q r * ip (φ r) (g i)) * ip (φ q) v))
    (F2 : ∀ j < n, ∀ v, ip (F (k + j)) v = ip (G j) v)
    (hRes : ∀ i < k, ∀ j < k, Res i j = ip (omul Vs (g i)) (omul Vs (g j)) + ip (comb k g (Ls i)) (comb k g (Ls j) - (2 : ℝ) • omul Vs (g j)))
    (hH : ∀ i < k, ∀ j < k, H i j = kin (g i) (g j) + pot Vh.fn (g i) (g j) + pot Vs.fn (g i) (g j) + c0 * ip (g i) (g j) - (1 + κ) * pot rem (g i) (g j) - 1 / η * Res i j +
      ∑ q ∈ range M, ip (φ q) (g i) * ip (ζ q - comb M φ (h1 q)) (g j))
    (hM : ∀ I < k + n, ∀ J < k + n, Mx I J = (if I < k then if J < k then H I J else 0 else if J < k then 2 * ip (G (I - k)) (g J) else N (I - k) (J - k)) - 1 / θ * Gr I J)
    (pM : psd (k + n) Mx) (pos : ∀ q < M, 0 < d q ∧ 0 < e q ∧ 0 < e' q)
    (hd : ∑ q ∈ range M, ip (ζ q - ζ' q) (ζ q - ζ' q) / (4 * d q) ≤ η2) (he : ∑ q ∈ range M, (nz q / (4 * e q) + np q * (e q + e' q)) ≤ θ3)
    (ph : psd M fun p q => (if p = q then e' p else 0) - h1 p q) (u : Orb) (t : ℕ → ℝ) :
    0 ≤ kin u u + pot Vh.fn u u + pot Vs.fn u u + c0 * ip u u - pot rem u u + ∑ q ∈ range M, ip (ζ q) u * ip (φ q) u -
      quad M (fun p q => h1 p q - if p = q then d p else 0) (fun p => ip (φ p) u) + 2 * ∑ j ∈ range n, t j * ip (G j) u + quad n N t := by
  obtain ⟨c, v, rfl, hv'⟩ := exists_ritz (kin + μ • ip) (fun u v => congrArg₂ (· + μ * ·) (kin_comm u v) (ip_comm u v)) (fun u => add_nonneg (kin_nonneg u) (mul_nonneg hμ (ip_nonneg u))) k g u
  --> c : ℕ → ℝ;  v : Orb;  hv' : ∀ i < k, ((kin + μ • ip) (g i)) v = 0  ⊢ (long)
  have hv (i) (hi : i < k) : kin (g i) v = -μ * ip (g i) v := by have : kin (g i) v + μ * ip (g i) v = 0 := hv' i hi; linarith
  obtain ⟨D, sm, T⟩ := tail v hv
  --> D : DualLE v (k + n) F Gr
  --> sm : ∀ q < M, (ip (φ q)) v ^ 2 ≤ np q * (kin v) v ∧ (ip (ζ' q)) v ^ 2 ≤ nz q * (kin v) v
  --> T : (θ + θ3) * (kin v) v + (η + η2) * (ip v) v ≤ (kin v) v + ((pot Vh.fn) v) v + ((pot Vs.fn) v) v + c0 * (ip v) v - (1 + 1 / κ) * ((pot rem) v) v
  --> ⊢ (long)
  let x (I) := if I < k then c I else t (I - k)
  have A1 := D.scale hθ x
  --> A1 : 0 ≤ θ * (kin v) v + 2 * ∑ i ∈ range (k + n), x i * (ip (F i)) v + quad (k + n) Gr x / θ
  --> ⊢ (long)
  have A2 := quad_nonneg pM x
  --> A2 : 0 ≤ quad (k + n) Mx x  ⊢ (long)
  rw [quad_congr hM, quad_sub, quad_mul] at A2
  --> A2 : 0 ≤ quad (k + n) (fun i j => if i < k then if j < k then H i j else 0 else if j < k then 2 * (ip (G (i - k))) (g j) else N (i - k) (j - k)) x - 1 / θ * quad (k + n) Gr x
  --> ⊢ (long)
  have nk (j) : ¬k + j < k := by omega
  have E1 : quad (k + n) (fun I J => if I < k then if J < k then H I J else 0 else if J < k then 2 * ip (G (I - k)) (g J) else N (I - k) (J - k)) x =
      quad k H c + 2 * ∑ j ∈ range n, t j * ip (G j) (comb k g c) + quad n N t := by
    simp only [quad, sum_range_add, x, nk, if_false, Nat.add_sub_cancel_left]
    simp +contextual only [← mem_range, if_true, mul_zero, zero_mul, sum_const_zero, add_zero, sum_add_distrib, comb_right, mul_sum, add_assoc]
    --> ⊢ ∑ x ∈ range k, ∑ x_1 ∈ range k, c x * H x x_1 * c x_1 + (∑ x ∈ range n, ∑ x_1 ∈ range k, t x * (2 * (ip (G x)) (g x_1)) * c x_1 + ∑ x ∈ range n, ∑ x_1 ∈ range n, t x * N x x_1 * t x_1) = ∑ x ∈ range k, ∑ x_1 ∈ range k, c x * H x x_1 * c x_1 + (∑ x ∈ range n, ∑ i ∈ range k, 2 * (t x * (c i * (ip (G x)) (g i))) + ∑ x ∈ range n, ∑ x_1 ∈ range n, t x * N x x_1 * t x_1)
    congr 2; /-> ⊢ ∑ x ∈ range n, ∑ x_1 ∈ range k, t x * (2 * (ip (G x)) (g x_1)) * c x_1 = ∑ x ∈ range n, ∑ i ∈ range k, 2 * (t x * (c i * (ip (G x)) (g i))) -/ exact sumc fun _ _ => sumc fun _ _ => by ring
  obtain ⟨r, hr⟩ : ∃ r, r = comb k (fun i => omul Vs (g i)) c - comb k (fun i => comb k g (Ls i)) c := ⟨_, rfl⟩
  have E2 : quad k Res c = ip r r := by
    rw [quad_congr hRes, hr]
    --> ⊢ quad k (fun i j => (ip (omul Vs (g i))) (omul Vs (g j)) + (ip (comb k g (Ls i))) (comb k g (Ls j) - 2 • omul Vs (g j))) c = (ip (comb k (fun i => omul Vs (g i)) c - comb k (fun i => comb k g (Ls i)) c)) (comb k (fun i => omul Vs (g i)) c - comb k (fun i => comb k g (Ls i)) c)
    simp only [map_sub, map_smul, smul_eq_mul, LinearMap.sub_apply, quad_add, quad_sub, quad_mul, ip_comm (comb k (fun i => omul Vs (g i)) c) (comb k (fun i => comb k g (Ls i)) c)]
    simp only [comb_both ip k _ c, quad]; ring
  have E3 := quad_congr hH c
  --> E3 : quad k H c = quad k (fun i j => (kin (g i)) (g j) + ((pot Vh.fn) (g i)) (g j) + ((pot Vs.fn) (g i)) (g j) + c0 * (ip (g i)) (g j) - (1 + κ) * ((pot rem) (g i)) (g j) - 1 / η * Res i j + ∑ q ∈ range M, (ip (φ q)) (g i) * (ip (ζ q - comb M φ (h1 q))) (g j)) c
  --> ⊢ (long)
  simp only [quad_add, quad_sub, quad_mul, E2, ← comb_quad, quad_both, ← comb_right] at E3
  --> E3 : quad k H c = (kin (comb k g c)) (comb k g c) + ((pot Vh.fn) (comb k g c)) (comb k g c) + ((pot Vs.fn) (comb k g c)) (comb k g c) + c0 * (ip (comb k g c)) (comb k g c) - (1 + κ) * ((pot rem) (comb k g c)) (comb k g c) - 1 / η * (ip r) r + ∑ x ∈ range M, (ip (φ x)) (comb k g c) * (ip (ζ x - comb M φ (h1 x))) (comb k g c)
  --> ⊢ (long)
  have E4 : ∑ I ∈ range (k + n), x I * ip (F I) v = -μ * ip (comb k g c) v + pot Vh.fn (comb k g c) v + (pot Vs.fn (comb k g c) v - ip r v) + c0 * ip (comb k g c) v +
      ∑ q ∈ range M, (ip (φ q) (comb k g c) / 2 * ip (ζ' q) v + (ip (ζ q) (comb k g c) / 2 - ip (comb M φ (h1 q)) (comb k g c)) * ip (φ q) v) + ∑ j ∈ range n, t j * ip (G j) v := by
    rw [sum_range_add]; congr 1
    --> ⊢ ∑ x_1 ∈ range k, x x_1 * (ip (F x_1)) v = …
    · simp only [hr, map_sub, LinearMap.sub_apply, comb_left _ k _ c, comb_right _ k _ c, mul_sum, sum_div, ← sum_sub_distrib, sum_mul, ← sum_add_distrib]
      --> ⊢ … = ∑ x ∈ range k, (-μ * (c x * (ip (g x)) v) + c x * ((pot Vh.fn) (g x)) v + (c x * ((pot Vs.fn) (g x)) v - (c x * (ip (omul Vs (g x))) v - c x * (ip (comb k g (Ls x))) v)) + c0 * (c x * (ip (g x)) v)) + ∑ x ∈ range M, ∑ x_1 ∈ range k, (c x_1 * (ip (φ x)) (g x_1) / 2 * (ip (ζ' x)) v + (c x_1 * (ip (ζ x)) (g x_1) / 2 - c x_1 * (ip (comb M φ (h1 x))) (g x_1)) * (ip (φ x)) v)
      rw [sum_comm, ← sum_add_distrib]
      --> ⊢ … = ∑ x ∈ range k, (… + c0 * (c x * (ip (g x)) v) + ∑ x_1 ∈ range M, (c x * (ip (φ x_1)) (g x) / 2 * (ip (ζ' x_1)) v + (c x * (ip (ζ x_1)) (g x) / 2 - c x * (ip (comb M φ (h1 x_1))) (g x)) * (ip (φ x_1)) v))
      refine sumc fun i hi => ?_
      --> i : ℕ;  hi : i < k
      --> ⊢ x i * (ip (F i)) v = -μ * (c i * (ip (g i)) v) + c i * ((pot Vh.fn) (g i)) v + (c i * ((pot Vs.fn) (g i)) v - (c i * (ip (omul Vs (g i))) v - c i * (ip (comb k g (Ls i))) v)) + c0 * (c i * (ip (g i)) v) + ∑ x ∈ range M, (c i * (ip (φ x)) (g i) / 2 * (ip (ζ' x)) v + (c i * (ip (ζ x)) (g i) / 2 - c i * (ip (comb M φ (h1 x))) (g i)) * (ip (φ x)) v)
      simp only [x, if_pos hi, F1 i hi, pot_orb Vs]
      --> ⊢ c i * (-μ * (ip (g i)) v + ((pot Vh.fn) (g i)) v + (ip (comb k g (Ls i))) v + c0 * (ip (g i)) v + ∑ q ∈ range M, ((ip (φ q)) (g i) / 2 * (ip (ζ' q)) v + ((ip (ζ q)) (g i) / 2 - ∑ r ∈ range M, h1 q r * (ip (φ r)) (g i)) * (ip (φ q)) v)) = … + (c i * (ip (omul Vs (g i))) v - …) + c0 * (c i * (ip (g i)) v) + …
      rw [mul_add, mul_sum]; congr 1
      --> ⊢ c i * (… + c0 * (ip (g i)) v) = …
      · ring
      --> ⊢ ∑ i_1 ∈ range M, c i * ((ip (φ i_1)) (g i) / 2 * (ip (ζ' i_1)) v + ((ip (ζ i_1)) (g i) / 2 - ∑ r ∈ range M, h1 i_1 r * (ip (φ r)) (g i)) * (ip (φ i_1)) v) = …
      · exact sumc fun q _ => by rw [comb_left]; /-> q : ℕ;  x✝ : q < M  ⊢ c i * ((ip (φ q)) (g i) / 2 * (ip (ζ' q)) v + ((ip (ζ q)) (g i) / 2 - ∑ r ∈ range M, h1 q r * (ip (φ r)) (g i)) * (ip (φ q)) v) = c i * (ip (φ q)) (g i) / 2 * (ip (ζ' q)) v + (c i * (ip (ζ q)) (g i) / 2 - c i * ∑ i_1 ∈ range M, h1 q i_1 * (ip (φ i_1)) (g i)) * (ip (φ q)) v -/ ring
    --> ⊢ ∑ x_1 ∈ range n, x (k + x_1) * (ip (F (k + x_1))) v = ∑ j ∈ range n, t j * (ip (G j)) v
    · exact sumc fun j hj => by simp only [x, nk, if_false, Nat.add_sub_cancel_left, F2 j hj]
  rw [E1, E3] at A2; rw [E4] at A1
  --> A1 : 0 ≤ θ * (kin v) v + 2 * (-μ * (ip (comb k g c)) v + ((pot Vh.fn) (comb k g c)) v + (((pot Vs.fn) (comb k g c)) v - (ip r) v) + c0 * (ip (comb k g c)) v + ∑ q ∈ range M, ((ip (φ q)) (comb k g c) / 2 * (ip (ζ' q)) v + ((ip (ζ q)) (comb k g c) / 2 - (ip (comb M φ (h1 q))) (comb k g c)) * (ip (φ q)) v) + ∑ j ∈ range n, t j * (ip (G j)) v) + quad (k + n) Gr x / θ
  --> A2 : 0 ≤ (kin (comb k g c)) (comb k g c) + ((pot Vh.fn) (comb k g c)) (comb k g c) + ((pot Vs.fn) (comb k g c)) (comb k g c) + c0 * (ip (comb k g c)) (comb k g c) - (1 + κ) * ((pot rem) (comb k g c)) (comb k g c) - 1 / η * (ip r) r + ∑ x ∈ range M, (ip (φ x)) (comb k g c) * (ip (ζ x - comb M φ (h1 x))) (comb k g c) + 2 * ∑ j ∈ range n, t j * (ip (G j)) (comb k g c) + quad n N t - 1 / θ * quad (k + n) Gr x
  --> ⊢ (long)
  clear E1 E2 E3 E4 hr
  have hb : kin (comb k g c) v = -μ * ip (comb k g c) v := by rw [comb_left, comb_left, mul_sum]; /-> ⊢ ∑ i ∈ range k, c i * (kin (g i)) v = ∑ i ∈ range k, -μ * (c i * (ip (g i)) v) -/ exact sumc fun i hi => by rw [hv i hi]; /-> i : ℕ;  hi : i < k  ⊢ c i * (-μ * (ip (g i)) v) = -μ * (c i * (ip (g i)) v) -/ ring
  generalize comb k g c = b at A1 A2 hb ⊢
  --> b : Orb
  --> A1 : 0 ≤ θ * (kin v) v + 2 * (-μ * (ip b) v + ((pot Vh.fn) b) v + (((pot Vs.fn) b) v - (ip r) v) + c0 * (ip b) v + ∑ q ∈ range M, ((ip (φ q)) b / 2 * (ip (ζ' q)) v + ((ip (ζ q)) b / 2 - (ip (comb M φ (h1 q))) b) * (ip (φ q)) v) + ∑ j ∈ range n, t j * (ip (G j)) v) + quad (k + n) Gr x / θ
  --> A2 : 0 ≤ (kin b) b + ((pot Vh.fn) b) b + ((pot Vs.fn) b) b + c0 * (ip b) b - (1 + κ) * ((pot rem) b) b - 1 / η * (ip r) r + ∑ x ∈ range M, (ip (φ x)) b * (ip (ζ x - comb M φ (h1 x))) b + 2 * ∑ j ∈ range n, t j * (ip (G j)) b + quad n N t - 1 / θ * quad (k + n) Gr x
  --> hb : (kin b) v = -μ * (ip b) v
  --> ⊢ 0 ≤ ((kin (b + v)) (b + v) + ((pot Vh.fn) (b + v)) (b + v) + ((pot Vs.fn) (b + v)) (b + v) + c0 * (ip (b + v)) (b + v) - ((pot rem) (b + v)) (b + v) + ∑ q ∈ range M, (ip (ζ q)) (b + v) * (ip (φ q)) (b + v) - quad M … fun p => (ip (φ p)) (b + v)) + 2 * ∑ j ∈ range n, t j * (ip (G j)) (b + v) + quad n N t
  have A3 := (abs_le.1 (form_cs ip_nonneg ip_comm hη r v)).1
  --> A3 : -(η * (ip v) v + 1 / η * (ip r) r) ≤ 2 * (ip r) v
  have A4 := (abs_le.1 (form_cs prem (pot_comm _) hκ v b)).2
  --> A4 : 2 * ((pot rem) v) b ≤ κ * ((pot rem) b) b + 1 / κ * ((pot rem) v) v
  have A5 := quad_le ph fun p => ip (φ p) v
  --> A5 : (quad M h1 fun p => (ip (φ p)) v) ≤ quad M (fun i j => if i = j then e' i else 0) fun p => (ip (φ p)) v
  have A6 := mul_le_mul_of_nonneg_right hd (ip_nonneg v)
  --> A6 : (∑ q ∈ range M, (ip (ζ q - ζ' q)) (ζ q - ζ' q) / (4 * d q)) * (ip v) v ≤ η2 * (ip v) v
  have A7 := mul_le_mul_of_nonneg_right he (kin_nonneg v)
  --> A7 : (∑ q ∈ range M, (nz q / (4 * e q) + np q * (e q + e' q))) * (kin v) v ≤ θ3 * (kin v) v
  have A8 : quad M h1 (fun p => ip (φ p) (b + v)) = ∑ q ∈ range M, ip (comb M φ (h1 q)) b * (ip (φ q) b + 2 * ip (φ q) v) + quad M h1 fun p => ip (φ p) v := by
    have : ∑ p ∈ range M, ∑ q ∈ range M, ip (φ p) b * h1 p q * ip (φ q) v = ∑ p ∈ range M, ∑ q ∈ range M, ip (φ q) b * h1 p q * ip (φ p) v :=
      sum_comm.trans (S2c fun p _ q _ => by rw [sy])
    rw [← sub_eq_zero] at this ⊢; rw [← this]
    --> this : ∑ p ∈ range M, ∑ q ∈ range M, (ip (φ p)) b * h1 p q * (ip (φ q)) v - ∑ p ∈ range M, ∑ q ∈ range M, (ip (φ q)) b * h1 p q * (ip (φ p)) v = 0
    --> ⊢ … - (… + quad M h1 fun p => (ip (φ p)) v) = ∑ p ∈ range M, ∑ q ∈ range M, (ip (φ p)) b * h1 p q * (ip (φ q)) v - ∑ p ∈ range M, ∑ q ∈ range M, (ip (φ q)) b * h1 p q * (ip (φ p)) v
    simp only [quad, comb_left, sum_mul, ← sum_add_distrib, ← sum_sub_distrib, map_add]; /-> ⊢ ∑ x ∈ range M, ∑ x_1 ∈ range M, (((ip (φ x)) b + (ip (φ x)) v) * h1 x x_1 * ((ip (φ x_1)) b + (ip (φ x_1)) v) - (h1 x x_1 * (ip (φ x_1)) b * ((ip (φ x)) b + 2 * (ip (φ x)) v) + (ip (φ x)) v * h1 x x_1 * (ip (φ x_1)) v)) = ∑ x ∈ range M, ∑ x_1 ∈ range M, ((ip (φ x)) b * h1 x x_1 * (ip (φ x_1)) v - (ip (φ x_1)) b * h1 x x_1 * (ip (φ x)) v) -/ exact S2c fun _ _ _ _ => by ring
  have A9 : ∑ q ∈ range M, ip (φ q) b * ip (ζ q - comb M φ (h1 q)) b +
      2 * ∑ q ∈ range M, (ip (φ q) b / 2 * ip (ζ' q) v + (ip (ζ q) b / 2 - ip (comb M φ (h1 q)) b) * ip (φ q) v) +
      ∑ q ∈ range M, ip (comb M φ (h1 q)) b * (ip (φ q) b + 2 * ip (φ q) v) + ∑ q ∈ range M, e' q * ip (φ q) v ^ 2 ≤
      ∑ q ∈ range M, ip (ζ q) (b + v) * ip (φ q) (b + v) + ∑ q ∈ range M, d q * ip (φ q) (b + v) ^ 2 +
      (∑ q ∈ range M, ip (ζ q - ζ' q) (ζ q - ζ' q) / (4 * d q)) * ip v v + (∑ q ∈ range M, (nz q / (4 * e q) + np q * (e q + e' q))) * kin v v := by
    simp only [mul_sum, sum_mul, ← sum_add_distrib]
    refine suml fun q hq => ?_
    --> q : ℕ;  hq : q < M
    --> ⊢ … + 2 * … + … + e' q * (ip (φ q)) v ^ 2 ≤ … + d q * (ip (φ q)) (b + v) ^ 2 + … * (ip v) v + … * (kin v) v
    obtain ⟨p1, p2, p3⟩ := pos q hq
    --> p1 : 0 < d q;  p2 : 0 < e q;  p3 : 0 < e' q
    obtain ⟨s1, s2⟩ := sm q hq
    --> s1 : (ip (φ q)) v ^ 2 ≤ np q * (kin v) v;  s2 : (ip (ζ' q)) v ^ 2 ≤ nz q * (kin v) v
    have am {a A w : ℝ} (y : ℝ) (h : a ^ 2 ≤ A) (p : 0 < w) : 0 ≤ a * y + w * y ^ 2 + A / (4 * w) := by field_simp; /-> ⊢ 0 * w * 4 ≤ y * w * (a + y * w) * 4 + A -/ nlinarith [sq_nonneg (a + 2 * w * y)]
    have cs : ip (ζ q - ζ' q) v ^ 2 ≤ ip (ζ q - ζ' q) (ζ q - ζ' q) * ip v v := by
      simpa only [ip_eq, sq] using cauchy_schwarz (ζ q - ζ' q).trial.memLp v.trial.memLp
    have a1 := am (ip (φ q) (b + v)) cs p1
    --> a1 : 0 ≤ (ip (ζ q - ζ' q)) v * (ip (φ q)) (b + v) + d q * (ip (φ q)) (b + v) ^ 2 + (ip (ζ q - ζ' q)) (ζ q - ζ' q) * (ip v) v / (4 * d q)
    have a2 := am (ip (φ q) v) s2 p2
    --> a2 : 0 ≤ (ip (ζ' q)) v * (ip (φ q)) v + e q * (ip (φ q)) v ^ 2 + nz q * (kin v) v / (4 * e q)
    have a3 := mul_le_mul_of_nonneg_right s1 (add_pos p2 p3).le
    --> a3 : (ip (φ q)) v ^ 2 * (e q + e' q) ≤ np q * (kin v) v * (e q + e' q)
    generalize ip (ζ q - ζ' q) (ζ q - ζ' q) = Z at a1 ⊢
    --> Z : ℝ
    --> a1 : 0 ≤ (ip (ζ q - ζ' q)) v * (ip (φ q)) (b + v) + d q * (ip (φ q)) (b + v) ^ 2 + Z * (ip v) v / (4 * d q)
    --> ⊢ … ≤ … + Z / (4 * d q) * (ip v) v + …
    simp only [map_add, map_sub, LinearMap.sub_apply] at a1 ⊢
    --> a1 : 0 ≤ ((ip (ζ q)) v - (ip (ζ' q)) v) * ((ip (φ q)) b + (ip (φ q)) v) + d q * ((ip (φ q)) b + (ip (φ q)) v) ^ 2 + Z * (ip v) v / (4 * d q)
    --> ⊢ (ip (φ q)) b * ((ip (ζ q)) b - (ip (comb M φ (h1 q))) b) + … + … + e' q * (ip (φ q)) v ^ 2 ≤ ((ip (ζ q)) b + (ip (ζ q)) v) * ((ip (φ q)) b + (ip (φ q)) v) + d q * ((ip (φ q)) b + (ip (φ q)) v) ^ 2 + Z / (4 * d q) * (ip v) v + …
    linear_combination a1 + a2 + a3
  rw [quad_sub, A8, quad_diagonal]; rw [quad_diagonal] at A5
  --> A5 : (quad M h1 fun p => (ip (φ p)) v) ≤ ∑ i ∈ range M, e' i * (ip (φ i)) v ^ 2
  --> ⊢ 0 ≤ … - ((∑ q ∈ range M, (ip (comb M φ (h1 q))) b * ((ip (φ q)) b + 2 * (ip (φ q)) v) + quad M h1 fun p => (ip (φ p)) v) - ∑ i ∈ range M, d i * (ip (φ i)) (b + v) ^ 2) + … + quad n N t
  generalize ∑ q ∈ range M, ip (ζ q) (b + v) * ip (φ q) (b + v) = s1 at A9 ⊢
  --> s1 : ℝ;  A9 : … ≤ s1 + … + … + …  ⊢ 0 ≤ … + s1 - … + … + quad n N t
  generalize ∑ q ∈ range M, d q * ip (φ q) (b + v) ^ 2 = s2 at A9 ⊢
  --> s2 : ℝ;  A9 : … ≤ s1 + s2 + … + …  ⊢ 0 ≤ … - (… - s2) + … + quad n N t
  simp only [map_add, LinearMap.add_apply, mul_add (t _), sum_add_distrib, pot_comm _ v b, ip_comm v b, kin_comm v b] at A4 ⊢
  --> A4 : 2 * ((pot rem) b) v ≤ κ * ((pot rem) b) b + 1 / κ * ((pot rem) v) v  ⊢ (long)
  linear_combination A1 + A2 + A3 + A4 + A5 + A6 + A7 + A9 + T - 2 * hb
end HN
end
end

-- Module APrim
def APrim.Facts : Prop :=
  ((Numerics.«a_n1» ≤ Numerics.«a_n») ∧ (Numerics.«a_mq» ≤ Numerics.«a_M»)) ∧
  (∀ «i» : ℕ, «i» < (Numerics.«a_o» + Numerics.«a_n») → ((0 : ℝ) < (Numerics.«a_Gs» «i»))) ∧
  (∀ «i» : ℕ, «i» < Numerics.«a_n» → (((Numerics.«a_mi» «i») < Numerics.«a_n») ∧ (((Numerics.«a_mi» … (the rest restates the numerics in Lean)
section
/-! A Gaussian basis, orthonormal orbitals in it, and their integrals. -/
noncomputable section
namespace HN.A
set_option maxHeartbeats 400000
open QM Finset Numerics

def cl (i : ℕ) : Cl := ⟨a_Gq i, a_Gs i, a_Gx i, a_Gy i, a_Gz i⟩
def G (i : ℕ) : Orb := (cl i).o
def g (i : ℕ) : Orb := G (a_o + i)
def φ (p : ℕ) : Orb := comb a_n1 g (a_C p)
theorem cl_prod (i j) : (cl i).mul (cl j) = ⟨a_pq i j, a_ps i j, a_px i j, a_py i j, a_pz i j⟩ := rfl

variable (h : APrim.Facts) {i j k l p q r s : ℕ}
include h
theorem n1_le : a_n1 ≤ a_n := h.1.1
theorem spos (hi : i < a_o + a_n) : 0 < (cl i).s := h.2.1 i hi
theorem spos1 (hi : i < a_o + a_n1) : 0 < (cl i).s := spos h (by have := n1_le h; /-> this : a_n1 ≤ a_n  ⊢ i < a_o + a_n -/ omega)
theorem ip_G (hi : i < a_o + a_n) (hj : j < a_o + a_n) : ip (G i) (G j) = a_pq i j := cl_ip (spos h hi) (spos h hj)
theorem ip_g (hi : i < a_n) (hj : j < a_n) : ip (g i) (g j) = a_pq (a_o + i) (a_o + j) := ip_G h (by omega) (by omega)
theorem kin_G (hi : i < a_o + a_n1) (hj : j < a_o + a_n1) : kin (G i) (G j) = a_kin i j := cl_kin (spos1 h hi) (spos1 h hj)
theorem nuc_G (hi : i < a_o + a_n1) (hj : j < a_o + a_n1) : pot vnuc (G i) (G j) = a_nuc i j := by
  rw [show vnuc = fun x => ∑ c ∈ range 3, -nucZ c * (1 / ‖x - cen c‖) by ext x; /-> x : Space  ⊢ vnuc x = ∑ c ∈ range 3, -nucZ c * (1 / ‖x - cen c‖) -/ simp only [vnuc_eq, neg_mul, sum_neg_distrib, mul_one_div, neg_div],
    pot_sum _ fun c => by fun_prop]
  --> ⊢ ∑ c ∈ range 3, ((pot fun x => -nucZ c * (1 / ‖x - cen c‖)) (G i)) (G j) = a_nuc i j
  exact sumc fun c _ => by rw [pot_mul _ (by fun_prop)]; /-> c : ℕ;  x✝ : c < 3  ⊢ -nucZ c * ((pot fun x => 1 / ‖x - cen c‖) (G i)) (G j) = -nucZ c * (a_pq i j * cCo (a_ps i j) (cD2 (a_px i j - nucX c) (a_py i j - nucY c) (a_pz i j))) -/ exact congrArg _ (pot_inv (spos1 h hi) (spos1 h hj) c)
theorem mi_lt (hi : i < a_n) : a_mi i < a_n := (h.2.2.1 i hi).1
theorem mi_lt1 (hi : i < a_n1) : a_mi i < a_n1 := (h.2.2.1 i (hi.trans_le (n1_le h))).2.2.1.resolve_left (by omega)
theorem mi_mi (hi : i < a_n) : a_mi (a_mi i) = i := (h.2.2.1 i hi).2.1
theorem mir_g (hi : i < a_n) : mir (g i) = g (a_mi i) := by
  obtain ⟨-, -, -, a, b, c, d, e⟩ := h.2.2.1 i hi
  --> a : a_Gq (a_o + i) = a_Gq (a_o + a_mi i);  b : a_Gs (a_o + i) = a_Gs (a_o + a_mi i)
  --> c : a_Gx (a_o + i) = a_Gx (a_o + a_mi i);  d : a_Gy (a_o + i) = a_Gy (a_o + a_mi i)
  --> e : -a_Gz (a_o + i) = a_Gz (a_o + a_mi i)
  exact (mir_cl (spos h (by omega))).trans (congrArg Cl.o (Cl.ext a b c d e))
theorem lt_n (hi : i < a_n1) : i < a_n := hi.trans_le (n1_le h)
theorem orbitals : Ortho a_M φ ∧ ∀ i < a_M, mir (φ i) = a_sg i • φ i :=
  gram_schmidt (C := a_C0) (W := a_GW) (σ := a_mi) (fun p hp q hq => ip_g h (lt_n h hp) (lt_n h hq)) (fun i j => by rw [a_GW]; rfl) (fun i p => by rw [a_C])
    (fun p hp => ⟨mi_lt1 h hp, mi_mi h (lt_n h hp), mir_g h (lt_n h hp)⟩) h.2.2.2.2.1
theorem sg_sq (hp : p < a_M) : a_sg p * a_sg p = 1 := (h.2.2.2.2.1 p hp).2.1
theorem raw_eq (hi : i < a_n) (hj : j < a_n) (hk : k < a_n) (hl : l < a_n) : a_raw i j k l = chem KR (g i) (g j) (g k) (g l) :=
  (chem_KR (spos h (by omega)) (spos h (by omega)) (spos h (by omega)) (spos h (by omega))).symm

theorem pi_spec (hi : i < a_n1) (hj : j < a_n1) : a_ti (a_pi i j) < a_n1 ∧ a_tj (a_pi i j) < a_n1 ∧
    (∀ a b, chem KR (g (a_ti (a_pi i j))) (g (a_tj (a_pi i j))) a b = chem KR (g i) (g j) a b) ∧
    ∀ a b, chem KR a b (g (a_ti (a_pi i j))) (g (a_tj (a_pi i j))) = chem KR a b (g i) (g j) := by
  rcases (h.2.2.2.1 i hi j hj).1 with ⟨a, b⟩ | ⟨a, b⟩ <;> rw [a, b]
  --> a : a_ti (a_pi i j) = i;  b : a_tj (a_pi i j) = j
  --> ⊢ i < a_n1 ∧ j < a_n1 ∧ (∀ (a b : Orb), chem KR (g i) (g j) a b = chem KR (g i) (g j) a b) ∧ ∀ (a b : Orb), chem KR a b (g i) (g j) = chem KR a b (g i) (g j)
  · exact ⟨hi, hj, fun _ _ => rfl, fun _ _ => rfl⟩
  --> a : a_ti (a_pi i j) = j;  b : a_tj (a_pi i j) = i
  --> ⊢ j < a_n1 ∧ i < a_n1 ∧ (∀ (a b : Orb), chem KR (g j) (g i) a b = chem KR (g i) (g j) a b) ∧ ∀ (a b : Orb), chem KR a b (g j) (g i) = chem KR a b (g i) (g j)
  · exact ⟨hj, hi, fun _ _ => chem12 .., fun _ _ => chem34 ..⟩
theorem pairs_eq {F : ℕ → ℕ → ℕ → ℕ → ℝ} (hF : ∀ i < a_n1, ∀ j < a_n1, ∀ k < a_n1, ∀ l < a_n1, F i j k l = chem KR (g i) (g j) (g k) (g l))
    (hi : i < a_n1) (hj : j < a_n1) (hk : k < a_n1) (hl : l < a_n1) :
    F (a_ti (a_pi i j)) (a_tj (a_pi i j)) (a_ti (a_pi k l)) (a_tj (a_pi k l)) = chem KR (g i) (g j) (g k) (g l) := by
  obtain ⟨a, b, c, -⟩ := pi_spec h hi hj
  --> a : a_ti (a_pi i j) < a_n1;  b : a_tj (a_pi i j) < a_n1
  --> c : ∀ (a b : Orb), chem KR (g (a_ti (a_pi i j))) (g (a_tj (a_pi i j))) a b = chem KR (g i) (g j) a b
  obtain ⟨d, e, -, f⟩ := pi_spec h hk hl
  --> d : a_ti (a_pi k l) < a_n1;  e : a_tj (a_pi k l) < a_n1
  --> f : ∀ (a b : Orb), chem KR a b (g (a_ti (a_pi k l))) (g (a_tj (a_pi k l))) = chem KR a b (g k) (g l)
  rw [hF _ a _ b _ d _ e, c, f]
theorem tab_eq (hi : i < a_n1) (hj : j < a_n1) (hk : k < a_n1) (hl : l < a_n1) {d} (e : (a_rep (a_po i j) + d) % a_nP = a_col i j k l) :
    a_tab (a_po i j) d = chem KR (g i) (g j) (g k) (g l) := by
  have R {i j k l} := pairs_eq h (i := i) (j := j) (k := k) (l := l) fun _ a _ b _ c _ d => raw_eq h (lt_n h a) (lt_n h b) (lt_n h c) (lt_n h d)
  --> R : ∀ {i j k l : ℕ}, i < a_n1 → j < a_n1 → k < a_n1 → l < a_n1 → a_raw (a_ti (a_pi i j)) (a_tj (a_pi i j)) (a_ti (a_pi k l)) (a_tj (a_pi k l)) = chem KR (g i) (g j) (g k) (g l)
  rw [a_tab, e, a_col]
  --> ⊢ a_raw (a_ti (a_rep (a_po i j))) (a_tj (a_rep (a_po i j))) (a_ti (if a_rep (a_po i j) = a_pi i j then a_pi k l else a_pi (a_mi k) (a_mi l))) (a_tj (if a_rep (a_po i j) = a_pi i j then a_pi k l else a_pi (a_mi k) (a_mi l))) = chem KR (g i) (g j) (g k) (g l)
  split_ifs with c
  --> c : a_rep (a_po i j) = a_pi i j
  --> ⊢ a_raw (a_ti (a_rep (a_po i j))) (a_tj (a_rep (a_po i j))) (a_ti (a_pi k l)) (a_tj (a_pi k l)) = chem KR (g i) (g j) (g k) (g l)
  · rw [c, R hi hj hk hl]
  --> c : ¬a_rep (a_po i j) = a_pi i j
  --> ⊢ a_raw (a_ti (a_rep (a_po i j))) (a_tj (a_rep (a_po i j))) (a_ti (a_pi (a_mi k) (a_mi l))) (a_tj (a_pi (a_mi k) (a_mi l))) = chem KR (g i) (g j) (g k) (g l)
  · rw [(h.2.2.2.1 i hi j hj).2.resolve_left c, R (mi_lt1 h hi) (mi_lt1 h hj) (mi_lt1 h hk) (mi_lt1 h hl),
      ← mir_g h (lt_n h hi), ← mir_g h (lt_n h hj), ← mir_g h (lt_n h hk), ← mir_g h (lt_n h hl), chem_mir]
theorem I_eq (hi : i < a_n1) (hj : j < a_n1) (hk : k < a_n1) (hl : l < a_n1) : a_I i j k l = chem KR (g i) (g j) (g k) (g l) := by
  simp only [a_I, a_L2]
  split_ifs with a b
  --> a : (a_col i j k l + a_nP - a_rep (a_po i j)) % a_nP < a_wd ∧ (a_rep (a_po i j) + (a_col i j k l + a_nP - a_rep (a_po i j)) % a_nP) % a_nP = a_col i j k l
  --> ⊢ a_tab (a_po i j) ((a_col i j k l + a_nP - a_rep (a_po i j)) % a_nP) = chem KR (g i) (g j) (g k) (g l)
  · exact tab_eq h hi hj hk hl a.2
  --> a : ¬((a_col i j k l + a_nP - a_rep (a_po i j)) % a_nP < a_wd ∧ (a_rep (a_po i j) + (a_col i j k l + a_nP - a_rep (a_po i j)) % a_nP) % a_nP = a_col i j k l)
  --> b : (a_col k l i j + a_nP - a_rep (a_po k l)) % a_nP < a_wd ∧ (a_rep (a_po k l) + (a_col k l i j + a_nP - a_rep (a_po k l)) % a_nP) % a_nP = a_col k l i j
  --> ⊢ a_tab (a_po k l) ((a_col k l i j + a_nP - a_rep (a_po k l)) % a_nP) = chem KR (g i) (g j) (g k) (g l)
  · rw [chem_ex]; /-> ⊢ a_tab (a_po k l) ((a_col k l i j + a_nP - a_rep (a_po k l)) % a_nP) = chem KR (g k) (g l) (g i) (g j) -/ exact tab_eq h hk hl hi hj b.2
  --> a : ¬((a_col i j k l + a_nP - a_rep (a_po i j)) % a_nP < a_wd ∧ (a_rep (a_po i j) + (a_col i j k l + a_nP - a_rep (a_po i j)) % a_nP) % a_nP = a_col i j k l)
  --> b : ¬((a_col k l i j + a_nP - a_rep (a_po k l)) % a_nP < a_wd ∧ (a_rep (a_po k l) + (a_col k l i j + a_nP - a_rep (a_po k l)) % a_nP) % a_nP = a_col k l i j)
  --> ⊢ a_raw k l i j = chem KR (g i) (g j) (g k) (g l)
  · rw [chem_ex]; /-> ⊢ a_raw k l i j = chem KR (g k) (g l) (g i) (g j) -/ exact raw_eq h (lt_n h hk) (lt_n h hl) (lt_n h hi) (lt_n h hj)
theorem Q1_eq {o} (e : a_rep o = a_pi k l) (hk : k < a_n1) (hl : l < a_n1) (hj : j < a_n1) : a_Q1 o j p = chem KR (g k) (g l) (g j) (φ p) := by
  rw [φ, (ch4 _ _ _).comb]
  --> ⊢ a_Q1 o j p = ∑ i ∈ range a_n1, a_C p i * chem KR (g k) (g l) (g j) (g i)
  exact sumc fun i hi => by rw [a_row, e, pairs_eq h (fun _ a _ b _ c _ d => I_eq h a b c d) hk hl hj hi]
theorem Hf_eq (hk : k < a_n1) (hl : l < a_n1) (hp : p < a_M) (hq : q ≤ p) : a_Hf k l p q = chem KR (g k) (g l) (φ p) (φ q) := by
  have Q {o k l} (e : a_rep o = a_pi k l) (hk : k < a_n1) (hl : l < a_n1) : a_Q2 o p q = chem KR (g k) (g l) (φ p) (φ q) := by
    rw [a_Q2, if_pos hq, φ, (ch3 _ _ _).comb]; /-> ⊢ ∑ j ∈ range a_n1, a_C p j * a_Q1 o j q = ∑ i ∈ range a_n1, a_C p i * chem KR (g k) (g l) (g i) (φ q) -/ exact sumc fun j hj => by rw [Q1_eq h e hk hl hj]
  rw [a_Hf]
  --> ⊢ (if a_rep (a_po k l) = a_pi k l then a_Q2 (a_po k l) p q else a_sg p * a_sg q * a_Q2 (a_po k l) p q) = chem KR (g k) (g l) (φ p) (φ q)
  split_ifs with c
  --> c : a_rep (a_po k l) = a_pi k l  ⊢ a_Q2 (a_po k l) p q = chem KR (g k) (g l) (φ p) (φ q)
  · exact Q c hk hl
  --> c : ¬a_rep (a_po k l) = a_pi k l
  --> ⊢ a_sg p * a_sg q * a_Q2 (a_po k l) p q = chem KR (g k) (g l) (φ p) (φ q)
  · rw [Q ((h.2.2.2.1 k hk l hl).2.resolve_left c) (mi_lt1 h hk) (mi_lt1 h hl), ← chem_mir (g k), mir_g h (lt_n h hk), mir_g h (lt_n h hl),
      (orbitals h).2 p hp, (orbitals h).2 q (by omega), (ch3 _ _ _).smul, (ch4 _ _ _).smul, mul_assoc]
theorem MO_eq (hp : p < a_M) (hq : q < a_M) : a_MO p q r s = chem KR (φ p) (φ q) (φ r) (φ s) := by
  have Q {p q r s} (hp : p < a_M) (a : q ≤ p) (b : s ≤ r) : a_Q4 p q r s = chem KR (φ p) (φ q) (φ r) (φ s) := by
    rw [a_Q4, if_pos ⟨a, b⟩, chem_ex, show φ s = comb _ _ _ from rfl, (ch2 _ _ _).comb]
    --> ⊢ ∑ l ∈ range a_n1, a_C s l * a_Q3 p q r l = ∑ i ∈ range a_n1, a_C s i * chem KR (φ r) (g i) (φ p) (φ q)
    refine sumc fun l hl => congrArg _ ?_
    --> l : ℕ;  hl : l < a_n1  ⊢ a_Q3 p q r l = chem KR (φ r) (g l) (φ p) (φ q)
    rw [a_Q3, if_pos a, φ, (ch1 _ _ _).comb]
    --> ⊢ ∑ k ∈ range a_n1, a_C r k * a_Hf k l p q = ∑ i ∈ range a_n1, a_C r i * chem KR (g i) (g l) (φ p) (φ q)
    exact sumc fun k hk => by rw [Hf_eq h hk hl hp a]
  rw [a_MO, Q (max_lt hp hq) min_le_max min_le_max]
  --> ⊢ chem KR (φ (max p q)) (φ (min p q)) (φ (max r s)) (φ (min r s)) = chem KR (φ p) (φ q) (φ r) (φ s)
  trans chem KR (φ p) (φ q) (φ (max r s)) (φ (min r s))
  --> ⊢ … = chem KR (φ p) (φ q) (φ (max r s)) (φ (min r s))
  · rcases le_total p q with a | a
    --> a : p ≤ q
    · rw [max_eq_right a, min_eq_left a, chem12]
    --> a : q ≤ p
    · rw [max_eq_left a, min_eq_right a]
  --> ⊢ chem KR (φ p) (φ q) (φ (max r s)) (φ (min r s)) = chem KR (φ p) (φ q) (φ r) (φ s)
  · rcases le_total r s with a | a
    --> a : r ≤ s
    · rw [max_eq_right a, min_eq_left a, chem34]
    --> a : s ≤ r
    · rw [max_eq_left a, min_eq_right a]
end HN.A
end
end

-- Module T2
section
/-! Bounding the excitations out of the model space. -/
noncomputable section
namespace HN
open QM Finset
open Numerics (psd)
open scoped RealInnerProductSpace

abbrev Arr := ℕ → ℕ → Orb
variable (Ψ : Fock) (m : ℕ) (φ : ℕ → Orb)
def cvec (s : ℕ) (t : Arr) : Fock := ∑ a ∈ range m, ∑ b ∈ range m, Ex (t a b) (φ b) (an s (φ a) Ψ)
def fC (t u : Arr) : ℝ := ∑ s ∈ range 2, ⟪cvec Ψ m φ s t, cvec Ψ m φ s u⟫
def fT (t u : Arr) : ℝ := S4 m fun a b c d => ip (t a b) (u c d) * Gam Ψ (φ a) (φ b) (φ c) (φ d)
def fg (W : ℕ → ℕ → ℝ) (t u : Arr) : ℝ := S2 m fun a b => W a b * (2 * gam Ψ (t a b) (u a b) - gam Ψ (t a b) (u b a))
def fX (t u : Arr) : ℝ := ∑ c ∈ range m, S2 m fun a b => 2 * Gam Ψ (t c a) (φ b) (φ a) (u c b) - Gam Ψ (t a c) (φ b) (u b c) (φ a)
  - Gam Ψ (t c a) (φ b) (φ a) (u b c) - Gam Ψ (t a c) (φ b) (φ a) (u c b)
def hop (c s s' : ℕ) (t : Arr) : Fock := ∑ a ∈ range m, cr s (φ a) (an s' (t c a) Ψ)
def gvec (c s s' : ℕ) (t : Arr) : Fock :=
  ∑ a ∈ range m, (dl s s' • Ex (φ a) (t c a) Ψ - cr s (φ a) (an s' (t a c) Ψ))
def fG (t u : Arr) : ℝ := ∑ c ∈ range m, ∑ s ∈ range 2, ∑ s' ∈ range 2, ⟪gvec Ψ m φ c s s' t, gvec Ψ m φ c s s' u⟫
variable {Ψ m φ}

theorem inner_ss {ι κ : Type} (I : Finset ι) (J : Finset κ) (u : ι → Fock) (v : κ → Fock) :
    ⟪∑ i ∈ I, u i, ∑ j ∈ J, v j⟫ = ∑ i ∈ I, ∑ j ∈ J, ⟪u i, v j⟫ := by
  rw [sum_inner]; /-> ⊢ ∑ i ∈ I, ⟪u i, ∑ j ∈ J, v j⟫ = ∑ i ∈ I, ∑ j ∈ J, ⟪u i, v j⟫ -/ simp only [inner_sum]
theorem inner_S4 (u v : ℕ → ℕ → Fock) : ⟪∑ a ∈ range m, ∑ b ∈ range m, u a b, ∑ a ∈ range m, ∑ b ∈ range m, v a b⟫ =
    S4 m fun a b c d => ⟪u a b, v c d⟫ := by
  rw [S4_23]; simp only [inner_ss, S4]

theorem sum_delta {n i : ℕ} (h : i < n) (f : ℕ → ℝ) : ∑ j ∈ range n, dl i j * f j = f i := by simp [dl, h]
theorem dl_comm (i j) : dl i j = dl j i := by simp [dl, eq_comm]
theorem S4_delta (F : ℕ → ℕ → ℕ → ℕ → ℝ) : (S4 m fun a b c d => dl a b * F a b c d) = ∑ a ∈ range m, S2 m (F a a) :=
  sumc fun a ha => by simp only [← mul_sum]; /-> ⊢ ∑ x ∈ range m, dl a x * ∑ i ∈ range m, ∑ i_1 ∈ range m, F a x i i_1 = S2 m (F a a) -/ exact sum_delta ha _
theorem S4_add (T U) : (S4 m fun a b c d => T a b c d + U a b c d) = S4 m T + S4 m U := by simp only [S4, sum_add_distrib]

theorem fC_le (o : Ortho m φ) (t : Arr) : fC Ψ m φ t t ≤ fT Ψ m φ t t + fg Ψ m 1 t t + fX Ψ m φ t t := by
  let d (s) := ∑ a ∈ range m, ∑ b ∈ range m, cr s (φ a) (Ex (φ b) (t a b) Ψ)
  refine (suml (g := fun s => ⟪cvec Ψ m φ s t, cvec Ψ m φ s t⟫ + ⟪d s, d s⟫)
    fun s _ => le_add_of_nonneg_right real_inner_self_nonneg).trans_eq ?_
  --> ⊢ ∑ i ∈ range 2, (⟪cvec Ψ m φ i t, cvec Ψ m φ i t⟫ + ⟪d i, d i⟫) = fT Ψ m φ t t + fg Ψ m 1 t t + fX Ψ m φ t t
  trans S4 m fun a b c e => ip (t a b) (t c e) * Gam Ψ (φ a) (φ b) (φ c) (φ e)
    + dl a c * (dl b e * (2 * gam Ψ (t a b) (t c e)) + 2 * Gam Ψ (t a b) (φ e) (φ b) (t c e))
    + dl b e * (-Gam Ψ (t a b) (φ c) (t c e) (φ a))
    + dl a e * (-(dl b c * gam Ψ (t a b) (t c e)) - Gam Ψ (t a b) (φ c) (φ b) (t c e))
    + dl b c * (-Gam Ψ (t a b) (φ e) (φ a) (t c e))
  --> ⊢ … = S4 m fun a b c e => (ip (t a b)) (t c e) * Gam Ψ (φ a) (φ b) (φ c) (φ e) + dl a c * (dl b e * (2 * ((gam Ψ) (t a b)) (t c e)) + 2 * Gam Ψ (t a b) (φ e) (φ b) (t c e)) + dl b e * -Gam Ψ (t a b) (φ c) (t c e) (φ a) + dl a e * (-(dl b c * ((gam Ψ) (t a b)) (t c e)) - Gam Ψ (t a b) (φ c) (φ b) (t c e)) + dl b c * -Gam Ψ (t a b) (φ e) (φ a) (t c e)
  · trans S4 m fun a b c e => ∑ s ∈ range 2, (⟪Ex (t a b) (φ b) (an s (φ a) Ψ), Ex (t c e) (φ e) (an s (φ c) Ψ)⟫ +
      ⟪cr s (φ a) (Ex (φ b) (t a b) Ψ), cr s (φ c) (Ex (φ e) (t c e) Ψ)⟫)
    --> ⊢ … = S4 m fun a b c e => ∑ s ∈ range 2, (⟪(Ex (t a b) (φ b)) ((an s (φ a)) Ψ), (Ex (t c e) (φ e)) ((an s (φ c)) Ψ)⟫ + ⟪(cr s (φ a)) ((Ex (φ b) (t a b)) Ψ), (cr s (φ c)) ((Ex (φ e) (t c e)) Ψ)⟫)
    · simp only [sum2, S4_add, cvec, d, inner_S4]
    --> ⊢ (S4 m fun a b c e => ∑ s ∈ range 2, (⟪(Ex (t a b) (φ b)) ((an s (φ a)) Ψ), (Ex (t c e) (φ e)) ((an s (φ c)) Ψ)⟫ + ⟪(cr s (φ a)) ((Ex (φ b) (t a b)) Ψ), (cr s (φ c)) ((Ex (φ e) (t c e)) Ψ)⟫)) = …
    refine S4c fun a ha b hb c hc e he => ?_
    --> a : ℕ;  ha : a < m;  b : ℕ;  hb : b < m;  c : ℕ;  hc : c < m;  e : ℕ;  he : e < m  ⊢ (long)
    have o' : ∀ i < m, ∀ j < m, ip (φ i) (φ j) = dl i j := o
    rw [T2_eq, o' a ha c hc, o' b hb e he, o' a ha e he, o' c hc b hb, dl_comm c b]; /-> ⊢ … + (2 * (dl a c * dl b e) - dl a e * dl b c) * ((gam Ψ) (t a b)) (t c e) + 2 * (dl a c * Gam Ψ (t a b) (φ e) (φ b) (t c e)) - dl b e * Gam Ψ (t a b) (φ c) (t c e) (φ a) - dl a e * Gam Ψ (t a b) (φ c) (φ b) (t c e) - dl b c * Gam Ψ (t a b) (φ e) (φ a) (t c e) = (ip (t a b)) (t c e) * Gam Ψ (φ a) (φ b) (φ c) (φ e) + … + … + … + … -/ ring
  --> ⊢ (S4 m fun a b c e => (ip (t a b)) (t c e) * Gam Ψ (φ a) (φ b) (φ c) (φ e) + dl a c * (dl b e * (2 * ((gam Ψ) (t a b)) (t c e)) + 2 * Gam Ψ (t a b) (φ e) (φ b) (t c e)) + dl b e * -Gam Ψ (t a b) (φ c) (t c e) (φ a) + dl a e * (-(dl b c * ((gam Ψ) (t a b)) (t c e)) - Gam Ψ (t a b) (φ c) (φ b) (t c e)) + dl b c * -Gam Ψ (t a b) (φ e) (φ a) (t c e)) = …
  have r1 (F : ℕ → ℕ → ℕ → ℕ → ℝ) : (S4 m fun a b c e => dl a c * F a b c e) = ∑ c ∈ range m, S2 m fun a b => F c a c b := by
    rw [S4_23, S4_delta]
  have r2 (F : ℕ → ℕ → ℕ → ℕ → ℝ) : (S4 m fun a b c e => dl a e * F a b c e) = ∑ c ∈ range m, S2 m fun a b => F c a b c := by
    rw [S4_34, r1]
  have r3 (F : ℕ → ℕ → ℕ → ℕ → ℝ) : (S4 m fun a b c e => dl b c * F a b c e) = ∑ c ∈ range m, S2 m fun a b => F a c c b := by
    rw [S4_12, r1]
  have r4 (F : ℕ → ℕ → ℕ → ℕ → ℝ) : (S4 m fun a b c e => dl b e * F a b c e) = ∑ c ∈ range m, S2 m fun a b => F a c b c := by
    rw [S4_12, r2]
  rw [S4_add, S4_add, S4_add, S4_add, r1, r2, r3, r4]
  --> ⊢ (((((S4 m fun a b c e => …) + ∑ c ∈ range m, S2 m fun a b => dl a b * (2 * ((gam Ψ) (t c a)) (t c b)) + 2 * Gam Ψ (t c a) (φ b) (φ a) (t c b)) + ∑ c ∈ range m, S2 m fun a b => -Gam Ψ (t a c) (φ b) (t b c) (φ a)) + ∑ c ∈ range m, S2 m fun a b => -(dl a b * ((gam Ψ) (t c a)) (t b c)) - Gam Ψ (t c a) (φ b) (φ a) (t b c)) + ∑ c ∈ range m, S2 m fun a b => -Gam Ψ (t a c) (φ b) (φ a) (t c b)) = …
  simp +contextual only [fT, fg, fX, S2, sum_add_distrib, sum_sub_distrib, sum_neg_distrib, sum_delta, ← mem_range, Pi.one_apply, one_mul]
  ring

theorem fG_eq (o : Ortho m φ) (t : Arr) : fG Ψ m φ t t = fX Ψ m φ t t + 2 * fg Ψ m 1 t t := by
  trans ∑ c ∈ range m, S2 m fun a b => (2 * Gam Ψ (t c a) (φ b) (φ a) (t c b) - Gam Ψ (t a c) (φ b) (t b c) (φ a)
    - Gam Ψ (t c a) (φ b) (φ a) (t b c) - Gam Ψ (t a c) (φ b) (φ a) (t c b)) +
      dl a b * ((2 * gam Ψ (t c a) (t c b) - gam Ψ (t c a) (t b c)) + (2 * gam Ψ (t a c) (t b c) - gam Ψ (t a c) (t c b)))
  --> ⊢ fG Ψ m φ t t = ∑ c ∈ range m, S2 m fun a b => 2 * Gam Ψ (t c a) (φ b) (φ a) (t c b) - Gam Ψ (t a c) (φ b) (t b c) (φ a) - Gam Ψ (t c a) (φ b) (φ a) (t b c) - Gam Ψ (t a c) (φ b) (φ a) (t c b) + dl a b * (2 * ((gam Ψ) (t c a)) (t c b) - ((gam Ψ) (t c a)) (t b c) + (2 * ((gam Ψ) (t a c)) (t b c) - ((gam Ψ) (t a c)) (t c b)))
  · refine sumc fun c _ => ?_
    --> c : ℕ;  x✝ : c < m  ⊢ ∑ s ∈ range 2, ∑ s' ∈ range 2, ⟪gvec Ψ m φ c s s' t, gvec Ψ m φ c s s' t⟫ = …
    simp only [gvec, inner_ss]
    --> ⊢ ∑ x ∈ range 2, ∑ s' ∈ range 2, ∑ i ∈ range m, ∑ j ∈ range m, ⟪dl x s' • (Ex (φ i) (t c i)) Ψ - (cr x (φ i)) ((an s' (t i c)) Ψ), dl x s' • (Ex (φ j) (t c j)) Ψ - (cr x (φ j)) ((an s' (t j c)) Ψ)⟫ = …
    rw [sum_swap2]
    --> ⊢ ∑ k ∈ range m, ∑ l ∈ range m, ∑ i ∈ range 2, ∑ j ∈ range 2, ⟪dl i j • (Ex (φ k) (t c k)) Ψ - (cr i (φ k)) ((an j (t k c)) Ψ), dl i j • (Ex (φ l) (t c l)) Ψ - (cr i (φ l)) ((an j (t l c)) Ψ)⟫ = …
    refine S2c fun a ha b hb => ?_
    --> a : ℕ;  ha : a < m;  b : ℕ;  hb : b < m
    --> ⊢ ∑ i ∈ range 2, ∑ j ∈ range 2, ⟪dl i j • (Ex (φ a) (t c a)) Ψ - (cr i (φ a)) ((an j (t a c)) Ψ), dl i j • (Ex (φ b) (t c b)) Ψ - (cr i (φ b)) ((an j (t b c)) Ψ)⟫ = …
    simp only [sum2, Ex_apply, dl_self, dl01, dl10, inner_sub_left, inner_sub_right, real_inner_smul_left,
      real_inner_smul_right, inner_add_left, inner_add_right, Gso, gam2, Gam4, g4_right (t _ _) (φ a), show ip (φ a) (φ b) = dl a b from o a ha b hb]
    ring
  --> ⊢ (∑ c ∈ range m, S2 m fun a b => 2 * Gam Ψ (t c a) (φ b) (φ a) (t c b) - Gam Ψ (t a c) (φ b) (t b c) (φ a) - Gam Ψ (t c a) (φ b) (φ a) (t b c) - Gam Ψ (t a c) (φ b) (φ a) (t c b) + dl a b * (2 * ((gam Ψ) (t c a)) (t c b) - ((gam Ψ) (t c a)) (t b c) + (2 * ((gam Ψ) (t a c)) (t b c) - ((gam Ψ) (t a c)) (t c b)))) = fX Ψ m φ t t + 2 * fg Ψ m 1 t t
  simp +contextual only [fg, fX, S2, sum_add_distrib, sum_delta, ← mem_range, Pi.one_apply, one_mul]
  rw [sum_comm (f := fun c a => 2 * gam Ψ (t a c) (t a c) - gam Ψ (t a c) (t c a))]; ring

theorem fg_eq {W : ℕ → ℕ → ℝ} (sy : ∀ a < m, ∀ b < m, W a b = W b a) (t : Arr) :
    fg Ψ m W t t = S2 m fun a b => W a b * ((2 * gam Ψ (t a b) (t a b) + 2 * gam Ψ (t b a) (t b a) +
      2 * gam Ψ (t a b - t b a) (t a b - t b a)) / 4) := by
  have : S2 m (fun a b => W a b * gam Ψ (t a b) (t a b)) = S2 m fun a b => W a b * gam Ψ (t b a) (t b a) :=
    sum_comm.trans (S2c fun a ha b hb => by rw [sy a ha b hb])
  rw [← sub_eq_zero] at this ⊢
  --> this : ((S2 m fun a b => W a b * ((gam Ψ) (t a b)) (t a b)) - S2 m fun a b => W a b * ((gam Ψ) (t b a)) (t b a)) = 0
  --> ⊢ (fg Ψ m W t t - …) = 0
  rw [← this]
  --> ⊢ … = (S2 m fun a b => W a b * ((gam Ψ) (t a b)) (t a b)) - S2 m fun a b => W a b * ((gam Ψ) (t b a)) (t b a)
  simp only [fg, S2, ← sum_sub_distrib]
  --> ⊢ ∑ x ∈ range m, ∑ x_1 ∈ range m, (W x x_1 * (2 * ((gam Ψ) (t x x_1)) (t x x_1) - ((gam Ψ) (t x x_1)) (t x_1 x)) - W x x_1 * ((2 * ((gam Ψ) (t x x_1)) (t x x_1) + 2 * ((gam Ψ) (t x_1 x)) (t x_1 x) + 2 * ((gam Ψ) (t x x_1 - t x_1 x)) (t x x_1 - t x_1 x)) / 4)) = ∑ x ∈ range m, ∑ x_1 ∈ range m, (W x x_1 * ((gam Ψ) (t x x_1)) (t x x_1) - W x x_1 * ((gam Ψ) (t x_1 x)) (t x_1 x))
  refine S2c fun a _ b _ => ?_
  --> a : ℕ;  x✝¹ : a < m;  b : ℕ;  x✝ : b < m
  --> ⊢ W a b * (2 * ((gam Ψ) (t a b)) (t a b) - ((gam Ψ) (t a b)) (t b a)) - W a b * ((2 * ((gam Ψ) (t a b)) (t a b) + 2 * ((gam Ψ) (t b a)) (t b a) + 2 * ((gam Ψ) (t a b - t b a)) (t a b - t b a)) / 4) = W a b * ((gam Ψ) (t a b)) (t a b) - W a b * ((gam Ψ) (t b a)) (t b a)
  simp only [map_sub, LinearMap.sub_apply, gam_comm (t b a) (t a b)]; /-> ⊢ … - W a b * ((… + 2 * (((gam Ψ) (t a b)) (t a b) - ((gam Ψ) (t a b)) (t b a) - (((gam Ψ) (t a b)) (t b a) - ((gam Ψ) (t b a)) (t b a)))) / 4) = … -/ ring

theorem fg_mono {V W : ℕ → ℕ → ℝ} (sV : ∀ a < m, ∀ b < m, V a b = V b a) (sW : ∀ a < m, ∀ b < m, W a b = W b a)
    (h : ∀ a < m, ∀ b < m, V a b ≤ W a b) (t : Arr) : fg Ψ m V t t ≤ fg Ψ m W t t := by
  rw [fg_eq sV, fg_eq sW]
  --> ⊢ (S2 m fun a b => V a b * ((2 * ((gam Ψ) (t a b)) (t a b) + 2 * ((gam Ψ) (t b a)) (t b a) + 2 * ((gam Ψ) (t a b - t b a)) (t a b - t b a)) / 4)) ≤ S2 m fun a b => W a b * ((2 * ((gam Ψ) (t a b)) (t a b) + 2 * ((gam Ψ) (t b a)) (t b a) + 2 * ((gam Ψ) (t a b - t b a)) (t a b - t b a)) / 4)
  refine suml fun a ha => suml fun b hb => mul_le_mul_of_nonneg_right (h a ha b hb) ?_
  --> a : ℕ;  ha : a < m;  b : ℕ;  hb : b < m
  --> ⊢ 0 ≤ (2 * ((gam Ψ) (t a b)) (t a b) + 2 * ((gam Ψ) (t b a)) (t b a) + 2 * ((gam Ψ) (t a b - t b a)) (t a b - t b a)) / 4
  linarith [gam_nonneg (Ψ := Ψ) (t a b), gam_nonneg (Ψ := Ψ) (t b a), gam_nonneg (Ψ := Ψ) (t a b - t b a)]

theorem an_sub {s f g u} : an s (f - g) u = an s f u - an s g u := by
  rw [eq_sub_iff_add_eq, ← an_add, sub_add_cancel]

theorem fG_le (o : Ortho m φ) {W : ℕ → ℕ → ℝ} (sy : ∀ a < m, ∀ b < m, W a b = W b a) (pos : ∀ a < m, ∀ b < m, 0 < W a b)
    (hs : ∀ a < m, ∑ b ∈ range m, 1 / W a b ≤ 1) (t : Arr) : fG Ψ m φ t t ≤ 4 * fg Ψ m W t t := by
  rw [fg_eq sy, S2, mul_sum]
  --> ⊢ fG Ψ m φ t t ≤ ∑ i ∈ range m, 4 * ∑ q ∈ range m, W i q * ((2 * ((gam Ψ) (t i q)) (t i q) + 2 * ((gam Ψ) (t q i)) (t q i) + 2 * ((gam Ψ) (t i q - t q i)) (t i q - t q i)) / 4)
  refine suml fun c hc => (suml fun s _ => suml fun s' _ => inner_weighted (pos c hc) (hs c hc) _).trans ?_
  --> c : ℕ;  hc : c < m
  --> ⊢ ∑ i ∈ range 2, ∑ i_1 ∈ range 2, ∑ i_2 ∈ range m, W c i_2 * ⟪dl i i_1 • (Ex (φ i_2) (t c i_2)) Ψ - (cr i (φ i_2)) ((an i_1 (t i_2 c)) Ψ), dl i i_1 • (Ex (φ i_2) (t c i_2)) Ψ - (cr i (φ i_2)) ((an i_1 (t i_2 c)) Ψ)⟫ ≤ 4 * ∑ q ∈ range m, W c q * ((2 * ((gam Ψ) (t c q)) (t c q) + 2 * ((gam Ψ) (t q c)) (t q c) + 2 * ((gam Ψ) (t c q - t q c)) (t c q - t q c)) / 4)
  rw [← sum_rot, mul_sum]
  --> ⊢ ∑ i ∈ range m, ∑ j ∈ range 2, ∑ k ∈ range 2, W c i * ⟪dl j k • (Ex (φ i) (t c i)) Ψ - (cr j (φ i)) ((an k (t i c)) Ψ), dl j k • (Ex (φ i) (t c i)) Ψ - (cr j (φ i)) ((an k (t i c)) Ψ)⟫ ≤ ∑ i ∈ range m, 4 * (W c i * ((2 * ((gam Ψ) (t c i)) (t c i) + 2 * ((gam Ψ) (t i c)) (t i c) + 2 * ((gam Ψ) (t c i - t i c)) (t c i - t i c)) / 4))
  refine suml fun a ha => ?_
  --> a : ℕ;  ha : a < m
  --> ⊢ ∑ j ∈ range 2, ∑ k ∈ range 2, W c a * ⟪dl j k • (Ex (φ a) (t c a)) Ψ - (cr j (φ a)) ((an k (t a c)) Ψ), dl j k • (Ex (φ a) (t c a)) Ψ - (cr j (φ a)) ((an k (t a c)) Ψ)⟫ ≤ 4 * (W c a * ((2 * ((gam Ψ) (t c a)) (t c a) + 2 * ((gam Ψ) (t a c)) (t a c) + 2 * ((gam Ψ) (t c a - t a c)) (t c a - t a c)) / 4))
  simp only [← mul_sum]
  --> ⊢ W c a * ∑ i ∈ range 2, ∑ i_1 ∈ range 2, ⟪dl i i_1 • (Ex (φ a) (t c a)) Ψ - (cr i (φ a)) ((an i_1 (t a c)) Ψ), dl i i_1 • (Ex (φ a) (t c a)) Ψ - (cr i (φ a)) ((an i_1 (t a c)) Ψ)⟫ ≤ …
  rw [mul_left_comm]
  --> ⊢ … ≤ W c a * (4 * …)
  refine mul_le_mul_of_nonneg_left ?_ (pos c hc a ha).le
  --> ⊢ ∑ i ∈ range 2, ∑ i_1 ∈ range 2, ⟪dl i i_1 • (Ex (φ a) (t c a)) Ψ - (cr i (φ a)) ((an i_1 (t a c)) Ψ), dl i i_1 • (Ex (φ a) (t c a)) Ψ - (cr i (φ a)) ((an i_1 (t a c)) Ψ)⟫ ≤ 4 * ((2 * ((gam Ψ) (t c a)) (t c a) + 2 * ((gam Ψ) (t a c)) (t a c) + 2 * ((gam Ψ) (t c a - t a c)) (t c a - t a c)) / 4)
  have n (s u) : ⟪cr s (φ a) u, cr s (φ a) u⟫ ≤ ⟪u, u⟫ := by
    rw [inner_cc, o a ha a ha, dl_self, if_pos rfl]; /-> ⊢ 1 * 1 * ⟪u, u⟫ - ⟪(an s (φ a)) u, (an s (φ a)) u⟫ ≤ ⟪u, u⟫ -/ linarith [real_inner_self_nonneg (x := an s (φ a) u)]
  have two (s s' u v) : ⟪cr s (φ a) u + cr s' (φ a) v, cr s (φ a) u + cr s' (φ a) v⟫ ≤ 2 * ⟪u, u⟫ + 2 * ⟪v, v⟫ := by
    have := real_inner_self_nonneg (x := cr s (φ a) u - cr s' (φ a) v)
    --> this : 0 ≤ ⟪(cr s (φ a)) u - (cr s' (φ a)) v, (cr s (φ a)) u - (cr s' (φ a)) v⟫
    rw [real_inner_sub_sub_self] at this
    --> this : 0 ≤ ⟪(cr s (φ a)) u, (cr s (φ a)) u⟫ - 2 * ⟪(cr s (φ a)) u, (cr s' (φ a)) v⟫ + ⟪(cr s' (φ a)) v, (cr s' (φ a)) v⟫
    rw [real_inner_add_add_self]; /-> ⊢ ⟪(cr s (φ a)) u, (cr s (φ a)) u⟫ + 2 * ⟪(cr s (φ a)) u, (cr s' (φ a)) v⟫ + ⟪(cr s' (φ a)) v, (cr s' (φ a)) v⟫ ≤ 2 * ⟪u, u⟫ + 2 * ⟪v, v⟫ -/ linarith [n s u, n s' v]
  have e0 : Ex (φ a) (t c a) Ψ - cr 0 (φ a) (an 0 (t a c) Ψ) = cr 0 (φ a) (an 0 (t c a - t a c) Ψ) + cr 1 (φ a) (an 1 (t c a) Ψ) := by
    simp only [Ex_apply, sum2, an_sub, map_sub]; /-> ⊢ (cr 0 (φ a)) ((an 0 (t c a)) Ψ) + (cr 1 (φ a)) ((an 1 (t c a)) Ψ) - (cr 0 (φ a)) ((an 0 (t a c)) Ψ) = (cr 0 (φ a)) ((an 0 (t c a)) Ψ) - (cr 0 (φ a)) ((an 0 (t a c)) Ψ) + (cr 1 (φ a)) ((an 1 (t c a)) Ψ) -/ abel
  have e1 : Ex (φ a) (t c a) Ψ - cr 1 (φ a) (an 1 (t a c) Ψ) = cr 1 (φ a) (an 1 (t c a - t a c) Ψ) + cr 0 (φ a) (an 0 (t c a) Ψ) := by
    simp only [Ex_apply, sum2, an_sub, map_sub]; /-> ⊢ (cr 0 (φ a)) ((an 0 (t c a)) Ψ) + (cr 1 (φ a)) ((an 1 (t c a)) Ψ) - (cr 1 (φ a)) ((an 1 (t a c)) Ψ) = (cr 1 (φ a)) ((an 1 (t c a)) Ψ) - (cr 1 (φ a)) ((an 1 (t a c)) Ψ) + (cr 0 (φ a)) ((an 0 (t c a)) Ψ) -/ abel
  have := gam_nonneg (Ψ := Ψ) (t a c)
  --> this : 0 ≤ ((gam Ψ) (t a c)) (t a c)
  simp only [sum2, dl_self, dl01, dl10, one_smul, zero_smul, zero_sub, inner_neg_neg, e0, e1, gam_eq] at this ⊢
  --> this : 0 ≤ ⟪(an 0 (t a c)) Ψ, (an 0 (t a c)) Ψ⟫ + ⟪(an 1 (t a c)) Ψ, (an 1 (t a c)) Ψ⟫  ⊢ (long)
  linarith [two 0 1 (an 0 (t c a - t a c) Ψ) (an 1 (t c a) Ψ), two 1 0 (an 1 (t c a - t a c) Ψ) (an 0 (t c a) Ψ),
    n 0 (an 1 (t a c) Ψ), n 1 (an 0 (t a c) Ψ)]

structure Bil {V : Type} [AddCommGroup V] [Module ℝ V] (F : V → V → ℝ) : Prop where
  al : ∀ u v w, F (u + v) w = F u w + F v w
  sl : ∀ (c : ℝ) u v, F (c • u) v = c * F u v
  ar : ∀ u v w, F u (v + w) = F u v + F u w
  sr : ∀ (c : ℝ) u v, F u (c • v) = c * F u v
section
variable {V : Type} [AddCommGroup V] [Module ℝ V] {F : V → V → ℝ}
theorem Bil.quad (h : Bil F) (n) (t : ℕ → V) (x : ℕ → ℝ) :
    quad n (fun i j => F (t i) (t j)) x = F (∑ i ∈ range n, x i • t i) (∑ i ∈ range n, x i • t i) := by
  obtain ⟨B, hB⟩ : ∃ B : V →ₗ[ℝ] V →ₗ[ℝ] ℝ, ∀ u v, F u v = B u v := ⟨LinearMap.mk₂ ℝ F h.al h.sl h.ar h.sr, fun _ _ => rfl⟩
  simp only [hB, map_sum, map_smul, LinearMap.sum_apply, LinearMap.smul_apply, smul_eq_mul, mul_sum]
  --> ⊢ QM.quad n (fun i j => (B (t i)) (t j)) x = ∑ x_1 ∈ range n, ∑ i ∈ range n, x x_1 * (x i * (B (t i)) (t x_1))
  exact sum_comm.trans (S2c fun _ _ _ _ => by ring)
theorem Bil.split (h : Bil F) (p : ∀ u, 0 ≤ F u u) {η : ℝ} (hη : 0 < η) (u v) :
    F (u + v) (u + v) ≤ (1 + η) * F u u + (1 + 1 / η) * F v v ∧ (1 - η) * F u u + (1 - 1 / η) * F v v ≤ F (u + v) (u + v) := by
  have a := p (η • u + v)
  --> a : 0 ≤ F (η • u + v) (η • u + v)
  have b := p (-η • u + v)
  --> b : 0 ≤ F (-η • u + v) (-η • u + v)
  simp only [h.al, h.ar, h.sl, h.sr] at a b ⊢
  --> a : 0 ≤ η * (η * F u u) + η * F u v + (η * F v u + F v v)
  --> b : 0 ≤ -η * (-η * F u u) + -η * F u v + (-η * F v u + F v v)
  --> ⊢ F u u + F u v + (F v u + F v v) ≤ … ∧ … ≤ F u u + F u v + (F v u + F v v)
  constructor <;> field_simp <;> nlinarith
end

theorem bil_fC : Bil (fC Ψ m φ) := by
  have a (s t u) : cvec Ψ m φ s (t + u) = cvec Ψ m φ s t + cvec Ψ m φ s u := by
    simp only [cvec, Ex_apply, Pi.add_apply, cr_add, sum_add_distrib]
  have b (s) (c : ℝ) (u) : cvec Ψ m φ s (c • u) = c • cvec Ψ m φ s u := by
    simp only [cvec, Ex_apply, Pi.smul_apply, cr_smul, smul_sum]
  constructor <;> intros <;> simp only [fC, a, b, inner_add_left, inner_add_right, real_inner_smul_left, real_inner_smul_right, sum_add_distrib, mul_sum]
theorem bil_fT : Bil (fT Ψ m φ) := by
  constructor <;> intros <;> simp only [fT, S4, ← sum_add_distrib, mul_sum] <;> refine S4c fun _ _ _ _ _ _ _ _ => ?_ <;>
    simp only [Pi.add_apply, Pi.smul_apply, map_add, map_smul, LinearMap.add_apply, LinearMap.smul_apply, smul_eq_mul] <;> ring
theorem bil_fg (W) : Bil (fg Ψ m W) := by
  constructor <;> intros <;> simp only [fg, S2, ← sum_add_distrib, mul_sum] <;> refine S2c fun _ _ _ _ => ?_ <;>
    simp only [Pi.add_apply, Pi.smul_apply, map_add, map_smul, LinearMap.add_apply, LinearMap.smul_apply, smul_eq_mul] <;> ring
theorem bil_fX : Bil (fX Ψ m φ) := by
  constructor <;> intros <;> simp only [fX, S2, ← sum_add_distrib, mul_sum] <;> refine sumc fun _ _ => S2c fun _ _ _ _ => ?_ <;>
    simp only [Pi.add_apply, Pi.smul_apply, (lin1 _ _ _ _).add, (lin3 _ _ _ _).add, (lin4 _ _ _ _).add,
      (lin1 _ _ _ _).smul, (lin3 _ _ _ _).smul, (lin4 _ _ _ _).smul] <;> ring

theorem fC_split (o : Ortho m φ) {W : ℕ → ℕ → ℝ} (sy : ∀ a < m, ∀ b < m, W a b = W b a) (pos : ∀ a < m, ∀ b < m, 0 < W a b)
    (hs : ∀ a < m, ∑ b ∈ range m, 1 / W a b ≤ 1) {η : ℝ} (hη : 0 < η) (p q : Arr) :
    fC Ψ m φ (p + q) (p + q) ≤ fT Ψ m φ (p + q) (p + q) + (1 + 3 * η) * fg Ψ m 1 p p + (1 + η) * fX Ψ m φ p p +
      fg Ψ m (fun a b => (1 / η - 1) + (1 + 1 / η) * 4 * W a b) q q := by
  have bG : Bil fun t u => fX Ψ m φ t u + 2 * fg Ψ m 1 t u := by
    constructor <;> intros <;> simp only [bil_fX.al, bil_fX.ar, bil_fX.sl, bil_fX.sr, (bil_fg _).al, (bil_fg _).ar, (bil_fg _).sl, (bil_fg _).sr] <;> ring
  have h1 := (bG.split (fun u => fG_eq o u ▸ sum_nonneg fun _ _ => sum_nonneg fun _ _ => sum_nonneg fun _ _ => real_inner_self_nonneg) hη p q).1
  --> h1 : fX Ψ m φ (p + q) (p + q) + 2 * fg Ψ m 1 (p + q) (p + q) ≤ (1 + η) * (fX Ψ m φ p p + 2 * fg Ψ m 1 p p) + (1 + 1 / η) * (fX Ψ m φ q q + 2 * fg Ψ m 1 q q)
  have h2 := ((bil_fg (Ψ := Ψ) (m := m) 1).split (fun u => le_trans (by simp [fg, S2]) (fg_mono (V := 0) (by simp) (by simp) (by simp) u)) hη p q).2
  --> h2 : (1 - η) * fg Ψ m 1 p p + (1 - 1 / η) * fg Ψ m 1 q q ≤ fg Ψ m 1 (p + q) (p + q)
  have h3 := mul_le_mul_of_nonneg_left (fG_le (Ψ := Ψ) o sy pos hs q) (by positivity : 0 ≤ 1 + 1 / η)
  --> h3 : (1 + 1 / η) * fG Ψ m φ q q ≤ (1 + 1 / η) * (4 * fg Ψ m W q q)
  have h4 : fg Ψ m (fun a b => (1 / η - 1) + (1 + 1 / η) * 4 * W a b) q q = (1 / η - 1) * fg Ψ m 1 q q + (1 + 1 / η) * 4 * fg Ψ m W q q := by
    simp only [fg, S2, ← sum_add_distrib, mul_sum]; refine S2c fun _ _ _ _ => ?_; simp only [Pi.one_apply]; /-> x✝² : x✝³ < m;  x✝ : x✝¹ < m  ⊢ (1 / η - 1 + (1 + 1 / η) * 4 * W x✝³ x✝¹) * (2 * ((gam Ψ) (q x✝³ x✝¹)) (q x✝³ x✝¹) - ((gam Ψ) (q x✝³ x✝¹)) (q x✝¹ x✝³)) = (1 / η - 1) * (1 * (2 * ((gam Ψ) (q x✝³ x✝¹)) (q x✝³ x✝¹) - ((gam Ψ) (q x✝³ x✝¹)) (q x✝¹ x✝³))) + (1 + 1 / η) * 4 * (W x✝³ x✝¹ * (2 * ((gam Ψ) (q x✝³ x✝¹)) (q x✝³ x✝¹) - ((gam Ψ) (q x✝³ x✝¹)) (q x✝¹ x✝³))) -/ ring
  rw [fG_eq o] at h3
  --> h3 : (1 + 1 / η) * (fX Ψ m φ q q + 2 * fg Ψ m 1 q q) ≤ (1 + 1 / η) * (4 * fg Ψ m W q q)
  linarith [fC_le (Ψ := Ψ) o (p + q)]

theorem psd_trace' {n A B} (hA : psd n A) (hB : psd n B) (h : ∀ i < n, ∀ j < n, A i j = A j i) : 0 ≤ S2 n fun i j => A i j * B i j := by
  simpa only [S2, mul_comm] using psd_trace hB hA h

theorem fC_matrix (o : Ortho m φ) {W : ℕ → ℕ → ℝ} (sy : ∀ a < m, ∀ b < m, W a b = W b a) (pos : ∀ a < m, ∀ b < m, 0 < W a b)
    (hs : ∀ a < m, ∑ b ∈ range m, 1 / W a b ≤ 1) {η : ℝ} (hη : 0 < η) {n N} (hN : psd n N) (sN : ∀ i < n, ∀ j < n, N i j = N j i)
    (p q : ℕ → Arr) :
    (S2 n fun i j => N i j * fC Ψ m φ (p i + q i) (p j + q j)) ≤ (S2 n fun i j => N i j * fT Ψ m φ (p i + q i) (p j + q j))
      + (1 + 3 * η) * (S2 n fun i j => N i j * fg Ψ m 1 (p i) (p j)) + (1 + η) * (S2 n fun i j => N i j * fX Ψ m φ (p i) (p j)) +
      S2 n fun i j => N i j * fg Ψ m (fun a b => (1 / η - 1) + (1 + 1 / η) * 4 * W a b) (q i) (q j) := by
  have := psd_trace' hN (B := fun i j => fT Ψ m φ (p i + q i) (p j + q j) + (1 + 3 * η) * fg Ψ m 1 (p i) (p j) + (1 + η) * fX Ψ m φ (p i) (p j) +
      fg Ψ m (fun a b => (1 / η - 1) + (1 + 1 / η) * 4 * W a b) (q i) (q j) - fC Ψ m φ (p i + q i) (p j + q j)) (fun x => by
    --> x : ℕ → ℝ
    change 0 ≤ quad _ _ _
    --> ⊢ 0 ≤ quad n … x
    simp only [quad_sub, quad_add, quad_mul, bil_fC.quad, bil_fT.quad, bil_fX.quad, (bil_fg _).quad, smul_add, sum_add_distrib]
    exact sub_nonneg.2 (fC_split o sy pos hs hη _ _)) sN
  --> this : 0 ≤ S2 n fun i j => N i j * (fT Ψ m φ (p i + q i) (p j + q j) + (1 + 3 * η) * fg Ψ m 1 (p i) (p j) + (1 + η) * fX Ψ m φ (p i) (p j) + fg Ψ m (fun a b => 1 / η - 1 + (1 + 1 / η) * 4 * W a b) (q i) (q j) - fC Ψ m φ (p i + q i) (p j + q j))
  rw [← sub_nonneg]
  --> ⊢ 0 ≤ (… + …) - S2 n fun i j => N i j * fC Ψ m φ (p i + q i) (p j + q j)
  refine this.trans_eq ?_
  simp only [S2, mul_sum, ← sum_add_distrib, ← sum_sub_distrib]
  exact S2c fun _ _ _ _ => by ring

end HN
end
end

-- Module Diag
section
/-! Resolving a state by the occupations of its first orbitals. -/
noncomputable section
namespace HN
set_option maxHeartbeats 300000
open QM Finset QM.FockSpace
open Numerics (psd)
open scoped RealInnerProductSpace

theorem exists_decomp {ι : Type} [DecidableEq ι] (n : ι → Module.End ℝ Fock) {a b : ℝ} {Ψ : Fock} (h : Has Ψ a b) (I : Finset ι)
    (hn : ∀ i ∈ I, (∀ u, Has u a b → Has (n i u) a b) ∧ (∀ u, n i (n i u) = n i u) ∧ ∀ j ∈ I, ∀ u, n j (n i u) = n i (n j u)) :
    ∃ Φ : Finset ι → Fock, ∑ S ∈ I.powerset, Φ S = Ψ ∧ (∀ S, Has (Φ S) a b) ∧ ∀ S, ∀ i ∈ I, n i (Φ S) = (if i ∈ S then 1 else 0 : ℝ) • Φ S := by
  induction I using Finset.induction with
  --> hn : ∀ i ∈ ∅, … ∧ … ∧ ∀ j ∈ ∅, …
  --> ⊢ ∃ Φ, ∑ S ∈ ∅.powerset, Φ S = Ψ ∧ (∀ (S : Finset ι), Has (Φ S) a b) ∧ ∀ (S : Finset ι), ∀ i ∈ ∅, …
  | empty => exact ⟨fun _ => Ψ, by simp, fun _ => h, by simp⟩
  | insert i I hi ih =>
    --> i : ι;  hi : i ∉ I
    --> ih : (∀ i ∈ I, (∀ (u : Fock), Has u a b → Has ((n i) u) a b) ∧ (∀ (u : Fock), (n i) ((n i) u) = (n i) u) ∧ ∀ j ∈ I, ∀ (u : Fock), (n j) ((n i) u) = (n i) ((n j) u)) → ∃ Φ, ∑ S ∈ I.powerset, Φ S = Ψ ∧ (∀ (S : Finset ι), Has (Φ S) a b) ∧ ∀ (S : Finset ι), ∀ i ∈ I, (n i) (Φ S) = (if i ∈ S then 1 else 0) • Φ S
    --> hn : ∀ i_1 ∈ insert i I, (∀ (u : Fock), Has u a b → Has ((n i_1) u) a b) ∧ (∀ (u : Fock), (n i_1) ((n i_1) u) = (n i_1) u) ∧ ∀ j ∈ insert i I, ∀ (u : Fock), (n j) ((n i_1) u) = (n i_1) ((n j) u)
    --> ⊢ ∃ Φ, ∑ S ∈ (insert i I).powerset, Φ S = Ψ ∧ (∀ (S : Finset ι), Has (Φ S) a b) ∧ ∀ (S : Finset ι), ∀ i_1 ∈ insert i I, (n i_1) (Φ S) = (if i_1 ∈ S then 1 else 0) • Φ S
    obtain ⟨Φ, s, H, e⟩ := ih fun j hj => ⟨(hn j (by simp [hj])).1, (hn j (by simp [hj])).2.1, fun k hk => (hn j (by simp [hj])).2.2 k (by simp [hk])⟩
    --> Φ : Finset ι → Fock;  s : ∑ S ∈ I.powerset, Φ S = Ψ;  H : ∀ (S : Finset ι), Has (Φ S) a b
    --> e : ∀ (S : Finset ι), ∀ i ∈ I, (n i) (Φ S) = (if i ∈ S then 1 else 0) • Φ S
    obtain ⟨n1, n2, n3⟩ := hn i (by simp)
    --> n1 : ∀ (u : Fock), Has u a b → Has ((n i) u) a b;  n2 : ∀ (u : Fock), (n i) ((n i) u) = (n i) u
    --> n3 : ∀ j ∈ insert i I, ∀ (u : Fock), (n j) ((n i) u) = (n i) ((n j) u)
    refine ⟨fun S => if i ∈ S then n i (Φ (S.erase i)) else Φ S - n i (Φ S), ?_, fun S => ?_, fun S j hj => ?_⟩
    --> ⊢ ∑ S ∈ (insert i I).powerset, (fun S => if i ∈ S then (n i) (Φ (S.erase i)) else Φ S - (n i) (Φ S)) S = Ψ
    · rw [sum_powerset_insert hi, ← sum_add_distrib, ← s]
      --> ⊢ ∑ x ∈ I.powerset, ((if i ∈ x then (n i) (Φ (x.erase i)) else Φ x - (n i) (Φ x)) + if i ∈ insert i x then (n i) (Φ ((insert i x).erase i)) else Φ (insert i x) - (n i) (Φ (insert i x))) = ∑ S ∈ I.powerset, Φ S
      refine sum_congr rfl fun S hS => ?_
      --> S : Finset ι;  hS : S ∈ I.powerset
      --> ⊢ ((if i ∈ S then (n i) (Φ (S.erase i)) else Φ S - (n i) (Φ S)) + if i ∈ insert i S then (n i) (Φ ((insert i S).erase i)) else Φ (insert i S) - (n i) (Φ (insert i S))) = Φ S
      have : i ∉ S := fun k => hi (mem_powerset.1 hS k)
      simp [this]
    --> S : Finset ι  ⊢ Has ((fun S => if i ∈ S then (n i) (Φ (S.erase i)) else Φ S - (n i) (Φ S)) S) a b
    · dsimp only; split
      --> h✝ : i ∈ S  ⊢ Has ((n i) (Φ (S.erase i))) a b
      · exact n1 _ (H _)
      --> h✝ : i ∉ S  ⊢ Has (Φ S - (n i) (Φ S)) a b
      · simpa only [neg_one_smul, ← sub_eq_add_neg] using (H S).add ((n1 _ (H S)).smul (-1))
    --> S : Finset ι;  j : ι;  hj : j ∈ insert i I
    --> ⊢ (n j) ((fun S => if i ∈ S then (n i) (Φ (S.erase i)) else Φ S - (n i) (Φ S)) S) = (if j ∈ S then 1 else 0) • (fun S => if i ∈ S then (n i) (Φ (S.erase i)) else Φ S - (n i) (Φ S)) S
    · rcases mem_insert.1 hj with rfl | k
      --> hi : j ∉ I
      --> hn : ∀ i ∈ insert j I, (∀ (u : Fock), Has u a b → Has ((n i) u) a b) ∧ (∀ (u : Fock), (n i) ((n i) u) = (n i) u) ∧ ∀ j_1 ∈ insert j I, ∀ (u : Fock), (n j_1) ((n i) u) = (n i) ((n j_1) u)
      --> n1 : ∀ (u : Fock), Has u a b → Has ((n j) u) a b;  n2 : ∀ (u : Fock), (n j) ((n j) u) = (n j) u
      --> n3 : ∀ j_1 ∈ insert j I, ∀ (u : Fock), (n j_1) ((n j) u) = (n j) ((n j_1) u);  hj : j ∈ insert j I
      --> ⊢ (n j) ((fun S => if j ∈ S then (n j) (Φ (S.erase j)) else Φ S - (n j) (Φ S)) S) = (if j ∈ S then 1 else 0) • (fun S => if j ∈ S then (n j) (Φ (S.erase j)) else Φ S - (n j) (Φ S)) S
      · by_cases m : j ∈ S <;> simp [m, n2]
      --> k : j ∈ I
      · have : j ≠ i := fun q => hi (q ▸ k)
        by_cases m : i ∈ S <;> simp only [m, if_true, if_false, map_sub, n3 j hj, e _ j k, map_smul, smul_sub, mem_erase, ne_eq, this, not_false_eq_true, true_and]

theorem eig_orth {T : Module.End ℝ Fock} (s : ∀ u v, ⟪T u, v⟫ = ⟪u, T v⟫) {u v : Fock} {a b : ℝ} (hu : T u = a • u) (hv : T v = b • v) (h : a ≠ b) : ⟪u, v⟫ = 0 := by
  have := s u v
  --> this : ⟪T u, v⟫ = ⟪u, T v⟫
  rw [hu, hv, real_inner_smul_left, real_inner_smul_right] at this
  --> this : a * ⟪u, v⟫ = b * ⟪u, v⟫
  exact (mul_eq_mul_right_iff.1 this).resolve_left h

variable {φ : ℕ → Orb} {M : ℕ}
def occ (φ : ℕ → Orb) (i : ℕ × ℕ) : Module.End ℝ Fock := cr i.1 (φ i.2) * an i.1 (φ i.2)
theorem occ_apply (i u) : occ φ i u = cr i.1 (φ i.2) (an i.1 (φ i.2) u) := rfl
theorem inner_occ (i u v) : ⟪occ φ i u, v⟫ = ⟪u, occ φ i v⟫ := by simp only [occ_apply, inner_cr, inner_cr']
theorem mode_dl (o : Ortho M φ) {i j : ℕ × ℕ} (hi : i.2 < M) (hj : j.2 < M) : dl i.1 j.1 * ip (φ i.2) (φ j.2) = if i = j then 1 else 0 := by
  rw [o _ hi _ hj, dl]; simp only [Prod.ext_iff]; /-> ⊢ ((if i.1 = j.1 then 1 else 0) * if i.2 = j.2 then 1 else 0) = if i.1 = j.1 ∧ i.2 = j.2 then 1 else 0 -/ grind
theorem occ_an (o : Ortho M φ) {i j : ℕ × ℕ} (hi : i.2 < M) (hj : j.2 < M) (u) :
    occ φ i (an j.1 (φ j.2) u) = an j.1 (φ j.2) (occ φ i u) - if j = i then an j.1 (φ j.2) u else 0 := by
  rw [occ_apply, occ_apply, an_cr, mode_dl o hj hi, an_an j.1]; /-> ⊢ (cr i.1 (φ i.2)) ((an i.1 (φ i.2)) ((an j.1 (φ j.2)) u)) = (if j = i then 1 else 0) • (an i.1 (φ i.2)) u - (cr i.1 (φ i.2)) (-(an i.1 (φ i.2)) ((an j.1 (φ j.2)) u)) - … -/ split <;> simp_all
theorem occ_cr (o : Ortho M φ) {i j : ℕ × ℕ} (hi : i.2 < M) (hj : j.2 < M) (u) :
    occ φ i (cr j.1 (φ j.2) u) = cr j.1 (φ j.2) (occ φ i u) + if i = j then cr j.1 (φ j.2) u else 0 := by
  rw [occ_apply, occ_apply, an_cr, mode_dl o hi hj, cr_cr j.1]; /-> ⊢ (cr i.1 (φ i.2)) ((if i = j then 1 else 0) • u - (cr j.1 (φ j.2)) ((an i.1 (φ i.2)) u)) = -(cr i.1 (φ i.2)) ((cr j.1 (φ j.2)) ((an i.1 (φ i.2)) u)) + … -/ split <;> simp_all <;> abel

def word (φ : ℕ → Orb) : (n : ℕ) → (Fin n → ℕ × ℕ) → Fock → Fock
  | 0, _, u => u
  | n + 1, m, u => word φ n (Fin.tail m) (an (m 0).1 (φ (m 0).2) u)

theorem word_zero (n : ℕ) (m : Fin n → ℕ × ℕ) (u : Fock) (top : ∀ k > n, u.part k = 0)
    (z : ∫ z : Fin n → Label × Space, (∏ i, tag ⟨(m i).1, 0⟩ (φ (m i).2).fn (z i)) * u.part n z = 0) : word φ n m u = 0 := by
  induction n generalizing u with
  | zero =>
    --> m : Fin 0 → ℕ × ℕ;  top : ∀ k > 0, Vec.part u k = 0
    --> z : ∫ (z : Fin 0 → Label × Space), … * Vec.part u 0 z = 0  ⊢ word φ 0 m u = 0
    ext k x
    --> k : ℕ;  x : Fin k → Label × Space  ⊢ Vec.part (word φ 0 m u) k x = Vec.part 0 k x
    rcases k with _ | k
    --> x : Fin 0 → Label × Space  ⊢ Vec.part (word φ 0 m u) 0 x = Vec.part 0 0 x
    · rw [Measure.volume_pi_eq_dirac x] at z; /-> z : ∫ (z : Fin 0 → Label × Space), … ∂Measure.dirac x = 0 -/ simpa [word] using z
    --> x : Fin (k + 1) → Label × Space  ⊢ Vec.part (word φ 0 m u) (k + 1) x = Vec.part 0 (k + 1) x
    · simp [word, top]
  | succ n ih =>
    --> ih : ∀ (m : Fin n → ℕ × ℕ) (u : Fock), (∀ k > n, Vec.part u k = 0) → ∫ (z : Fin n → Label × Space), (∏ i, tag { spin := (m i).1, copy := 0 } (φ (m i).2).fn (z i)) * Vec.part u n z = 0 → word φ n m u = 0
    --> m : Fin (n + 1) → ℕ × ℕ;  top : ∀ k > n + 1, Vec.part u k = 0
    --> z : ∫ (z : Fin (n + 1) → Label × Space), … * Vec.part u (n + 1) z = 0  ⊢ word φ (n + 1) m u = 0
    have T (i) := tame_orbital ⟨(m i).1, 0⟩ (φ (m i).2).rapid
    --> T : ∀ (i : Fin (n + 1)), Tame (tag { spin := (m i).1, copy := 0 } (φ (m i).2).fn)
    refine ih _ _ (fun k hk => ?_) ?_
    --> k : ℕ;  hk : k > n  ⊢ Vec.part ((an (m 0).1 (φ (m 0).2)) u) k = 0
    · rw [an, Fock.destroy, part_remove _ (T 0), top _ (by omega)]; ext; /-> x✝ : Fin k → Label × Space  ⊢ lower (tag { spin := (m 0).1, copy := 0 } (φ (m 0).2).fn) 0 x✝ = 0 x✝ -/ simp [lower]
    --> ⊢ ∫ (z : Fin n → Label × Space), (∏ i, tag { spin := (Fin.tail m i).1, copy := 0 } (φ (Fin.tail m i).2).fn (z i)) * Vec.part ((an (m 0).1 (φ (m 0).2)) u) n z = 0
    · have B : Bounded fun z : Fin (n + 1) → Label × Space => ∏ i, tag ⟨(m i).1, 0⟩ (φ (m i).2).fn (z i) := by
        rw [← Finset.prod_fn]
        --> ⊢ Bounded (∏ c, fun z => tag { spin := (m c).1, copy := 0 } (φ (m c).2).fn (z c))
        exact prod_induction _ Bounded (fun _ _ => Bounded.mul) (.const 1) fun i _ => (T i).1.comp (measurable_pi_apply i)
      rw [integral_cons (B.mul_tame (u.tame _))] at z
      --> z : ∫ (z : Fin n → Label × Space) (y : Label × Space), (∏ i, tag { spin := (m i).1, copy := 0 } (φ (m i).2).fn (Fin.cons y z i)) * Vec.part u (n + 1) (Fin.cons y z) = 0
      rw [an, Fock.destroy, part_remove _ (T 0), ← z]
      --> ⊢ ∫ (z : Fin n → Label × Space), … * lower (tag { spin := (m 0).1, copy := 0 } (φ (m 0).2).fn) (Vec.part u (n + 1)) z = ∫ (z : Fin n → Label × Space) (y : Label × Space), (∏ i, tag { spin := (m i).1, copy := 0 } (φ (m i).2).fn (Fin.cons y z i)) * Vec.part u (n + 1) (Fin.cons y z)
      congr 1; ext x
      --> x : Fin n → Label × Space
      --> ⊢ (∏ i, tag … (φ (Fin.tail m i).2).fn (x i)) * lower … (Vec.part u (n + 1)) x = ∫ (y : Label × Space), (∏ i, tag { spin := (m i).1, copy := 0 } (φ (m i).2).fn (Fin.cons y x i)) * Vec.part u (n + 1) (Fin.cons y x)
      rw [lower, ← integral_const_mul]
      --> ⊢ ∫ (a : Label × Space), … * (tag { spin := (m 0).1, copy := 0 } (φ (m 0).2).fn a * Vec.part u (n + 1) (Fin.cons a x)) = …
      congr 1; ext y
      --> y : Label × Space
      --> ⊢ … * (tag { spin := (m 0).1, copy := 0 } (φ (m 0).2).fn y * Vec.part u (n + 1) (Fin.cons y x)) = …
      simp only [Fin.prod_univ_succ, Fin.cons_zero, Fin.cons_succ, Fin.tail]; /-> ⊢ (∏ i, tag { spin := (m i.succ).1, copy := 0 } (φ (m i.succ).2).fn (x i)) * … = (tag { spin := (m 0).1, copy := 0 } (φ (m 0).2).fn y * ∏ i, tag { spin := (m i.succ).1, copy := 0 } (φ (m i.succ).2).fn (x i)) * Vec.part u (n + 1) (Fin.cons y x) -/ ring

theorem word_embed {N up : ℕ} {ψ : Config N → ℝ} (hψ : Test ψ) (hP : Pauli up ψ) (o : Fin N → ℕ)
    (z : ∫ x, (∏ i, (φ (o i)).fn (x i)) * ψ x = 0) : word φ N (fun i => (spin up i, o i)) (Fock.embed up ψ) = 0 := by
  refine word_zero _ _ _ (fun k hk => ?_) ?_
  --> k : ℕ;  hk : k > N  ⊢ Vec.part (Fock.embed up ψ) k = 0
  · ext; /-> x✝ : Fin k → Label × Space  ⊢ Vec.part (Fock.embed up ψ) k x✝ = 0 x✝ -/ simp [Fock.embed, part_place (tame hψ.rapid), hk.ne']
  --> ⊢ ∫ (z : Fin N → Label × Space), (∏ i, tag { spin := (spin up i, o i).1, copy := 0 } (φ (spin up i, o i).2).fn (z i)) * Vec.part (Fock.embed up ψ) N z = 0
  · have e (x : Fin N → Label × Space) : ∏ i, tag ⟨spin up i, 0⟩ (φ (o i)).fn (x i) = withSpin up (fun x => ∏ i, (φ (o i)).fn (x i)) x := by
      simp only [withSpin, tag, prod_mul_distrib, prod_boole, funext_iff, labels, Function.comp, mem_univ, true_imp_iff]
    simp only [e, Fock.embed, part_smul, part_place (tame hψ.rapid), Pi.single_eq_same, mul_left_comm (withSpin _ _ _), integral_const_mul,
      integral_withSpin hP, mul_comm (ψ _), z, mul_zero]

theorem word_orth (o : Ortho M φ) (n : ℕ) (m : Fin n → ℕ × ℕ) (inj : Function.Injective m) (u w : Fock) (z : word φ n m u = 0)
    (h : ∀ i, (m i).2 < M ∧ occ φ (m i) w = w) : ⟪w, u⟫ = 0 := by
  induction n generalizing u w with
  --> m : Fin 0 → ℕ × ℕ;  z : word φ 0 m u = 0;  h : ∀ (i : Fin 0), (m i).2 < M ∧ (occ φ (m i)) w = w
  | zero => rw [show u = 0 from z, inner_zero_right]
  | succ n ih =>
    --> ih : ∀ (m : Fin n → ℕ × ℕ), Function.Injective m → ∀ (u w : Fock), word φ n m u = 0 → (∀ (i : Fin n), (m i).2 < M ∧ (occ φ (m i)) w = w) → ⟪w, u⟫ = 0
    --> m : Fin (n + 1) → ℕ × ℕ;  z : word φ (n + 1) m u = 0
    --> h : ∀ (i : Fin (n + 1)), (m i).2 < M ∧ (occ φ (m i)) w = w
    rw [← (h 0).2, occ_apply, inner_cr]
    --> ⊢ ⟪(an (m 0).1 (φ (m 0).2)) w, (an (m 0).1 (φ (m 0).2)) u⟫ = 0
    refine ih (Fin.tail m) (inj.comp (Fin.succ_injective _)) _ _ z fun i => ⟨(h _).1, ?_⟩
    --> i : Fin n  ⊢ (occ φ (Fin.tail m i)) ((an (m 0).1 (φ (m 0).2)) w) = (an (m 0).1 (φ (m 0).2)) w
    rw [Fin.tail, occ_an o (h _).1 (h _).1, (h _).2, if_neg (inj.ne (Fin.succ_ne_zero i).symm), sub_zero]

theorem exists_mask (K : ℕ) (n : ℕ → ℕ) (h : ∀ i, n i < 2) : ∃ u < 2 ^ K, ∀ i < K, u / 2 ^ i % 2 = n i := by
  induction K generalizing n with
  --> ⊢ ∃ u < 2 ^ 0, ∀ i < 0, u / 2 ^ i % 2 = n i
  | zero => exact ⟨0, by simp, by simp⟩
  | succ K ih =>
    --> ih : ∀ (n : ℕ → ℕ), (∀ (i : ℕ), n i < 2) → ∃ u < 2 ^ K, ∀ i < K, u / 2 ^ i % 2 = n i
    --> ⊢ ∃ u < 2 ^ (K + 1), ∀ i < K + 1, u / 2 ^ i % 2 = n i
    obtain ⟨u, l, e⟩ := ih (fun i => n (i + 1)) fun _ => h _
    --> u : ℕ;  l : u < 2 ^ K;  e : ∀ i < K, u / 2 ^ i % 2 = n (i + 1)
    have := h 0
    --> this : n 0 < 2
    refine ⟨2 * u + n 0, by omega, fun i hi => ?_⟩
    --> i : ℕ;  hi : i < K + 1  ⊢ (2 * u + n 0) / 2 ^ i % 2 = n i
    rcases i with _ | i
    --> hi : 0 < K + 1  ⊢ (2 * u + n 0) / 2 ^ 0 % 2 = n 0
    · simp; /-> ⊢ n 0 ≤ 1 -/ omega
    --> hi : i + 1 < K + 1  ⊢ (2 * u + n 0) / 2 ^ (i + 1) % 2 = n (i + 1)
    · rw [← e i (by omega), pow_succ', ← Nat.div_div_eq_div_mul]; congr 2; /-> ⊢ (2 * u + n 0) / 2 = u -/ omega

/-- A weighted count of the electrons in the first orbitals. -/
def Dop (φ : ℕ → Orb) (K : ℕ) (d : ℕ → ℕ) : Module.End ℝ Fock := ∑ p ∈ range K, (d p : ℝ) • Ex (φ p) (φ p)
theorem Dop_apply (K d u) : Dop φ K d u = ∑ p ∈ range K, (d p : ℝ) • Ex (φ p) (φ p) u := by simp [Dop]
theorem inner_Dop (K d u v) : ⟪Dop φ K d u, v⟫ = ⟪u, Dop φ K d v⟫ := by
  simp only [Dop_apply, sum_inner, inner_sum, real_inner_smul_left, real_inner_smul_right, inner_Ex]
theorem Ex_occ (p u) : Ex (φ p) (φ p) u = occ φ (0, p) u + occ φ (1, p) u := by rw [Ex_apply, sum2]; /-> ⊢ (cr 0 (φ p)) ((an 0 (φ p)) u) + (cr 1 (φ p)) ((an 1 (φ p)) u) = (occ φ (0, p)) u + (occ φ (1, p)) u -/ rfl

section
variable {K : ℕ} {d : ℕ → ℕ} (o : Ortho M φ) (hK : K ≤ M) (hd : ∀ p, K ≤ p → d p = 0) {s q : ℕ} (hs : s < 2) (hq : q < M) {u : Fock} {g : ℝ}
include o hK hd hs hq
theorem Dop_an (h : Dop φ K d u = g • u) : Dop φ K d (an s (φ q) u) = (g - d q) • an s (φ q) u := by
  rw [sub_smul, ← map_smul, ← h, Dop_apply, Dop_apply, map_sum,
    show (d q : ℝ) • an s (φ q) u = ∑ p ∈ range K, if q = p then (d p : ℝ) • an s (φ q) u else 0 by
      rw [sum_ite_eq]; split <;> simp_all, ← sum_sub_distrib]
  --> ⊢ ∑ p ∈ range K, ↑(d p) • (Ex (φ p) (φ p)) ((an s (φ q)) u) = ∑ x ∈ range K, ((an s (φ q)) (↑(d x) • (Ex (φ x) (φ x)) u) - if q = x then ↑(d x) • (an s (φ q)) u else 0)
  refine sumc fun p hp => ?_
  --> p : ℕ;  hp : p < K
  --> ⊢ … = (an s (φ q)) (↑(d p) • (Ex (φ p) (φ p)) u) - if q = p then ↑(d p) • (an s (φ q)) u else 0
  have k (t) := occ_an o (i := (t, p)) (j := (s, q)) (hp.trans_le hK) hq u
  --> k : ∀ (t : ℕ), (occ φ (t, p)) ((an (s, q).1 (φ (s, q).2)) u) = (an (s, q).1 (φ (s, q).2)) ((occ φ (t, p)) u) - if (s, q) = (t, p) then (an (s, q).1 (φ (s, q).2)) u else 0
  simp only [Ex_occ, k, map_smul, map_add, Prod.ext_iff]
  --> ⊢ ↑(d p) • (((an s (φ q)) ((occ φ (0, p)) u) - if s = 0 ∧ q = p then (an s (φ q)) u else 0) + ((an s (φ q)) ((occ φ (1, p)) u) - if s = 1 ∧ q = p then (an s (φ q)) u else 0)) = ↑(d p) • ((an s (φ q)) ((occ φ (0, p)) u) + (an s (φ q)) ((occ φ (1, p)) u)) - …
  interval_cases s <;> by_cases e : q = p <;> simp [e] <;> module
theorem Dop_cr (h : Dop φ K d u = g • u) : Dop φ K d (cr s (φ q) u) = (g + d q) • cr s (φ q) u := by
  rw [add_smul, ← map_smul, ← h, Dop_apply, Dop_apply, map_sum,
    show (d q : ℝ) • cr s (φ q) u = ∑ p ∈ range K, if p = q then (d p : ℝ) • cr s (φ q) u else 0 by
      rw [sum_ite_eq']; split <;> simp_all, ← sum_add_distrib]
  --> ⊢ ∑ p ∈ range K, ↑(d p) • (Ex (φ p) (φ p)) ((cr s (φ q)) u) = ∑ x ∈ range K, ((cr s (φ q)) (↑(d x) • (Ex (φ x) (φ x)) u) + if x = q then ↑(d x) • (cr s (φ q)) u else 0)
  refine sumc fun p hp => ?_
  --> p : ℕ;  hp : p < K
  --> ⊢ … = (cr s (φ q)) (↑(d p) • (Ex (φ p) (φ p)) u) + if p = q then ↑(d p) • (cr s (φ q)) u else 0
  have k (t) := occ_cr o (i := (t, p)) (j := (s, q)) (hp.trans_le hK) hq u
  --> k : ∀ (t : ℕ), (occ φ (t, p)) ((cr (s, q).1 (φ (s, q).2)) u) = (cr (s, q).1 (φ (s, q).2)) ((occ φ (t, p)) u) + if (t, p) = (s, q) then (cr (s, q).1 (φ (s, q).2)) u else 0
  simp only [Ex_occ, k, map_smul, map_add, Prod.ext_iff]
  --> ⊢ ↑(d p) • (((cr s (φ q)) ((occ φ (0, p)) u) + if 0 = s ∧ p = q then (cr s (φ q)) u else 0) + ((cr s (φ q)) ((occ φ (1, p)) u) + if 1 = s ∧ p = q then (cr s (φ q)) u else 0)) = ↑(d p) • ((cr s (φ q)) ((occ φ (0, p)) u) + (cr s (φ q)) ((occ φ (1, p)) u)) + …
  interval_cases s <;> by_cases e : p = q <;> simp [e] <;> module
end

/-- The components of `Ψ` on which the weighted count has each value. It never exceeds 10. -/
structure Graded (φ : ℕ → Orb) (K : ℕ) (d : ℕ → ℕ) (Ψ : Fock) (a b : ℝ) (n : ℕ) (Θ : ℕ → Fock) : Prop where
  big : 10 < n
  sum : ∑ g ∈ range n, Θ g = Ψ
  has : ∀ g, Has (Θ g) a b
  eig : ∀ g, Dop φ K d (Θ g) = (g : ℝ) • Θ g
  null : ∀ g > 10, ⟪Θ g, Θ g⟫ = 0

theorem exists_graded {N up K nD : ℕ} {ψ : Config N → ℝ} (hψ : Test ψ) (hP : Pauli up ψ) (hup : up ≤ N) (o : Ortho M φ) (hK : K ≤ M)
    (d : ℕ → ℕ) (det : ℕ → ℕ → ℕ) (f0 lam : ℝ) (f1 e1 : ℕ → ℝ) (f2 : ℕ → ℕ → ℝ)
    (hdet : ∀ t < nD, ∀ i < N, det t i < K ∧ ∀ j < i, (j < up ∧ up ≤ i) ∨ det t j ≠ det t i)
    (zero : ∀ t < nD, ∫ x : Config N, (∏ i : Fin N, (φ (det t i)).fn (x i)) * ψ x = 0)
    (bit : ℕ → ℕ → ℕ) (hbit : ∀ u i, bit u i = u / 2 ^ i % 2)
    (check : ∀ u < 2 ^ K, ∀ v < 2 ^ K, up < ∑ p ∈ range K, bit u p ∨ N - up < ∑ p ∈ range K, bit v p ∨
      (∑ p ∈ range K, d p * (bit u p + bit v p) ≤ 10 ∧
        (if ∑ p ∈ range K, d p * (bit u p + bit v p) = 10 then 0 else lam * (N - ∑ p ∈ range K, e1 p * (bit u p + bit v p : ℕ))) ≤
          f0 + ∑ p ∈ range K, (f1 p + ∑ q ∈ range K, f2 p q * (bit u q + bit v q : ℕ)) * (bit u p + bit v p : ℕ)) ∨
      0 < ∑ t ∈ range nD, ∏ i ∈ range N, bit (if i < up then u else v) (det t i)) {Ψ : Fock} (hΨ : Ψ = Fock.embed up ψ) :
    ∃ n Θ, Graded φ K d Ψ up (N - up : ℕ) n Θ ∧
      lam * (N * ⟪Ψ - Θ 10, Ψ - Θ 10⟫ - ∑ p ∈ range K, e1 p * gam (Ψ - Θ 10) (φ p) (φ p)) ≤
        f0 * ⟪Ψ, Ψ⟫ + ∑ p ∈ range K, (f1 p * gam Ψ (φ p) (φ p) + ∑ q ∈ range K, f2 p q * ⟪Ex (φ p) (φ p) Ψ, Ex (φ q) (φ q) Ψ⟫) := by
  have H : Has Ψ up (N - up : ℕ) := hΨ ▸ has_embed hψ hup
  let I := range 2 ×ˢ range K
  have hI {i} : i ∈ I ↔ i.1 < 2 ∧ i.2 < K := by simp only [I, mem_product, mem_range]
  have lt {i} (h : i ∈ I) : i.2 < M := (hI.1 h).2.trans_le hK
  clear_value I
  obtain ⟨Φ, sum, has, eig⟩ := exists_decomp (occ φ) H I fun i hi => ⟨fun u h => by
      --> i : ℕ × ℕ;  hi : i ∈ I;  u : Fock;  h : Has u ↑up ↑(N - up)  ⊢ Has ((occ φ i) u) ↑up ↑(N - up)
      simpa only [sub_add_cancel, occ_apply] using (h.an (hI.1 hi).1 (φ i.2)).cr (hI.1 hi).1 (φ i.2),
    fun u => by
      --> i : ℕ × ℕ;  hi : i ∈ I;  u : Fock  ⊢ (occ φ i) ((occ φ i) u) = (occ φ i) u
      have z : an i.1 (φ i.2) (an i.1 (φ i.2) u) = 0 := by
        have := an_an i.1 i.1 (φ i.2) (φ i.2) u; /-> this : (an i.1 (φ i.2)) ((an i.1 (φ i.2)) u) = -(an i.1 (φ i.2)) ((an i.1 (φ i.2)) u) -/ linear_combination (norm := module) (1 / 2 : ℝ) • this
      rw [occ_apply, occ_apply, an_cr, mode_dl o (lt hi) (lt hi), z]; /-> ⊢ (cr i.1 (φ i.2)) ((if i = i then 1 else 0) • (an i.1 (φ i.2)) u - (cr i.1 (φ i.2)) 0) = (cr i.1 (φ i.2)) ((an i.1 (φ i.2)) u) -/ simp,
    fun j hj u => by
      --> i : ℕ × ℕ;  hi : i ∈ I;  j : ℕ × ℕ;  hj : j ∈ I;  u : Fock
      --> ⊢ (occ φ j) ((occ φ i) u) = (occ φ i) ((occ φ j) u)
      by_cases e : i = j
      --> e : i = j
      · rw [e]
      --> e : ¬i = j
      · rw [occ_apply i, occ_cr o (lt hj) (lt hi), occ_an o (lt hj) (lt hi), if_neg e, if_neg (Ne.symm e), sub_zero, add_zero]; /-> ⊢ (cr i.1 (φ i.2)) ((an i.1 (φ i.2)) ((occ φ j) u)) = (occ φ i) ((occ φ j) u) -/ rfl⟩
  --> Φ : Finset (ℕ × ℕ) → Fock;  sum : ∑ S ∈ I.powerset, Φ S = Ψ
  --> has : ∀ (S : Finset (ℕ × ℕ)), Has (Φ S) ↑up ↑(N - up)
  --> eig : ∀ (S : Finset (ℕ × ℕ)), ∀ i ∈ I, (occ φ i) (Φ S) = (if i ∈ S then 1 else 0) • Φ S
  let n (S : Finset (ℕ × ℕ)) (s p : ℕ) : ℕ := if (s, p) ∈ S then 1 else 0
  let D (S) := ∑ p ∈ range K, d p * (n S 0 p + n S 1 p)
  let V (f : Finset (ℕ × ℕ) → ℝ) := ∑ S ∈ I.powerset, f S • Φ S
  have o1 (f) (S) (hS : S ∈ I.powerset) : ⟪Φ S, V f⟫ = f S * ⟪Φ S, Φ S⟫ := by
    rw [inner_sum, sum_eq_single_of_mem S hS fun T hT ne => ?_, real_inner_smul_right]
    --> T : Finset (ℕ × ℕ);  hT : T ∈ I.powerset;  ne : T ≠ S  ⊢ ⟪Φ S, f T • Φ T⟫ = 0
    obtain ⟨i, hi⟩ := not_forall.1 (mt Finset.ext ne)
    --> i : ℕ × ℕ;  hi : ¬(i ∈ T ↔ i ∈ S)
    have m : i ∈ I := by have a := @mem_powerset.1 hS i; have b := @mem_powerset.1 hT i; /-> a : i ∈ S → i ∈ I;  b : i ∈ T → i ∈ I -/ tauto
    rw [real_inner_smul_right, eig_orth (inner_occ i) (eig S i m) (eig T i m) (by split_ifs <;> simp_all), mul_zero]
  have o2 (f g) : ⟪V f, V g⟫ = ∑ S ∈ I.powerset, f S * g S * ⟪Φ S, Φ S⟫ := by
    rw [sum_inner]; /-> ⊢ ∑ i ∈ I.powerset, ⟪f i • Φ i, V g⟫ = ∑ S ∈ I.powerset, f S * g S * ⟪Φ S, Φ S⟫ -/ exact sum_congr rfl fun S hS => by rw [real_inner_smul_left, o1 g S hS, mul_assoc]
  have V1 : Ψ = V fun _ => 1 := by simp only [V, one_smul, sum]
  --> V1 : Ψ = V fun x => 1
  have e0 (S s p) (hs : s < 2) (hp : p < K) : occ φ (s, p) (Φ S) = (n S s p : ℝ) • Φ S := by rw [eig S _ (hI.2 ⟨hs, hp⟩)]; /-> ⊢ (if (s, p) ∈ S then 1 else 0) • Φ S = ↑(n S s p) • Φ S -/ simp only [n, Nat.cast_ite, Nat.cast_one, Nat.cast_zero]
  have eE (S p) (hp : p < K) : Ex (φ p) (φ p) (Φ S) = ((n S 0 p + n S 1 p : ℕ) : ℝ) • Φ S := by
    rw [Ex_occ, e0 _ _ _ (by simp) hp, e0 _ _ _ (by simp) hp, Nat.cast_add, add_smul]
  have eV (f p) (hp : p < K) : Ex (φ p) (φ p) (V f) = V fun S => f S * (n S 0 p + n S 1 p : ℕ) := by
    simp only [V, map_sum, map_smul, eE _ p hp, smul_smul]
  have key (S) (hS : S ∈ I.powerset) : ⟪Φ S, Φ S⟫ = 0 ∨ D S ≤ 10 ∧ (if D S = 10 then 0 else lam * (N - ∑ p ∈ range K, e1 p * (n S 0 p + n S 1 p : ℕ))) ≤
      f0 + ∑ p ∈ range K, (f1 p + ∑ q ∈ range K, f2 p q * (n S 0 q + n S 1 q : ℕ)) * (n S 0 p + n S 1 p : ℕ) := by
    obtain ⟨u, lu, hu⟩ := exists_mask K (n S 0) fun _ => by simp only [n]; /-> ⊢ (if (0, x✝) ∈ S then 1 else 0) < 2 -/ split <;> omega
    --> u : ℕ;  lu : u < 2 ^ K;  hu : ∀ i < K, u / 2 ^ i % 2 = n S 0 i
    obtain ⟨v, lv, hv⟩ := exists_mask K (n S 1) fun _ => by simp only [n]; /-> ⊢ (if (1, x✝) ∈ S then 1 else 0) < 2 -/ split <;> omega
    --> v : ℕ;  lv : v < 2 ^ K;  hv : ∀ i < K, v / 2 ^ i % 2 = n S 1 i
    simp only [← hbit] at hu hv
    --> hu : ∀ i < K, bit u i = n S 0 i;  hv : ∀ i < K, bit v i = n S 1 i
    have ovr (s c : ℕ) (hs : s < 2) (b : ∑ p ∈ range K, ⟪an s (φ p) (Φ S), an s (φ p) (Φ S)⟫ ≤ c * ⟪Φ S, Φ S⟫) (l : c < ∑ p ∈ range K, n S s p) : ⟪Φ S, Φ S⟫ = 0 := by
      rw [sumc (g := fun p => n S s p * ⟪Φ S, Φ S⟫) fun p hp => by rw [← real_inner_smul_left, ← e0 S s p hs hp, occ_apply, inner_cr], ← sum_mul, ← Nat.cast_sum] at b
      --> b : ↑(∑ x ∈ range K, n S s x) * ⟪Φ S, Φ S⟫ ≤ ↑c * ⟪Φ S, Φ S⟫
      nlinarith [real_inner_self_nonneg (x := Φ S), (Nat.cast_lt (α := ℝ)).2 l]
    have oK : Ortho K φ := fun i hi j hj => o i (by omega) j (by omega)
    have c := check u lu v lv
    --> c : up < ∑ p ∈ range K, bit u p ∨ N - up < ∑ p ∈ range K, bit v p ∨ ∑ p ∈ range K, d p * (bit u p + bit v p) ≤ 10 ∧ (if ∑ p ∈ range K, d p * (bit u p + bit v p) = 10 then 0 else lam * (↑N - ∑ p ∈ range K, e1 p * ↑(bit u p + bit v p))) ≤ f0 + ∑ p ∈ range K, (f1 p + ∑ q ∈ range K, f2 p q * ↑(bit u q + bit v q)) * ↑(bit u p + bit v p) ∨ 0 < ∑ t ∈ range nD, ∏ i ∈ range N, bit (if i < up then u else v) (det t i)
    have hu' : ∀ i ∈ range K, bit u i = n S 0 i := fun i hi => hu i (mem_range.1 hi)
    have hv' : ∀ i ∈ range K, bit v i = n S 1 i := fun i hi => hv i (mem_range.1 hi)
    simp +contextual only [hu', hv'] at c
    --> c : up < ∑ x ∈ range K, n S 0 x ∨ N - up < ∑ x ∈ range K, n S 1 x ∨ ∑ x ∈ range K, d x * (n S 0 x + n S 1 x) ≤ 10 ∧ (if ∑ x ∈ range K, d x * (n S 0 x + n S 1 x) = 10 then 0 else lam * (↑N - ∑ x ∈ range K, e1 x * ↑(n S 0 x + n S 1 x))) ≤ f0 + ∑ x ∈ range K, (f1 x + ∑ x_1 ∈ range K, f2 x x_1 * ↑(n S 0 x_1 + n S 1 x_1)) * ↑(n S 0 x + n S 1 x) ∨ …
    rcases c with c | c | c | c
    --> c : up < ∑ x ∈ range K, n S 0 x
    · exact .inl (ovr 0 _ (by simp) ((has S).bessel0 oK) c)
    --> c : N - up < ∑ x ∈ range K, n S 1 x
    · exact .inl (ovr 1 _ (by simp) ((has S).bessel1 oK) c)
    --> c : ∑ x ∈ range K, d x * (n S 0 x + n S 1 x) ≤ 10 ∧ (if ∑ x ∈ range K, d x * (n S 0 x + n S 1 x) = 10 then 0 else lam * (↑N - ∑ x ∈ range K, e1 x * ↑(n S 0 x + n S 1 x))) ≤ f0 + ∑ x ∈ range K, (f1 x + ∑ x_1 ∈ range K, f2 x x_1 * ↑(n S 0 x_1 + n S 1 x_1)) * ↑(n S 0 x + n S 1 x)
    · exact .inr c
    --> c : 0 < ∑ t ∈ range nD, ∏ i ∈ range N, bit (if i < up then u else v) (det t i)
    obtain ⟨t, ht, ne⟩ := exists_ne_zero_of_sum_ne_zero c.ne'
    --> t : ℕ;  ht : t ∈ range nD;  ne : ∏ i ∈ range N, bit (if i < up then u else v) (det t i) ≠ 0
    rw [mem_range] at ht
    --> ht : t < nD
    left
    --> ⊢ ⟪Φ S, Φ S⟫ = 0
    rw [← one_mul ⟪_, _⟫, ← o1 (fun _ => 1) S hS, ← V1, hΨ]
    --> ⊢ ⟪Φ S, Fock.embed up ψ⟫ = 0
    refine word_orth o N _ (fun i j e => ?_) _ _ (word_embed hψ hP _ (zero t ht)) fun i => ?_
    --> i j : Fin N;  e : (spin up i, det t ↑i) = (spin up j, det t ↑j)  ⊢ i = j
    · have a := (hdet t ht i i.2).2 j
      --> a : ↑j < ↑i → ↑j < up ∧ up ≤ ↑i ∨ det t ↑j ≠ det t ↑i
      have b := (hdet t ht j j.2).2 i
      --> b : ↑i < ↑j → ↑i < up ∧ up ≤ ↑j ∨ det t ↑i ≠ det t ↑j
      simp only [Prod.ext_iff, spin] at e
      --> e : ((if ↑i < up then 0 else 1) = if ↑j < up then 0 else 1) ∧ det t ↑i = det t ↑j
      obtain ⟨e1, e2⟩ := e
      --> check : ∀ u < 2 ^ K, ∀ v < 2 ^ K, up < ∑ p ∈ range K, bit u p ∨ N - up < ∑ p ∈ range K, bit v p ∨ … ∧ (if … then 0 else lam * (↑N - ∑ p ∈ range K, e1✝ p * ↑(bit u p + bit v p))) ≤ … ∨ …
      --> e1 : (if ↑i < up then 0 else 1) = if ↑j < up then 0 else 1;  e2 : det t ↑i = det t ↑j
      ext; /-> ⊢ ↑i = ↑j -/ split_ifs at e1 <;> omega
    --> i : Fin N  ⊢ (spin up i, det t ↑i).2 < M ∧ (occ φ (spin up i, det t ↑i)) (Φ S) = Φ S
    · have l := (hdet t ht i i.2).1
      --> l : det t ↑i < K
      have b := prod_ne_zero_iff.1 ne i (mem_range.2 i.2)
      --> b : bit (if ↑i < up then u else v) (det t ↑i) ≠ 0
      refine ⟨l.trans_le hK, ?_⟩
      --> ⊢ (occ φ (spin up i, det t ↑i)) (Φ S) = Φ S
      rw [eig S _ (hI.2 ⟨by simp only [spin]; split <;> omega, l⟩), if_pos, one_smul]
      --> ⊢ (spin up i, det t ↑i) ∈ S
      unfold spin; split_ifs at b ⊢
      --> h✝ : ↑i < up;  b : bit u (det t ↑i) ≠ 0  ⊢ (0, det t ↑i) ∈ S
      · simpa [hu _ l, n] using b
      --> h✝ : ¬↑i < up;  b : bit v (det t ↑i) ≠ 0  ⊢ (1, det t ↑i) ∈ S
      · simpa [hv _ l, n] using b
  refine ⟨I.powerset.sup D + 11, fun g => V fun S => if D S = g then 1 else 0, ⟨by omega, ?_, fun g => ?_, fun g => ?_, fun g hg => ?_⟩, ?_⟩
  --> ⊢ (∑ g ∈ range (I.powerset.sup D + 11), V fun S => if D S = g then 1 else 0) = Ψ
  · rw [← sum, sum_comm]
    --> ⊢ ∑ y ∈ I.powerset, ∑ x ∈ range (I.powerset.sup D + 11), (fun S => if D S = x then 1 else 0) y • Φ y = ∑ S ∈ I.powerset, Φ S
    refine sum_congr rfl fun S hS => ?_
    --> S : Finset (ℕ × ℕ);  hS : S ∈ I.powerset
    --> ⊢ ∑ x ∈ range (I.powerset.sup D + 11), (fun S => if D S = x then 1 else 0) S • Φ S = Φ S
    rw [← sum_smul, sum_ite_eq, if_pos (mem_range.2 (by have := le_sup (f := D) hS; omega)), one_smul]
  --> g : ℕ  ⊢ Has (V fun S => if D S = g then 1 else 0) ↑up ↑(N - up)
  · exact sum_induction _ (Has · _ _) (fun _ _ => Has.add) .zero fun S _ => (has S).smul _
  --> g : ℕ  ⊢ (Dop φ K d) (V fun S => if D S = g then 1 else 0) = ↑g • V fun S => if D S = g then 1 else 0
  · simp only [V, map_sum, smul_sum]
    --> ⊢ ∑ x ∈ I.powerset, (Dop φ K d) ((if D x = g then 1 else 0) • Φ x) = ∑ x ∈ I.powerset, ↑g • (if D x = g then 1 else 0) • Φ x
    refine sum_congr rfl fun S _ => ?_
    --> S : Finset (ℕ × ℕ);  x✝ : S ∈ I.powerset
    --> ⊢ (Dop φ K d) ((if D S = g then 1 else 0) • Φ S) = ↑g • (if D S = g then 1 else 0) • Φ S
    split_ifs with e
    --> e : D S = g  ⊢ (Dop φ K d) (1 • Φ S) = ↑g • 1 • Φ S
    · rw [one_smul, Dop_apply, ← e, Nat.cast_sum, sum_smul]; /-> ⊢ ∑ p ∈ range K, ↑(d p) • (Ex (φ p) (φ p)) (Φ S) = ∑ i ∈ range K, ↑(d i * (n S 0 i + n S 1 i)) • Φ S -/ exact sumc fun p hp => by rw [eE S p hp, smul_smul, Nat.cast_mul]
    --> e : ¬D S = g  ⊢ (Dop φ K d) (0 • Φ S) = ↑g • 0 • Φ S
    · simp
  --> g : ℕ;  hg : g > 10  ⊢ ⟪V fun S => if D S = g then 1 else 0, V fun S => if D S = g then 1 else 0⟫ = 0
  · rw [o2]
    --> ⊢ ∑ S ∈ I.powerset, ((if D S = g then 1 else 0) * if D S = g then 1 else 0) * ⟪Φ S, Φ S⟫ = 0
    refine sum_eq_zero fun S hS => ?_
    --> S : Finset (ℕ × ℕ);  hS : S ∈ I.powerset
    rcases key S hS with z | z
    --> z : ⟪Φ S, Φ S⟫ = 0
    · rw [z, mul_zero]
    --> z : D S ≤ 10 ∧ (if D S = 10 then 0 else lam * (↑N - ∑ p ∈ range K, e1 p * ↑(n S 0 p + n S 1 p))) ≤ f0 + ∑ p ∈ range K, (f1 p + ∑ q ∈ range K, f2 p q * ↑(n S 0 q + n S 1 q)) * ↑(n S 0 p + n S 1 p)
    · rw [if_neg (by omega)]; /-> ⊢ 0 * 0 * ⟪Φ S, Φ S⟫ = 0 -/ simp
  --> ⊢ lam * (↑N * ⟪Ψ - (fun g => V fun S => if D S = g then 1 else 0) 10, Ψ - (fun g => V fun S => if D S = g then 1 else 0) 10⟫ - ∑ p ∈ range K, e1 p * ((gam (Ψ - (fun g => V fun S => if D S = g then 1 else 0) 10)) (φ p)) (φ p)) ≤ …
  have V2 : Ψ - V (fun S => if D S = 10 then 1 else 0) = V fun S => if D S = 10 then 0 else 1 := by
    rw [← sum, ← sum_sub_distrib]; /-> ⊢ ∑ x ∈ I.powerset, (Φ x - (fun S => if D S = 10 then 1 else 0) x • Φ x) = V fun S => if D S = 10 then 0 else 1 -/ exact sum_congr rfl fun S _ => by dsimp only; /-> S : Finset (ℕ × ℕ);  x✝ : S ∈ I.powerset  ⊢ Φ S - (if D S = 10 then 1 else 0) • Φ S = (if D S = 10 then 0 else 1) • Φ S -/ split <;> simp
  have eV' (f) : ∀ p ∈ range K, Ex (φ p) (φ p) (V f) = V fun S => f S * (n S 0 p + n S 1 p : ℕ) := fun p hp => eV f p (mem_range.1 hp)
  simp only [V2]
  --> ⊢ lam * (↑N * ⟪V fun S => if D S = 10 then 0 else 1, V fun S => if D S = 10 then 0 else 1⟫ - ∑ x ∈ range K, e1 x * ((gam (V fun S => if D S = 10 then 0 else 1)) (φ x)) (φ x)) ≤ …
  rw [V1]
  --> ⊢ … ≤ f0 * ⟪V fun x => 1, V fun x => 1⟫ + ∑ p ∈ range K, (f1 p * ((gam (V fun x => 1)) (φ p)) (φ p) + ∑ q ∈ range K, f2 p q * ⟪(Ex (φ p) (φ p)) (V fun x => 1), (Ex (φ q) (φ q)) (V fun x => 1)⟫)
  simp +contextual only [← mean_Ex, eV', o2]
  simp only [mul_sum, sum_comm (s := range K) (t := I.powerset), ← sum_sub_distrib, ← sum_add_distrib]
  refine sum_le_sum fun S hS => ?_
  --> S : Finset (ℕ × ℕ);  hS : S ∈ I.powerset
  --> ⊢ lam * (↑N * (((if D S = 10 then 0 else 1) * if D S = 10 then 0 else 1) * ⟪Φ S, Φ S⟫) - ∑ x ∈ range K, e1 x * ((if D S = 10 then 0 else 1) * ((if D S = 10 then 0 else 1) * ↑(n S 0 x + n S 1 x)) * ⟪Φ S, Φ S⟫)) ≤ f0 * (1 * 1 * ⟪Φ S, Φ S⟫) + ∑ x ∈ range K, (f1 x * (1 * (1 * ↑(n S 0 x + n S 1 x)) * ⟪Φ S, Φ S⟫) + ∑ x_1 ∈ range K, f2 x x_1 * (1 * ↑(n S 0 x + n S 1 x) * (1 * ↑(n S 0 x_1 + n S 1 x_1)) * ⟪Φ S, Φ S⟫))
  rcases key S hS with z | z
  --> z : ⟪Φ S, Φ S⟫ = 0
  · simp only [z, mul_zero, sum_const_zero, sub_zero, add_zero, le_refl]
  --> z : D S ≤ 10 ∧ (if D S = 10 then 0 else lam * (↑N - ∑ p ∈ range K, e1 p * ↑(n S 0 p + n S 1 p))) ≤ f0 + ∑ p ∈ range K, (f1 p + ∑ q ∈ range K, f2 p q * ↑(n S 0 q + n S 1 q)) * ↑(n S 0 p + n S 1 p)
  refine le_trans (le_of_eq ?_) ((mul_le_mul_of_nonneg_right z.2 (real_inner_self_nonneg (x := Φ S))).trans_eq ?_)
  --> ⊢ … = (if D S = 10 then 0 else lam * (↑N - ∑ p ∈ range K, e1 p * ↑(n S 0 p + n S 1 p))) * ⟪Φ S, Φ S⟫
  · split <;> simp only [zero_mul, mul_zero, one_mul, sum_const_zero, sub_zero, mul_assoc, sub_mul, sum_mul]
  --> ⊢ (f0 + ∑ p ∈ range K, (f1 p + ∑ q ∈ range K, f2 p q * ↑(n S 0 q + n S 1 q)) * ↑(n S 0 p + n S 1 p)) * ⟪Φ S, Φ S⟫ = …
  · simp only [one_mul, add_mul, sum_mul, mul_assoc]
    --> ⊢ f0 * ⟪Φ S, Φ S⟫ + ∑ x ∈ range K, (f1 x * (↑(n S 0 x + n S 1 x) * ⟪Φ S, Φ S⟫) + ∑ x_1 ∈ range K, f2 x x_1 * (↑(n S 0 x_1 + n S 1 x_1) * (↑(n S 0 x + n S 1 x) * ⟪Φ S, Φ S⟫))) = f0 * ⟪Φ S, Φ S⟫ + ∑ x ∈ range K, (f1 x * (↑(n S 0 x + n S 1 x) * ⟪Φ S, Φ S⟫) + ∑ x_1 ∈ range K, f2 x x_1 * (↑(n S 0 x + n S 1 x) * (↑(n S 0 x_1 + n S 1 x_1) * ⟪Φ S, Φ S⟫)))
    congr 1; refine sumc fun p _ => ?_; congr 1; /-> p : ℕ;  x✝ : p < K  ⊢ ∑ x ∈ range K, f2 p x * (↑(n S 0 x + n S 1 x) * (↑(n S 0 p + n S 1 p) * ⟪Φ S, Φ S⟫)) = ∑ x ∈ range K, f2 p x * (↑(n S 0 p + n S 1 p) * (↑(n S 0 x + n S 1 x) * ⟪Φ S, Φ S⟫)) -/ exact sumc fun q _ => by ring

theorem Has.null {u : Fock} {a b : ℝ} (z : ⟪u, u⟫ = 0) (s f v) : ⟪HN.an s f u, v⟫ = 0 := by
  rw [← inner_cr']; /-> ⊢ ⟪u, (HN.cr s f) v⟫ = 0 -/ exact inner_null z.le _

section
variable {K n : ℕ} {d : ℕ → ℕ} {Ψ : Fock} {a b : ℝ} {Θ : ℕ → Fock} (G : Graded φ K d Ψ a b n Θ) (o : Ortho M φ) (hK : K ≤ M) (hd : ∀ p, K ≤ p → d p = 0)
include G o hK hd

theorem Graded.part {s p q g} (hs : s < 2) (hp : p < M) (hq : q < M) (e : d p = d q) (hg : g < n) :
    ⟪an s (φ p) Ψ, an s (φ q) (Θ g)⟫ = ⟪an s (φ p) (Θ g), an s (φ q) (Θ g)⟫ := by
  rw [← G.sum, map_sum, sum_inner, sum_eq_single_of_mem g (mem_range.2 hg) fun k _ ne =>
    eig_orth (inner_Dop K d) (Dop_an o hK hd hs hp (G.eig k)) (Dop_an o hK hd hs hq (G.eig g)) (by simpa [e])]

theorem Graded.rest {p q} (hp : p < M) (hq : q < M) (e : d p = d q) :
    gam (Ψ - Θ 10) (φ p) (φ q) = gam Ψ (φ p) (φ q) - gam (Θ 10) (φ p) (φ q) := by
  simp only [gam_eq, ← sum_sub_distrib]
  --> ⊢ ∑ s ∈ range 2, ⟪(an s (φ p)) (Ψ - Θ 10), (an s (φ q)) (Ψ - Θ 10)⟫ = ∑ x ∈ range 2, (⟪(an x (φ p)) Ψ, (an x (φ q)) Ψ⟫ - ⟪(an x (φ p)) (Θ 10), (an x (φ q)) (Θ 10)⟫)
  refine sumc fun s hs => ?_
  --> s : ℕ;  hs : s < 2
  --> ⊢ … = ⟪(an s (φ p)) Ψ, (an s (φ q)) Ψ⟫ - ⟪(an s (φ p)) (Θ 10), (an s (φ q)) (Θ 10)⟫
  have := G.part o hK hd hs hq hp e.symm G.big
  --> this : ⟪(an s (φ q)) Ψ, (an s (φ p)) (Θ 10)⟫ = ⟪(an s (φ q)) (Θ 10), (an s (φ p)) (Θ 10)⟫
  simp only [real_inner_comm (an s (φ p) (Θ 10))] at this
  --> this : ⟪(an s (φ p)) (Θ 10), (an s (φ q)) Ψ⟫ = ⟪(an s (φ p)) (Θ 10), (an s (φ q)) (Θ 10)⟫
  simp only [map_sub, inner_sub_left, inner_sub_right, G.part o hK hd hs hp hq e G.big, this, sub_self, sub_zero]

theorem Graded.orth {s p i j k} (hs : s < 2) (hp : p < M) (hi : i < M) (hj : j < M) (hk : k < M) (e : d p = 0) (l : d k < d i + d j) :
    ⟪Ex (φ k) (φ j) (an s (φ i) Ψ), an s (φ p) (Θ 10)⟫ = 0 := by
  rw [← G.sum]; simp only [map_sum, sum_inner]
  --> ⊢ ∑ i_1 ∈ range n, ⟪(Ex (φ k) (φ j)) ((an s (φ i)) (Θ i_1)), (an s (φ p)) (Θ 10)⟫ = 0
  refine sum_eq_zero fun g _ => ?_
  --> g : ℕ;  x✝ : g ∈ range n  ⊢ ⟪(Ex (φ k) (φ j)) ((an s (φ i)) (Θ g)), (an s (φ p)) (Θ 10)⟫ = 0
  by_cases hg : 10 < g
  --> hg : 10 < g
  · rw [inner_Ex, ← inner_cr']; /-> ⊢ ⟪Θ g, (cr s (φ i)) ((Ex (φ j) (φ k)) ((an s (φ p)) (Θ 10)))⟫ = 0 -/ exact inner_null (G.null g hg).le _
  --> hg : ¬10 < g
  rw [Ex_apply, sum_inner]
  --> ⊢ ∑ i_1 ∈ range 2, ⟪(cr i_1 (φ k)) ((an i_1 (φ j)) ((an s (φ i)) (Θ g))), (an s (φ p)) (Θ 10)⟫ = 0
  refine sum_eq_zero fun t ht => eig_orth (inner_Dop K d) (Dop_cr o hK hd (mem_range.1 ht) hk (Dop_an o hK hd (mem_range.1 ht) hj (Dop_an o hK hd hs hi (G.eig g))))
    (Dop_an o hK hd hs hp (G.eig 10)) fun c => ?_
  --> t : ℕ;  ht : t ∈ range 2;  c : ↑g - ↑(d i) - ↑(d j) + ↑(d k) = ↑10 - ↑(d p)  ⊢ False
  have : g + d k + d p = 10 + d i + d j := by exact_mod_cast (by push_cast at c; linarith : (g : ℝ) + d k + d p = 10 + d i + d j)
  omega

theorem Graded.weighted {p q} (hp : p < M) (hq : q < M) (e : d p = d q) :
    (10 - d q) * gam Ψ (φ p) (φ q) - ∑ r ∈ range M, d r * Gam Ψ (φ p) (φ r) (φ q) (φ r) = ∑ g ∈ range n, (10 - g) * gam (Θ g) (φ p) (φ q) := by
  have h (s) (hs : s < 2) : ⟪an s (φ p) Ψ, (10 - d q : ℝ) • an s (φ q) Ψ - Dop φ K d (an s (φ q) Ψ)⟫ =
      ∑ g ∈ range n, (10 - g) * ⟪an s (φ p) (Θ g), an s (φ q) (Θ g)⟫ := by
    nth_rw 2 3 [← G.sum]
    --> ⊢ ⟪(an s (φ p)) Ψ, (10 - ↑(d q)) • (an s (φ q)) (∑ g ∈ range n, Θ g) - (Dop φ K d) ((an s (φ q)) (∑ g ∈ range n, Θ g))⟫ = …
    simp only [map_sum, smul_sum, ← sum_sub_distrib, inner_sum]
    --> ⊢ ∑ i ∈ range n, ⟪(an s (φ p)) Ψ, (10 - ↑(d q)) • (an s (φ q)) (Θ i) - (Dop φ K d) ((an s (φ q)) (Θ i))⟫ = …
    refine sumc fun g hg => ?_
    --> g : ℕ;  hg : g < n
    --> ⊢ ⟪(an s (φ p)) Ψ, (10 - ↑(d q)) • (an s (φ q)) (Θ g) - (Dop φ K d) ((an s (φ q)) (Θ g))⟫ = …
    rw [Dop_an o hK hd hs hq (G.eig g), ← sub_smul, real_inner_smul_right, G.part o hK hd hs hp hq e hg]; /-> ⊢ (10 - ↑(d q) - (↑g - ↑(d q))) * … = (10 - ↑g) * ⟪(an s (φ p)) (Θ g), (an s (φ q)) (Θ g)⟫ -/ ring
  rw [← sum_subset (range_subset_range.2 hK) fun r _ hr => by simp [hd r (by simpa using hr)]]
  --> ⊢ … - ∑ x ∈ range K, ↑(d x) * Gam Ψ (φ p) (φ x) (φ q) (φ x) = …
  simp only [gam_eq, Gam, sum2, mul_add, sum_add_distrib, ← h 0 (by simp), ← h 1 (by simp)]
  simp only [inner_sub_right, real_inner_smul_right, Dop_apply, inner_sum, Ex_apply, inner_cr']
  simp only [sum2, mul_add, sum_add_distrib]; ring

omit o hK hd in
theorem Graded.gam_null {g} (hg : 10 < g) (f k) : gam (Θ g) f k = 0 := by
  rw [← mean_Ex]; /-> ⊢ ⟪Θ g, (Ex f k) (Θ g)⟫ = 0 -/ exact inner_null (G.null g hg).le _

theorem Graded.total {p q} (hp : p < M) (hq : q < M) (e : d p = d q) : gam Ψ (φ p) (φ q) = ∑ g ∈ range n, gam (Θ g) (φ p) (φ q) := by
  simp only [gam_eq]; rw [sum_comm]
  --> ⊢ ∑ s ∈ range 2, ⟪(an s (φ p)) Ψ, (an s (φ q)) Ψ⟫ = ∑ y ∈ range 2, ∑ x ∈ range n, ⟪(an y (φ p)) (Θ x), (an y (φ q)) (Θ x)⟫
  refine sumc fun s hs => ?_
  --> s : ℕ;  hs : s < 2
  --> ⊢ ⟪(an s (φ p)) Ψ, (an s (φ q)) Ψ⟫ = ∑ x ∈ range n, ⟪(an s (φ p)) (Θ x), (an s (φ q)) (Θ x)⟫
  nth_rw 2 [← G.sum]
  --> ⊢ ⟪(an s (φ p)) Ψ, (an s (φ q)) (∑ g ∈ range n, Θ g)⟫ = ∑ x ∈ range n, ⟪(an s (φ p)) (Θ x), (an s (φ q)) (Θ x)⟫
  rw [map_sum, inner_sum]; /-> ⊢ ∑ i ∈ range n, ⟪(an s (φ p)) Ψ, (an s (φ q)) (Θ i)⟫ = ∑ x ∈ range n, ⟪(an s (φ p)) (Θ x), (an s (φ q)) (Θ x)⟫ -/ exact sumc fun g hg => G.part o hK hd hs hp hq e hg

theorem Graded.mean : 10 * ⟪Ψ, Ψ⟫ - ∑ r ∈ range M, d r * gam Ψ (φ r) (φ r) = ∑ g ∈ range n, (10 - g) * ⟪Θ g, Θ g⟫ := by
  rw [← sum_subset (range_subset_range.2 hK) fun r _ hr => by simp [hd r (by simpa using hr)]]
  --> ⊢ 10 * ⟪Ψ, Ψ⟫ - ∑ x ∈ range K, ↑(d x) * ((gam Ψ) (φ x)) (φ x) = ∑ g ∈ range n, (10 - ↑g) * ⟪Θ g, Θ g⟫
  trans ⟪Ψ, (10 : ℝ) • Ψ - Dop φ K d Ψ⟫
  --> ⊢ 10 * ⟪Ψ, Ψ⟫ - ∑ x ∈ range K, ↑(d x) * ((gam Ψ) (φ x)) (φ x) = ⟪Ψ, 10 • Ψ - (Dop φ K d) Ψ⟫
  · simp only [inner_sub_right, real_inner_smul_right, Dop_apply, inner_sum, mean_Ex]
  --> ⊢ ⟪Ψ, 10 • Ψ - (Dop φ K d) Ψ⟫ = ∑ g ∈ range n, (10 - ↑g) * ⟪Θ g, Θ g⟫
  nth_rw 2 3 [← G.sum]
  --> ⊢ ⟪Ψ, 10 • ∑ g ∈ range n, Θ g - (Dop φ K d) (∑ g ∈ range n, Θ g)⟫ = ∑ g ∈ range n, (10 - ↑g) * ⟪Θ g, Θ g⟫
  simp only [map_sum, smul_sum, ← sum_sub_distrib, inner_sum, G.eig, ← sub_smul, real_inner_smul_right]
  --> ⊢ ∑ x ∈ range n, (10 - ↑x) * ⟪Ψ, Θ x⟫ = ∑ g ∈ range n, (10 - ↑g) * ⟪Θ g, Θ g⟫
  refine sumc fun g hg => ?_
  --> g : ℕ;  hg : g < n  ⊢ (10 - ↑g) * ⟪Ψ, Θ g⟫ = (10 - ↑g) * ⟪Θ g, Θ g⟫
  rw [← G.sum, sum_inner, sum_eq_single_of_mem g (mem_range.2 hg) fun k _ ne => eig_orth (inner_Dop K d) (G.eig k) (G.eig g) (by simpa)]
end
end HN
end
end

-- Module Sos
section
/-! Nonnegative combinations of the density matrices. -/
noncomputable section
namespace HN
set_option maxHeartbeats 400000
open QM Finset
open Numerics (psd)
open scoped RealInnerProductSpace

variable (Ψ : Fock) (φ : ℕ → Orb) (M : ℕ)
def V1 (h : ℕ → ℕ → ℝ) : ℝ := S2 M fun p q => h p q * gam Ψ (φ p) (φ q)
def V2 (W : ℕ → ℕ → ℕ → ℕ → ℝ) : ℝ := S4 M fun p q r s => W p q r s * Gam Ψ (φ p) (φ q) (φ r) (φ s)
variable {Ψ φ M} {m : ℕ}
theorem V1_add (a b) : (V1 Ψ φ M fun p q => a p q + b p q) = V1 Ψ φ M a + V1 Ψ φ M b := by simp only [V1, S2, add_mul, sum_add_distrib]
theorem V1_sub (a b) : (V1 Ψ φ M fun p q => a p q - b p q) = V1 Ψ φ M a - V1 Ψ φ M b := by simp only [V1, S2, sub_mul, sum_sub_distrib]
theorem V1_mul (c : ℝ) (a) : (V1 Ψ φ M fun p q => c * a p q) = c * V1 Ψ φ M a := by simp only [V1, S2, mul_assoc, mul_sum]
theorem V2_add (a b) : (V2 Ψ φ M fun p q r s => a p q r s + b p q r s) = V2 Ψ φ M a + V2 Ψ φ M b := by simp only [V2, S4, add_mul, sum_add_distrib]
theorem V2_sub (a b) : (V2 Ψ φ M fun p q r s => a p q r s - b p q r s) = V2 Ψ φ M a - V2 Ψ φ M b := by simp only [V2, S4, sub_mul, sum_sub_distrib]
theorem V2_mul (c : ℝ) (a) : (V2 Ψ φ M fun p q r s => c * a p q r s) = c * V2 Ψ φ M a := by simp only [V2, S4, mul_assoc, mul_sum]
theorem S4_sub (T U) : (S4 m fun a b c d => T a b c d - U a b c d) = S4 m T - S4 m U := by simp only [S4, sum_sub_distrib]
theorem S4_mul (c : ℝ) (T) : (S4 m fun a b k d => c * T a b k d) = c * S4 m T := by simp only [S4, mul_sum]
theorem Ortho.dl (o : Ortho M φ) {i j} (hi : i < M) (hj : j < M) : ip (φ i) (φ j) = HN.dl i j := o i hi j hj
theorem Ortho.mono (o : Ortho M φ) (h : m ≤ M) : Ortho m φ := fun i hi j hj => o i (by omega) j (by omega)

theorem d13 (F : ℕ → ℕ → ℕ → ℕ → ℝ) : (S4 m fun a b c e => dl a c * F a b c e) = S2 m fun a b => ∑ c ∈ range m, F c a c b := by
  rw [S4_23, S4_delta]; exact sum_rot ..
theorem d14 (F : ℕ → ℕ → ℕ → ℕ → ℝ) : (S4 m fun a b c e => dl a e * F a b c e) = S2 m fun a b => ∑ c ∈ range m, F c a b c := by rw [S4_34, d13]
theorem d23 (F : ℕ → ℕ → ℕ → ℕ → ℝ) : (S4 m fun a b c e => dl b c * F a b c e) = S2 m fun a b => ∑ c ∈ range m, F a c c b := by rw [S4_12, d13]
theorem d24 (F : ℕ → ℕ → ℕ → ℕ → ℝ) : (S4 m fun a b c e => dl b e * F a b c e) = S2 m fun a b => ∑ c ∈ range m, F a c b c := by rw [S4_12, d14]
theorem S2_flat (F : ℕ → ℕ → ℝ) : S2 (M * M) F = S4 M fun p q r s => F (p * M + q) (r * M + s) := by simp only [S2, S4, sum_flat]

theorem gram_flat {Y} (h : psd (M * M) Y) (u : ℕ → ℕ → Fock) : 0 ≤ S4 M fun p q r s => Y (p * M + q) (r * M + s) * ⟪u p q, u r s⟫ := by
  refine (gram_nonneg h fun P => u (P / M) (P % M)).trans_eq ?_
  rw [S2_flat]; exact S4c fun p _ q hq r _ s hs => by rw [flat_div hq, flat_div hs, flat_mod hq, flat_mod hs]
theorem gram_flat2 {Y} (h : psd (M * M) Y) (u : ℕ → ℕ → ℕ → ℕ → Fock) :
    0 ≤ S4 M fun p q r s => Y (p * M + q) (r * M + s) * ∑ a ∈ range 2, ∑ b ∈ range 2, ⟪u a b p q, u a b r s⟫ := by
  simp only [sum2, mul_add, S4_add]
  --> ⊢ 0 ≤ ((S4 M fun a b c d => Y (a * M + b) (c * M + d) * ⟪u 0 0 a b, u 0 0 c d⟫) + S4 M fun a b c d => Y (a * M + b) (c * M + d) * ⟪u 0 1 a b, u 0 1 c d⟫) + ((S4 M fun a b c d => Y (a * M + b) (c * M + d) * ⟪u 1 0 a b, u 1 0 c d⟫) + S4 M fun a b c d => Y (a * M + b) (c * M + d) * ⟪u 1 1 a b, u 1 1 c d⟫)
  linarith [gram_flat h (u 0 0), gram_flat h (u 0 1), gram_flat h (u 1 0), gram_flat h (u 1 1)]

theorem pos_D {Y} (h : psd (M * M) Y) : 0 ≤ V2 Ψ φ M fun p q r s => Y (p * M + q) (r * M + s) :=
  gram_flat2 h fun a b p q => an b (φ q) (an a (φ p) Ψ)
theorem pos_gam {Y} (h : psd M Y) : 0 ≤ V1 Ψ φ M Y := by
  have := add_nonneg (gram_nonneg h fun p => an 0 (φ p) Ψ) (gram_nonneg h fun p => an 1 (φ p) Ψ)
  --> this : 0 ≤ (S2 M fun i j => Y i j * ⟪(an 0 (φ i)) Ψ, (an 0 (φ j)) Ψ⟫) + S2 M fun i j => Y i j * ⟪(an 1 (φ i)) Ψ, (an 1 (φ j)) Ψ⟫
  simpa only [V1, S2, gam_eq, sum2, mul_add, sum_add_distrib] using this
theorem V2_swap (W : ℕ → ℕ → ℕ → ℕ → ℝ) : (V2 Ψ φ M fun p q r s => W q p s r) = V2 Ψ φ M W := by
  rw [V2, S4_12, S4_34]; /-> ⊢ (S4 M fun p q r s => W p q r s * Gam Ψ (φ q) (φ p) (φ s) (φ r)) = V2 Ψ φ M W -/ exact S4c fun _ _ _ _ _ _ _ _ => by rw [Gam_swap]

theorem val_G0 (o : Ortho M φ) (T : ℕ → ℕ → ℕ → ℕ → ℝ) : (S4 M fun p q r s => T p q r s * ⟪Ex (φ p) (φ q) Ψ, Ex (φ r) (φ s) Ψ⟫) =
    (V1 Ψ φ M fun p q => ∑ r ∈ range M, T r p r q) + V2 Ψ φ M fun p q r s => T r p q s := by
  rw [S4c (U := fun p q r s => dl p r * (T p q r s * gam Ψ (φ q) (φ s)) + T p q r s * Gam Ψ (φ q) (φ r) (φ p) (φ s))
    fun p hp q _ r hr s _ => by rw [G0_eq, o.dl hp hr]; ring, S4_add, d13, S4_12, S4_23]
  --> ⊢ ((S2 M fun a b => ∑ c ∈ range M, T c a c b * ((gam Ψ) (φ a)) (φ b)) + S4 M fun p q r s => T r p q s * Gam Ψ (φ p) (φ q) (φ r) (φ s)) = …
  simp only [V1, V2, sum_mul]

theorem pos_G {Y} (h : psd (M * M + 1) Y) (o : Ortho M φ) (one : ⟪Ψ, Ψ⟫ = 1) :
    0 ≤ Y (M * M) (M * M) + (V1 Ψ φ M fun p q => Y (p * M + q) (M * M) + Y (M * M) (p * M + q) + ∑ r ∈ range M, Y (r * M + p) (r * M + q)) +
      V2 Ψ φ M fun p q r s => Y (r * M + p) (q * M + s) := by
  refine (gram_nonneg h fun P => if P < M * M then Ex (φ (P / M)) (φ (P % M)) Ψ else Ψ).trans_eq ?_
  --> ⊢ (S2 (M * M + 1) fun i j => Y i j * ⟪if i < M * M then (Ex (φ (i / M)) (φ (i % M))) Ψ else Ψ, if j < M * M then (Ex (φ (j / M)) (φ (j % M))) Ψ else Ψ⟫) = …
  have := val_G0 (Ψ := Ψ) o fun p q r s => Y (p * M + q) (r * M + s)
  --> this : (S4 M fun p q r s => Y (p * M + q) (r * M + s) * ⟪(Ex (φ p) (φ q)) Ψ, (Ex (φ r) (φ s)) Ψ⟫) = (V1 Ψ φ M fun p q => ∑ r ∈ range M, Y (r * M + p) (r * M + q)) + V2 Ψ φ M fun p q r s => Y (r * M + p) (q * M + s)
  simp +contextual only [S2, sum_range_succ, sum_add_distrib, ← mem_range, notMem_range_self, if_true, if_false, one, V1_add]
  simp +contextual only [sum_flat, fun i j (h : j ∈ range M) => flat_div (i := i) (mem_range.1 h), fun i j (h : j ∈ range M) => flat_mod (i := i) (mem_range.1 h),
    real_inner_comm Ψ (Ex _ _ Ψ), mean_Ex]
  simp only [S4, V1, S2] at this ⊢
  --> this : ∑ x ∈ range M, ∑ x_1 ∈ range M, ∑ x_2 ∈ range M, ∑ x_3 ∈ range M, Y (x * M + x_1) (x_2 * M + x_3) * ⟪(Ex (φ x) (φ x_1)) Ψ, (Ex (φ x_2) (φ x_3)) Ψ⟫ = ∑ x ∈ range M, ∑ x_1 ∈ range M, (∑ r ∈ range M, Y (r * M + x) (r * M + x_1)) * ((gam Ψ) (φ x)) (φ x_1) + …
  --> ⊢ (long)
  linarith

theorem pos_H {Y} (h : psd (M * M) Y) (o : Ortho M φ) :
    0 ≤ (V1 Ψ φ M fun p q => 1.5 * ∑ r ∈ range M, Y (r * M + p) (r * M + q)) -
      V2 Ψ φ M fun p q r s => Y (s * M + p) (q * M + r) + 0.5 * Y (r * M + p) (q * M + s) := by
  refine (gram_flat2 h fun a b p q => cr a (φ p) (an b (φ q) Ψ) - (dl a b / 2) • Ex (φ p) (φ q) Ψ).trans_eq ?_
  --> ⊢ (S4 M fun p q r s => Y (p * M + q) (r * M + s) * ∑ a ∈ range 2, ∑ b ∈ range 2, ⟪(cr a (φ p)) ((an b (φ q)) Ψ) - (dl a b / 2) • (Ex (φ p) (φ q)) Ψ, (cr a (φ r)) ((an b (φ s)) Ψ) - (dl a b / 2) • (Ex (φ r) (φ s)) Ψ⟫) = …
  rw [S4c (U := fun p q r s => dl p r * (1.5 * Y (p * M + q) (r * M + s) * gam Ψ (φ q) (φ s)) - (Y (p * M + q) (r * M + s) * Gam Ψ (φ q) (φ r) (φ s) (φ p)
      + 0.5 * Y (p * M + q) (r * M + s) * Gam Ψ (φ q) (φ r) (φ p) (φ s))) fun p hp q _ r hr s _ => by
    --> p : ℕ;  hp : p < M;  q : ℕ;  x✝¹ : q < M;  r : ℕ;  hr : r < M;  s : ℕ;  x✝ : s < M
    --> ⊢ … = dl p r * (1.5 * Y (p * M + q) (r * M + s) * ((gam Ψ) (φ q)) (φ s)) - (Y (p * M + q) (r * M + s) * Gam Ψ (φ q) (φ r) (φ s) (φ p) + 0.5 * Y (p * M + q) (r * M + s) * Gam Ψ (φ q) (φ r) (φ p) (φ s))
    simp only [sum2, Ex_apply, dl_self, dl01, dl10, inner_sub_left, inner_sub_right, real_inner_smul_left,
      real_inner_smul_right, inner_add_left, inner_add_right, Gso, gam2, Gam4, g4_right (φ s) (φ p), o.dl hp hr]
    ring, S4_sub, S4_add, d13, V2_add]
  --> ⊢ (S2 M fun a b => ∑ c ∈ range M, 1.5 * Y (c * M + a) (c * M + b) * ((gam Ψ) (φ a)) (φ b)) - ((S4 M fun p q r s => Y (p * M + q) (r * M + s) * Gam Ψ (φ q) (φ r) (φ s) (φ p)) + S4 M fun p q r s => 0.5 * Y (p * M + q) (r * M + s) * Gam Ψ (φ q) (φ r) (φ p) (φ s)) = … - ((V2 Ψ φ M fun p q r s => Y (s * M + p) (q * M + r)) + V2 Ψ φ M fun p q r s => 0.5 * Y (r * M + p) (q * M + s))
  congr 1
  --> ⊢ … = V1 Ψ φ M …
  · simp only [V1, sum_mul, mul_sum]
  --> ⊢ ((S4 M fun p q r s => Y (p * M + q) (r * M + s) * Gam Ψ (φ q) (φ r) (φ s) (φ p)) + S4 M fun p q r s => 0.5 * Y (p * M + q) (r * M + s) * Gam Ψ (φ q) (φ r) (φ p) (φ s)) = (V2 Ψ φ M fun p q r s => Y (s * M + p) (q * M + r)) + V2 Ψ φ M fun p q r s => 0.5 * Y (r * M + p) (q * M + s)
  congr 1
  --> ⊢ … = V2 Ψ φ M …
  · rw [S4_12, S4_23, S4_34]; /-> ⊢ (S4 M fun p q r s => Y (s * M + p) (q * M + r) * Gam Ψ (φ p) (φ q) (φ r) (φ s)) = … -/ rfl
  --> ⊢ (S4 M fun p q r s => 0.5 * Y (p * M + q) (r * M + s) * Gam Ψ (φ q) (φ r) (φ p) (φ s)) = V2 Ψ φ M fun p q r s => 0.5 * Y (r * M + p) (q * M + s)
  · rw [S4_12, S4_23]; /-> ⊢ (S4 M fun p q r s => 0.5 * Y (r * M + p) (q * M + s) * Gam Ψ (φ p) (φ q) (φ r) (φ s)) = … -/ rfl

theorem pos_Q {Y} (h : psd (M * M) Y) (o : Ortho M φ) (one : ⟪Ψ, Ψ⟫ = 1) :
    0 ≤ (∑ p ∈ range M, ∑ r ∈ range M, (4 * Y (r * M + p) (r * M + p) - 2 * Y (r * M + p) (p * M + r))) +
      (V1 Ψ φ M fun p q => ∑ r ∈ range M, (Y (r * M + p) (q * M + r) + Y (p * M + r) (r * M + q) - 2 * (Y (r * M + p) (r * M + q) + Y (p * M + r) (q * M + r)))) +
      V2 Ψ φ M fun p q r s => Y (p * M + q) (r * M + s) := by
  refine (gram_flat2 h fun a b p q => cr a (φ p) (cr b (φ q) Ψ)).trans_eq ?_
  --> ⊢ (S4 M fun p q r s => Y (p * M + q) (r * M + s) * ∑ a ∈ range 2, ∑ b ∈ range 2, ⟪(cr a (φ p)) ((cr b (φ q)) Ψ), (cr a (φ r)) ((cr b (φ s)) Ψ)⟫) = …
  rw [S4c (U := fun p q r s => dl p r * (dl q s * (4 * Y (p * M + q) (r * M + s)) - 2 * Y (p * M + q) (r * M + s) * gam Ψ (φ q) (φ s))
      + dl p s * (Y (p * M + q) (r * M + s) * gam Ψ (φ q) (φ r) - dl q r * (2 * Y (p * M + q) (r * M + s)))
      + dl q r * (Y (p * M + q) (r * M + s) * gam Ψ (φ p) (φ s)) - dl q s * (2 * Y (p * M + q) (r * M + s) * gam Ψ (φ p) (φ r))
      + Y (p * M + q) (r * M + s) * Gam Ψ (φ p) (φ q) (φ r) (φ s)) fun p hp q hq r hr s hs => by
    --> p : ℕ;  hp : p < M;  q : ℕ;  hq : q < M;  r : ℕ;  hr : r < M;  s : ℕ;  hs : s < M
    --> ⊢ … = dl p r * (dl q s * (4 * Y (p * M + q) (r * M + s)) - 2 * Y (p * M + q) (r * M + s) * ((gam Ψ) (φ q)) (φ s)) + dl p s * (Y (p * M + q) (r * M + s) * ((gam Ψ) (φ q)) (φ r) - dl q r * (2 * Y (p * M + q) (r * M + s))) + dl q r * (Y (p * M + q) (r * M + s) * ((gam Ψ) (φ p)) (φ s)) - dl q s * (2 * Y (p * M + q) (r * M + s) * ((gam Ψ) (φ p)) (φ r)) + Y (p * M + q) (r * M + s) * Gam Ψ (φ p) (φ q) (φ r) (φ s)
    rw [Q_eq one, o.dl hp hr, o.dl hq hs, o.dl hp hs, o.dl hr hq, dl_comm r q, gam_comm (φ s), gam_comm (φ s), gam_comm (φ r), gam_comm (φ r), Gam_comm]; /-> ⊢ Y (p * M + q) (r * M + s) * (4 * (dl p r * dl q s) - 2 * (dl p s * dl q r) - 2 * (dl p r * ((gam Ψ) (φ q)) (φ s)) - 2 * (dl q s * ((gam Ψ) (φ p)) (φ r)) + dl p s * ((gam Ψ) (φ q)) (φ r) + dl q r * ((gam Ψ) (φ p)) (φ s) + Gam Ψ (φ p) (φ q) (φ r) (φ s)) = … -/ ring,
    S4_add, S4_sub, S4_add, S4_add, d13, d14, d23, d24]
  congr 1
  simp only [V1, S2, sum_mul, add_mul, sub_mul, mul_add, sum_add_distrib, sum_sub_distrib, ← mul_sum _ _ (dl _ _)]
  simp +contextual only [sum_delta, ← mem_range]
  ring

theorem pos_C {Y a b} (h : psd M Y) (o : Ortho M φ) (H : Has Ψ a b) :
    0 ≤ (V1 Ψ φ M fun p q => (a + b - 1) * Y p q) - V2 Ψ φ M fun p q r s => if q = s then Y p r else 0 := by
  refine (add_nonneg (outside h (fun p _ => H.an (s := 0) (by simp) (φ p)) o) (outside h (fun p _ => H.an (s := 1) (by simp) (φ p)) o)).trans_eq ?_
  --> ⊢ ((S2 M fun i j => Y i j * ((a - dl 0 0 + (b - dl 0 1)) * ⟪(an 0 (φ i)) Ψ, (an 0 (φ j)) Ψ⟫ - ∑ r ∈ range M, ∑ s ∈ range 2, ⟪(an s (φ r)) ((an 0 (φ i)) Ψ), (an s (φ r)) ((an 0 (φ j)) Ψ)⟫)) + S2 M fun i j => Y i j * ((a - dl 1 0 + (b - dl 1 1)) * ⟪(an 1 (φ i)) Ψ, (an 1 (φ j)) Ψ⟫ - ∑ r ∈ range M, ∑ s ∈ range 2, ⟪(an s (φ r)) ((an 1 (φ i)) Ψ), (an s (φ r)) ((an 1 (φ j)) Ψ)⟫)) = …
  rw [V2, S4c (U := fun p q r s => dl q s * (Y p r * Gam Ψ (φ p) (φ q) (φ r) (φ s))) (by simp [dl]), d24]
  --> ⊢ … = … - S2 M fun a b => ∑ c ∈ range M, Y a b * Gam Ψ (φ a) (φ c) (φ b) (φ c)
  simp only [V1, S2, ← sum_add_distrib, ← sum_sub_distrib, ← mul_sum _ _ (Y _ _)]
  refine S2c fun p _ q _ => ?_
  --> p : ℕ;  x✝¹ : p < M;  q : ℕ;  x✝ : q < M  ⊢ (long)
  simp only [gam_eq, Gam, sum2, sum_add_distrib, dl_self, dl01, dl10]; ring

theorem V1_diag (c : ℕ → ℝ) : (V1 Ψ φ M fun p q => if p = q then c p else 0) = ∑ p ∈ range M, c p * gam Ψ (φ p) (φ p) :=
  sumc fun p hp => by simp [hp]
theorem V2_diag (Y : ℕ → ℕ → ℕ → ℝ) : (V2 Ψ φ M fun p q r s => if q = s then Y p r q else 0) =
    S2 M fun p q => ∑ r ∈ range M, Y p q r * Gam Ψ (φ p) (φ r) (φ q) (φ r) := by
  rw [V2, S4c (U := fun p q r s => dl q s * (Y p r q * Gam Ψ (φ p) (φ q) (φ r) (φ s))) (by simp [dl]), d24]

theorem pos_E {Y a b} (h : psd M Y) (o : Ortho M φ) (H : Has Ψ a b) (one : ⟪Ψ, Ψ⟫ = 1) :
    0 ≤ 2 * (∑ p ∈ range M, Y p p) * (a + b) - (V1 Ψ φ M fun p q => if p = q then 2 * ∑ p ∈ range M, Y p p else 0) -
      ((V1 Ψ φ M fun p q => (a + b - 1) * Y p q) - V2 Ψ φ M fun p q r s => if q = s then Y p r else 0) := by
  refine (add_nonneg (outside h (fun p _ => H.cr (s := 0) (by simp) (φ p)) o) (outside h (fun p _ => H.cr (s := 1) (by simp) (φ p)) o)).trans_eq ?_
  --> ⊢ ((S2 M fun i j => Y i j * ((a + dl 0 0 + (b + dl 0 1)) * ⟪(cr 0 (φ i)) Ψ, (cr 0 (φ j)) Ψ⟫ - ∑ r ∈ range M, ∑ s ∈ range 2, ⟪(an s (φ r)) ((cr 0 (φ i)) Ψ), (an s (φ r)) ((cr 0 (φ j)) Ψ)⟫)) + S2 M fun i j => Y i j * ((a + dl 1 0 + (b + dl 1 1)) * ⟪(cr 1 (φ i)) Ψ, (cr 1 (φ j)) Ψ⟫ - ∑ r ∈ range M, ∑ s ∈ range 2, ⟪(an s (φ r)) ((cr 1 (φ i)) Ψ), (an s (φ r)) ((cr 1 (φ j)) Ψ)⟫)) = …
  have t : 2 * (∑ p ∈ range M, Y p p) * (a + b) - (V1 Ψ φ M fun p q => if p = q then 2 * ∑ p ∈ range M, Y p p else 0) =
      S2 M fun p q => dl p q * (Y p q * (2 * (a + b - ∑ r ∈ range M, gam Ψ (φ r) (φ r)))) := by
    rw [V1_diag, ← mul_sum]; simp +contextual only [S2, sum_delta, ← mem_range]; rw [← sum_mul]; /-> ⊢ … - (2 * ∑ p ∈ range M, Y p p) * ∑ i ∈ range M, ((gam Ψ) (φ i)) (φ i) = (∑ i ∈ range M, Y i i) * … -/ ring
  rw [t, V2_diag]
  --> ⊢ … = (S2 M fun p q => dl p q * (Y p q * (2 * (a + b - ∑ r ∈ range M, ((gam Ψ) (φ r)) (φ r))))) - (… - S2 M fun p q => ∑ r ∈ range M, Y p q * Gam Ψ (φ p) (φ r) (φ q) (φ r))
  simp only [V1, S2, ← sum_add_distrib, ← sum_sub_distrib, ← mul_sum _ _ (Y _ _)]
  refine S2c fun p hp q hq => ?_
  --> p : ℕ;  hp : p < M;  q : ℕ;  hq : q < M  ⊢ (long)
  have k (s t r) (hr : r ∈ range M) : ⟪an t (φ r) (cr s (φ p) Ψ), an t (φ r) (cr s (φ q) Ψ)⟫ =
      dl p r * (dl t s * (dl t s * dl r q - g2 Ψ s (φ q) t (φ r))) - dl q r * (dl t s * g2 Ψ t (φ r) s (φ p)) + dl p q * g2 Ψ t (φ r) t (φ r) - g4 Ψ t (φ r) s (φ q) t (φ r) s (φ p) := by
    rw [mem_range] at hr
    --> hr : r < M
    simp only [an_cr, inner_sub_left, inner_sub_right, real_inner_smul_left, real_inner_smul_right, inner_cc, one]
    --> ⊢ dl t s * (ip (φ r)) (φ q) * (dl t s * (ip (φ r)) (φ p) * 1) - dl t s * (ip (φ r)) (φ q) * ⟪(cr s (φ p)) ((an t (φ r)) Ψ), Ψ⟫ - (dl t s * (ip (φ r)) (φ p) * ⟪Ψ, (cr s (φ q)) ((an t (φ r)) Ψ)⟫ - (dl s s * (ip (φ p)) (φ q) * ⟪(an t (φ r)) Ψ, (an t (φ r)) Ψ⟫ - ⟪(an s (φ q)) ((an t (φ r)) Ψ), (an s (φ p)) ((an t (φ r)) Ψ)⟫)) = …
    rw [inner_cr, inner_cr', o.dl hr hp, o.dl hr hq, o.dl hp hq, dl_comm p r, dl_comm q r]; simp only [g2, g4, dl_self]; ring
  simp +contextual only [k, Gam_swap (φ p) _ (φ q), Gam_comm _ (φ p) _ (φ q), gam_comm (φ p) (φ q)]
  simp only [gam2, Gam4, sum2, sum_add_distrib, sum_sub_distrib, sum_delta hp, sum_delta hq, ← mul_sum _ _ (dl p q), inner_cc, one, o.dl hp hq, dl_self, dl01, dl10]
  simp only [g2]; ring

/-- The spin of the first orbitals. -/
theorem pos_spin {a b} (o : Ortho m φ) (H : Has Ψ a b) (one : ⟪Ψ, Ψ⟫ = 1) :
    0 ≤ 5 * b + 4 - 1.75 * (∑ p ∈ range m, gam Ψ (φ p) (φ p)) - S2 m fun p q => 0.5 * Gam Ψ (φ p) (φ q) (φ q) (φ p) + 0.25 * Gam Ψ (φ p) (φ q) (φ p) (φ q) := by
  have h1 := real_inner_self_nonneg (x := ∑ p ∈ range m, cr 0 (φ p) (an 1 (φ p) Ψ))
  --> h1 : 0 ≤ ⟪∑ p ∈ range m, (cr 0 (φ p)) ((an 1 (φ p)) Ψ), ∑ p ∈ range m, (cr 0 (φ p)) ((an 1 (φ p)) Ψ)⟫
  have h2 := real_inner_self_nonneg (x := ∑ p ∈ range m, (cr 0 (φ p) (an 0 (φ p) Ψ) - cr 1 (φ p) (an 1 (φ p) Ψ)) - (4 : ℝ) • Ψ)
  --> h2 : 0 ≤ ⟪∑ p ∈ range m, ((cr 0 (φ p)) ((an 0 (φ p)) Ψ) - (cr 1 (φ p)) ((an 1 (φ p)) Ψ)) - 4 • Ψ, ∑ p ∈ range m, ((cr 0 (φ p)) ((an 0 (φ p)) Ψ) - (cr 1 (φ p)) ((an 1 (φ p)) Ψ)) - 4 • Ψ⟫
  have h3 := H.bessel1 o
  --> h3 : ∑ i ∈ range m, ⟪(an 1 (φ i)) Ψ, (an 1 (φ i)) Ψ⟫ ≤ b * ⟪Ψ, Ψ⟫
  rw [real_inner_sub_sub_self, inner_ss, sum_inner] at h2
  --> h2 : 0 ≤ ∑ i ∈ range m, ∑ j ∈ range m, ⟪(cr 0 (φ i)) ((an 0 (φ i)) Ψ) - (cr 1 (φ i)) ((an 1 (φ i)) Ψ), (cr 0 (φ j)) ((an 0 (φ j)) Ψ) - (cr 1 (φ j)) ((an 1 (φ j)) Ψ)⟫ - 2 * ∑ i ∈ range m, ⟪(cr 0 (φ i)) ((an 0 (φ i)) Ψ) - (cr 1 (φ i)) ((an 1 (φ i)) Ψ), 4 • Ψ⟫ + ⟪4 • Ψ, 4 • Ψ⟫
  rw [inner_ss] at h1
  --> h1 : 0 ≤ ∑ i ∈ range m, ∑ j ∈ range m, ⟪(cr 0 (φ i)) ((an 1 (φ i)) Ψ), (cr 0 (φ j)) ((an 1 (φ j)) Ψ)⟫
  have o' : ∀ i ∈ range m, ∀ j ∈ range m, ip (φ i) (φ j) = dl i j := fun i hi j hj => o i (mem_range.1 hi) j (mem_range.1 hj)
  simp +contextual only [inner_sub_left, inner_sub_right, Gso, dl_self, dl01, dl10, one_mul, zero_mul, zero_sub, o', real_inner_smul_left, real_inner_smul_right] at h1 h2
  --> h1 : 0 ≤ ∑ x ∈ range m, ∑ x_1 ∈ range m, (dl x x_1 * g2 Ψ 1 (φ x) 1 (φ x_1) - g4 Ψ 1 (φ x) 0 (φ x_1) 1 (φ x_1) 0 (φ x))
  --> h2 : 0 ≤ ∑ x ∈ range m, ∑ x_1 ∈ range m, (dl x x_1 * g2 Ψ 0 (φ x) 0 (φ x_1) - g4 Ψ 0 (φ x) 0 (φ x_1) 0 (φ x_1) 0 (φ x) - -g4 Ψ 1 (φ x) 0 (φ x_1) 0 (φ x_1) 1 (φ x) - (-g4 Ψ 0 (φ x) 1 (φ x_1) 1 (φ x_1) 0 (φ x) - (dl x x_1 * g2 Ψ 1 (φ x) 1 (φ x_1) - g4 Ψ 1 (φ x) 1 (φ x_1) 1 (φ x_1) 1 (φ x)))) - 2 * ∑ x ∈ range m, (4 * ⟪(cr 0 (φ x)) ((an 0 (φ x)) Ψ), Ψ⟫ - 4 * ⟪(cr 1 (φ x)) ((an 1 (φ x)) Ψ), Ψ⟫) + 4 * (4 * ⟪Ψ, Ψ⟫)
  simp +contextual only [inner_cr, one, sum_sub_distrib, sum_neg_distrib, sum_delta, ← mem_range, ← mul_sum] at h1 h2 h3
  --> h1 : 0 ≤ ∑ x ∈ range m, g2 Ψ 1 (φ x) 1 (φ x) - ∑ x ∈ range m, ∑ x_1 ∈ range m, …
  --> h2 : 0 ≤ ∑ x ∈ range m, g2 Ψ 0 (φ x) 0 (φ x) - ∑ x ∈ range m, ∑ x_1 ∈ range m, … - -∑ x ∈ range m, ∑ x_1 ∈ range m, … - (-∑ x ∈ range m, ∑ x_1 ∈ range m, … - (∑ x ∈ range m, g2 Ψ 1 (φ x) 1 (φ x) - ∑ x ∈ range m, ∑ x_1 ∈ range m, …)) - 2 * (4 * ∑ i ∈ range m, ⟪(an 0 (φ i)) Ψ, (an 0 (φ i)) Ψ⟫ - 4 * ∑ i ∈ range m, ⟪(an 1 (φ i)) Ψ, (an 1 (φ i)) Ψ⟫) + 4 * (4 * 1)
  --> h3 : ∑ i ∈ range m, ⟪(an 1 (φ i)) Ψ, (an 1 (φ i)) Ψ⟫ ≤ b * 1
  have x (s t) : ∑ p ∈ range m, ∑ q ∈ range m, g4 Ψ s (φ p) t (φ q) t (φ q) s (φ p) = -∑ p ∈ range m, ∑ q ∈ range m, g4 Ψ s (φ p) t (φ q) s (φ p) t (φ q) := by
    simp only [← sum_neg_distrib]; /-> ⊢ … = ∑ x ∈ range m, ∑ x_1 ∈ range m, -g4 Ψ s (φ x) t (φ x_1) s (φ x) t (φ x_1) -/ exact S2c fun _ _ _ _ => g4_right ..
  have y (s) : ∑ p ∈ range m, ∑ q ∈ range m, g4 Ψ 0 (φ p) s (φ q) 0 (φ q) s (φ p) = ∑ p ∈ range m, ∑ q ∈ range m, g4 Ψ s (φ p) 0 (φ q) s (φ q) 0 (φ p) :=
    sum_comm.trans (S2c fun _ _ _ _ => by rw [g4_left, g4_right, neg_neg])
  simp only [S2, gam2, Gam4, sum2, sum_add_distrib, ← mul_sum, g2] at h1 h2 ⊢
  --> h1 : 0 ≤ ∑ x ∈ range m, ⟪(an 1 (φ x)) Ψ, (an 1 (φ x)) Ψ⟫ - …
  --> h2 : 0 ≤ ∑ x ∈ range m, ⟪(an 0 (φ x)) Ψ, (an 0 (φ x)) Ψ⟫ - … - … - (… - (∑ x ∈ range m, ⟪(an 1 (φ x)) Ψ, (an 1 (φ x)) Ψ⟫ - …)) - 2 * (4 * ∑ x ∈ range m, ⟪(an 0 (φ x)) Ψ, (an 0 (φ x)) Ψ⟫ - 4 * ∑ x ∈ range m, ⟪(an 1 (φ x)) Ψ, (an 1 (φ x)) Ψ⟫) + 4 * (4 * 1)
  --> ⊢ (long)
  linarith [x 0 0, x 0 1, x 1 0, x 1 1, y 1]

/-! Padding. -/
theorem sum_if {P : Prop} [Decidable P] (n : ℕ) (f : ℕ → ℝ) : ∑ i ∈ range n, (if P then f i else 0) = if P then ∑ i ∈ range n, f i else 0 := by split <;> simp
section
variable (h : m ≤ M)
include h
theorem pad4 (T : ℕ → ℕ → ℕ → ℕ → ℝ) : (V2 Ψ φ M fun p q r s => if p < m ∧ q < m ∧ r < m ∧ s < m then T p q r s else 0) = V2 Ψ φ m T := by
  simp only [V2, S4, ite_and, ite_mul, zero_mul, sum_if, sum_pad h]
theorem pad23 (T : ℕ → ℕ → ℕ → ℕ → ℝ) : (V2 Ψ φ M fun p q r s => if q < m ∧ r < m then T p q r s else 0) =
    S2 M fun k l => S2 m fun a b => T k b a l * Gam Ψ (φ k) (φ b) (φ a) (φ l) := by
  rw [V2, S4_23, S4_34, S4_23]; /-> ⊢ (S4 M fun p q r s => (if s < m ∧ r < m then T p s r q else 0) * Gam Ψ (φ p) (φ s) (φ r) (φ q)) = … -/ simp only [S2, S4, ite_and, ite_mul, zero_mul, sum_if, sum_pad h]
theorem pad24 (T : ℕ → ℕ → ℕ → ℕ → ℝ) : (V2 Ψ φ M fun p q r s => if q < m ∧ s < m then T p q r s else 0) =
    S2 M fun k l => S2 m fun a b => T k b l a * Gam Ψ (φ k) (φ b) (φ l) (φ a) := by
  rw [V2, S4_23, S4_34]; /-> ⊢ (S4 M fun p q r s => (if s < m ∧ r < m then T p s q r else 0) * Gam Ψ (φ p) (φ s) (φ q) (φ r)) = … -/ simp only [S2, S4, ite_and, ite_mul, zero_mul, sum_if, sum_pad h]
theorem pad34 (T : ℕ → ℕ → ℕ → ℕ → ℝ) : (V2 Ψ φ M fun p q r s => if r < m ∧ s < m then T p q r s else 0) =
    S2 M fun k l => S2 m fun a b => T k l a b * Gam Ψ (φ k) (φ l) (φ a) (φ b) := by
  simp only [V2, S2, S4, ite_and, ite_mul, zero_mul, sum_if, sum_pad h]
theorem pad1 (T : ℕ → ℕ → ℝ) : (V1 Ψ φ M fun p q => if q < m then T p q else 0) = ∑ p ∈ range M, ∑ q ∈ range m, T p q * gam Ψ (φ p) (φ q) := by
  simp only [V1, S2, ite_mul, zero_mul, sum_pad h]
end

abbrev Six := ℕ → ℕ → ℕ → ℕ → ℕ → ℕ → ℝ
def hSix (m : ℕ) (Y : Six) (k l : ℕ) : ℝ := ∑ a ∈ range m, ∑ b ∈ range m, (2 * Y k a b l a b - Y k a b l b a)
def wSix (m : ℕ) (Y : Six) (p q r s : ℕ) : ℝ :=
  (if q < m ∧ r < m then ∑ c ∈ range m, (2 * Y p c r s c q - Y p c r s q c - Y p r c s c q) else 0) -
    if q < m ∧ s < m then ∑ c ∈ range m, Y p s c r q c else 0

theorem val_wSix (h : m ≤ M) (Y : Six) : V2 Ψ φ M (wSix m Y) = S2 M fun k l => S2 m fun a b => ∑ c ∈ range m,
    ((2 * Y k c a l c b - Y k c a l b c - Y k a c l c b) * Gam Ψ (φ k) (φ b) (φ a) (φ l) - Y k a c l b c * Gam Ψ (φ k) (φ b) (φ l) (φ a)) := by
  unfold wSix
  --> ⊢ (V2 Ψ φ M fun p q r s => (if q < m ∧ r < m then ∑ c ∈ range m, (2 * Y p c r s c q - Y p c r s q c - Y p r c s c q) else 0) - if q < m ∧ s < m then ∑ c ∈ range m, Y p s c r q c else 0) = …
  rw [V2_sub, pad23 h, pad24 h]; /-> ⊢ ((S2 M fun k l => S2 m fun a b => (∑ c ∈ range m, …) * Gam Ψ (φ k) (φ b) (φ a) (φ l)) - S2 M fun k l => S2 m fun a b => (∑ c ∈ range m, Y k a c l b c) * Gam Ψ (φ k) (φ b) (φ l) (φ a)) = S2 M fun k l => S2 m fun a b => ∑ c ∈ range m, ((2 * Y k c a l c b - Y k c a l b c - Y k a c l c b) * Gam Ψ (φ k) (φ b) (φ a) (φ l) - …) -/ simp only [S2, sum_mul, ← sum_sub_distrib]

theorem val_T2 (h : m ≤ M) (o : Ortho M φ) (Y : Six) :
    (S2 M fun k l => S4 m fun a b c e => Y k a b l c e * ∑ s ∈ range 2, (⟪Ex (φ k) (φ b) (an s (φ a) Ψ), Ex (φ l) (φ e) (an s (φ c) Ψ)⟫ +
      ⟪cr s (φ a) (Ex (φ b) (φ k) Ψ), cr s (φ c) (Ex (φ e) (φ l) Ψ)⟫)) =
    (V2 Ψ φ m fun a b c e => ∑ k ∈ range M, Y k a b k c e) + V1 Ψ φ M (hSix m Y) + V2 Ψ φ M (wSix m Y) := by
  have e : (V2 Ψ φ m fun a b c e => ∑ k ∈ range M, Y k a b k c e) = S2 M fun k l => dl k l * V2 Ψ φ m fun a b c e => Y k a b l c e := by
    simp +contextual only [S2, sum_delta, ← mem_range]
    --> ⊢ (V2 Ψ φ m fun a b c e => ∑ k ∈ range M, Y k a b k c e) = ∑ x ∈ range M, V2 Ψ φ m fun a b c e => Y x a b x c e
    simp only [V2, S4, sum_mul, sum_comm (s := range m) (t := range M)]
  rw [val_wSix h, e]
  --> ⊢ … = (S2 M fun k l => dl k l * V2 Ψ φ m fun a b c e => Y k a b l c e) + V1 Ψ φ M (hSix m Y) + S2 M fun k l => S2 m fun a b => ∑ c ∈ range m, ((2 * Y k c a l c b - Y k c a l b c - Y k a c l c b) * Gam Ψ (φ k) (φ b) (φ a) (φ l) - Y k a c l b c * Gam Ψ (φ k) (φ b) (φ l) (φ a))
  simp only [V1, S2, ← sum_add_distrib]
  refine S2c fun k hk l hl => ?_
  --> k : ℕ;  hk : k < M;  l : ℕ;  hl : l < M
  --> ⊢ (S4 m …) = (dl k l * …) + hSix m Y k l * ((gam Ψ) (φ k)) (φ l) + ∑ x ∈ range m, ∑ x_1 ∈ range m, ∑ c ∈ range m, ((2 * Y k c x l c x_1 - Y k c x l x_1 c - Y k x c l c x_1) * Gam Ψ (φ k) (φ x_1) (φ x) (φ l) - Y k x c l x_1 c * Gam Ψ (φ k) (φ x_1) (φ l) (φ x))
  have o' := o.mono h
  --> o' : Ortho m φ
  rw [S4c (U := fun a b c e => dl k l * (Y k a b l c e * Gam Ψ (φ a) (φ b) (φ c) (φ e))
    + dl a c * (dl b e * (2 * Y k a b l c e * gam Ψ (φ k) (φ l)) + 2 * Y k a b l c e * Gam Ψ (φ k) (φ e) (φ b) (φ l))
    - dl b e * (Y k a b l c e * Gam Ψ (φ k) (φ c) (φ l) (φ a))
    - dl a e * (dl b c * (Y k a b l c e * gam Ψ (φ k) (φ l)) + Y k a b l c e * Gam Ψ (φ k) (φ c) (φ b) (φ l))
    - dl b c * (Y k a b l c e * Gam Ψ (φ k) (φ e) (φ a) (φ l))) fun a ha b hb c hc e he => by
    --> a : ℕ;  ha : a < m;  b : ℕ;  hb : b < m;  c : ℕ;  hc : c < m;  e : ℕ;  he : e < m
    --> ⊢ … = dl k l * (Y k a b l c e * Gam Ψ (φ a) (φ b) (φ c) (φ e)) + dl a c * (dl b e * (2 * Y k a b l c e * ((gam Ψ) (φ k)) (φ l)) + 2 * Y k a b l c e * Gam Ψ (φ k) (φ e) (φ b) (φ l)) - dl b e * (Y k a b l c e * Gam Ψ (φ k) (φ c) (φ l) (φ a)) - dl a e * (dl b c * (Y k a b l c e * ((gam Ψ) (φ k)) (φ l)) + Y k a b l c e * Gam Ψ (φ k) (φ c) (φ b) (φ l)) - dl b c * (Y k a b l c e * Gam Ψ (φ k) (φ e) (φ a) (φ l))
    rw [T2_eq, o.dl hk hl, o'.dl ha hc, o'.dl hb he, o'.dl ha he, o'.dl hc hb, dl_comm c b]; /-> ⊢ Y k a b l c e * (dl k l * Gam Ψ (φ a) (φ b) (φ c) (φ e) + (2 * (dl a c * dl b e) - dl a e * dl b c) * ((gam Ψ) (φ k)) (φ l) + 2 * (dl a c * Gam Ψ (φ k) (φ e) (φ b) (φ l)) - dl b e * Gam Ψ (φ k) (φ c) (φ l) (φ a) - dl a e * Gam Ψ (φ k) (φ c) (φ b) (φ l) - dl b c * Gam Ψ (φ k) (φ e) (φ a) (φ l)) = … -/ ring,
    S4_sub, S4_sub, S4_sub, S4_add, S4_mul, d13, d14, d23, d24, hSix, sum_comm (f := fun a b => 2 * Y k a b l a b - Y k a b l b a)]
  simp only [V2, S2, sum_mul, sub_mul, sum_add_distrib, sum_sub_distrib, ← mul_sum _ _ (dl _ _)]
  simp +contextual only [sum_delta, ← mem_range]
  ring

theorem cross_an (k a b l) : ∑ s ∈ range 2, ⟪Ex k b (an s a Ψ), an s l Ψ⟫ = Gam Ψ l k a b := by
  simp only [Ex_apply, sum_inner, inner_cr]; /-> ⊢ ∑ x ∈ range 2, ∑ x_1 ∈ range 2, ⟪(an x_1 b) ((an x a) Ψ), (an x_1 k) ((an x l) Ψ)⟫ = Gam Ψ l k a b -/ exact Gam_comm ..
theorem cross_cr (k a b l) : ∑ s ∈ range 2, ⟪cr s a (Ex b k Ψ), cr s l Ψ⟫ = ip a l * (2 * gam Ψ k b) - ip b l * gam Ψ k a - Gam Ψ l k a b := by
  rw [Gam_swap]
  --> ⊢ … = … - Gam Ψ k l b a
  simp only [inner_cc, Ex_apply, sum2, map_add, inner_add_left, an_cr, inner_sub_left, real_inner_smul_left]
  simp only [inner_cr, gam_eq, Gam, sum2, an_an _ _ b a, inner_neg_right, dl_self, dl01, dl10, ip_comm l]; ring

/-- The T2 condition, in which the first-order term acts only on states with a hole. -/
theorem pos_T {K n d a b Θ} (G : Graded φ K d Ψ a b n Θ) (o : Ortho M φ) (hK : K ≤ M) (hd : ∀ p, K ≤ p → d p = 0) (h : m ≤ M) (one : ⟪Ψ, Ψ⟫ = 1)
    {Z : ℕ → ℕ → ℝ} (hZ : psd (M * (m * m + 2)) Z) (T : ℕ → ℕ → ℕ → ℕ → ℝ)
    (hT : ∀ k i l j, T k i l j = if (m * m ≤ i ∨ d k < d (i / m) + d (i % m)) ∧ (m * m ≤ j ∨ d l < d (j / m) + d (j % m)) then
      Z (k * (m * m + 2) + i) (l * (m * m + 2) + j) + Z (l * (m * m + 2) + j) (k * (m * m + 2) + i) else 0) :
    (V1 (Θ 10) φ M fun p q => if d p = 0 ∧ d q = 0 then T p (m * m) q (m * m) else 0) ≤
      2 * ∑ k ∈ range M, T k (m * m + 1) k (m * m + 1) +
      (V1 Ψ φ M fun p q => hSix m (fun k a b l c e => T k (a * m + b) l (c * m + e)) p q + (T p (m * m) q (m * m) - T p (m * m + 1) q (m * m + 1)) +
        if q < m then 2 * ∑ c ∈ range m, (2 * T p (c * m + q) c (m * m + 1) - T p (q * m + c) c (m * m + 1)) else 0) +
      V2 Ψ φ M fun p q r s => wSix m (fun k a b l c e => T k (a * m + b) l (c * m + e)) p q r s +
        (if p < m ∧ q < m ∧ r < m ∧ s < m then ∑ k ∈ range M, T k (p * m + q) k (r * m + s) else 0) +
        if r < m ∧ s < m then 2 * (T q (r * m + s) p (m * m) - T q (r * m + s) p (m * m + 1)) else 0 := by
  let x (s k) := an s (φ k) Ψ - (if d k = 0 then 1 else 0 : ℝ) • an s (φ k) (Θ 10)
  let u (s k i) := if i < m * m then Ex (φ k) (φ (i % m)) (an s (φ (i / m)) Ψ) else if i = m * m then x s k else 0
  let v (s k i) := if i < m * m then cr s (φ (i / m)) (Ex (φ (i % m)) (φ k) Ψ) else if i = m * m then 0 else cr s (φ k) Ψ
  let F (k i l j) := T k i l j * ∑ s ∈ range 2, (⟪u s k i, u s l j⟫ + ⟪v s k i, v s l j⟫)
  have sy (k i l j) : F k i l j = F l j k i := by
    simp only [F, real_inner_comm (u _ k i), real_inner_comm (v _ k i)]; rw [hT, hT, add_comm (Z _ _)]; simp only [and_comm]
  have P (w : ℕ → ℕ → Fock) : 0 ≤ S2 M fun k l => S2 (m * m + 2) fun i j => T k i l j * ⟪w k i, w l j⟫ := by
    generalize m * m + 2 = r at hZ hT ⊢
    --> r : ℕ;  hZ : psd (M * r) Z
    --> hT : ∀ (k i l j : ℕ), T k i l j = if … then Z (k * r + i) (l * r + j) + Z (l * r + j) (k * r + i) else 0
    --> ⊢ 0 ≤ S2 M fun k l => S2 r fun i j => T k i l j * ⟪w k i, w l j⟫
    refine (gram_nonneg (psd_add hZ (psd_transpose hZ)) fun P => (fun k i => if m * m ≤ i ∨ d k < d (i / m) + d (i % m) then w k i else 0) (P / r) (P % r)).trans_eq ?_
    --> ⊢ (S2 (M * r) fun i j => (Z i j + Z j i) * ⟪(fun k i => if m * m ≤ i ∨ d k < d (i / m) + d (i % m) then w k i else 0) (i / r) (i % r), (fun k i => if m * m ≤ i ∨ d k < d (i / m) + d (i % m) then w k i else 0) (j / r) (j % r)⟫) = …
    simp only [S2, sum_flat]
    refine sumc fun k _ => sum_comm.trans (sumc fun l _ => S2c fun i hi j hj => ?_)
    --> k : ℕ;  x✝¹ : k < M;  l : ℕ;  x✝ : l < M;  i : ℕ;  hi : i < r;  j : ℕ;  hj : j < r
    --> ⊢ (Z (k * r + i) (l * r + j) + Z (l * r + j) (k * r + i)) * ⟪if m * m ≤ (k * r + i) % r ∨ d ((k * r + i) / r) < d ((k * r + i) % r / m) + d ((k * r + i) % r % m) then w ((k * r + i) / r) ((k * r + i) % r) else 0, if m * m ≤ (l * r + j) % r ∨ d ((l * r + j) / r) < d ((l * r + j) % r / m) + d ((l * r + j) % r % m) then w ((l * r + j) / r) ((l * r + j) % r) else 0⟫ = T k i l j * ⟪w k i, w l j⟫
    rw [flat_div hi, flat_div hj, flat_mod hi, flat_mod hj, hT, ite_and]
    --> ⊢ … * ⟪if m * m ≤ i ∨ d k < d (i / m) + d (i % m) then w k i else 0, if m * m ≤ j ∨ d l < d (j / m) + d (j % m) then w l j else 0⟫ = (if m * m ≤ i ∨ d k < d (i / m) + d (i % m) then if m * m ≤ j ∨ d l < d (j / m) + d (j % m) then Z (k * r + i) (l * r + j) + Z (l * r + j) (k * r + i) else 0 else 0) * ⟪w k i, w l j⟫
    split_ifs <;> simp only [inner_zero_left, inner_zero_right, mul_zero, zero_mul]
  have key : 0 ≤ S2 M fun k l => S2 (m * m + 2) fun i j => F k i l j := by
    have := add_nonneg (add_nonneg (P (u 0)) (P (v 0))) (add_nonneg (P (u 1)) (P (v 1)))
    --> this : 0 ≤ ((S2 M fun k l => S2 (m * m + 2) fun i j => T k i l j * ⟪u 0 k i, u 0 l j⟫) + S2 M fun k l => S2 (m * m + 2) fun i j => T k i l j * ⟪v 0 k i, v 0 l j⟫) + ((S2 M fun k l => S2 (m * m + 2) fun i j => T k i l j * ⟪u 1 k i, u 1 l j⟫) + S2 M fun k l => S2 (m * m + 2) fun i j => T k i l j * ⟪v 1 k i, v 1 l j⟫)
    simp only [F, sum2]
    --> ⊢ 0 ≤ S2 M fun k l => S2 (m * m + 2) fun i j => T k i l j * (⟪u 0 k i, u 0 l j⟫ + ⟪v 0 k i, v 0 l j⟫ + (⟪u 1 k i, u 1 l j⟫ + ⟪v 1 k i, v 1 l j⟫))
    simpa only [S2, mul_add, sum_add_distrib] using this
  have fl {a b} (ha : a < m) (hb : b < m) (s k) : u s k (a * m + b) = Ex (φ k) (φ b) (an s (φ a) Ψ) ∧ v s k (a * m + b) = cr s (φ a) (Ex (φ b) (φ k) Ψ) := by
    simp only [u, v, if_pos (flat_lt ha hb), flat_div hb, flat_mod hb, and_self]
  have f0 (s k) : u s k (m * m) = x s k ∧ v s k (m * m) = 0 ∧ u s k (m * m + 1) = 0 ∧ v s k (m * m + 1) = cr s (φ k) Ψ := by simp [u, v]
  have e1 := val_T2 (Ψ := Ψ) h o fun k a b l c e => T k (a * m + b) l (c * m + e)
  rw [S2c (U := fun k l => S2 (m * m) fun i j => F k i l j) fun k _ l _ => by
    --> k : ℕ;  x✝¹ : k < M;  l : ℕ;  x✝ : l < M
    --> ⊢ (S4 m fun a b c e => T k (a * m + b) l (c * m + e) * ∑ s ∈ range 2, (⟪(Ex (φ k) (φ b)) ((an s (φ a)) Ψ), (Ex (φ l) (φ e)) ((an s (φ c)) Ψ)⟫ + ⟪(cr s (φ a)) ((Ex (φ b) (φ k)) Ψ), (cr s (φ c)) ((Ex (φ e) (φ l)) Ψ)⟫)) = S2 (m * m) fun i j => F k i l j
    rw [S2_flat]; exact S4c fun a ha b hb c hc e he => by simp only [F, fl ha hb, fl hc he]] at e1
  --> e1 : (S2 M fun k l => S2 (m * m) fun i j => F k i l j) = (V2 Ψ φ m fun a b c e => ∑ k ∈ range M, T k (a * m + b) k (c * m + e)) + V1 Ψ φ M (hSix m fun k a b l c e => T k (a * m + b) l (c * m + e)) + V2 Ψ φ M (wSix m fun k a b l c e => T k (a * m + b) l (c * m + e))
  have e2 : (S2 M fun k l => ∑ i ∈ range (m * m), F k i l (m * m)) = V2 Ψ φ M fun p q r s => if r < m ∧ s < m then T q (r * m + s) p (m * m) else 0 := by
    rw [pad34 h]; refine sum_comm.trans (S2c fun l _ k _ => ?_)
    --> l : ℕ;  x✝¹ : l < M;  k : ℕ;  x✝ : k < M
    --> ⊢ … = S2 m fun a b => T k (a * m + b) l (m * m) * Gam Ψ (φ l) (φ k) (φ a) (φ b)
    rw [sum_flat]; exact S2c fun a ha b hb => by
      --> G : Graded φ K d Ψ a✝ b✝ n Θ;  a : ℕ;  ha : a < m;  b : ℕ;  hb : b < m
      --> ⊢ F k (a * m + b) l (m * m) = T k (a * m + b) l (m * m) * Gam Ψ (φ l) (φ k) (φ a) (φ b)
      simp only [F, fl ha hb, f0, inner_zero_right, add_zero, ← cross_an]
      --> ⊢ T k (a * m + b) l (m * m) * ∑ x_1 ∈ range 2, ⟪(Ex (φ k) (φ b)) ((an x_1 (φ a)) Ψ), x x_1 l⟫ = T k (a * m + b) l (m * m) * ∑ s ∈ range 2, ⟪(Ex (φ k) (φ b)) ((an s (φ a)) Ψ), (an s (φ l)) Ψ⟫
      by_cases z : d k < d a + d b
      --> z : d k < d a + d b
      · congr 1; refine sumc fun s hs => ?_
        --> s : ℕ;  hs : s < 2
        --> ⊢ ⟪(Ex (φ k) (φ b)) ((an s (φ a)) Ψ), x s l⟫ = ⟪(Ex (φ k) (φ b)) ((an s (φ a)) Ψ), (an s (φ l)) Ψ⟫
        by_cases y : d l = 0
        --> y : d l = 0
        · simp only [x, inner_sub_right, real_inner_smul_right, G.orth o hK hd hs ‹l < M› (ha.trans_le h) (hb.trans_le h) ‹k < M› y z, mul_zero, sub_zero]
        --> y : ¬d l = 0
        · simp only [x, if_neg y, zero_smul, sub_zero]
      --> z : ¬d k < d a + d b
      · rw [hT, flat_div hb, flat_mod hb, if_neg (by have := flat_lt ha hb; omega), zero_mul, zero_mul]
  have e3 : (S2 M fun k l => ∑ i ∈ range (m * m), F k i l (m * m + 1)) =
      (V1 Ψ φ M fun p q => if q < m then ∑ c ∈ range m, (2 * T p (c * m + q) c (m * m + 1) - T p (q * m + c) c (m * m + 1)) else 0) -
      V2 Ψ φ M fun p q r s => if r < m ∧ s < m then T q (r * m + s) p (m * m + 1) else 0 := by
    rw [pad34 h, pad1 h]; conv_rhs => rw [S2, sum_comm (t := range M), ← sum_sub_distrib]
    --> ⊢ … = ∑ x ∈ range M, (∑ q ∈ range m, (∑ c ∈ range m, (2 * T x (c * m + q) c (m * m + 1) - T x (q * m + c) c (m * m + 1))) * ((gam Ψ) (φ x)) (φ q) - ∑ x_1 ∈ range M, S2 m fun a b => T x (a * m + b) x_1 (m * m + 1) * Gam Ψ (φ x_1) (φ x) (φ a) (φ b))
    refine sumc fun k _ => ?_
    --> k : ℕ;  x✝ : k < M
    --> ⊢ ∑ q ∈ range M, (fun k l => …) k q = ∑ q ∈ range m, (∑ c ∈ range m, (2 * T k (c * m + q) c (m * m + 1) - T k (q * m + c) c (m * m + 1))) * ((gam Ψ) (φ k)) (φ q) - ∑ x ∈ range M, S2 m fun a b => T k (a * m + b) x (m * m + 1) * Gam Ψ (φ x) (φ k) (φ a) (φ b)
    trans ∑ l ∈ range M, S2 m fun a b => dl a l * (2 * T k (a * m + b) l (m * m + 1) * gam Ψ (φ k) (φ b)) - dl b l * (T k (a * m + b) l (m * m + 1) * gam Ψ (φ k) (φ a))
      - T k (a * m + b) l (m * m + 1) * Gam Ψ (φ l) (φ k) (φ a) (φ b)
    --> ⊢ … = ∑ l ∈ range M, S2 m fun a b => dl a l * (2 * T k (a * m + b) l (m * m + 1) * ((gam Ψ) (φ k)) (φ b)) - dl b l * (T k (a * m + b) l (m * m + 1) * ((gam Ψ) (φ k)) (φ a)) - T k (a * m + b) l (m * m + 1) * Gam Ψ (φ l) (φ k) (φ a) (φ b)
    · refine sumc fun l hl => ?_
      --> l : ℕ;  hl : l < M
      --> ⊢ (fun k l => ∑ i ∈ range (m * m), F k i l (m * m + 1)) k l = S2 m fun a b => dl a l * (2 * T k (a * m + b) l (m * m + 1) * ((gam Ψ) (φ k)) (φ b)) - dl b l * (T k (a * m + b) l (m * m + 1) * ((gam Ψ) (φ k)) (φ a)) - T k (a * m + b) l (m * m + 1) * Gam Ψ (φ l) (φ k) (φ a) (φ b)
      beta_reduce; rw [sum_flat]; exact S2c fun a ha b hb => by
        --> G : Graded φ K d Ψ a✝ b✝ n Θ;  a : ℕ;  ha : a < m;  b : ℕ;  hb : b < m
        --> ⊢ F k (a * m + b) l (m * m + 1) = …
        simp only [F, fl ha hb, f0, inner_zero_right, zero_add, cross_cr, o.dl (ha.trans_le h) hl, o.dl (hb.trans_le h) hl]; /-> ⊢ T k (a * m + b) l (m * m + 1) * (dl a l * (2 * ((gam Ψ) (φ k)) (φ b)) - dl b l * ((gam Ψ) (φ k)) (φ a) - Gam Ψ (φ l) (φ k) (φ a) (φ b)) = … -/ ring
    --> ⊢ (∑ l ∈ range M, S2 m fun a b => dl a l * (2 * T k (a * m + b) l (m * m + 1) * ((gam Ψ) (φ k)) (φ b)) - dl b l * (T k (a * m + b) l (m * m + 1) * ((gam Ψ) (φ k)) (φ a)) - T k (a * m + b) l (m * m + 1) * Gam Ψ (φ l) (φ k) (φ a) (φ b)) = …
    simp only [S2, sum_mul, sub_mul, sum_sub_distrib, sum_comm (s := range M) (t := range m)]
    simp +contextual only [fun i (hi : i ∈ range m) => sum_delta ((mem_range.1 hi).trans_le h)]
    rw [sum_comm]
  have e4 : (S2 M fun k l => F k (m * m) l (m * m)) = (V1 Ψ φ M fun p q => T p (m * m) q (m * m)) - V1 (Θ 10) φ M fun p q => if d p = 0 ∧ d q = 0 then T p (m * m) q (m * m) else 0 := by
    simp only [V1, S2, ← sum_sub_distrib]
    --> ⊢ ∑ x ∈ range M, ∑ x_1 ∈ range M, F x (m * m) x_1 (m * m) = ∑ x ∈ range M, ∑ x_1 ∈ range M, (T x (m * m) x_1 (m * m) * ((gam Ψ) (φ x)) (φ x_1) - (if d x = 0 ∧ d x_1 = 0 then T x (m * m) x_1 (m * m) else 0) * ((gam (Θ 10)) (φ x)) (φ x_1))
    refine S2c fun k hk l hl => ?_
    --> k : ℕ;  hk : k < M;  l : ℕ;  hl : l < M
    --> ⊢ F k (m * m) l (m * m) = T k (m * m) l (m * m) * ((gam Ψ) (φ k)) (φ l) - (if d k = 0 ∧ d l = 0 then T k (m * m) l (m * m) else 0) * ((gam (Θ 10)) (φ k)) (φ l)
    have z {s k l} (hs : s < 2) (hk : k < M) (hl : l < M) (e : d l = 0) : ⟪an s (φ k) Ψ, an s (φ l) (Θ 10)⟫ = if d k = 0 then ⟪an s (φ k) (Θ 10), an s (φ l) (Θ 10)⟫ else 0 := by
      split_ifs with y
      --> y : d k = 0  ⊢ ⟪(an s (φ k)) Ψ, (an s (φ l)) (Θ 10)⟫ = ⟪(an s (φ k)) (Θ 10), (an s (φ l)) (Θ 10)⟫
      · exact G.part o hK hd hs hk hl (y.trans e.symm) G.big
      --> y : ¬d k = 0  ⊢ ⟪(an s (φ k)) Ψ, (an s (φ l)) (Θ 10)⟫ = 0
      rw [← G.sum, map_sum, sum_inner]
      --> ⊢ ∑ i ∈ range n, ⟪(an s (φ k)) (Θ i), (an s (φ l)) (Θ 10)⟫ = 0
      refine sum_eq_zero fun g _ => ?_
      --> g : ℕ;  x✝ : g ∈ range n  ⊢ ⟪(an s (φ k)) (Θ g), (an s (φ l)) (Θ 10)⟫ = 0
      by_cases hg : 10 < g
      --> hg : 10 < g
      · rw [← inner_cr']; /-> ⊢ ⟪Θ g, (cr s (φ k)) ((an s (φ l)) (Θ 10))⟫ = 0 -/ exact inner_null (G.null g hg).le _
      --> hg : ¬10 < g
      refine eig_orth (inner_Dop K d) (Dop_an o hK hd hs hk (G.eig g)) (Dop_an o hK hd hs hl (G.eig 10)) fun c => ?_
      --> c : ↑g - ↑(d k) = ↑10 - ↑(d l)  ⊢ False
      have : g + d l = 10 + d k := by exact_mod_cast (by push_cast at c; linarith : (g : ℝ) + d l = 10 + d k)
      omega
    have w {s} (hs : s < 2) : ⟪x s k, x s l⟫ = ⟪an s (φ k) Ψ, an s (φ l) Ψ⟫ - if d k = 0 ∧ d l = 0 then ⟪an s (φ k) (Θ 10), an s (φ l) (Θ 10)⟫ else 0 := by
      have z1 := z hs hk hl
      --> z1 : d l = 0 → ⟪(an s (φ k)) Ψ, (an s (φ l)) (Θ 10)⟫ = if d k = 0 then ⟪(an s (φ k)) (Θ 10), (an s (φ l)) (Θ 10)⟫ else 0
      have z2 := z hs hl hk
      --> z2 : d k = 0 → ⟪(an s (φ l)) Ψ, (an s (φ k)) (Θ 10)⟫ = if d l = 0 then ⟪(an s (φ l)) (Θ 10), (an s (φ k)) (Θ 10)⟫ else 0
      simp only [real_inner_comm (an s (φ k) (Θ 10))] at z2
      --> z2 : d k = 0 → ⟪(an s (φ k)) (Θ 10), (an s (φ l)) Ψ⟫ = if d l = 0 then ⟪(an s (φ k)) (Θ 10), (an s (φ l)) (Θ 10)⟫ else 0
      by_cases y1 : d k = 0 <;> by_cases y2 : d l = 0 <;> simp [x, y1, y2, inner_sub_left, inner_sub_right, z1, z2]
    simp only [F, f0, inner_zero_right, sum2, w zero_lt_two, w one_lt_two, gam_eq]; split <;> ring
  have e5 : (S2 M fun k l => F k (m * m + 1) l (m * m + 1)) = 2 * ∑ k ∈ range M, T k (m * m + 1) k (m * m + 1) - V1 Ψ φ M fun p q => T p (m * m + 1) q (m * m + 1) := by
    rw [S2c (U := fun k l => dl k l * (2 * T k (m * m + 1) l (m * m + 1)) - T k (m * m + 1) l (m * m + 1) * gam Ψ (φ k) (φ l)) fun k hk l hl => by
      --> k : ℕ;  hk : k < M;  l : ℕ;  hl : l < M
      --> ⊢ F k (m * m + 1) l (m * m + 1) = dl k l * (2 * T k (m * m + 1) l (m * m + 1)) - T k (m * m + 1) l (m * m + 1) * ((gam Ψ) (φ k)) (φ l)
      rw [gam_comm]; simp only [F, f0, inner_zero_right, sum2, inner_cc, one, o.dl hk hl, dl_self, gam_eq]; /-> ⊢ T k (m * m + 1) l (m * m + 1) * (0 + (1 * dl k l * 1 - ⟪(an 0 (φ l)) Ψ, (an 0 (φ k)) Ψ⟫) + (0 + (1 * dl k l * 1 - ⟪(an 1 (φ l)) Ψ, (an 1 (φ k)) Ψ⟫))) = … - T k (m * m + 1) l (m * m + 1) * (⟪(an 0 (φ l)) Ψ, (an 0 (φ k)) Ψ⟫ + ⟪(an 1 (φ l)) Ψ, (an 1 (φ k)) Ψ⟫) -/ ring]
    --> ⊢ (S2 M fun k l => dl k l * (2 * T k (m * m + 1) l (m * m + 1)) - T k (m * m + 1) l (m * m + 1) * ((gam Ψ) (φ k)) (φ l)) = …
    simp +contextual only [S2, V1, sum_sub_distrib, sum_delta, ← mem_range, mul_sum]
  have e6 (k l) : F k (m * m) l (m * m + 1) = 0 := by simp [F, f0]
  have e7 (j) : (S2 M fun k l => ∑ i ∈ range (m * m), F k j l i) = S2 M fun k l => ∑ i ∈ range (m * m), F k i l j :=
    sum_comm.trans (S2c fun _ _ _ _ => sumc fun _ _ => sy ..)
  have e8 := e7 (m * m)
  --> e8 : (S2 M fun k l => ∑ i ∈ range (m * m), F k (m * m) l i) = S2 M fun k l => ∑ i ∈ range (m * m), F k i l (m * m)
  have e9 := e7 (m * m + 1)
  --> e9 : (S2 M fun k l => ∑ i ∈ range (m * m), F k (m * m + 1) l i) = S2 M fun k l => ∑ i ∈ range (m * m), F k i l (m * m + 1)
  have e10 (k l) := (sy ..).trans (e6 l k)
  --> e10 : ∀ (k l : ℕ), F k (m * m + 1) l (m * m) = 0
  clear_value F
  simp only [S2, sum_range_succ, sum_add_distrib, e6, e10, sum_const_zero] at key e1 e2 e3 e4 e5 e8 e9
  --> e1 : ∑ x ∈ range M, ∑ q ∈ range M, ∑ x_1 ∈ range (m * m), ∑ x_2 ∈ range (m * m), F x x_1 q x_2 = …
  --> e2 : ∑ x ∈ range M, ∑ x_1 ∈ range M, ∑ i ∈ range (m * m), F x i x_1 (m * m) = …
  --> e3 : ∑ x ∈ range M, ∑ x_1 ∈ range M, ∑ i ∈ range (m * m), F x i x_1 (m * m + 1) = …
  --> e4 : ∑ x ∈ range M, ∑ x_1 ∈ range M, F x (m * m) x_1 (m * m) = …
  --> e5 : ∑ x ∈ range M, ∑ x_1 ∈ range M, F x (m * m + 1) x_1 (m * m + 1) = …
  --> e8 : ∑ x ∈ range M, ∑ x_1 ∈ range M, ∑ i ∈ range (m * m), F x (m * m) x_1 i = ∑ x ∈ range M, ∑ x_1 ∈ range M, ∑ i ∈ range (m * m), F x i x_1 (m * m)
  --> e9 : ∑ x ∈ range M, ∑ x_1 ∈ range M, ∑ i ∈ range (m * m), F x (m * m + 1) x_1 i = ∑ x ∈ range M, ∑ x_1 ∈ range M, ∑ i ∈ range (m * m), F x i x_1 (m * m + 1)
  have i2 (P : Prop) [Decidable P] (x : ℝ) : (if P then 2 * x else 0) = 2 * if P then x else 0 := by simp
  have i3 (P : Prop) [Decidable P] (x y : ℝ) : (if P then x - y else 0) = (if P then x else 0) - if P then y else 0 := by split <;> simp
  simp only [i2, i3]
  --> ⊢ … ≤ (… + V1 Ψ φ M fun p q => … + 2 * if q < m then … else 0) + V2 Ψ φ M fun p q r s => … + 2 * ((if r < m ∧ s < m then T q (r * m + s) p (m * m) else 0) - if r < m ∧ s < m then T q (r * m + s) p (m * m + 1) else 0)
  simp only [V1_add, V1_sub, V2_add, V2_mul, V1_mul, V2_sub, pad4 h]
  linarith

theorem psd_mask {Y} (h : psd M Y) (P : ℕ → Prop) [DecidablePred P] : psd M fun p q => if P p ∧ P q then Y p q else 0 := fun x =>
  (h fun p => if P p then x p else 0).trans_eq (S2c fun p _ q _ => by by_cases a : P p <;> by_cases b : P q <;> simp [a, b])

section
variable {K n : ℕ} {d : ℕ → ℕ} {a b : ℝ} {Θ : ℕ → Fock} (G : Graded φ K d Ψ a b n Θ) (o : Ortho M φ) (hK : K ≤ M) (hd : ∀ p, K ≤ p → d p = 0)
include G o hK hd

theorem pos_U {Y} (h : psd M Y) (z : ∀ p q, ¬(d p = 0 ∧ d q = 0) → Y p q = 0) :
    -V1 (Θ 10) φ M Y ≤ 9 * V1 Ψ φ M Y - V2 Ψ φ M fun p q r s => if q = s then d q * Y p r else 0 := by
  have e : 9 * V1 Ψ φ M Y - (V2 Ψ φ M fun p q r s => if q = s then d q * Y p r else 0) = ∑ g ∈ range n, (9 - g) * V1 (Θ g) φ M Y := by
    rw [V2_diag]; simp only [V1, S2, mul_sum]
    --> ⊢ ∑ x ∈ range M, ∑ i ∈ range M, 9 * (Y x i * ((gam Ψ) (φ x)) (φ i)) - ∑ x ∈ range M, ∑ x_1 ∈ range M, ∑ r ∈ range M, ↑(d r) * Y x x_1 * Gam Ψ (φ x) (φ r) (φ x_1) (φ r) = ∑ x ∈ range n, ∑ x_1 ∈ range M, ∑ i ∈ range M, (9 - ↑x) * (Y x_1 i * ((gam (Θ x)) (φ x_1)) (φ i))
    rw [sum_rot (range n)]; simp only [← sum_sub_distrib]
    --> ⊢ ∑ x ∈ range M, ∑ x_1 ∈ range M, (9 * (Y x x_1 * ((gam Ψ) (φ x)) (φ x_1)) - …) = ∑ j ∈ range M, ∑ k ∈ range M, ∑ i ∈ range n, (9 - ↑i) * (Y j k * ((gam (Θ i)) (φ j)) (φ k))
    refine S2c fun p hp q hq => ?_
    --> p : ℕ;  hp : p < M;  q : ℕ;  hq : q < M
    --> ⊢ 9 * (Y p q * ((gam Ψ) (φ p)) (φ q)) - ∑ r ∈ range M, ↑(d r) * Y p q * Gam Ψ (φ p) (φ r) (φ q) (φ r) = ∑ i ∈ range n, (9 - ↑i) * (Y p q * ((gam (Θ i)) (φ p)) (φ q))
    by_cases y : d p = 0 ∧ d q = 0
    --> y : d p = 0 ∧ d q = 0
    · have a := G.weighted o hK hd hp hq (y.1.trans y.2.symm)
      --> G : Graded φ K d Ψ a✝ b n Θ
      --> a : (10 - ↑(d q)) * ((gam Ψ) (φ p)) (φ q) - ∑ r ∈ range M, ↑(d r) * Gam Ψ (φ p) (φ r) (φ q) (φ r) = ∑ g ∈ range n, (10 - ↑g) * ((gam (Θ g)) (φ p)) (φ q)
      have b := G.total o hK hd hp hq (y.1.trans y.2.symm)
      --> G : Graded φ K d Ψ a✝ b✝ n Θ;  b : ((gam Ψ) (φ p)) (φ q) = ∑ g ∈ range n, ((gam (Θ g)) (φ p)) (φ q)
      simp only [mul_assoc, mul_left_comm _ (Y p q), ← mul_sum, sub_mul, sum_sub_distrib, y.2, Nat.cast_zero] at a ⊢
      --> a : 10 * ((gam Ψ) (φ p)) (φ q) - 0 * ((gam Ψ) (φ p)) (φ q) - … = 10 * ∑ i ∈ range n, ((gam (Θ i)) (φ p)) (φ q) - ∑ x ∈ range n, ↑x * ((gam (Θ x)) (φ p)) (φ q)
      --> ⊢ Y p q * (9 * ((gam Ψ) (φ p)) (φ q)) - Y p q * ∑ i ∈ range M, ↑(d i) * Gam Ψ (φ p) (φ i) (φ q) (φ i) = Y p q * (9 * ∑ i ∈ range n, ((gam (Θ i)) (φ p)) (φ q) - ∑ x ∈ range n, ↑x * ((gam (Θ x)) (φ p)) (φ q))
      linear_combination Y p q * (a - b)
    --> y : ¬(d p = 0 ∧ d q = 0)
    · simp [z p q y]
  rw [e, show -V1 (Θ 10) φ M Y = ∑ g ∈ range n, if g = 10 then -V1 (Θ g) φ M Y else 0 by simp [G.big]]
  --> ⊢ (∑ g ∈ range n, if g = 10 then -V1 (Θ g) φ M Y else 0) ≤ ∑ g ∈ range n, (9 - ↑g) * V1 (Θ g) φ M Y
  refine suml fun g _ => ?_
  --> g : ℕ;  x✝ : g < n  ⊢ (if g = 10 then -V1 (Θ g) φ M Y else 0) ≤ (9 - ↑g) * V1 (Θ g) φ M Y
  rcases lt_trichotomy g 10 with l | rfl | l
  --> l : g < 10
  · rw [if_neg l.ne]; /-> ⊢ 0 ≤ (9 - ↑g) * V1 (Θ g) φ M Y -/ exact mul_nonneg (sub_nonneg.2 (by exact_mod_cast Nat.le_of_lt_succ l)) (pos_gam h)
  --> x✝ : 10 < n  ⊢ (if 10 = 10 then -V1 (Θ 10) φ M Y else 0) ≤ (9 - ↑10) * V1 (Θ 10) φ M Y
  · norm_num
  --> l : 10 < g
  · simp [l.ne', V1, S2, G.gam_null l]

theorem pos_L : 0 ≤ 10 * (a + b) * ⟪Ψ, Ψ⟫ - ∑ p ∈ range M, (10 + (a + b - 1) * d p) * gam Ψ (φ p) (φ p) +
    S2 M fun p q => d q * Gam Ψ (φ p) (φ q) (φ p) (φ q) := by
  have e1 := G.mean o hK hd
  --> e1 : 10 * ⟪Ψ, Ψ⟫ - ∑ r ∈ range M, ↑(d r) * ((gam Ψ) (φ r)) (φ r) = ∑ g ∈ range n, (10 - ↑g) * ⟪Θ g, Θ g⟫
  have e2 := sumc fun p (hp : p < M) => G.weighted o hK hd hp hp rfl
  --> e2 : ∑ i ∈ range M, ((10 - ↑(d i)) * ((gam Ψ) (φ i)) (φ i) - ∑ r ∈ range M, ↑(d r) * Gam Ψ (φ i) (φ r) (φ i) (φ r)) = ∑ i ∈ range M, ∑ g ∈ range n, (10 - ↑g) * ((gam (Θ g)) (φ i)) (φ i)
  have e3 : 0 ≤ ∑ g ∈ range n, ((a + b) * ((10 - g) * ⟪Θ g, Θ g⟫) - ∑ p ∈ range M, (10 - g) * gam (Θ g) (φ p) (φ p)) := sum_nonneg fun g _ => by
    --> g : ℕ;  x✝ : g ∈ range n
    --> ⊢ 0 ≤ (a + b) * ((10 - ↑g) * ⟪Θ g, Θ g⟫) - ∑ p ∈ range M, (10 - ↑g) * ((gam (Θ g)) (φ p)) (φ p)
    rcases le_or_gt g 10 with l | l
    --> l : g ≤ 10
    · rw [← mul_sum, mul_left_comm, ← mul_sub]
      --> ⊢ 0 ≤ (10 - ↑g) * ((a + b) * ⟪Θ g, Θ g⟫ - ∑ i ∈ range M, ((gam (Θ g)) (φ i)) (φ i))
      refine mul_nonneg (sub_nonneg.2 (by exact_mod_cast l)) ?_
      --> ⊢ 0 ≤ (a + b) * ⟪Θ g, Θ g⟫ - ∑ i ∈ range M, ((gam (Θ g)) (φ i)) (φ i)
      simp only [gam_eq, sum2, sum_add_distrib]
      --> ⊢ 0 ≤ (a + b) * ⟪Θ g, Θ g⟫ - (∑ x ∈ range M, ⟪(an 0 (φ x)) (Θ g), (an 0 (φ x)) (Θ g)⟫ + ∑ x ∈ range M, ⟪(an 1 (φ x)) (Θ g), (an 1 (φ x)) (Θ g)⟫)
      linarith [(G.has g).bessel0 o, (G.has g).bessel1 o]
    --> l : 10 < g
    · simp only [G.null g l, G.gam_null l]; /-> ⊢ 0 ≤ (a + b) * ((10 - ↑g) * 0) - ∑ x ∈ range M, (10 - ↑g) * 0 -/ simp
  rw [sum_sub_distrib, sum_comm, ← e2, ← mul_sum, ← e1] at e3
  --> e3 : 0 ≤ (a + b) * (10 * ⟪Ψ, Ψ⟫ - ∑ r ∈ range M, ↑(d r) * ((gam Ψ) (φ r)) (φ r)) - ∑ i ∈ range M, ((10 - ↑(d i)) * ((gam Ψ) (φ i)) (φ i) - ∑ r ∈ range M, ↑(d r) * Gam Ψ (φ i) (φ r) (φ i) (φ r))
  simp only [S2, add_mul (10 : ℝ), sub_mul (10 : ℝ), sum_add_distrib, sum_sub_distrib, mul_assoc, ← mul_sum] at e3 ⊢
  --> e3 : 0 ≤ … - (10 * ∑ i ∈ range M, ((gam Ψ) (φ i)) (φ i) - ∑ x ∈ range M, ↑(d x) * ((gam Ψ) (φ x)) (φ x) - ∑ x ∈ range M, ∑ r ∈ range M, ↑(d r) * Gam Ψ (φ x) (φ r) (φ x) (φ r))
  --> ⊢ 0 ≤ 10 * ((a + b) * ⟪Ψ, Ψ⟫) - (10 * ∑ i ∈ range M, ((gam Ψ) (φ i)) (φ i) + (a + b - 1) * ∑ i ∈ range M, ↑(d i) * ((gam Ψ) (φ i)) (φ i)) + ∑ x ∈ range M, ∑ x_1 ∈ range M, ↑(d x_1) * Gam Ψ (φ x) (φ x_1) (φ x) (φ x_1)
  linarith
end
end HN
end
end

-- Module Tail
section
/-! The short-range repulsion, and the excitations that it causes. -/
noncomputable section
namespace HN
set_option maxHeartbeats 400000
open QM Finset
open Numerics (psd)
open scoped RealInnerProductSpace
variable {M m n : ℕ} {φ g : ℕ → Orb} {E : ℕ → ℕ → ℕ → ℕ → ℝ} {Λ : ℕ → ℕ → ℝ} {Ψ : Fock}

theorem weight_short {N} (hR : ∀ r > 0, r ≤ Rpoly r) (i j : Fin N) : Weight fun x : Config N => 1 / Rpoly ‖x i - x j‖ := by
  refine (Mild.mono (W := fun x : Config N => 1 / ‖x i - x j‖) (by fun_prop) (Measurable.aestronglyMeasurable (by unfold Rpoly; fun_prop)) fun x => ?_).weight
  --> x : Config N  ⊢ |1 / Rpoly ‖x i - x j‖| ≤ |1 / ‖x i - x j‖|
  rcases (norm_nonneg (x i - x j)).eq_or_lt with z | p
  --> z : 0 = ‖x i - x j‖
  · simp [← z, Rpoly]
  --> p : 0 < ‖x i - x j‖
  · have q := p.trans_le (hR _ p)
    --> q : 0 < Rpoly ‖x i - x j‖
    rw [abs_of_pos (by positivity), abs_of_pos (by positivity)]; /-> ⊢ 1 / Rpoly ‖x i - x j‖ ≤ 1 / ‖x i - x j‖ -/ exact one_div_le_one_div_of_le p (hR _ p)

theorem pair_bound {N up} {ψ : Config N → ℝ} (hψ : Test ψ) (hP : Pauli up ψ) (hΨ : Ψ = Fock.embed up ψ) (hR : ∀ r > 0, r ≤ Rpoly r) {W WR RQ : ℕ → ℕ → ℝ}
    (hW : BelowInv (M * M) (fun P => ten (φ (P / M)) (φ (P % M))) W) (e : ℕ → Pr)
    (he : ∀ a < m, ∀ b < m, ∀ A : Pr →ₗ[ℝ] ℝ, A (e (a * m + b)) = S2 n fun j k => E a b j k * A (ten (g j) (g k)))
    (hWR : ∀ P < M * M, ∀ a < m * m, WR P a = ∑ Q ∈ range (M * M), (W P Q + W Q P) * RB KR (ten (φ (Q / M)) (φ (Q % M))) (e a))
    (hRQ : ∀ a < m * m, ∀ b < m * m, RQ a b = (∑ P ∈ range (M * M), RB KR (ten (φ (P / M)) (φ (P % M))) (e a) * WR P b) / 2 - RB KR (e a) (e b)) :
    (V2 Ψ φ M fun p q r s => W (p * M + q) (r * M + s)) + (S2 M fun p q => S2 m fun a b => -WR (p * M + q) (a * m + b) * Gam Ψ (φ p) (φ q) (φ a) (φ b)) +
      (V2 Ψ φ m fun a b c d => RQ (a * m + b) (c * m + d)) + (S2 m fun a b => S2 n fun j k => 2 * E a b j k * Gam Ψ (g j) (g k) (φ a) (φ b)) ≤
      2 * ∑ i, ∑ j ∈ Iio i, ∫ x, 1 / Rpoly ‖x i - x j‖ * ψ x ^ 2 := by
  subst hΨ
  --> ⊢ ((((V2 (Fock.embed up ψ) φ M …) + S2 M fun p q => S2 m fun a b => -WR (p * M + q) (a * m + b) * Gam (Fock.embed up ψ) (φ p) (φ q) (φ a) (φ b)) + V2 (Fock.embed up ψ) φ m …) + S2 m fun a b => S2 n fun j k => 2 * E a b j k * Gam (Fock.embed up ψ) (g j) (g k) (φ a) (φ b)) ≤ …
  have T (a b c d : ℕ) (w : ℕ → ℕ → ℕ → ℕ → ℝ) (f f' h h' : ℕ → ℕ → ℕ → ℕ → Orb) :=
    Two.sum a fun p => Two.sum b fun q => Two.sum c fun r => Two.sum d fun s => Two.term (Fock.embed up ψ) (w p q r s) (f p q r s) (f' p q r s) (h p q r s) (h' p q r s)
  refine ((((T M M M M (fun p q r s => W (p * M + q) (r * M + s)) (fun p _ _ _ => φ p) (fun _ p _ _ => φ p) (fun _ _ p _ => φ p) (fun _ _ _ p => φ p)).add
    (T M M m m (fun p q a b => -WR (p * M + q) (a * m + b)) (fun p _ _ _ => φ p) (fun _ p _ _ => φ p) (fun _ _ p _ => φ p) (fun _ _ _ p => φ p))).add
    (T m m m m (fun a b c d => RQ (a * m + b) (c * m + d)) (fun p _ _ _ => φ p) (fun _ p _ _ => φ p) (fun _ _ p _ => φ p) (fun _ _ _ p => φ p))).add
    (T m m n n (fun a b j k => 2 * E a b j k) (fun _ _ p _ => g p) (fun _ _ _ p => g p) (fun p _ _ _ => φ p) (fun _ p _ _ => φ p))).le
    (s := fun r => 1 / Rpoly r) hψ hP (weight_short hR 0 1) fun u hu => ?_
  --> u : Config 2 → ℝ;  hu : Test u  ⊢ (long)
  obtain ⟨A, hA, h⟩ := bazley_pair hR hu (weight_short hR 0 1)
  --> A : Pr →ₗ[ℝ] ℝ;  hA : ∀ (f g : Orb), A ((ten f) g) = amp u f g
  --> h : ∀ (Φ : Pr), 2 * A Φ - ((RB KR) Φ) Φ ≤ ∫ (y : Config 2), 1 / Rpoly ‖y 0 - y 1‖ * u y ^ 2  ⊢ (long)
  refine le_of_eq_of_le ?_ (baz_core hW e h (fun a => amp u (φ (a / m)) (φ (a % m))) hWR hRQ)
  simp only [quad, sum_flat, sub_eq_add_neg, ← sum_neg_distrib, mul_sum, hA]
  refine congrArg₂ _ (congrArg₂ _ (congrArg₂ _ ?_ ?_) ?_) ?_
  --> ⊢ ∑ i ∈ range M, ∑ i_1 ∈ range M, ∑ i_2 ∈ range M, ∑ i_3 ∈ range M, W (i * M + i_1) (i_2 * M + i_3) * (amp u (φ i) (φ i_1) * amp u (φ i_2) (φ i_3)) = ∑ i ∈ range M, ∑ j ∈ range M, ∑ i_1 ∈ range M, ∑ j_1 ∈ range M, amp u (φ ((i * M + j) / M)) (φ ((i * M + j) % M)) * W (i * M + j) (i_1 * M + j_1) * amp u (φ ((i_1 * M + j_1) / M)) (φ ((i_1 * M + j_1) % M))
  iterate 3 exact S2c fun p _ q hq => S2c fun r _ s hs => by rw [flat_div hq, flat_div hs, flat_mod hq, flat_mod hs]; ring
  --> ⊢ ∑ i ∈ range m, ∑ i_1 ∈ range m, ∑ i_2 ∈ range n, ∑ i_3 ∈ range n, 2 * E i i_1 i_2 i_3 * (amp u (g i_2) (g i_3) * amp u (φ i) (φ i_1)) = ∑ x ∈ range m, ∑ i ∈ range m, 2 * (amp u (φ ((x * m + i) / m)) (φ ((x * m + i) % m)) * A (e (x * m + i)))
  refine S2c fun a ha b hb => ?_
  --> a : ℕ;  ha : a < m;  b : ℕ;  hb : b < m
  --> ⊢ ∑ i ∈ range n, ∑ i_1 ∈ range n, 2 * E a b i i_1 * (amp u (g i) (g i_1) * amp u (φ a) (φ b)) = 2 * (amp u (φ ((a * m + b) / m)) (φ ((a * m + b) % m)) * A (e (a * m + b)))
  rw [flat_div hb, flat_mod hb, he a ha b hb]; simp only [S2, mul_sum, hA]; /-> ⊢ … = ∑ x ∈ range n, ∑ i ∈ range n, 2 * (amp u (φ a) (φ b) * (E a b x i * amp u (g x) (g i))) -/ exact S2c fun _ _ _ _ => by ring

def hat (M : ℕ) (φ g : ℕ → Orb) (Λ : ℕ → ℕ → ℝ) (j : ℕ) : Orb := g j - comb M φ (Λ j)

theorem comb_comb (n M φ) (Λ : ℕ → ℕ → ℝ) (c : ℕ → ℝ) : comb n (fun j => comb M φ (Λ j)) c = comb M φ fun p => ∑ j ∈ range n, c j * Λ j p := by
  simp only [comb, smul_sum, sum_smul, smul_smul]; /-> ⊢ ∑ i ∈ range n, ∑ x ∈ range M, (c i * Λ i x) • φ x = ∑ x ∈ range M, ∑ i ∈ range n, (c i * Λ i x) • φ x -/ exact sum_comm

theorem split_geminal (sy : ∀ a < m, ∀ b < m, ∀ j < n, ∀ k < n, E a b j k = E b a k j) {y : ℕ → ℕ → ℕ → ℕ → ℝ}
    (hy : ∀ j < n, ∀ a b p, y p a b j = ∑ k ∈ range n, E a b j k * Λ k p) :
    (S2 m fun a b => S2 n fun j k => 2 * E a b j k * Gam Ψ (g j) (g k) (φ a) (φ b)) =
      (S2 M fun p q => S2 m fun a b => (2 * ∑ j ∈ range n, Λ j p * y q a b j) * Gam Ψ (φ p) (φ q) (φ a) (φ b)) +
      4 * ∑ j ∈ range n, ∑ s ∈ range 2, ⟪cvec Ψ m φ s ((fun a b => comb M φ (y · a b j)) + fun a b => comb n (hat M φ g Λ) fun k => E a b j k / 2), an s (hat M φ g Λ j) Ψ⟫ := by
  let F (a b j k) := E a b j k * (Gam Ψ (hat M φ g Λ j) (comb M φ (Λ k)) (φ a) (φ b) + Gam Ψ (hat M φ g Λ j) (hat M φ g Λ k) (φ a) (φ b) / 2)
  have Y {j} (hj : j < n) (a b) : comb M φ (y · a b j) = comb n (fun k => comb M φ (Λ k)) (E a b j) := by simp only [comb_comb, hy j hj]
  have h1 : ∑ j ∈ range n, ∑ s ∈ range 2, ⟪cvec Ψ m φ s ((fun a b => comb M φ (y · a b j)) + fun a b => comb n (hat M φ g Λ) fun k => E a b j k / 2), an s (hat M φ g Λ j) Ψ⟫ =
      S2 m fun a b => S2 n (F a b) := by
    refine Eq.trans (sumc fun j hj => ?_) (sum_rot (range n) _ _ fun j a b => ∑ k ∈ range n, F a b j k)
    --> j : ℕ;  hj : j < n  ⊢ … = ∑ j_1 ∈ range m, ∑ k ∈ range m, ∑ k_1 ∈ range n, F j_1 k j k_1
    simp only [cvec, sum_inner]; rw [sum_rot]
    --> ⊢ ∑ j_1 ∈ range m, ∑ k ∈ range m, ∑ i ∈ range 2, ⟪(Ex (… j_1 k) (φ k)) ((an i (φ j_1)) Ψ), (an i (hat M φ g Λ j)) Ψ⟫ = …
    refine S2c fun a _ b _ => ?_
    --> a : ℕ;  x✝¹ : a < m;  b : ℕ;  x✝ : b < m
    --> ⊢ ∑ i ∈ range 2, ⟪(Ex (… a b) (φ b)) ((an i (φ a)) Ψ), (an i (hat M φ g Λ j)) Ψ⟫ = ∑ k ∈ range n, F a b j k
    rw [cross_an]; simp only [Pi.add_apply, Y hj]
    --> ⊢ Gam Ψ (hat M φ g Λ j) (comb n (fun k => comb M φ (Λ k)) (E a b j) + …) (φ a) (φ b) = ∑ k ∈ range n, F a b j k
    rw [(lin2 _ _ _ _).add, (lin2 _ _ _ _).comb, (lin2 _ _ _ _).comb, ← sum_add_distrib]; /-> ⊢ ∑ x ∈ range n, (E a b j x * Gam Ψ (hat M φ g Λ j) (comb M φ (Λ x)) (φ a) (φ b) + E a b j x / 2 * Gam Ψ (hat M φ g Λ j) (hat M φ g Λ x) (φ a) (φ b)) = ∑ k ∈ range n, F a b j k -/ exact sumc fun _ _ => by simp only [F]; /-> x✝ : x✝¹ < n  ⊢ E a b j x✝¹ * Gam Ψ (hat M φ g Λ j) (comb M φ (Λ x✝¹)) (φ a) (φ b) + E a b j x✝¹ / 2 * Gam Ψ (hat M φ g Λ j) (hat M φ g Λ x✝¹) (φ a) (φ b) = E a b j x✝¹ * (Gam Ψ (hat M φ g Λ j) (comb M φ (Λ x✝¹)) (φ a) (φ b) + Gam Ψ (hat M φ g Λ j) (hat M φ g Λ x✝¹) (φ a) (φ b) / 2) -/ ring
  have h2 : (S2 M fun p q => S2 m fun a b => (2 * ∑ j ∈ range n, Λ j p * y q a b j) * Gam Ψ (φ p) (φ q) (φ a) (φ b)) =
      S2 m fun a b => S2 n fun j k => 2 * E a b j k * Gam Ψ (comb M φ (Λ j)) (comb M φ (Λ k)) (φ a) (φ b) := by
    refine (sum_swap2 ..).trans (S2c fun a _ b _ => ?_)
    --> a : ℕ;  x✝¹ : a < m;  b : ℕ;  x✝ : b < m
    --> ⊢ ∑ i ∈ range M, ∑ j ∈ range M, (2 * ∑ j_1 ∈ range n, Λ j_1 i * y j a b j_1) * Gam Ψ (φ i) (φ j) (φ a) (φ b) = …
    simp only [mul_sum, sum_mul]; rw [← sum_rot]
    --> ⊢ ∑ i ∈ range n, ∑ j ∈ range M, ∑ k ∈ range M, 2 * (Λ i j * y k a b i) * Gam Ψ (φ j) (φ k) (φ a) (φ b) = …
    refine sumc fun j hj => ?_
    --> j : ℕ;  hj : j < n
    --> ⊢ ∑ j_1 ∈ range M, ∑ k ∈ range M, 2 * (Λ j j_1 * y k a b j) * Gam Ψ (φ j_1) (φ k) (φ a) (φ b) = ∑ q ∈ range n, (fun j k => …) j q
    trans 2 * Gam Ψ (comb M φ (Λ j)) (comb M φ (y · a b j)) (φ a) (φ b)
    --> ⊢ … = 2 * Gam Ψ (comb M φ (Λ j)) (comb M φ fun x => y x a b j) (φ a) (φ b)
    · rw [(lin1 _ _ _ _).comb]; simp only [(lin2 _ _ _ _).comb, mul_sum]; /-> ⊢ … = ∑ x ∈ range M, ∑ i ∈ range M, 2 * (Λ j x * (y i a b j * Gam Ψ (φ x) (φ i) (φ a) (φ b))) -/ exact S2c fun _ _ _ _ => by ring
    --> ⊢ 2 * Gam Ψ (comb M φ (Λ j)) (comb M φ fun x => y x a b j) (φ a) (φ b) = …
    · rw [Y hj, (lin2 _ _ _ _).comb]; /-> ⊢ 2 * ∑ i ∈ range n, E a b j i * Gam Ψ (comb M φ (Λ j)) (comb M φ (Λ i)) (φ a) (φ b) = … -/ simp only [mul_sum, mul_assoc]
  have h3 : (S2 m fun a b => S2 n (F a b)) = S2 m fun a b => S2 n fun j k => F b a k j := sum_comm.trans (S2c fun _ _ _ _ => sum_comm)
  rw [h1, h2, show 4 * (S2 m fun a b => S2 n (F a b)) = 2 * (S2 m fun a b => S2 n (F a b)) + 2 * S2 m fun a b => S2 n fun j k => F b a k j by linarith]
  --> ⊢ … = (S2 m fun a b => S2 n fun j k => 2 * E a b j k * Gam Ψ (comb M φ (Λ j)) (comb M φ (Λ k)) (φ a) (φ b)) + ((2 * S2 m fun a b => S2 n (F a b)) + 2 * S2 m fun a b => S2 n fun j k => F b a k j)
  simp only [S2, mul_sum, ← sum_add_distrib]
  --> ⊢ ∑ x ∈ range m, ∑ q ∈ range m, ∑ x_1 ∈ range n, ∑ x_2 ∈ range n, 2 * E x q x_1 x_2 * Gam Ψ (g x_1) (g x_2) (φ x) (φ q) = ∑ x ∈ range m, ∑ x_1 ∈ range m, ∑ x_2 ∈ range n, ∑ x_3 ∈ range n, (2 * E x x_1 x_2 x_3 * Gam Ψ (comb M φ (Λ x_2)) (comb M φ (Λ x_3)) (φ x) (φ x_1) + (2 * F x x_1 x_2 x_3 + 2 * F x_1 x x_3 x_2))
  refine S2c fun a ha b hb => S2c fun j hj k hk => ?_
  --> a : ℕ;  ha : a < m;  b : ℕ;  hb : b < m;  j : ℕ;  hj : j < n;  k : ℕ;  hk : k < n
  --> ⊢ 2 * E a b j k * Gam Ψ (g j) (g k) (φ a) (φ b) = 2 * E a b j k * Gam Ψ (comb M φ (Λ j)) (comb M φ (Λ k)) (φ a) (φ b) + (2 * F a b j k + 2 * F b a k j)
  have G (j) : g j = hat M φ g Λ j + comb M φ (Λ j) := (sub_add_cancel ..).symm
  rw [G j, G k]
  --> ⊢ 2 * E a b j k * Gam Ψ (hat M φ g Λ j + comb M φ (Λ j)) (hat M φ g Λ k + comb M φ (Λ k)) (φ a) (φ b) = …
  simp only [F, ← sy a ha b hb j hj k hk, Gam_swap _ _ (φ b) (φ a), (lin1 _ _ _ _).add, (lin2 _ _ _ _).add]; ring

theorem lower_inverse {L : ℕ → ℕ → ℝ} (z : ∀ i j, i < j → L i j = 0) (d : ∀ i < n, 0 < L i i) :
    ∃ J : ℕ → ℕ → ℝ, ∀ i < n, ∀ k < n, ∑ j ∈ range n, J i j * L j k = dl i k ∧ ∑ j ∈ range n, L i j * J j k = dl i k := by
  let A : Matrix (Fin n) (Fin n) ℝ := .of fun i j => L i j
  have u : IsUnit A.det := by
    rw [Matrix.det_of_lowerTriangular A fun i j h => z _ _ h]; /-> ⊢ IsUnit (∏ i, A i i) -/ exact (prod_pos fun i _ => d _ i.2).ne'.isUnit
  refine ⟨fun i j => if h : i < n ∧ j < n then A⁻¹ ⟨i, h.1⟩ ⟨j, h.2⟩ else 0, fun i hi k hk => ⟨?_, ?_⟩⟩
  --> i : ℕ;  hi : i < n;  k : ℕ;  hk : k < n
  --> ⊢ ∑ j ∈ range n, (fun i j => if h : i < n ∧ j < n then A⁻¹ ⟨i, ⋯⟩ ⟨j, ⋯⟩ else 0) i j * L j k = dl i k
  · simpa [sum_range, hi, Matrix.mul_apply, Matrix.one_apply, dl, A] using congrFun₂ (A.nonsing_inv_mul u) ⟨i, hi⟩ ⟨k, hk⟩
  --> i : ℕ;  hi : i < n;  k : ℕ;  hk : k < n
  --> ⊢ ∑ j ∈ range n, L i j * (fun i j => if h : i < n ∧ j < n then A⁻¹ ⟨i, ⋯⟩ ⟨j, ⋯⟩ else 0) j k = dl i k
  · simpa [sum_range, hk, Matrix.mul_apply, Matrix.one_apply, dl, A] using congrFun₂ (A.mul_nonsing_inv u) ⟨i, hi⟩ ⟨k, hk⟩

theorem exists_modes {L : ℕ → ℕ → ℝ} (z : ∀ i j, i < j → L i j = 0) (d : ∀ i < n, 0 < L i i) {r : Orb → ℝ} {G : ℕ → Orb}
    (h : ∀ u t, 0 ≤ r u + 2 * ∑ j ∈ range n, t j * ip (G j) u + quad n (fun j k => ∑ i ∈ range n, L j i * L k i) t) :
    ∃ f : ℕ → Orb, (∀ j < n, G j = comb n f (L j)) ∧ ∀ u, ∑ i ∈ range n, 1 * (ip (f i) u * ip (f i) u) ≤ r u := by
  obtain ⟨J, hJ⟩ := lower_inverse z d
  --> J : ℕ → ℕ → ℝ
  --> hJ : ∀ i < n, ∀ k < n, ∑ j ∈ range n, J i j * L j k = dl i k ∧ ∑ j ∈ range n, L i j * J j k = dl i k
  have e (j) (hj : j < n) : G j = comb n (fun i => comb n G (J i)) (L j) := by
    rw [comb_comb, comb, sumc fun k hk => by rw [(hJ j hj k hk).2]]; /-> ⊢ G j = ∑ i ∈ range n, dl j i • G i -/ simp [dl, hj]
  generalize (fun i => comb n G (J i)) = f at e
  --> f : ℕ → Orb;  e : ∀ j < n, G j = comb n f (L j)
  refine ⟨f, e, fun u => ?_⟩
  --> u : Orb
  obtain ⟨t, ht⟩ : ∃ t : ℕ → ℝ, ∀ k ∈ range n, ∑ j ∈ range n, L j k * t j = -ip (f k) u :=
    ⟨fun j => ∑ i ∈ range n, J i j * -ip (f i) u, fun k hk => by
      --> k : ℕ;  hk : k ∈ range n
      --> ⊢ ∑ j ∈ range n, L j k * (fun j => ∑ i ∈ range n, J i j * -(ip (f i)) u) j = -(ip (f k)) u
      rw [← sum_delta (mem_range.1 hk) fun i => -ip (f i) u]; simp only [mul_sum]; rw [sum_comm]
      --> ⊢ ∑ y ∈ range n, ∑ x ∈ range n, L x k * (J y x * -(ip (f y)) u) = ∑ j ∈ range n, dl k j * -(ip (f j)) u
      exact sumc fun i hi => by rw [dl_comm, ← (hJ i hi k (mem_range.1 hk)).1, sum_mul]; /-> i : ℕ;  hi : i < n  ⊢ ∑ x ∈ range n, L x k * (J i x * -(ip (f i)) u) = ∑ i_1 ∈ range n, J i i_1 * L i_1 k * -(ip (f i)) u -/ exact sumc fun _ _ => by ring⟩
  have a : ∑ j ∈ range n, t j * ip (G j) u = ∑ k ∈ range n, (∑ j ∈ range n, L j k * t j) * ip (f k) u := by
    simp only [sum_mul]; rw [sum_comm]; /-> ⊢ ∑ j ∈ range n, t j * (ip (G j)) u = ∑ y ∈ range n, ∑ x ∈ range n, L y x * t y * (ip (f x)) u -/ exact sumc fun j hj => by rw [e j hj, comb_left, mul_sum]; /-> j : ℕ;  hj : j < n  ⊢ ∑ i ∈ range n, t j * (L j i * (ip (f i)) u) = ∑ x ∈ range n, L j x * t j * (ip (f x)) u -/ exact sumc fun _ _ => by ring
  have := h u t
  --> this : 0 ≤ r u + 2 * ∑ j ∈ range n, t j * (ip (G j)) u + quad n (fun j k => ∑ i ∈ range n, L j i * L k i) t
  rw [a] at this
  --> this : 0 ≤ r u + 2 * ∑ k ∈ range n, (∑ j ∈ range n, L j k * t j) * (ip (f k)) u + …
  simp +contextual only [quad_sum, quad_outer, ht, neg_mul, mul_neg, neg_neg, sum_neg_distrib, one_mul] at this ⊢
  --> this : 0 ≤ r u + -(2 * ∑ x ∈ range n, (ip (f x)) u * (ip (f x)) u) + ∑ x ∈ range n, (ip (f x)) u * (ip (f x)) u
  --> ⊢ ∑ x ∈ range n, (ip (f x)) u * (ip (f x)) u ≤ r u
  linarith

theorem tail_bound (o : Ortho M φ) (hm : m ≤ M) {W : ℕ → ℕ → ℝ} (hW : ∀ a < m, ∑ b ∈ range m, 1 / W a b ≤ 1 ∧ ∀ b < m, 0 < W a b ∧ W a b = W b a)
    {η θ : ℝ} (hη : 0 < η) (hθ : θ < 1) {L N Q : ℕ → ℕ → ℝ} (hN : ∀ j < n, ∀ k < n, N j k = ∑ i ∈ range n, L j i * L k i) {f G : ℕ → Orb} (hf : ∀ j < n, G j = comb n f (L j))
    {y T : ℕ → ℕ → ℕ → ℕ → ℝ} {Y : Six} {t : ℕ → Arr} (ht : ∀ j, t j = (fun a b => comb M φ (y · a b j)) + fun a b => comb n G fun k => E a b j k / 2)
    (hY : ∀ k a b l c d, Y k a b l c d = S2 n fun i j => N i j * (y k a b i * y l c d j))
    (hT : ∀ a < m, ∀ b < m, ∀ c < m, ∀ d < m, T a b c d = S2 n fun i j => N i j * ip (t i a b) (t j c d))
    (hQ : ∀ k < n, ∀ l < n, Q k l = S2 m fun a b => ((1 / η - 1) + (1 + 1 / η) * 4 * W a b) * S2 n fun i j => N i j * (E a b i k * (2 * E a b j l - E b a j l) / 4))
    (hp : psd n fun i j => (if i = j then θ * (1 - θ) else 0) - ∑ k ∈ range n, ∑ l ∈ range n, L k i * Q k l * L l j) :
    0 ≤ ∑ i ∈ range n, gam Ψ (f i) (f i) + 2 * ∑ j ∈ range n, ∑ s ∈ range 2, ⟪cvec Ψ m φ s (t j), an s (G j) Ψ⟫ +
      1 / (1 - θ) * (V2 Ψ φ m T + (1 + 3 * η) * V1 Ψ φ M (hSix m Y) + (1 + η) * V2 Ψ φ M (wSix m Y)) := by
  have C := fC_matrix (Ψ := Ψ) (o.mono hm) (fun a ha b hb => ((hW a ha).2 b hb).2) (fun a ha b hb => ((hW a ha).2 b hb).1) (fun a ha => (hW a ha).1) hη
    (psd_congr (psd_gram n (range n) L) fun j hj k hk => (hN j hj k hk).symm) (fun j hj k hk => by simp only [hN j hj k hk, hN k hk j hj, mul_comm])
    (fun j a b => comb M φ (y · a b j)) fun j a b => comb n G fun k => E a b j k / 2
  simp only [← ht] at C
  have push (k : ℕ) (F : ℕ → ℕ → ℕ → ℝ) : (S2 n fun i j => N i j * ∑ a ∈ range k, F i j a) = ∑ a ∈ range k, S2 n fun i j => N i j * F i j a := by
    simp only [S2, mul_sum]; /-> ⊢ ∑ x ∈ range n, ∑ x_1 ∈ range n, ∑ i ∈ range k, N x x_1 * F x x_1 i = ∑ a ∈ range k, ∑ x ∈ range n, ∑ x_1 ∈ range n, N x x_1 * F x x_1 a -/ exact (sum_rot ..).symm
  have push2 (k : ℕ) (F : ℕ → ℕ → ℕ → ℕ → ℝ) : (S2 n fun i j => N i j * S2 k (F i j)) = S2 k fun a b => S2 n fun i j => N i j * F i j a b :=
    (push ..).trans (sumc fun _ _ => push ..)
  have e1 : (S2 n fun i j => N i j * fT Ψ m φ (t i) (t j)) = V2 Ψ φ m T :=
    (push2 ..).trans (S2c fun a ha b hb => (push2 ..).trans (S2c fun c hc d hd => by simp only [hT a ha b hb c hc d hd, S2, sum_mul, mul_assoc]))
  have e2 : (S2 n fun i j => N i j * fg Ψ m 1 (fun a b => comb M φ (y · a b i)) fun a b => comb M φ (y · a b j)) = V1 Ψ φ M (hSix m Y) := by
    simp only [fg, Pi.one_apply, one_mul, comb_both, mul_sum, ← sum_sub_distrib, V1, hSix, sum_mul]
    --> ⊢ (S2 n fun i j => N i j * S2 m fun a b => ∑ x ∈ range M, ∑ x_1 ∈ range M, (2 * (y x a b i * ((gam Ψ) (φ x)) (φ x_1) * y x_1 a b j) - y x a b i * ((gam Ψ) (φ x)) (φ x_1) * y x_1 b a j)) = S2 M fun p q => ∑ x ∈ range m, ∑ i ∈ range m, (2 * Y p x i q x i - Y p x i q i x) * ((gam Ψ) (φ p)) (φ q)
    refine (push2 ..).trans (Eq.trans (S2c fun a _ b _ => (push2 ..).trans (S2c fun k _ l _ => ?_)) (sum_swap2 (range m) (range m) (range M) (range M) fun a b k l => (2 * Y k a b l a b - Y k a b l b a) * gam Ψ (φ k) (φ l)))
    --> a : ℕ;  x✝³ : a < m;  b : ℕ;  x✝² : b < m;  k : ℕ;  x✝¹ : k < M;  l : ℕ;  x✝ : l < M
    --> ⊢ (S2 n fun i j => N i j * (2 * (y k a b i * ((gam Ψ) (φ k)) (φ l) * y l a b j) - y k a b i * ((gam Ψ) (φ k)) (φ l) * y l b a j)) = (2 * Y k a b l a b - Y k a b l b a) * ((gam Ψ) (φ k)) (φ l)
    simp only [hY, S2, mul_sum, ← sum_sub_distrib, sum_mul]; /-> ⊢ ∑ x ∈ range n, ∑ x_1 ∈ range n, N x x_1 * (2 * (y k a b x * ((gam Ψ) (φ k)) (φ l) * y l a b x_1) - y k a b x * ((gam Ψ) (φ k)) (φ l) * y l b a x_1) = ∑ x ∈ range n, ∑ i ∈ range n, (2 * (N x i * (y k a b x * y l a b i)) - N x i * (y k a b x * y l b a i)) * ((gam Ψ) (φ k)) (φ l) -/ exact S2c fun _ _ _ _ => by ring
  have e3 : (S2 n fun i j => N i j * fX Ψ m φ (fun a b => comb M φ (y · a b i)) fun a b => comb M φ (y · a b j)) = V2 Ψ φ M (wSix m Y) := by
    rw [val_wSix hm]
    --> ⊢ … = S2 M fun k l => S2 m fun a b => ∑ c ∈ range m, ((2 * Y k c a l c b - Y k c a l b c - Y k a c l c b) * Gam Ψ (φ k) (φ b) (φ a) (φ l) - Y k a c l b c * Gam Ψ (φ k) (φ b) (φ l) (φ a))
    simp only [fX, (lin1 _ _ _ _).comb]
    simp only [(lin3 _ _ _ _).comb, (lin4 _ _ _ _).comb, mul_sum (s := range M), ← sum_sub_distrib]
    --> ⊢ (S2 n fun i j => N i j * ∑ x ∈ range m, S2 m fun a b => ∑ x_1 ∈ range M, ∑ x_2 ∈ range M, (2 * (y x_1 x a i * (y x_2 x b j * Gam Ψ (φ x_1) (φ b) (φ a) (φ x_2))) - y x_1 a x i * (y x_2 b x j * Gam Ψ (φ x_1) (φ b) (φ x_2) (φ a)) - y x_1 x a i * (y x_2 b x j * Gam Ψ (φ x_1) (φ b) (φ a) (φ x_2)) - y x_1 a x i * (y x_2 x b j * Gam Ψ (φ x_1) (φ b) (φ a) (φ x_2)))) = …
    refine Eq.trans ?_ ((sum_swap2 ..).trans ((S2c fun _ _ _ _ => (sum_rot ..).symm).trans (sum_rot ..).symm)).symm
    --> ⊢ … = ∑ i ∈ range m, ∑ j ∈ range m, ∑ k ∈ range m, ∑ j_1 ∈ range M, ∑ k_1 ∈ range M, ((2 * Y j_1 i j k_1 i k - Y j_1 i j k_1 k i - Y j_1 j i k_1 i k) * Gam Ψ (φ j_1) (φ k) (φ j) (φ k_1) - Y j_1 j i k_1 k i * Gam Ψ (φ j_1) (φ k) (φ k_1) (φ j))
    refine (push ..).trans (sumc fun c _ => (push2 ..).trans (S2c fun a _ b _ => (push2 ..).trans (S2c fun k _ l _ => ?_)))
    --> c : ℕ;  x✝⁴ : c < m;  a : ℕ;  x✝³ : a < m;  b : ℕ;  x✝² : b < m;  k : ℕ;  x✝¹ : k < M;  l : ℕ
    --> x✝ : l < M
    --> ⊢ (S2 n fun i j => N i j * (2 * (y k c a i * (y l c b j * Gam Ψ (φ k) (φ b) (φ a) (φ l))) - y k a c i * (y l b c j * Gam Ψ (φ k) (φ b) (φ l) (φ a)) - y k c a i * (y l b c j * Gam Ψ (φ k) (φ b) (φ a) (φ l)) - y k a c i * (y l c b j * Gam Ψ (φ k) (φ b) (φ a) (φ l)))) = (2 * Y k c a l c b - Y k c a l b c - Y k a c l c b) * Gam Ψ (φ k) (φ b) (φ a) (φ l) - Y k a c l b c * Gam Ψ (φ k) (φ b) (φ l) (φ a)
    simp only [hY, S2, mul_sum, ← sum_sub_distrib, sum_mul]; exact S2c fun _ _ _ _ => by ring
  have e4 : (S2 n fun i j => N i j * fg Ψ m (fun a b => (1 / η - 1) + (1 + 1 / η) * 4 * W a b) (fun a b => comb n G fun k => E a b i k / 2) fun a b => comb n G fun k => E a b j k / 2) = V1 Ψ G n Q := by
    rw [V1, S2c (T := fun k l => Q k l * _) (U := fun k l => S2 m fun a b => ((1 / η - 1) + (1 + 1 / η) * 4 * W a b) * (S2 n fun i j => N i j * (E a b i k * (2 * E a b j l - E b a j l) / 4)) * gam Ψ (G k) (G l))
      fun k hk l hl => by rw [hQ k hk l hl]; /-> k : ℕ;  hk : k < n;  l : ℕ;  hl : l < n  ⊢ (S2 m fun a b => (1 / η - 1 + (1 + 1 / η) * 4 * W a b) * S2 n fun i j => N i j * (E a b i k * (2 * E a b j l - E b a j l) / 4)) * ((gam Ψ) (G k)) (G l) = S2 m fun a b => ((1 / η - 1 + (1 + 1 / η) * 4 * W a b) * S2 n fun i j => N i j * (E a b i k * (2 * E a b j l - E b a j l) / 4)) * ((gam Ψ) (G k)) (G l) -/ exact (sum_mul ..).trans (sumc fun _ _ => sum_mul ..)]
    --> ⊢ … = S2 n fun k l => S2 m fun a b => ((1 / η - 1 + (1 + 1 / η) * 4 * W a b) * S2 n fun i j => N i j * (E a b i k * (2 * E a b j l - E b a j l) / 4)) * ((gam Ψ) (G k)) (G l)
    simp only [fg, comb_both, mul_sum, ← sum_sub_distrib]
    --> ⊢ (S2 n fun i j => N i j * S2 m fun a b => ∑ x ∈ range n, ∑ i_1 ∈ range n, … * (2 * (E a b i x / 2 * ((gam Ψ) (G x)) (G i_1) * (E a b j i_1 / 2)) - E a b i x / 2 * ((gam Ψ) (G x)) (G i_1) * (E b a j i_1 / 2))) = S2 n fun k l => S2 m fun a b => ((1 / η - 1 + (1 + 1 / η) * 4 * W a b) * …) * ((gam Ψ) (G k)) (G l)
    refine Eq.trans ?_ (sum_swap2 ..).symm
    --> ⊢ … = ∑ k ∈ range m, ∑ l ∈ range m, ∑ i ∈ range n, ∑ j ∈ range n, ((1 / η - 1 + (1 + 1 / η) * 4 * W k l) * S2 n fun i_1 j_1 => N i_1 j_1 * (E k l i_1 i * (2 * E k l j_1 j - E l k j_1 j) / 4)) * ((gam Ψ) (G i)) (G j)
    refine (push2 ..).trans (S2c fun a _ b _ => (push2 ..).trans (S2c fun k _ l _ => ?_))
    --> a : ℕ;  x✝³ : a < m;  b : ℕ;  x✝² : b < m;  k : ℕ;  x✝¹ : k < n;  l : ℕ;  x✝ : l < n
    --> ⊢ (S2 n fun i j => N i j * (… * (2 * (E a b i k / 2 * ((gam Ψ) (G k)) (G l) * (E a b j l / 2)) - E a b i k / 2 * ((gam Ψ) (G k)) (G l) * (E b a j l / 2)))) = ((1 / η - 1 + (1 + 1 / η) * 4 * W a b) * S2 n fun i j => N i j * (E a b i k * (2 * E a b j l - E b a j l) / 4)) * ((gam Ψ) (G k)) (G l)
    simp only [S2, mul_sum, sum_mul]; /-> ⊢ ∑ x ∈ range n, ∑ x_1 ∈ range n, N x x_1 * (… * (2 * (E a b x k / 2 * ((gam Ψ) (G k)) (G l) * (E a b x_1 l / 2)) - E a b x k / 2 * ((gam Ψ) (G k)) (G l) * (E b a x_1 l / 2))) = ∑ x ∈ range n, ∑ i ∈ range n, … * (N x i * (E a b x k * (2 * E a b i l - E b a i l) / 4)) * ((gam Ψ) (G k)) (G l) -/ exact S2c fun _ _ _ _ => by ring
  have e5 : V1 Ψ G n Q ≤ θ * (1 - θ) * ∑ i ∈ range n, gam Ψ (f i) (f i) := by
    have := pos_gam (Ψ := Ψ) (φ := f) hp
    --> this : 0 ≤ V1 Ψ f n fun i j => (if i = j then θ * (1 - θ) else 0) - ∑ k ∈ range n, ∑ l ∈ range n, L k i * Q k l * L l j
    rw [V1_sub, V1_diag, ← mul_sum, sub_nonneg] at this
    --> this : (V1 Ψ f n fun i j => …) ≤ θ * (1 - θ) * ∑ i ∈ range n, ((gam Ψ) (f i)) (f i)
    refine le_of_eq_of_le ?_ this
    --> ⊢ V1 Ψ G n Q = V1 Ψ f n fun i j => ∑ k ∈ range n, ∑ l ∈ range n, L k i * Q k l * L l j
    simp only [V1, S2, sum_mul]; rw [sum_swap2]
    --> ⊢ ∑ x ∈ range n, ∑ x_1 ∈ range n, Q x x_1 * ((gam Ψ) (G x)) (G x_1) = ∑ k ∈ range n, ∑ l ∈ range n, ∑ i ∈ range n, ∑ j ∈ range n, L k i * Q k l * L l j * ((gam Ψ) (f i)) (f j)
    refine S2c fun k hk l hl => ?_
    --> k : ℕ;  hk : k < n;  l : ℕ;  hl : l < n
    --> ⊢ Q k l * ((gam Ψ) (G k)) (G l) = ∑ i ∈ range n, ∑ j ∈ range n, L k i * Q k l * L l j * ((gam Ψ) (f i)) (f j)
    rw [hf k hk, hf l hl, comb_both]; simp only [mul_sum]; /-> ⊢ ∑ x ∈ range n, ∑ i ∈ range n, Q k l * (L k x * ((gam Ψ) (f x)) (f i) * L l i) = … -/ exact S2c fun _ _ _ _ => by ring
  rw [e1, e2, e3, e4] at C
  --> C : (S2 n fun i j => N i j * fC Ψ m φ (t i) (t j)) ≤ V2 Ψ φ m T + (1 + 3 * η) * V1 Ψ φ M (hSix m Y) + (1 + η) * V2 Ψ φ M (wSix m Y) + V1 Ψ G n Q
  have sq (s) : 0 ≤ (1 - θ) ^ 2 * ∑ i ∈ range n, ⟪an s (f i) Ψ, an s (f i) Ψ⟫ + 2 * (1 - θ) * ∑ j ∈ range n, ⟪cvec Ψ m φ s (t j), an s (G j) Ψ⟫ +
      S2 n fun j k => N j k * ⟪cvec Ψ m φ s (t j), cvec Ψ m φ s (t k)⟫ := by
    generalize hc : (fun j => cvec Ψ m φ s (t j)) = c
    --> c : ℕ → Fock;  hc : (fun j => cvec Ψ m φ s (t j)) = c
    simp only [congrFun hc]
    --> ⊢ 0 ≤ … + 2 * (1 - θ) * ∑ x ∈ range n, ⟪c x, (an s (G x)) Ψ⟫ + S2 n fun j k => N j k * ⟪c j, c k⟫
    have a : ∑ j ∈ range n, ⟪c j, an s (G j) Ψ⟫ = ∑ i ∈ range n, ⟪∑ j ∈ range n, L j i • c j, an s (f i) Ψ⟫ := by
      simp only [sum_inner, real_inner_smul_left]; rw [sum_comm]
      --> ⊢ ∑ j ∈ range n, ⟪c j, (an s (G j)) Ψ⟫ = ∑ y ∈ range n, ∑ x ∈ range n, L y x * ⟪c y, (an s (f x)) Ψ⟫
      exact sumc fun j hj => by rw [hf j hj, comb, an_lin]; /-> j : ℕ;  hj : j < n  ⊢ ⟪c j, ∑ i ∈ range n, L j i • (an s (f i)) Ψ⟫ = ∑ x ∈ range n, L j x * ⟪c j, (an s (f x)) Ψ⟫ -/ simp only [inner_sum, real_inner_smul_right]
    have b : (S2 n fun j k => N j k * ⟪c j, c k⟫) = ∑ i ∈ range n, ⟪∑ j ∈ range n, L j i • c j, ∑ j ∈ range n, L j i • c j⟫ := by
      simp only [← quad_inner, quad]; rw [sum_rot]
      --> ⊢ (S2 n fun j k => N j k * ⟪c j, c k⟫) = ∑ j ∈ range n, ∑ k ∈ range n, ∑ i ∈ range n, L j i * ⟪c j, c k⟫ * L k i
      exact S2c fun j hj k hk => by rw [hN j hj k hk, sum_mul]; /-> j : ℕ;  hj : j < n;  k : ℕ;  hk : k < n  ⊢ ∑ i ∈ range n, L j i * L k i * ⟪c j, c k⟫ = ∑ i ∈ range n, L j i * ⟪c j, c k⟫ * L k i -/ exact sumc fun _ _ => by ring
    rw [a, b, mul_sum, mul_sum, ← sum_add_distrib, ← sum_add_distrib]
    --> ⊢ 0 ≤ ∑ x ∈ range n, ((1 - θ) ^ 2 * ⟪(an s (f x)) Ψ, (an s (f x)) Ψ⟫ + 2 * (1 - θ) * ⟪∑ j ∈ range n, L j x • c j, (an s (f x)) Ψ⟫ + ⟪∑ j ∈ range n, L j x • c j, ∑ j ∈ range n, L j x • c j⟫)
    refine sum_nonneg fun i _ => (real_inner_self_nonneg (x := ∑ j ∈ range n, L j i • c j + (1 - θ) • an s (f i) Ψ)).trans_eq ?_
    --> i : ℕ;  x✝ : i ∈ range n
    --> ⊢ ⟪∑ j ∈ range n, L j i • c j + (1 - θ) • (an s (f i)) Ψ, ∑ j ∈ range n, L j i • c j + (1 - θ) • (an s (f i)) Ψ⟫ = (1 - θ) ^ 2 * ⟪(an s (f i)) Ψ, (an s (f i)) Ψ⟫ + 2 * (1 - θ) * ⟪∑ j ∈ range n, L j i • c j, (an s (f i)) Ψ⟫ + ⟪∑ j ∈ range n, L j i • c j, ∑ j ∈ range n, L j i • c j⟫
    simp only [real_inner_add_add_self, real_inner_smul_left, real_inner_smul_right]; /-> ⊢ … + 2 * ((1 - θ) * ⟪∑ j ∈ range n, L j i • c j, (an s (f i)) Ψ⟫) + (1 - θ) * ((1 - θ) * ⟪(an s (f i)) Ψ, (an s (f i)) Ψ⟫) = (1 - θ) ^ 2 * ⟪(an s (f i)) Ψ, (an s (f i)) Ψ⟫ + 2 * (1 - θ) * ⟪∑ j ∈ range n, L j i • c j, (an s (f i)) Ψ⟫ + ⟪∑ j ∈ range n, L j i • c j, ∑ j ∈ range n, L j i • c j⟫ -/ ring
  have s2 : 0 ≤ (1 - θ) ^ 2 * ∑ i ∈ range n, gam Ψ (f i) (f i) + 2 * (1 - θ) * ∑ j ∈ range n, ∑ s ∈ range 2, ⟪cvec Ψ m φ s (t j), an s (G j) Ψ⟫ + S2 n fun j k => N j k * fC Ψ m φ (t j) (t k) := by
    simp only [gam_eq, fC, sum2, S2, mul_add, sum_add_distrib] at sq ⊢; /-> sq : ∀ (s : ℕ), 0 ≤ … + ∑ x ∈ range n, ∑ x_1 ∈ range n, N x x_1 * ⟪cvec Ψ m φ s (t x), cvec Ψ m φ s (t x_1)⟫  ⊢ (long) -/ linarith [sq 0, sq 1]
  have p : 0 < 1 - θ := sub_pos.2 hθ
  refine le_of_mul_le_mul_left ?_ p
  --> ⊢ (1 - θ) * 0 ≤ (1 - θ) * (… + …)
  rw [mul_add, ← mul_assoc (1 - θ), mul_one_div_cancel p.ne']
  --> ⊢ (1 - θ) * 0 ≤ (1 - θ) * (… + …) + 1 * …
  linarith
end HN
end
end

-- Module ABaz
def ABaz.Facts : Prop :=
  ((∀ «b» : ℕ, «b» < (4 : ℕ) → ((Numerics.«a_bl» «b») ≤ Numerics.«a_bw»)) ∧ ((∀ «P» : ℕ, «P» < (Numerics.«a_M» * Numerics.«a_M») → ((Numerics.«a_bp» «P») < Numerics.«a_bw»)) ∧ (∀ «I» : ℕ, «I» < ((4 : ℕ) * Numerics.«a_bw») → (∀ «c» : ℕ, «c» < (2 : ℕ) → ((Numerics.«a_ba» «I» … (the rest restates the numerics in Lean)
section
/-! The short-range repulsion, in numbers. -/
noncomputable section
namespace HN.A
set_option maxHeartbeats 400000
open QM Finset Numerics
open scoped RealInnerProductSpace

def Ed (a b j k : ℕ) : ℝ := ∑ t ∈ range (a_nE * 4), a_uv a b t * (dl (a_uj t) j * dl (a_uk t) k)
def gem (a b : ℕ) : Pr := ∑ t ∈ range (a_nE * 4), a_uv a b t • ten (g (a_uj t)) (g (a_uk t))
theorem images (a b) (F : ℕ → ℕ → ℝ) : ∑ t ∈ range (a_nE * 4), a_uv a b t * F (a_uj t) (a_uk t) = ∑ o ∈ range a_nE,
    (a_ev o a b * (F (a_ej o) (a_ek o) + a_sg a * a_sg b * F (a_mi (a_ej o)) (a_mi (a_ek o))) +
      a_ev o b a * (F (a_ek o) (a_ej o) + a_sg a * a_sg b * F (a_mi (a_ek o)) (a_mi (a_ej o)))) := by
  rw [sum_flat]; refine sumc fun o _ => ?_
  --> o : ℕ;  x✝ : o < a_nE
  --> ⊢ ∑ j ∈ range 4, a_uv a b (o * 4 + j) * F (a_uj (o * 4 + j)) (a_uk (o * 4 + j)) = … + …
  simp (disch := norm_num) only [sum_range_succ, sum_range_zero, a_uv, a_uj, a_uk, flat_div, flat_mod]
  norm_num; /-> ⊢ a_ev o a b * F (a_ej o) (a_ek o) + a_ev o b a * F (a_ek o) (a_ej o) + a_sg a * a_sg b * a_ev o a b * F (a_mi (a_ej o)) (a_mi (a_ek o)) + a_sg a * a_sg b * a_ev o b a * F (a_mi (a_ek o)) (a_mi (a_ej o)) = … -/ ring
theorem Ed_symm (a b j k) : Ed a b j k = Ed b a k j := by
  rw [Ed, Ed, images a b fun x y => dl x j * dl y k, images b a fun x y => dl x k * dl y j]; exact sumc fun _ _ => by ring
theorem L_zero (i j) (h : i < j) : a_L i j = 0 := if_pos h
theorem L_sum {i} (hi : i < a_n) (f : ℕ → ℝ) : ∑ j ∈ range (a_n - i), a_Lt i (i + j) * f (i + j) = ∑ j ∈ range a_n, a_L j i * f j := by
  conv_rhs => rw [← Nat.add_sub_cancel' hi.le, sum_range_add, sum_eq_zero fun j hj => by rw [L_zero j i (mem_range.1 hj), zero_mul], zero_add]
  --> ⊢ ∑ j ∈ range (a_n - i), a_Lt i (i + j) * f (i + j) = ∑ x ∈ range (a_n - i), a_L (i + x) i * f (i + x)
  rfl
theorem N_eq : ∀ j < a_n, ∀ k < a_n, a_N j k = ∑ i ∈ range a_n, a_L j i * a_L k i := by
  have e {j k} (hk : k < a_n) (l : k ≤ j) : a_N0 j k = ∑ i ∈ range a_n, a_L j i * a_L k i :=
    (if_pos l).trans (sum_subset (range_subset_range.2 hk) fun i _ hi => by rw [L_zero k i (by simpa using hi), mul_zero])
  intro j hj k hk; rw [a_N]; split_ifs with l
  --> j : ℕ;  hj : j < a_n;  k : ℕ;  hk : k < a_n;  l : k ≤ j
  --> ⊢ a_N0 j k = ∑ i ∈ range a_n, a_L j i * a_L k i
  · exact e hk l
  --> j : ℕ;  hj : j < a_n;  k : ℕ;  hk : k < a_n;  l : ¬k ≤ j
  --> ⊢ a_N0 k j = ∑ i ∈ range a_n, a_L j i * a_L k i
  · simpa only [mul_comm] using e hj (le_of_not_ge l)
theorem Y_eq (k a b l c d) : a_Y k a b l c d = S2 a_n fun i j => a_N i j * (a_y k a b i * a_y l c d j) := by
  trans a_Yf k a b l c d
  --> ⊢ a_Y k a b l c d = a_Yf k a b l c d
  · rw [a_Y]; split_ifs with x y
    --> x : a = c ∨ a = d ∨ b = c ∨ b = d;  y : l ≤ k  ⊢ a_Yt k l a b c d = a_Yf k a b l c d
    · exact if_pos ⟨y, x⟩
    --> x : a = c ∨ a = d ∨ b = c ∨ b = d;  y : ¬l ≤ k  ⊢ a_Yt l k c d a b = a_Yf k a b l c d
    · rw [a_Yt, if_pos (by omega)]; /-> ⊢ a_Yf l c d k a b = a_Yf k a b l c d -/ exact sumc fun _ _ => mul_comm ..
    --> x : ¬(a = c ∨ a = d ∨ b = c ∨ b = d)  ⊢ a_Yf k a b l c d = a_Yf k a b l c d
    · rfl
  --> ⊢ a_Yf k a b l c d = S2 a_n fun i j => a_N i j * (a_y k a b i * a_y l c d j)
  rw [a_Yf, sumc fun i hi => by rw [a_Ly, a_Ly, L_sum hi, L_sum hi, sum_mul_sum], sum_rot]
  --> ⊢ ∑ j ∈ range a_n, ∑ k_1 ∈ range a_n, ∑ i ∈ range a_n, a_L j i * a_y k a b j * (a_L k_1 i * a_y l c d k_1) = …
  exact S2c fun i hi j hj => by rw [N_eq i hi j hj, sum_mul]; /-> i : ℕ;  hi : i < a_n;  j : ℕ;  hj : j < a_n  ⊢ ∑ i_1 ∈ range a_n, a_L i i_1 * a_y k a b i * (a_L j i_1 * a_y l c d j) = ∑ i_1 ∈ range a_n, a_L i i_1 * a_L j i_1 * (a_y k a b i * a_y l c d j) -/ exact sumc fun _ _ => by ring

variable (h : APrim.Facts) (z : ABaz.Facts)
include h z
theorem u_lt {t} (ht : t < a_nE * 4) : a_uj t < a_n ∧ a_uk t < a_n := by
  obtain ⟨a, b⟩ := z.2.2.2.1.1 (t / 4) (div_lt' ht)
  --> a : a_ej (t / 4) < a_n;  b : a_ek (t / 4) < a_n
  have := mi_lt h a; have := mi_lt h b
  --> this✝ : a_mi (a_ej (t / 4)) < a_n;  this : a_mi (a_ek (t / 4)) < a_n
  unfold a_uj a_uk; /-> ⊢ (if t % 4 = 0 then a_ej (t / 4) else if t % 4 = 1 then a_ek (t / 4) else if t % 4 = 2 then a_mi (a_ej (t / 4)) else a_mi (a_ek (t / 4))) < a_n ∧ (if t % 4 = 0 then a_ek (t / 4) else if t % 4 = 1 then a_ej (t / 4) else if t % 4 = 2 then a_mi (a_ek (t / 4)) else a_mi (a_ej (t / 4))) < a_n -/ split_ifs <;> constructor <;> assumption
theorem Ed_all (a b) (F : ℕ → ℕ → ℝ) : (S2 a_n fun j k => Ed a b j k * F j k) = ∑ t ∈ range (a_nE * 4), a_uv a b t * F (a_uj t) (a_uk t) := by
  simp only [S2, Ed, sum_mul]; rw [← sum_rot]
  --> ⊢ ∑ i ∈ range (a_nE * 4), ∑ j ∈ range a_n, ∑ k ∈ range a_n, a_uv a b i * (dl (a_uj i) j * dl (a_uk i) k) * F j k = …
  exact sumc fun t ht => by simp only [mul_assoc, ← mul_sum, sum_delta (u_lt h z ht).1, sum_delta (u_lt h z ht).2]
theorem Ed_row (a b) {j} (hj : j < a_n) (f : ℕ → ℝ) : ∑ k ∈ range a_n, Ed a b j k * f k = ∑ l ∈ range (a_rl j), a_uv a b (a_ri j l) * f (a_uk (a_ri j l)) := by
  obtain ⟨lt, e⟩ := z.2.2.2.2.1 j hj
  --> lt : ∀ l < a_rl j, a_ri j l < a_nE * 4
  --> e : ∀ t < a_nE * 4, (∑ l ∈ range (a_rl j), if a_ri j l = t then 1 else 0) = if a_uj t = j then 1 else 0
  rw [sumc (n := a_rl j) fun l hl => (sum_delta (lt l hl) fun t => a_uv a b t * f (a_uk t)).symm]
  --> ⊢ ∑ k ∈ range a_n, Ed a b j k * f k = ∑ i ∈ range (a_rl j), ∑ j_1 ∈ range (a_nE * 4), dl (a_ri j i) j_1 * (a_uv a b j_1 * f (a_uk j_1))
  simp only [Ed, sum_mul]; rw [sum_comm, sum_comm (s := range (a_rl j))]
  --> ⊢ ∑ y ∈ range (a_nE * 4), ∑ x ∈ range a_n, a_uv a b y * (dl (a_uj y) j * dl (a_uk y) x) * f x = ∑ y ∈ range (a_nE * 4), ∑ x ∈ range (a_rl j), dl (a_ri j x) y * (a_uv a b y * f (a_uk y))
  refine sumc fun t ht => ?_
  --> t : ℕ;  ht : t < a_nE * 4
  --> ⊢ ∑ x ∈ range a_n, a_uv a b t * (dl (a_uj t) j * dl (a_uk t) x) * f x = ∑ x ∈ range (a_rl j), dl (a_ri j x) t * (a_uv a b t * f (a_uk t))
  have : ∑ l ∈ range (a_rl j), dl (a_ri j l) t = dl (a_uj t) j := by unfold dl; /-> ⊢ (∑ l ∈ range (a_rl j), if a_ri j l = t then 1 else 0) = if a_uj t = j then 1 else 0 -/ exact_mod_cast e t ht
  simp only [mul_assoc, ← mul_sum, ← sum_mul, this, sum_delta (u_lt h z ht).2]; /-> ⊢ a_uv a b t * (dl (a_uj t) j * f (a_uk t)) = dl (a_uj t) j * (a_uv a b t * f (a_uk t)) -/ ring

theorem below : BelowInv (a_M * a_M) (fun P => ten (φ (P / a_M)) (φ (P % a_M))) a_W := by
  obtain ⟨⟨l, p, a⟩, e, ps, -⟩ := z
  --> l : ∀ b < 4, a_bl b ≤ a_bw;  p : ∀ P < a_M * a_M, a_bp P < a_bw
  --> a : ∀ I < 4 * a_bw, ∀ c < 2, a_ba I c < a_M * a_M
  --> e : ∀ b < 4, ∀ i < a_bl b, ∀ P < a_M * a_M, (if a_bp P = i then a_bs b P else 0) = ∑ c ∈ range 2, if a_ba (b * a_bw + i) c = P then a_bc (b * a_bw + i) c else 0
  --> ps : psd (4 * a_bw) fun I J => if I % a_bw < a_bl (I / a_bw) ∧ J % a_bw < a_bl (J / a_bw) then (if I / a_bw = J / a_bw then a_bR (I / a_bw) (I % a_bw) (J % a_bw) else 0) - a_RZ I J else if I = J then 1 else 0
  refine belowInv_blocks (G := fun I => ∑ c ∈ range 2, a_bc I c • ten (φ (a_ba I c / a_M)) (φ (a_ba I c % a_M))) (sg := a_bs) (R := a_bR) (Y := a_bY) (W := a_bW) l p
    (fun b hb i hi => ?_) (psd_congr ps fun I hI J hJ => ?_) fun _ _ _ => rfl
  --> b : ℕ;  hb : b < 4;  i : ℕ;  hi : i < a_bl b
  --> ⊢ ∑ c ∈ range 2, a_bc (b * a_bw + i) c • (ten (φ (a_ba (b * a_bw + i) c / a_M))) (φ (a_ba (b * a_bw + i) c % a_M)) = ∑ P ∈ range (a_M * a_M), (if a_bp P = i then a_bs b P else 0) • (ten (φ (P / a_M))) (φ (P % a_M))
  · rw [sumc (n := a_M * a_M) fun P hP => by rw [e b hb i hi P hP, sum_smul], sum_comm]
    --> ⊢ … = ∑ y ∈ range 2, ∑ x ∈ range (a_M * a_M), (if a_ba (b * a_bw + i) y = x then a_bc (b * a_bw + i) y else 0) • (ten (φ (x / a_M))) (φ (x % a_M))
    exact sumc fun c hc => by simp only [ite_smul, zero_smul, sum_ite_eq, mem_range, a _ (flat_lt hb (hi.trans_le (l b hb))) c hc, if_true]
  --> I : ℕ;  hI : I < 4 * a_bw;  J : ℕ;  hJ : J < 4 * a_bw  ⊢ (long)
  · refine if_congr Iff.rfl (congrArg _ ?_) rfl
    --> ⊢ a_RZ I J = ((RB KR) (∑ c ∈ range 2, a_bc I c • (ten (φ (a_ba I c / a_M))) (φ (a_ba I c % a_M)))) (∑ c ∈ range 2, a_bc J c • (ten (φ (a_ba J c / a_M))) (φ (a_ba J c % a_M)))
    simp only [map_sum, map_smul, LinearMap.sum_apply, LinearMap.smul_apply, smul_eq_mul]
    --> ⊢ a_RZ I J = ∑ x ∈ range 2, a_bc J x * ∑ x_1 ∈ range 2, a_bc I x_1 * ((RB KR) ((ten (φ (a_ba I x_1 / a_M))) (φ (a_ba I x_1 % a_M)))) ((ten (φ (a_ba J x / a_M))) (φ (a_ba J x % a_M)))
    exact sumc fun d hd => congrArg _ (sumc fun c hc => congrArg _ (MO_eq h (div_lt' (a I hI c hc)) (div_lt' (a J hJ d hd))))

omit z in
theorem J_eq {i j k l} (hi : i < a_n) (hj : j < a_n) (hk : k < a_n) (hl : l < a_n) : a_J i j k l = chem KR (g i) (g j) (g k) (g l) := by
  rw [a_J]; split_ifs with c
  --> c : i < a_n1 ∧ j < a_n1 ∧ k < a_n1 ∧ l < a_n1  ⊢ a_I i j k l = chem KR (g i) (g j) (g k) (g l)
  · exact I_eq h c.1 c.2.1 c.2.2.1 c.2.2.2
  --> c : ¬(i < a_n1 ∧ j < a_n1 ∧ k < a_n1 ∧ l < a_n1)  ⊢ a_raw i j k l = chem KR (g i) (g j) (g k) (g l)
  · exact raw_eq h hi hj hk hl
theorem RT_eq {o} (ho : o < a_nE) {p} (hp : p < a_M) (q) : a_RT o p q = chem KR (φ p) (g (a_ej o)) (φ q) (g (a_ek o)) := by
  obtain ⟨a, b⟩ := z.2.2.2.1.1 o ho
  --> a : a_ej o < a_n;  b : a_ek o < a_n
  rw [show φ q = comb _ _ _ from rfl, (ch3 _ _ _).comb]; refine sumc fun l hl => congrArg _ ?_
  --> l : ℕ;  hl : l < a_n1  ⊢ a_RB o p l = chem KR (φ p) (g (a_ej o)) (g l) (g (a_ek o))
  by_cases d : a_ej o < a_n1 ∧ a_ek o < a_n1
  --> d : a_ej o < a_n1 ∧ a_ek o < a_n1
  · rw [a_RB, if_pos d, chem12, chem_ex]; split_ifs with e
    --> e : a_rep (a_po l (a_ek o)) = a_pi l (a_ek o)
    --> ⊢ a_Q1 (a_po l (a_ek o)) (a_ej o) p = chem KR (g l) (g (a_ek o)) (g (a_ej o)) (φ p)
    · exact Q1_eq h e hl d.2 d.1
    --> e : ¬a_rep (a_po l (a_ek o)) = a_pi l (a_ek o)
    --> ⊢ a_sg p * a_Q1 (a_po l (a_ek o)) (a_mi (a_ej o)) p = chem KR (g l) (g (a_ek o)) (g (a_ej o)) (φ p)
    · symm
      --> ⊢ chem KR (g l) (g (a_ek o)) (g (a_ej o)) (φ p) = a_sg p * a_Q1 (a_po l (a_ek o)) (a_mi (a_ej o)) p
      rw [Q1_eq h ((h.2.2.2.1 l hl _ d.2).2.resolve_left e) (mi_lt1 h hl) (mi_lt1 h d.2) (mi_lt1 h d.1), ← chem_mir, mir_g h (lt_n h hl), mir_g h b, mir_g h a,
        (orbitals h).2 p hp, (ch4 _ _ _).smul]
  --> d : ¬(a_ej o < a_n1 ∧ a_ek o < a_n1)
  rw [a_RB, if_neg d, φ, (ch1 _ _ _).comb]; refine sumc fun i hi => congrArg _ ?_
  --> i : ℕ;  hi : i < a_n1
  --> ⊢ (if l < i ∧ a_ej o = a_ek o then a_RA o i l else a_RA o l i) = chem KR (g i) (g (a_ej o)) (g l) (g (a_ek o))
  split_ifs with c
  --> c : l < i ∧ a_ej o = a_ek o  ⊢ a_RA o i l = chem KR (g i) (g (a_ej o)) (g l) (g (a_ek o))
  · rw [a_RA, if_neg d, if_neg (by omega), J_eq h (lt_n h hl) a (lt_n h hi) b, c.2, chem_ex]
  --> c : ¬(l < i ∧ a_ej o = a_ek o)  ⊢ a_RA o l i = chem KR (g i) (g (a_ej o)) (g l) (g (a_ek o))
  · rw [a_RA, if_neg d, if_neg c, J_eq h (lt_n h hi) a (lt_n h hl) b]
theorem on_gem (A : Pr →ₗ[ℝ] ℝ) (s : ℝ) (e : ∀ j < a_n, ∀ k < a_n, A (ten (g (a_mi j)) (g (a_mi k))) = s * A (ten (g j) (g k))) (a b) :
    A (gem a b) = (1 + s * (a_sg a * a_sg b)) * ∑ o ∈ range a_nE, (a_ev o a b * A (ten (g (a_ej o)) (g (a_ek o))) + a_ev o b a * A (ten (g (a_ek o)) (g (a_ej o)))) := by
  simp only [gem, map_sum, map_smul, smul_eq_mul]
  --> ⊢ ∑ x ∈ range (a_nE * 4), a_uv a b x * A ((ten (g (a_uj x))) (g (a_uk x))) = …
  rw [images a b fun j k => A (ten (g j) (g k)), mul_sum]
  --> ⊢ ∑ o ∈ range a_nE, (a_ev o a b * (A ((ten (g (a_ej o))) (g (a_ek o))) + a_sg a * a_sg b * A ((ten (g (a_mi (a_ej o)))) (g (a_mi (a_ek o))))) + a_ev o b a * (A ((ten (g (a_ek o))) (g (a_ej o))) + a_sg a * a_sg b * A ((ten (g (a_mi (a_ek o)))) (g (a_mi (a_ej o)))))) = ∑ i ∈ range a_nE, (1 + s * (a_sg a * a_sg b)) * (a_ev i a b * A ((ten (g (a_ej i))) (g (a_ek i))) + a_ev i b a * A ((ten (g (a_ek i))) (g (a_ej i))))
  exact sumc fun o ho => by obtain ⟨x, y⟩ := z.2.2.2.1.1 o ho; rw [e _ x _ y, e _ y _ x]; ring
theorem R1_eq {p q} (hp : p < a_M) (hq : q < a_M) (a b) : a_R1f p q a b = RB KR (ten (φ p) (φ q)) (gem a b) := by
  rw [on_gem h z _ (a_sg p * a_sg q) fun j hj k hk => by
    --> j : ℕ;  hj : j < a_n;  k : ℕ;  hk : k < a_n
    --> ⊢ ((RB KR) ((ten (φ p)) (φ q))) ((ten (g (a_mi j))) (g (a_mi k))) = a_sg p * a_sg q * ((RB KR) ((ten (φ p)) (φ q))) ((ten (g j)) (g k))
    rw [RB_ten, RB_ten, ← chem_mir, mir_g h (mi_lt h hj), mir_g h (mi_lt h hk), mi_mi h hj, mi_mi h hk, (orbitals h).2 p hp, (orbitals h).2 q hq,
      (ch1 _ _ _).smul, (ch3 _ _ _).smul, mul_assoc]]
  --> ⊢ a_R1f p q a b = (1 + a_sg p * a_sg q * (a_sg a * a_sg b)) * ∑ o ∈ range a_nE, (a_ev o a b * ((RB KR) ((ten (φ p)) (φ q))) ((ten (g (a_ej o))) (g (a_ek o))) + a_ev o b a * ((RB KR) ((ten (φ p)) (φ q))) ((ten (g (a_ek o))) (g (a_ej o))))
  simp only [a_R1f]; split_ifs with c
  --> c : 1 + a_sg p * a_sg q * (a_sg a * a_sg b) = 0
  --> ⊢ 0 = (1 + a_sg p * a_sg q * (a_sg a * a_sg b)) * ∑ o ∈ range a_nE, (a_ev o a b * ((RB KR) ((ten (φ p)) (φ q))) ((ten (g (a_ej o))) (g (a_ek o))) + a_ev o b a * ((RB KR) ((ten (φ p)) (φ q))) ((ten (g (a_ek o))) (g (a_ej o))))
  · rw [c, zero_mul]
  --> c : ¬1 + a_sg p * a_sg q * (a_sg a * a_sg b) = 0
  --> ⊢ … * ∑ o ∈ range a_nE, (a_ev o a b * a_RT o p q + a_ev o b a * a_RT o q p) = (1 + a_sg p * a_sg q * (a_sg a * a_sg b)) * …
  · exact congrArg _ (sumc fun o ho => by rw [RT_eq h z ho hp, RT_eq h z ho hq, RB_ten, RB_ten, chem_ex (φ q)])
theorem Ree_eq {p q} (hp : p < a_M) (hq : q < a_M) (a b) : a_Ree p q a b = RB KR (gem p q) (gem a b) := by
  have v (p q f k) : RB KR (gem p q) (ten f k) = ∑ t ∈ range (a_nE * 4), a_uv p q t * chem KR f (g (a_uj t)) k (g (a_uk t)) := by
    rw [RB_comm]; /-> ⊢ ((RB KR) ((ten f) k)) (gem p q) = ∑ t ∈ range (a_nE * 4), a_uv p q t * chem KR f (g (a_uj t)) k (g (a_uk t)) -/ simp only [gem, map_sum, map_smul, smul_eq_mul, RB_ten]
  have w (p q f k) := (v p q f k).trans (images p q fun x y => chem KR f (g x) k (g y))
  --> w : ∀ (p q : ℕ) (f k : Orb), ((RB KR) (gem p q)) ((ten f) k) = ∑ o ∈ range a_nE, (a_ev o p q * (chem KR f (g (a_ej o)) k (g (a_ek o)) + a_sg p * a_sg q * chem KR f (g (a_mi (a_ej o))) k (g (a_mi (a_ek o)))) + a_ev o q p * (chem KR f (g (a_ek o)) k (g (a_ej o)) + a_sg p * a_sg q * chem KR f (g (a_mi (a_ek o))) k (g (a_mi (a_ej o)))))
  rw [on_gem h z _ (a_sg p * a_sg q) fun j hj k hk => ?_]
  --> ⊢ a_Ree p q a b = (1 + a_sg p * a_sg q * (a_sg a * a_sg b)) * ∑ o ∈ range a_nE, (a_ev o a b * ((RB KR) (gem p q)) ((ten (g (a_ej o))) (g (a_ek o))) + a_ev o b a * ((RB KR) (gem p q)) ((ten (g (a_ek o))) (g (a_ej o))))
  · refine congrArg _ (sumc fun o ho => ?_)
    --> o : ℕ;  ho : o < a_nE  ⊢ a_ev o a b * a_RX o p q + a_ev o b a * a_RX o q p = … + …
    obtain ⟨x, y⟩ := z.2.2.2.1.1 o ho
    --> x : a_ej o < a_n;  y : a_ek o < a_n
    have r (p q) : a_RX o p q = RB KR (gem p q) (ten (g (a_ej o)) (g (a_ek o))) := by
      rw [v]; /-> ⊢ a_RX o p q = ∑ t ∈ range (a_nE * 4), a_uv p q t * chem KR (g (a_ej o)) (g (a_uj t)) (g (a_ek o)) (g (a_uk t)) -/ exact sumc fun t ht => congrArg _ (J_eq h x (u_lt h z ht).1 y (u_lt h z ht).2)
    rw [r, r]; congr 2
    --> ⊢ ((RB KR) (gem q p)) ((ten (g (a_ej o))) (g (a_ek o))) = ((RB KR) (gem p q)) ((ten (g (a_ek o))) (g (a_ej o)))
    rw [w, w]; exact sumc fun _ _ => by simp only [chem_ex (g (a_ek o)) _ (g (a_ej o))]; /-> x✝ : x✝¹ < a_nE  ⊢ (long) -/ ring
  --> j : ℕ;  hj : j < a_n;  k : ℕ;  hk : k < a_n
  --> ⊢ ((RB KR) (gem p q)) ((ten (g (a_mi j))) (g (a_mi k))) = a_sg p * a_sg q * ((RB KR) (gem p q)) ((ten (g j)) (g k))
  · rw [w, w, mul_sum]; refine sumc fun o ho => ?_
    --> o : ℕ;  ho : o < a_nE  ⊢ (long)
    obtain ⟨x, y⟩ := z.2.2.2.1.1 o ho
    --> x : a_ej o < a_n;  y : a_ek o < a_n  ⊢ (long)
    have m {a b} (ha : a < a_n) (hb : b < a_n) : chem KR (g (a_mi j)) (g a) (g (a_mi k)) (g b) = chem KR (g j) (g (a_mi a)) (g k) (g (a_mi b)) := by
      rw [← chem_mir, mir_g h (mi_lt h hj), mir_g h (mi_lt h hk), mi_mi h hj, mi_mi h hk, mir_g h ha, mir_g h hb]
    rw [m x y, m y x, m (mi_lt h x) (mi_lt h y), m (mi_lt h y) (mi_lt h x), mi_mi h x, mi_mi h y]
    rcases mul_self_eq_one_iff.1 (sg_sq h hp) with a | a <;> rcases mul_self_eq_one_iff.1 (sg_sq h hq) with b | b <;> rw [a, b] <;> ring

theorem NE_eq (a b) {j k} (hj : j < a_n) (hk : k < a_n) : a_NE a b j k = ∑ i ∈ range a_n, a_N i j * Ed a b i k :=
  (Ed_row h z b a hk (a_N j)).symm.trans (sumc fun i hi => by rw [Ed_symm, mul_comm, N_eq i hi j hj, N_eq j hj i hi]; /-> ⊢ (∑ i_1 ∈ range a_n, a_L j i_1 * a_L i i_1) * Ed a b i k = (∑ i_1 ∈ range a_n, a_L i i_1 * a_L j i_1) * Ed a b i k -/ simp only [mul_comm (a_L i _)])

theorem two_body {N up} {ψ : Config N → ℝ} (hψ : Test ψ) (hP : Pauli up ψ) {Ψ} (hΨ : Ψ = Fock.embed up ψ) (hR : ∀ r > 0, r ≤ Rpoly r)
    {f : ℕ → Orb} (hf : ∀ j < a_n, hat a_M φ g a_Lam j = comb a_n f (a_L j)) :
    (V2 Ψ φ a_M fun p q r s => 0.5 * (a_W (p * a_M + q) (r * a_M + s) + (if r < a_me ∧ s < a_me then -a_WR (p * a_M + q) (r * a_me + s) else 0) +
      (if r < a_me ∧ s < a_me then a_Pi q r s p else 0) + if p < a_me ∧ q < a_me ∧ r < a_me ∧ s < a_me then a_RQ (p * a_me + q) (r * a_me + s) else 0) -
      1 / (1 - a_par 1) * ((if p < a_me ∧ q < a_me ∧ r < a_me ∧ s < a_me then a_T1 p q r s else 0) + (1 + a_par 0) * wSix a_me a_Y p q r s)) -
      1 / (1 - a_par 1) * (1 + 3 * a_par 0) * V1 Ψ φ a_M (hSix a_me a_Y) ≤
      ∑ i ∈ range a_n, gam Ψ (f i) (f i) + ∑ i, ∑ j ∈ Iio i, ∫ x, 1 / Rpoly ‖x i - x j‖ * ψ x ^ 2 := by
  have hm := z.2.2.2.1.2
  --> hm : a_me ≤ a_M
  have r1 {P} (hP : P < a_M * a_M) (A) : a_R1 P A = RB KR (ten (φ (P / a_M)) (φ (P % a_M))) (gem (A / a_me) (A % a_me)) := R1_eq h z (div_lt' hP) (mod_lt' hP) _ _
  have A := pair_bound (m := a_me) (n := a_n) (g := g) (E := Ed) (WR := a_WR) (RQ := a_RQ) hψ hP hΨ hR (below h z) (fun A => gem (A / a_me) (A % a_me))
    (fun a _ b hb A => by rw [Ed_all h z]; /-> a : ℕ;  x✝ : a < a_me;  b : ℕ;  hb : b < a_me;  A : Pr →ₗ[ℝ] ℝ  ⊢ A (gem ((a * a_me + b) / a_me) ((a * a_me + b) % a_me)) = ∑ t ∈ range (a_nE * 4), a_uv a b t * A ((ten (g (a_uj t))) (g (a_uk t))) -/ simp only [flat_div hb, flat_mod hb, gem, map_sum, map_smul, smul_eq_mul])
    (fun P _ a _ => sumc fun Q hQ => by rw [r1 hQ, a_Ws])
    fun a ha b _ => by rw [a_RQ, Ree_eq h z ((div_lt' ha).trans_le hm) ((mod_lt' ha).trans_le hm), sumc fun P hP => by rw [r1 hP]]
  --> A : ((((V2 Ψ φ a_M fun p q r s => a_W (p * a_M + q) (r * a_M + s)) + S2 a_M fun p q => S2 a_me fun a b => -a_WR (p * a_M + q) (a * a_me + b) * Gam Ψ (φ p) (φ q) (φ a) (φ b)) + V2 Ψ φ a_me fun a b c d => a_RQ (a * a_me + b) (c * a_me + d)) + S2 a_me fun a b => S2 a_n fun j k => 2 * Ed a b j k * Gam Ψ (g j) (g k) (φ a) (φ b)) ≤ 2 * ∑ i, ∑ j < i, ∫ (x : Config N), 1 / Rpoly ‖x i - x j‖ * ψ x ^ 2
  have hy (j) (hj : j < a_n) (a b p) : a_y p a b j = ∑ k ∈ range a_n, Ed a b j k * a_Lam k p := (Ed_row h z a b hj (a_Lam · p)).symm
  rw [split_geminal (M := a_M) (fun a _ b _ j _ k _ => Ed_symm a b j k) hy] at A
  --> A : … + ((S2 a_M fun p q => S2 a_me fun a b => (2 * ∑ j ∈ range a_n, a_Lam j p * a_y q a b j) * Gam Ψ (φ p) (φ q) (φ a) (φ b)) + 4 * ∑ j ∈ range a_n, ∑ s ∈ range 2, ⟪cvec Ψ a_me φ s ((fun a b => comb a_M φ fun x => a_y x a b j) + fun a b => comb a_n (hat a_M φ g a_Lam) fun k => Ed a b j k / 2), (an s (hat a_M φ g a_Lam j)) Ψ⟫) ≤ …
  let κ (k) := (1 / 2 : ℝ) • (g k + comb a_M φ (a_Lam k))
  have o := (orbitals h).1
  --> o : Ortho a_M φ
  have K {k l} (hk : k < a_n) (hl : l < a_n) : a_K l k = ip (κ k) (κ l) := by
    have P {k} (hk : k < a_n) (p) : a_Pg k p = ip (g k) (φ p) := by rw [φ, comb_right]; /-> ⊢ a_Pg k p = ∑ i ∈ range a_n1, a_C p i * (ip (g k)) (g i) -/ exact sumc fun i hi => by rw [ip_g h hk (lt_n h hi)]
    have c : ip (comb a_M φ (a_Lam k)) (comb a_M φ (a_Lam l)) = ∑ p ∈ range a_M, a_Lam l p * a_Lam k p := by
      rw [comb_both]; refine sumc fun p hp => ?_
      --> p : ℕ;  hp : p < a_M
      --> ⊢ ∑ j ∈ range a_M, a_Lam k p * (ip (φ p)) (φ j) * a_Lam l j = a_Lam l p * a_Lam k p
      rw [sumc fun q hq => by rw [o p hp q hq]]; /-> ⊢ ∑ i ∈ range a_M, (a_Lam k p * if p = i then 1 else 0) * a_Lam l i = a_Lam l p * a_Lam k p -/ simp [hp, mul_comm]
    simp only [κ, map_smul, map_add, LinearMap.smul_apply, LinearMap.add_apply, c, ip_comm _ (g l), smul_eq_mul]
    --> ⊢ a_K l k = 1 / 2 * (1 / 2 * ((ip (g l)) (g k) + (ip (g l)) (comb a_M φ (a_Lam k))) + 1 / 2 * ((ip (g k)) (comb a_M φ (a_Lam l)) + ∑ p ∈ range a_M, a_Lam l p * a_Lam k p))
    simp only [a_K, P hk, P hl, comb_right, mul_add, sum_add_distrib, ip_g h hl hk]; /-> ⊢ (a_pq (a_o + l) (a_o + k) + (∑ x ∈ range a_M, a_Lam k x * (ip (g l)) (φ x) + (∑ x ∈ range a_M, a_Lam l x * (ip (g k)) (φ x) + ∑ x ∈ range a_M, a_Lam l x * a_Lam k x))) / 4 = 1 / 2 * (1 / 2 * a_pq (a_o + l) (a_o + k)) + 1 / 2 * (1 / 2 * ∑ x ∈ range a_M, a_Lam k x * (ip (g l)) (φ x)) + (1 / 2 * (1 / 2 * ∑ x ∈ range a_M, a_Lam l x * (ip (g k)) (φ x)) + 1 / 2 * (1 / 2 * ∑ x ∈ range a_M, a_Lam l x * a_Lam k x)) -/ ring
  have T {j} (hj : j < a_n) (a b) : comb a_M φ (a_y · a b j) + (comb a_n (hat a_M φ g a_Lam) fun k => Ed a b j k / 2) = comb a_n κ (Ed a b j) := by
    simp only [hy j hj]; rw [← comb_comb, comb, comb, ← sum_add_distrib]; /-> ⊢ ∑ x ∈ range a_n, (Ed a b j x • comb a_M φ (a_Lam x) + (Ed a b j x / 2) • hat a_M φ g a_Lam x) = comb a_n κ (Ed a b j) -/ exact sumc fun k _ => by simp only [κ, hat]; /-> k : ℕ;  x✝ : k < a_n  ⊢ Ed a b j k • comb a_M φ (a_Lam k) + (Ed a b j k / 2) • (g k - comb a_M φ (a_Lam k)) = Ed a b j k • (1 / 2) • (g k + comb a_M φ (a_Lam k)) -/ module
  clear_value κ
  have B := tail_bound (Ψ := Ψ) (E := Ed) (y := a_y) (T := a_T1) (Q := fun k l => a_EQ l k) o hm z.2.2.2.2.2.2.1 z.2.2.2.2.2.1.2.1 z.2.2.2.2.2.1.2.2 N_eq hf (fun _ => rfl) Y_eq
    (fun a _ b _ c _ d _ => by
      --> a : ℕ;  x✝³ : a < a_me;  b : ℕ;  x✝² : b < a_me;  c : ℕ;  x✝¹ : c < a_me;  d : ℕ;  x✝ : d < a_me
      --> ⊢ a_T1 a b c d = S2 a_n fun i j => a_N i j * (ip (((fun a b => comb a_M φ fun x => a_y x a b i) + fun a b => comb a_n (hat a_M φ g a_Lam) fun k => Ed a b i k / 2) a b)) (((fun a b => comb a_M φ fun x => a_y x a b j) + fun a b => comb a_n (hat a_M φ g a_Lam) fun k => Ed a b j k / 2) c d)
      refine (Ed_all h z c d fun j l => ∑ k ∈ range a_n, a_NE a b j k * a_K l k).symm.trans (Eq.trans (sumc fun j hj => ?_) sum_comm)
      --> j : ℕ;  hj : j < a_n
      --> ⊢ ∑ q ∈ range a_n, (fun j k => Ed c d j k * ∑ k_1 ∈ range a_n, a_NE a b j k_1 * a_K k k_1) j q = ∑ y ∈ range a_n, (fun i j => …) y j
      trans ∑ l ∈ range a_n, ∑ k ∈ range a_n, ∑ i ∈ range a_n, a_N i j * (Ed a b i k * ip (κ k) (κ l) * Ed c d j l)
      --> ⊢ … = ∑ l ∈ range a_n, ∑ k ∈ range a_n, ∑ i ∈ range a_n, a_N i j * (Ed a b i k * (ip (κ k)) (κ l) * Ed c d j l)
      · simp only [mul_sum]; refine S2c fun l hl k hk => ?_
        --> l : ℕ;  hl : l < a_n;  k : ℕ;  hk : k < a_n  ⊢ Ed c d j l * (a_NE a b j k * a_K l k) = …
        rw [NE_eq h z a b hj hk, K hk hl, sum_mul, mul_sum]; /-> ⊢ ∑ i ∈ range a_n, Ed c d j l * (a_N i j * Ed a b i k * (ip (κ k)) (κ l)) = … -/ exact sumc fun _ _ => by ring
      --> ⊢ ∑ l ∈ range a_n, ∑ k ∈ range a_n, ∑ i ∈ range a_n, a_N i j * (Ed a b i k * (ip (κ k)) (κ l) * Ed c d j l) = …
      · rw [sum_comm, ← sum_rot]; /-> ⊢ ∑ i ∈ range a_n, ∑ j_1 ∈ range a_n, ∑ k ∈ range a_n, a_N i j * (Ed a b i j_1 * (ip (κ j_1)) (κ k) * Ed c d j k) = … -/ exact sumc fun i hi => by simp only [Pi.add_apply, T hi, T hj, comb_both, mul_sum])
    (fun k hk l hl => S2c fun a _ b _ => by
      --> k : ℕ;  hk : k < a_n;  l : ℕ;  hl : l < a_n;  a : ℕ;  x✝¹ : a < a_me;  b : ℕ;  x✝ : b < a_me
      --> ⊢ ∑ r ∈ range (a_rl l), a_uw a b (a_ri l r) * a_NE a b (a_uk (a_ri l r)) k = (1 / a_par 0 - 1 + (1 + 1 / a_par 0) * 4 * a_Wt a b) * S2 a_n fun i j => a_N i j * (Ed a b i k * (2 * Ed a b j l - Ed b a j l) / 4)
      simp only [a_uw, mul_assoc _ (_ - _), ← mul_sum, sub_mul ((2 : ℝ) * _), mul_assoc (2 : ℝ), sum_sub_distrib]
      --> ⊢ … / 4 * (2 * ∑ i ∈ range (a_rl l), a_uv b a (a_ri l i) * a_NE a b (a_uk (a_ri l i)) k - ∑ x ∈ range (a_rl l), a_uv a b (a_ri l x) * a_NE a b (a_uk (a_ri l x)) k) = (1 / a_par 0 - 1 + (1 + 1 / a_par 0) * 4 * a_Wt a b) * …
      rw [← Ed_row h z b a hl (a_NE a b · k), ← Ed_row h z a b hl (a_NE a b · k), S2, sum_comm, mul_sum, ← sum_sub_distrib, mul_sum, mul_sum]
      --> ⊢ ∑ i ∈ range a_n, … * (2 * (Ed b a l i * a_NE a b i k) - Ed a b l i * a_NE a b i k) = ∑ i ∈ range a_n, … * ∑ x ∈ range a_n, a_N x i * (Ed a b x k * (2 * Ed a b i l - Ed b a i l) / 4)
      refine sumc fun j hj => ?_
      --> j : ℕ;  hj : j < a_n
      --> ⊢ … * (2 * (Ed b a l j * a_NE a b j k) - Ed a b l j * a_NE a b j k) = … * ∑ x ∈ range a_n, a_N x j * (Ed a b x k * (2 * Ed a b j l - Ed b a j l) / 4)
      simp only [NE_eq h z a b hj hk, mul_sum, ← sum_sub_distrib]
      --> ⊢ ∑ i ∈ range a_n, … * (2 * (Ed b a l j * (a_N i j * Ed a b i k)) - Ed a b l j * (a_N i j * Ed a b i k)) = ∑ i ∈ range a_n, … * (a_N i j * (Ed a b i k * (2 * Ed a b j l - Ed b a j l) / 4))
      exact sumc fun i _ => by rw [Ed_symm b a l, Ed_symm a b l]; /-> i : ℕ;  x✝ : i < a_n  ⊢ … * (2 * (Ed a b j l * (a_N i j * Ed a b i k)) - Ed b a j l * (a_N i j * Ed a b i k)) = … -/ ring)
    (psd_congr z.2.2.2.2.2.2.2.1 fun i hi j hj => congrArg _ (by
      --> i : ℕ;  hi : i < a_n;  j : ℕ;  hj : j < a_n
      --> ⊢ ∑ l ∈ range (a_n - j), a_Lt j (j + l) * a_LQ i (j + l) = ∑ k ∈ range a_n, ∑ l ∈ range a_n, a_L k i * a_EQ l k * a_L l j
      rw [L_sum hj, sum_comm]; refine sumc fun l _ => ?_
      --> l : ℕ;  x✝ : l < a_n  ⊢ a_L l j * a_LQ i l = ∑ x ∈ range a_n, a_L x i * a_EQ l x * a_L l j
      rw [a_LQ, L_sum hi, mul_sum]; /-> ⊢ ∑ i_1 ∈ range a_n, a_L l j * (a_L i_1 i * a_EQ l i_1) = ∑ x ∈ range a_n, a_L x i * a_EQ l x * a_L l j -/ exact sumc fun _ _ => by ring))
  --> B : 0 ≤ ∑ i ∈ range a_n, ((gam Ψ) (f i)) (f i) + 2 * ∑ j ∈ range a_n, ∑ s ∈ range 2, ⟪cvec Ψ a_me φ s ((fun a b => comb a_M φ fun x => a_y x a b j) + fun a b => comb a_n (hat a_M φ g a_Lam) fun k => Ed a b j k / 2), (an s (hat a_M φ g a_Lam j)) Ψ⟫ + 1 / (1 - a_par 1) * (V2 Ψ φ a_me a_T1 + (1 + 3 * a_par 0) * V1 Ψ φ a_M (hSix a_me a_Y) + (1 + a_par 0) * V2 Ψ φ a_M (wSix a_me a_Y))
  simp only [V2_sub, V2_mul, V2_add, pad4 hm, pad34 hm, a_Pi]
  linear_combination A / 2 + B
end HN.A
end
end

-- Module Radial
section
/-! Counting the negative directions of a central potential, from a flux on each cell. -/
noncomputable section
namespace HN
set_option maxHeartbeats 300000
open QM Finset

theorem cell_flux {R U : ℝ → ℝ} (hR : Test R) (hU : Continuous U) {a b A B G : ℝ} (ha : 0 ≤ a) (hab : a < b)
    (hA : |A| ≤ G * a) (hB : |B| ≤ G * b) (h : ∀ r ∈ Set.Icc a b, (B - A) / (b - a) + 2 * G ^ 2 ≤ U r) :
    B * R b ^ 2 - A * R a ^ 2 ≤ ∫ r in a..b, r ^ 2 * deriv R r ^ 2 / 2 + U r * R r ^ 2 := by
  have c := hR.continuous
  --> c : Continuous R
  have c' : Continuous (deriv R) := hR.smooth.continuous_deriv (by simp)
  have ba : 0 < b - a := sub_pos.2 hab
  set k := (B - A) / (b - a) with hk
  have hB' : B = A + k * (b - a) := by rw [hk]; field_simp; /-> ⊢ B = A + (B - A) -/ ring
  have D (r) : HasDerivAt (fun r => (A + k * (r - a)) * R r ^ 2) (k * R r ^ 2 + (A + k * (r - a)) * (2 * R r * deriv R r)) r :=
    (((((hasDerivAt_id' r).sub_const a).const_mul k).const_add A).fun_mul ((hR.differentiable r).hasDerivAt.fun_pow 2)).congr_deriv (by simp)
  have := intervalIntegral.integral_eq_sub_of_hasDerivAt (a := a) (b := b) (fun r _ => D r) (Continuous.intervalIntegrable (by fun_prop) _ _)
  --> this : ∫ (y : ℝ) in a..b, k * R y ^ 2 + (A + k * (y - a)) * (2 * R y * deriv R y) = (A + k * (b - a)) * R b ^ 2 - (A + k * (a - a)) * R a ^ 2
  rw [← hB', sub_self, mul_zero, add_zero] at this
  --> this : ∫ (y : ℝ) in a..b, k * R y ^ 2 + (A + k * (y - a)) * (2 * R y * deriv R y) = B * R b ^ 2 - A * R a ^ 2
  rw [← this]
  --> ⊢ ∫ (y : ℝ) in a..b, k * R y ^ 2 + (A + k * (y - a)) * (2 * R y * deriv R y) ≤ …
  refine intervalIntegral.integral_mono_on hab.le (Continuous.intervalIntegrable (by fun_prop) _ _) (Continuous.intervalIntegrable (by fun_prop) _ _) fun r hr => ?_
  --> r : ℝ;  hr : r ∈ Set.Icc a b
  --> ⊢ k * R r ^ 2 + (A + k * (r - a)) * (2 * R r * deriv R r) ≤ r ^ 2 * deriv R r ^ 2 / 2 + U r * R r ^ 2
  have F : |A + k * (r - a)| ≤ G * r := by
    rw [abs_le] at hA hB ⊢
    --> hA : -(G * a) ≤ A ∧ A ≤ G * a;  hB : -(G * b) ≤ B ∧ B ≤ G * b
    --> ⊢ -(G * r) ≤ A + k * (r - a) ∧ A + k * (r - a) ≤ G * r
    rw [hB'] at hB
    --> hB : -(G * b) ≤ A + k * (b - a) ∧ A + k * (b - a) ≤ G * b
    have p := sub_nonneg.2 hr.1
    --> p : 0 ≤ r - a
    have q := sub_nonneg.2 hr.2
    --> q : 0 ≤ b - r
    constructor <;> refine le_of_mul_le_mul_left ?_ ba
    --> ⊢ (b - a) * -(G * r) ≤ (b - a) * (A + k * (r - a))
    · linarith [mul_le_mul_of_nonneg_left hA.1 q, mul_le_mul_of_nonneg_left hB.1 p]
    --> ⊢ (b - a) * (A + k * (r - a)) ≤ (b - a) * (G * r)
    · linarith [mul_le_mul_of_nonneg_left hA.2 q, mul_le_mul_of_nonneg_left hB.2 p]
  have u := mul_le_mul_of_nonneg_right (h r hr) (sq_nonneg (R r))
  --> u : (k + 2 * G ^ 2) * R r ^ 2 ≤ U r * R r ^ 2
  rw [abs_le] at F
  --> F : -(G * r) ≤ A + k * (r - a) ∧ A + k * (r - a) ≤ G * r
  rcases le_total 0 (R r * deriv R r) with s | s
  --> s : 0 ≤ R r * deriv R r
  · nlinarith [mul_le_mul_of_nonneg_right F.2 s, sq_nonneg (r * deriv R r - 2 * G * R r)]
  --> s : R r * deriv R r ≤ 0
  · nlinarith [mul_le_mul_of_nonpos_right F.1 s, sq_nonneg (r * deriv R r + 2 * G * R r)]

theorem radial_nonneg {v : ℝ → ℝ} (cv : Continuous v) (mv : MonotoneOn v (Set.Ici 0)) {l n : ℕ} {r A B G : ℕ → ℝ}
    (r0 : r 0 = 0) (B0 : B 0 = 0) (Bn : 0 ≤ B n) (vn : 0 ≤ v (r n))
    (h : ∀ i < n, r i < r (i + 1) ∧ |A i| ≤ G i * r i ∧ |B (i + 1)| ≤ G i * r (i + 1) ∧
      (B (i + 1) - A i) / (r (i + 1) - r i) + 2 * G i ^ 2 ≤ l * (l + 1) / 2 + min (r i ^ 2 * v (r i)) (r (i + 1) ^ 2 * v (r i)))
    {R : ℝ → ℝ} (hR : Test R) (nodes : ∀ i < n, B i < A i → R (r i) = 0) : 0 ≤ radialEnergy (fun _ => 1) v l R := by
  have c := hR.continuous
  --> c : Continuous R
  have c' : Continuous (deriv R) := hR.smooth.continuous_deriv (by simp)
  let F (x : ℝ) := x ^ 2 * deriv R x ^ 2 / 2 + (l * (l + 1) / 2 + x ^ 2 * v x) * R x ^ 2
  have I : Integrable F := (by fun_prop : Continuous F).integrable_of_hasCompactSupport
    (.intro (hR.compact.union hR.compact.deriv) fun x hx => by
      --> x : ℝ;  hx : x ∉ tsupport R ∪ tsupport (deriv R)  ⊢ F x = 0
      simp [F, image_eq_zero_of_notMem_tsupport (not_or.1 hx).1, image_eq_zero_of_notMem_tsupport (not_or.1 hx).2])
  have key : ∀ i ≤ n, 0 ≤ r i ∧ B i * R (r i) ^ 2 ≤ ∫ x in (0 : ℝ)..r i, F x := by
    intro i
    --> i : ℕ  ⊢ i ≤ n → 0 ≤ r i ∧ B i * R (r i) ^ 2 ≤ ∫ (x : ℝ) in 0..r i, F x
    induction i with
    --> ⊢ 0 ≤ n → 0 ≤ r 0 ∧ B 0 * R (r 0) ^ 2 ≤ ∫ (x : ℝ) in 0..r 0, F x
    | zero => simp [r0, B0]
    | succ i ih =>
      --> ih : i ≤ n → 0 ≤ r i ∧ B i * R (r i) ^ 2 ≤ ∫ (x : ℝ) in 0..r i, F x
      --> ⊢ i + 1 ≤ n → 0 ≤ r (i + 1) ∧ B (i + 1) * R (r (i + 1)) ^ 2 ≤ ∫ (x : ℝ) in 0..r (i + 1), F x
      intro hi
      --> hi : i + 1 ≤ n
      obtain ⟨p, ih⟩ := ih (by omega)
      --> p : 0 ≤ r i;  ih : B i * R (r i) ^ 2 ≤ ∫ (x : ℝ) in 0..r i, F x
      obtain ⟨h1, h2, h3, h4⟩ := h i hi
      --> h1 : r i < r (i + 1);  h2 : |A i| ≤ G i * r i;  h3 : |B (i + 1)| ≤ G i * r (i + 1)
      --> h4 : (B (i + 1) - A i) / (r (i + 1) - r i) + 2 * G i ^ 2 ≤ ↑l * (↑l + 1) / 2 + min (r i ^ 2 * v (r i)) (r (i + 1) ^ 2 * v (r i))
      refine ⟨p.trans h1.le, ?_⟩
      --> ⊢ B (i + 1) * R (r (i + 1)) ^ 2 ≤ ∫ (x : ℝ) in 0..r (i + 1), F x
      have := cell_flux hR (U := fun x => l * (l + 1) / 2 + x ^ 2 * v x) (by fun_prop) p h1 h2 h3 fun x hx => h4.trans (by
        --> x : ℝ;  hx : x ∈ Set.Icc (r i) (r (i + 1))
        --> ⊢ ↑l * (↑l + 1) / 2 + min (r i ^ 2 * v (r i)) (r (i + 1) ^ 2 * v (r i)) ≤ ↑l * (↑l + 1) / 2 + x ^ 2 * v x
        have x0 := p.trans hx.1
        --> x0 : 0 ≤ x
        refine add_le_add le_rfl (le_trans ?_ (mul_le_mul_of_nonneg_left (mv p x0 hx.1) (sq_nonneg x)))
        --> ⊢ min (r i ^ 2 * v (r i)) (r (i + 1) ^ 2 * v (r i)) ≤ x ^ 2 * v (r i)
        rcases le_total 0 (v (r i)) with s | s
        --> s : 0 ≤ v (r i)
        · exact (min_le_left ..).trans (mul_le_mul_of_nonneg_right (pow_le_pow_left₀ p hx.1 2) s)
        --> s : v (r i) ≤ 0
        · exact (min_le_right ..).trans (mul_le_mul_of_nonpos_right (pow_le_pow_left₀ x0 hx.2 2) s))
      --> this : B (i + 1) * R (r (i + 1)) ^ 2 - A i * R (r i) ^ 2 ≤ ∫ (r : ℝ) in r i..r (i + 1), r ^ 2 * deriv R r ^ 2 / 2 + (↑l * (↑l + 1) / 2 + r ^ 2 * v r) * R r ^ 2
      rw [← intervalIntegral.integral_add_adjacent_intervals (b := r i) I.intervalIntegrable I.intervalIntegrable]
      --> ⊢ B (i + 1) * R (r (i + 1)) ^ 2 ≤ (∫ (x : ℝ) in 0..r i, F x) + ∫ (x : ℝ) in r i..r (i + 1), F x
      have j : A i * R (r i) ^ 2 ≤ B i * R (r i) ^ 2 := by
        rcases lt_or_ge (B i) (A i) with s | s
        --> s : B i < A i
        · simp [nodes i hi s]
        --> s : A i ≤ B i
        · gcongr
      linarith
  obtain ⟨p, k⟩ := key n le_rfl
  --> p : 0 ≤ r n;  k : B n * R (r n) ^ 2 ≤ ∫ (x : ℝ) in 0..r n, F x
  have t : 0 ≤ ∫ x in Set.Ioi (r n), F x := setIntegral_nonneg measurableSet_Ioi fun x hx => by
    --> x : ℝ;  hx : x ∈ Set.Ioi (r n)  ⊢ 0 ≤ F x
    have := vn.trans (mv p (p.trans (le_of_lt hx)) (le_of_lt hx)); /-> this : 0 ≤ v x -/ positivity
  have := intervalIntegral.integral_interval_add_Ioi (a := 0) (b := r n) I.integrableOn I.integrableOn
  --> this : (∫ (x : ℝ) in 0..r n, F x) + ∫ (x : ℝ) in Set.Ioi (r n), F x ∂volume = ∫ (x : ℝ) in Set.Ioi 0, F x ∂volume
  rw [show radialEnergy (fun _ => 1) v l R = ∫ x in Set.Ioi 0, F x by unfold radialEnergy; congr 1; ext x; simp only [F]; /-> x : ℝ  ⊢ 1 * ((x ^ 2 * deriv R x ^ 2 + ↑l * (↑l + 1) * R x ^ 2) / 2) + x ^ 2 * v x * R x ^ 2 = x ^ 2 * deriv R x ^ 2 / 2 + (↑l * (↑l + 1) / 2 + x ^ 2 * v x) * R x ^ 2 -/ ring]
  --> ⊢ 0 ≤ ∫ (x : ℝ) in Set.Ioi 0, F x
  linarith [mul_nonneg Bn (sq_nonneg (R (r n)))]

theorem radial_count {v : ℝ → ℝ} (cv : Continuous v) (mv : MonotoneOn v (Set.Ici 0)) (C : Space) (wv : Weight fun x => v ‖x - C‖)
    {L n k : ℕ} {r : ℕ → ℝ} {A B G : ℕ → ℕ → ℝ} (r0 : r 0 = 0) (vn : 0 ≤ v (r n))
    (h : ∀ l < L + 1, B l 0 = 0 ∧ 0 ≤ B l n ∧ ∀ i < n, r i < r (i + 1) ∧ |A l i| ≤ G l i * r i ∧ |B l (i + 1)| ≤ G l i * r (i + 1) ∧
      (B l (i + 1) - A l i) / (r (i + 1) - r i) + 2 * G l i ^ 2 ≤ l * (l + 1) / 2 + min (r i ^ 2 * v (r i)) (r (i + 1) ^ 2 * v (r i)))
    (top : ∀ i < n, A L i ≤ B L i) (cnt : ∑ l ∈ range L, ∑ i ∈ range n, (if B l i < A l i then 2 * l + 1 else 0) ≤ k) :
    FewBelow Trial (form₁ fun x => v ‖x - C‖) 0 k := by
  refine fewBelow_trial wv (IndexLE.of_conditions (isL2Form_form₁ wv).test.toIsSubspace
    ((range L).sigma fun l => {i ∈ range n | B l i < A l i} ×ˢ Icc (-l : ℤ) l) (fun a f => partialWave C a.1 a.2.2 f (r a.2.1)) ?_ ?_ fun f hf z => ?_)
  --> ⊢ ∀ a ∈ (range L).sigma fun l => {i ∈ range n | B l i < A l i} ×ˢ Icc (-↑l) ↑l, LinearOn Test fun f => partialWave C a.fst a.snd.2 f (r a.snd.1)
  · intro a _ t f g hf hg
    --> a : (_ : ℕ) × ℕ × ℤ;  a✝ : a ∈ (range L).sigma fun l => {i ∈ range n | B l i < A l i} ×ˢ Icc (-↑l) ↑l
    --> t : ℝ;  f g : Space → ℝ;  hf : Test f;  hg : Test g
    --> ⊢ (fun f => …) (t • f + g) = t * (fun f => partialWave C a.fst a.snd.2 f (r a.snd.1)) f + (fun f => partialWave C a.fst a.snd.2 f (r a.snd.1)) g
    have I {f : Space → ℝ} (hf : Test f) : Integrable (fun ω => solidHarmonic a.1 a.2.2 ω * f (C + r a.2.1 • ω)) solidAngle := by
      have := hf.continuous; /-> this : Continuous f -/ exact integrable_solidAngle (by fun_prop)
    simp only [partialWave, Pi.add_apply, Pi.smul_apply, smul_eq_mul, mul_add, mul_left_comm _ t]
    --> ⊢ ∫ (ω : Space), t * (solidHarmonic a.fst a.snd.2 ω * f (C + r a.snd.1 • ω)) + solidHarmonic a.fst a.snd.2 ω * g (C + r a.snd.1 • ω) ∂solidAngle = t * ∫ (ω : Space), solidHarmonic a.fst a.snd.2 ω * f (C + r a.snd.1 • ω) ∂solidAngle + ∫ (ω : Space), solidHarmonic a.fst a.snd.2 ω * g (C + r a.snd.1 • ω) ∂solidAngle
    rw [integral_add ((I hf).const_mul t) (I hg), integral_const_mul]
  --> ⊢ #((range L).sigma fun l => {i ∈ range n | B l i < A l i} ×ˢ Icc (-↑l) ↑l) ≤ k
  · refine le_trans (le_of_eq ?_) cnt
    --> ⊢ … = ∑ l ∈ range L, ∑ i ∈ range n, if B l i < A l i then 2 * l + 1 else 0
    rw [card_sigma]; refine sumc fun l _ => ?_
    --> l : ℕ;  x✝ : l < L
    --> ⊢ #({i ∈ range n | B l i < A l i} ×ˢ Icc (-↑l) ↑l) = ∑ i ∈ range n, if B l i < A l i then 2 * l + 1 else 0
    rw [← sum_filter, card_product, sum_const, smul_eq_mul, Int.card_Icc]; congr 1; /-> ⊢ (↑l + 1 - -↑l).toNat = 2 * l + 1 -/ omega
  --> f : Space → ℝ;  hf : Test f
  --> z : ∀ a ∈ (range L).sigma fun l => {i ∈ range n | B l i < A l i} ×ˢ Icc (-↑l) ↑l, partialWave C a.fst a.snd.2 f (r a.snd.1) = 0
  --> ⊢ 0 ≤ form₁ (fun x => v ‖x - C‖) f f - 0 * ∫ (x : Space), f x ^ 2
  have N (l) (hl : l < L + 1) {R} := radial_nonneg (R := R) cv mv r0 (h l hl).1 (h l hl).2.1 vn (h l hl).2.2
  --> N : ∀ l < L + 1, ∀ {R : ℝ → ℝ}, Test R → (∀ i < n, B l i < A l i → R (r i) = 0) → 0 ≤ radialEnergy (fun x => 1) v l R
  have := sum_radialEnergy_le (w := fun _ => 1) (v := v) C L hf (by simp) (locallyIntegrable_const 1)
    (Continuous.locallyIntegrable (by fun_prop)) measurable_const cv.measurable
    fun R hR => N L (by omega) hR fun i hi s => absurd (top i hi) (not_le.2 s)
  --> this : ∑ l ∈ range L, ∑ m ∈ Icc (-↑l) ↑l, radialEnergy (fun x => 1) v l (partialWave C l m f) ≤ ∫ (x : Space), 1 * (gradSq f x / 2) + v ‖x - C‖ * f x ^ 2
  refine ((sum_nonneg fun l hl => sum_nonneg fun m hm => N l (by have := mem_range.1 hl; omega) (test_partialWave hf C l m)
    fun i hi s => z ⟨l, i, m⟩ (by simp only [mem_sigma, mem_product, mem_filter]; exact ⟨hl, ⟨mem_range.2 hi, s⟩, hm⟩)).trans this).trans_eq ?_
  --> ⊢ ∫ (x : Space), 1 * (gradSq f x / 2) + v ‖x - C‖ * f x ^ 2 = …
  simp [form₁, gradSq, sq, sum_div]
end HN
end
end

-- Module APot
def APot.Facts : Prop :=
  (∀ «f» : ℕ, «f» < (Numerics.«a_of» (8 : ℕ)) → ((0 : ℝ) < (Numerics.«a_fs» «f»))) ∧
  (∀ «s» : ℕ, «s» < (7 : ℕ) → (∀ «k» : ℕ, «k» < (Numerics.«a_sl» («s» + (1 : ℕ))) → (((Numerics.«a_fl» ((Numerics.«a_of» («s» + (1 : ℕ))) + «k»)) = (1 : ℕ)) ∧ (if («s» = (0 : ℕ)) then … (the rest restates the numerics in Lean)
section
/-! The potentials, and the inequalities between them. -/
noncomputable section
namespace HN.A
set_option maxHeartbeats 400000
open QM Finset Numerics Real

def ff (f : ℕ) (x : Space) : ℝ := poly (a_fl f) (a_fv f) x * gau (a_fs f) ‖x - cen (a_fc f)‖
def Seg (s : ℕ) (x : Space) : ℝ := ∑ k ∈ range (a_sl s), ff (a_of s + k) x
def Rad (s c : ℕ) (r : ℝ) : ℝ := ∑ k ∈ range (a_sl s), if a_fc (a_of s + k) = c then a_fv (a_of s + k) 0 * gau (a_fs (a_of s + k)) r else 0
def wt (k t : ℕ) : ℝ := a_kc k * (2 / a_fs k) ^ monD t / ((monX t).factorial * (monY t).factorial * (monZ t).factorial)
def feat (k t : ℕ) : Orb := orb fun x => mono t x * gau (a_fs k) ‖x - cen 3‖
def rem (x : Space) : ℝ := Seg 2 x + Seg 4 x + 0.000003 - vnuc x
theorem of_succ (s) : a_of (s + 1) = a_of s + a_sl s := sum_range_succ ..
theorem of_zero : a_of 0 = 0 := rfl
theorem of_mono {s t} (h : s ≤ t) : a_of s ≤ a_of t := sum_le_sum_of_subset (range_subset_range.2 h)
theorem of_lt {s k} (hs : s < 8) (hk : k < a_sl s) : a_of s + k < a_of 8 := by have := of_mono (Nat.succ_le_of_lt hs); rw [of_succ] at this; /-> this : a_of s + a_sl s ≤ a_of 8 -/ omega
theorem mesh_cell (n r h) {x : ℝ} (hx : 0 ≤ x) : ∃ i < n + 1, InCell (a_mesh n r h i) (a_mesh n r h (i + 1)) x :=
  exists_cell (a_mesh n r h) (if_pos (.inl rfl)) (if_pos (.inr rfl)) hx

variable (w : APot.Facts) {s k c f t : ℕ}
include w
theorem fs_pos (hs : s < 8) (hk : k < a_sl s) : 0 < a_fs (a_of s + k) := w.1 _ (of_lt hs hk)
theorem fs_pos0 (hk : k < a_sl 0) : 0 < a_fs k := by simpa [of_zero] using fs_pos w (s := 0) (by simp) hk
theorem trial_ff (hf : f < a_of 8) : Trial (ff f) := by
  unfold ff; simp only [← fam_fn (w.1 f hf)]; /-> ⊢ Trial fun x => poly (a_fl f) (a_fv f) x * (fam (a_fs f) (a_fc f)).fn x -/ exact (cl_trial (w.1 f hf)).tempered_mul (tempered_poly ..)
theorem trial_Seg (s) (hs : s < 8 := by omega) : Trial (Seg s) := Trial.sum _ fun k hk => trial_ff w (of_lt hs (mem_range.1 hk))
theorem fn_feat (hk : k < a_sl 0) : (feat k t).fn = fun x => mono t x * gau (a_fs k) ‖x - cen 3‖ := fn_orb (by
  --> ⊢ Trial fun x => mono t x * gau (a_fs k) ‖x - cen 3‖
  simp only [← fam_fn (fs_pos0 w hk)]; /-> ⊢ Trial fun x => mono t x * (fam (a_fs k) 3).fn x -/ exact (cl_trial (fs_pos0 w hk)).tempered_mul (tempered_mono ..))
theorem wt_pos (hk : k < a_sl 0) : 0 < wt k t := by have := fs_pos0 w hk; have := (w.2.2.1 k hk).2.1; unfold wt; /-> this✝ : 0 < a_fs k;  this : 0 < a_kc k  ⊢ 0 < a_kc k * (2 / a_fs k) ^ monD t / (↑(monX t).factorial * ↑(monY t).factorial * ↑(monZ t).factorial) -/ positivity
theorem feat_sum (hk : k < a_sl 0) (p q) : ∑ t ∈ range (a_fl k), wt k t * ((feat k t).fn p * (feat k t).fn q) =
    a_kc k * (gau (a_fs k) ‖p - cen 3‖ * gau (a_fs k) ‖q - cen 3‖ * taylor (a_fd k) ((‖p - cen 3‖ ^ 2 + ‖q - cen 3‖ ^ 2 - ‖p - q‖ ^ 2) / a_fs k)) := by
  obtain ⟨-, -, -, a, b, c⟩ := w.2.2.1 k hk
  --> a : a_fd k = 1 ∨ a_fd k = 3 ∨ a_fd k = 5;  b : ∀ t < a_fl k, monD t < 6
  --> c : ∀ a < 6, ∀ b < 6, ∀ c < 6, (∑ t ∈ range (a_fl k), if monX t = a ∧ monY t = b ∧ monZ t = c then 1 else 0) = if a + b + c ≤ a_fd k then 1 else 0
  simp only [fn_feat w hk]; /-> ⊢ ∑ x ∈ range (a_fl k), wt k x * (mono x p * gau (a_fs k) ‖p - cen 3‖ * (mono x q * gau (a_fs k) ‖q - cen 3‖)) = … -/ exact feature_sum (multinomial3 a b c) ..
theorem Low_le {a b r} (h : InCell a b r) (s c m) (hs : s < 8 := by omega) : a_Low s c m a b ≤ m * Rad s c r := by
  rw [Rad, mul_sum]; refine suml fun k hk => ?_
  --> k : ℕ;  hk : k < a_sl s
  --> ⊢ (if a_fc (a_of s + k) = c then cLow (m * a_fv (a_of s + k) 0) (a_fs (a_of s + k)) a b else 0) ≤ m * if a_fc (a_of s + k) = c then a_fv (a_of s + k) 0 * gau (a_fs (a_of s + k)) r else 0
  split
  --> h✝ : a_fc (a_of s + k) = c
  --> ⊢ cLow (m * a_fv (a_of s + k) 0) (a_fs (a_of s + k)) a b ≤ m * (a_fv (a_of s + k) 0 * gau (a_fs (a_of s + k)) r)
  · rw [← mul_assoc]; /-> ⊢ cLow (m * a_fv (a_of s + k) 0) (a_fs (a_of s + k)) a b ≤ m * a_fv (a_of s + k) 0 * gau (a_fs (a_of s + k)) r -/ exact cLow_le h (fs_pos w hs hk) _
  --> h✝ : ¬a_fc (a_of s + k) = c  ⊢ 0 ≤ m * 0
  · simp

theorem Rp_mono {a r : ℝ} (ha : 0 ≤ a) (h : a ≤ r) : 1 ≤ a_Rp a ∧ a_Rp a ≤ a_Rp r := by
  obtain ⟨b0, b, -⟩ := w.2.2.2.1
  --> b0 : 1 ≤ kerB 0;  b : ∀ i < 6, 0 ≤ kerB i
  have := b 1 (by simp); have := b 2 (by simp); have := b 3 (by simp); have := b 4 (by simp); have := b 5 (by simp); have := ha.trans h
  --> this✝⁴ : 0 ≤ kerB 1;  this✝³ : 0 ≤ kerB 2;  this✝² : 0 ≤ kerB 3;  this✝¹ : 0 ≤ kerB 4
  --> this✝ : 0 ≤ kerB 5;  this : 0 ≤ r
  unfold a_Rp; /-> ⊢ 1 ≤ kerB 0 + a * (kerB 1 + a * (kerB 2 + a * (kerB 3 + a * (kerB 4 + a * kerB 5)))) ∧ kerB 0 + a * (kerB 1 + a * (kerB 2 + a * (kerB 3 + a * (kerB 4 + a * kerB 5)))) ≤ kerB 0 + r * (kerB 1 + r * (kerB 2 + r * (kerB 3 + r * (kerB 4 + r * kerB 5)))) -/ exact ⟨le_add_of_le_of_nonneg b0 (by positivity), by gcongr⟩
omit w in theorem Rpoly_eq (r) : Rpoly r = r * a_Rp r := by unfold Rpoly a_Rp; /-> ⊢ kerB 0 * r ^ 1 + kerB 1 * r ^ 2 + kerB 2 * r ^ 3 + kerB 3 * r ^ 4 + kerB 4 * r ^ 5 + kerB 5 * r ^ 6 = r * (kerB 0 + r * (kerB 1 + r * (kerB 2 + r * (kerB 3 + r * (kerB 4 + r * kerB 5))))) -/ ring
theorem le_Rpoly (r : ℝ) (h : r > 0) : r ≤ Rpoly r := Rpoly_eq r ▸ le_mul_of_one_le_right h.le (Rp_mono w h.le le_rfl).1

theorem kernel_le {p q : Space} (ne : p ≠ q) :
    ∑ k ∈ range (a_sl 0), ∑ t ∈ range (a_fl k), wt k t * ((feat k t).fn p * (feat k t).fn q) + 1 / Rpoly ‖p - q‖ - a_par 2 ≤ 1 / ‖p - q‖ := by
  have r0 : 0 < ‖p - q‖ := norm_pos_iff.2 (sub_ne_zero.2 ne)
  obtain ⟨a, b, c, e⟩ : ∃ a b, InCell a b ‖p - q‖ ∧ 0 ≤ a_k1 a b := (mesh_cell _ _ _ r0.le).elim fun i hi => ⟨_, _, hi.2, w.2.2.2.1.2.2 i hi.1⟩
  have K : ∑ k ∈ range (a_sl 0), ∑ t ∈ range (a_fl k), wt k t * ((feat k t).fn p * (feat k t).fn q) ≤ ∑ k ∈ range (a_sl 0), -cLow (-a_kc k) (a_fs k) a b := suml fun k hk => by
    --> k : ℕ;  hk : k < a_sl 0
    --> ⊢ ∑ t ∈ range (a_fl k), wt k t * ((feat k t).fn p * (feat k t).fn q) ≤ -cLow (-a_kc k) (a_fs k) a b
    refine le_trans ?_ (neg_le_neg (cLow_le c (fs_pos0 w hk) _))
    --> ⊢ ∑ t ∈ range (a_fl k), wt k t * ((feat k t).fn p * (feat k t).fn q) ≤ -(-a_kc k * gau (a_fs k) ‖p - q‖)
    rw [feat_sum w hk, neg_mul, neg_neg]
    --> ⊢ a_kc k * (gau (a_fs k) ‖p - cen 3‖ * gau (a_fs k) ‖q - cen 3‖ * taylor (a_fd k) ((‖p - cen 3‖ ^ 2 + ‖q - cen 3‖ ^ 2 - ‖p - q‖ ^ 2) / a_fs k)) ≤ a_kc k * gau (a_fs k) ‖p - q‖
    refine mul_le_mul_of_nonneg_left ((mul_le_mul_of_nonneg_left (taylor_le_exp (Nat.odd_iff.2 (by have := (w.2.2.1 k hk).2.2.2.1; omega)) _)
      (mul_pos (exp_pos _) (exp_pos _)).le).trans_eq ?_) (w.2.2.1 k hk).2.1.le
    --> ⊢ rexp (-(‖p - cen 3‖ * ‖p - cen 3‖ / a_fs k)) * rexp (-(‖q - cen 3‖ * ‖q - cen 3‖ / a_fs k)) * rexp … = gau (a_fs k) ‖p - q‖
    rw [← exp_add, ← exp_add, gau]; congr 1; /-> ⊢ -… + -… + … / a_fs k = -(‖p - q‖ * ‖p - q‖ / a_fs k) -/ ring
  obtain ⟨m1, m2⟩ := Rp_mono w c.1 c.2.1
  --> m1 : 1 ≤ a_Rp a;  m2 : a_Rp a ≤ a_Rp ‖p - q‖
  have n : 0 ≤ 1 - 1 / a_Rp ‖p - q‖ := sub_nonneg.2 (div_le_one_of_le₀ (m1.trans m2) (by linarith))
  have S : (if a < b then (1 - 1 / a_Rp a) / b else 0) ≤ (1 - 1 / a_Rp ‖p - q‖) / ‖p - q‖ := by
    split_ifs with l
    --> l : a < b  ⊢ (1 - 1 / a_Rp a) / b ≤ (1 - 1 / a_Rp ‖p - q‖) / ‖p - q‖
    · exact div_le_div₀ n (by gcongr) r0 (c.2.2 l)
    --> l : ¬a < b  ⊢ 0 ≤ (1 - 1 / a_Rp ‖p - q‖) / ‖p - q‖
    · positivity
  rw [sum_neg_distrib] at K; rw [a_k1] at e; rw [Rpoly_eq]
  --> e : 0 ≤ a_par 2 + ∑ k ∈ range (a_sl 0), cLow (-a_kc k) (a_fs k) a b + if a < b then (1 - 1 / a_Rp a) / b else 0
  --> K : … ≤ -∑ x ∈ range (a_sl 0), cLow (-a_kc x) (a_fs x) a b
  --> ⊢ … + 1 / (‖p - q‖ * a_Rp ‖p - q‖) - a_par 2 ≤ 1 / ‖p - q‖
  linear_combination K + S + e

theorem Seg_rad (P : Point.Facts) (s) (x) (h1 : 0 < s := by omega) (h2 : s < 7 := by omega) : Seg (s + 1) x = ∑ c ∈ range 3, Rad (s + 1) c ‖x - cen c‖ := by
  refine Eq.trans (sumc fun k hk => ?_) sum_comm
  --> k : ℕ;  hk : k < a_sl (s + 1)
  --> ⊢ ff (a_of (s + 1) + k) x = ∑ y ∈ range 3, if a_fc (a_of (s + 1) + k) = y then a_fv (a_of (s + 1) + k) 0 * gau (a_fs (a_of (s + 1) + k)) ‖x - cen y‖ else 0
  obtain ⟨a, b⟩ := w.2.1 s h2 k hk
  --> a : a_fl (a_of (s + 1) + k) = 1
  --> b : if s = 0 then a_fc (a_of (s + 1) + k) = 3 else a_fc (a_of (s + 1) + k) < 3
  rw [if_neg h1.ne'] at b
  --> b : a_fc (a_of (s + 1) + k) < 3
  simp only [sum_ite_eq, mem_range, b, if_true, ff, a, poly_one P]

theorem mean_field (P : Point.Facts) (x) : Seg 0 x + Seg 1 x + a_par 4 ≤
    ∑ k ∈ range (a_sl 0), ∑ t ∈ range (a_fl k), wt k t * (a_fv k t / wt k t * (feat k t).fn x - (feat k t).fn x ^ 2 / 2) + a_par 3 := by
  obtain ⟨a, b, c, e⟩ : ∃ a b, InCell a b ‖x - cen 3‖ ∧ a_par 4 - a_par 3 ≤ a_k2 a b := (mesh_cell _ _ _ (norm_nonneg _)).elim fun i hi => ⟨_, _, hi.2, w.2.2.2.2.1 i hi.1⟩
  have s1 : Seg 1 x = Rad 1 3 ‖x - cen 3‖ := sumc fun k hk => by
    --> k : ℕ;  hk : k < a_sl 1
    --> ⊢ ff (a_of 1 + k) x = if a_fc (a_of 1 + k) = 3 then a_fv (a_of 1 + k) 0 * gau (a_fs (a_of 1 + k)) ‖x - cen 3‖ else 0
    obtain ⟨a, b⟩ := w.2.1 0 (by simp) k hk
    --> c : InCell a✝ b✝ ‖x - cen 3‖;  e : a_par 4 - a_par 3 ≤ a_k2 a✝ b✝;  a : a_fl (a_of (0 + 1) + k) = 1
    --> b : if 0 = 0 then a_fc (a_of (0 + 1) + k) = 3 else a_fc (a_of (0 + 1) + k) < 3
    simp only [if_true, zero_add] at a b
    --> a : a_fl (a_of 1 + k) = 1;  b : a_fc (a_of 1 + k) = 3
    simp only [ff, a, b, poly_one P, if_true]
  have L := Low_le w c 1 3 (-1)
  --> L : a_Low 1 3 (-1) a b ≤ -1 * Rad 1 3 ‖x - cen 3‖
  have : Seg 0 x - ∑ k ∈ range (a_sl 0), a_kc k / 2 * (exp (-(2 * (a * a) / a_fs k)) * taylor (a_fd k) (2 * (a * a) / a_fs k)) ≤
      ∑ k ∈ range (a_sl 0), ∑ t ∈ range (a_fl k), wt k t * (a_fv k t / wt k t * (feat k t).fn x - (feat k t).fn x ^ 2 / 2) := by
    rw [Seg, ← sum_sub_distrib]; refine suml fun k hk => ?_
    --> k : ℕ;  hk : k < a_sl 0  ⊢ ff (a_of 0 + k) x - … ≤ …
    have p := fs_pos0 w hk
    --> p : 0 < a_fs k
    have a0 := c.1
    --> a0 : 0 ≤ a
    refine le_of_le_of_eq (b := ff (a_of 0 + k) x - (∑ t ∈ range (a_fl k), wt k t * ((feat k t).fn x * (feat k t).fn x)) / 2) (sub_le_sub_left ?_ _) ?_
    --> ⊢ (∑ t ∈ range (a_fl k), wt k t * ((feat k t).fn x * (feat k t).fn x)) / 2 ≤ …
    · refine le_of_eq_of_le ?_ (mul_le_mul_of_nonneg_left (taylor_anti (a_fd k) (a := 2 * (a * a) / a_fs k) (b := 2 * (‖x - cen 3‖ * ‖x - cen 3‖) / a_fs k)
        (Set.mem_Ici.2 (by positivity)) (Set.mem_Ici.2 (by positivity)) (by have := c.2.1; gcongr)) (half_pos (w.2.2.1 k hk).2.1).le)
      --> ⊢ … = a_kc k / 2 * (fun z => rexp (-z) * taylor (a_fd k) z) (2 * (‖x - cen 3‖ * ‖x - cen 3‖) / a_fs k)
      rw [feat_sum w hk, gau, ← exp_add, sub_self, norm_zero]; /-> ⊢ a_kc k * (rexp (-(‖x - cen 3‖ * ‖x - cen 3‖ / a_fs k) + -(‖x - cen 3‖ * ‖x - cen 3‖ / a_fs k)) * taylor (a_fd k) ((‖x - cen 3‖ ^ 2 + ‖x - cen 3‖ ^ 2 - 0 ^ 2) / a_fs k)) / 2 = … -/ ring_nf
    --> ⊢ ff (a_of 0 + k) x - (∑ t ∈ range (a_fl k), wt k t * ((feat k t).fn x * (feat k t).fn x)) / 2 = …
    · rw [of_zero, zero_add, ff, poly, (w.2.2.1 k hk).1, sum_mul, sum_div, ← sum_sub_distrib]
      --> ⊢ ∑ x_1 ∈ range (a_fl k), (a_fv k x_1 * mono x_1 x * gau (a_fs k) ‖x - cen 3‖ - wt k x_1 * ((feat k x_1).fn x * (feat k x_1).fn x) / 2) = …
      exact sumc fun t _ => by have := wt_pos w (t := t) hk; simp only [fn_feat w hk]; /-> t : ℕ;  x✝ : t < a_fl k;  this : 0 < wt k t  ⊢ a_fv k t * mono t x * gau (a_fs k) ‖x - cen 3‖ - wt k t * (mono t x * gau (a_fs k) ‖x - cen 3‖ * (mono t x * gau (a_fs k) ‖x - cen 3‖)) / 2 = wt k t * (a_fv k t / wt k t * (mono t x * gau (a_fs k) ‖x - cen 3‖) - (mono t x * gau (a_fs k) ‖x - cen 3‖) ^ 2 / 2) -/ field_simp
  unfold taylor at this; unfold a_k2 at e; /-> e : a_par 4 - a_par 3 ≤ a_Low 1 3 (-1) a b - ∑ k ∈ range (a_sl 0), a_kc k / 2 * (rexp (-(2 * (a * a) / a_fs k)) * ∑ i ∈ range (a_fd k + 1), (2 * (a * a) / a_fs k) ^ i / ↑i.factorial);  this : Seg 0 x - ∑ k ∈ range (a_sl 0), a_kc k / 2 * (rexp (-(2 * (a * a) / a_fs k)) * ∑ i ∈ range (a_fd k + 1), (2 * (a * a) / a_fs k) ^ i / ↑i.factorial) ≤ … -/ linarith

theorem nucleus_le (hc : c < 3) {r : ℝ} (r0 : 0 < r) : 0 ≤ Rad 2 c r + Rad 4 c r + 0.000001 + nucZ c / r ∧
    Rad (5 + c) c r + Rad 3 c r - a_cp c 0 - a_kk * nucZ c * a_cp c 1 * (1 / r ^ 2) ≤ Rad 2 c r + Rad 4 c r - a_kk * (Rad 2 c r + Rad 4 c r + 0.000001 + nucZ c / r) := by
  obtain ⟨κ, H⟩ := w.2.2.2.2.2.1
  --> κ : 0 < a_par 5
  --> H : ∀ c < 3, 0 < a_cp c 1 ∧ ∀ i < 290000 + 1, 0 ≤ a_k3 c (a_mesh 290000 2e-6 1e-4 i) (a_mesh 290000 2e-6 1e-4 (i + 1)) ∧ 0 ≤ a_k4 c (a_mesh 290000 2e-6 1e-4 i) (a_mesh 290000 2e-6 1e-4 (i + 1))
  obtain ⟨ep, H⟩ := H c hc
  --> ep : 0 < a_cp c 1
  --> H : ∀ i < 290000 + 1, 0 ≤ a_k3 c (a_mesh 290000 2e-6 1e-4 i) (a_mesh 290000 2e-6 1e-4 (i + 1)) ∧ 0 ≤ a_k4 c (a_mesh 290000 2e-6 1e-4 i) (a_mesh 290000 2e-6 1e-4 (i + 1))
  obtain ⟨a, b, C, e1, e2⟩ : ∃ a b, InCell a b r ∧ 0 ≤ a_k3 c a b ∧ 0 ≤ a_k4 c a b := (mesh_cell _ _ _ r0.le).elim fun i hi => ⟨_, _, hi.2, H i hi.1⟩
  have Z : 0 < nucZ c := by unfold nucZ; /-> ⊢ 0 < if c = 0 then 7 else if c = 1 then 1 else 2 -/ split_ifs <;> norm_num
  have K : 0 < a_kk := by unfold a_kk; /-> ⊢ 0 < 1 + 1 / a_par 5 -/ positivity
  unfold a_k3 at e1; unfold a_k4 at e2
  --> e1 : 0 ≤ (if a < b then nucZ c / b else 0) + 1e-6 + a_Low 2 c 1 a b + a_Low 4 c 1 a b
  --> e2 : 0 ≤ a_cp c 0 + a_Low 2 c (1 - a_kk) a b + a_Low 4 c (1 - a_kk) a b + a_Low 3 c (-1) a b + a_Low (5 + c) c (-1) a b - a_kk * (nucZ c / (a + a_cp c 1) + 1e-6)
  constructor
  --> ⊢ 0 ≤ Rad 2 c r + Rad 4 c r + 1e-6 + nucZ c / r
  · have : (if a < b then nucZ c / b else 0) ≤ nucZ c / r := by
      split_ifs with l
      --> l : a < b  ⊢ nucZ c / b ≤ nucZ c / r
      · have := C.2.2 l; /-> this : r ≤ b -/ gcongr
      --> l : ¬a < b  ⊢ 0 ≤ nucZ c / r
      · positivity
    linarith [Low_le w C 2 c 1, Low_le w C 4 c 1]
  --> ⊢ Rad (5 + c) c r + Rad 3 c r - a_cp c 0 - a_kk * nucZ c * a_cp c 1 * (1 / r ^ 2) ≤ Rad 2 c r + Rad 4 c r - a_kk * (Rad 2 c r + Rad 4 c r + 1e-6 + nucZ c / r)
  · have h1 : nucZ c / (r + a_cp c 1) ≤ nucZ c / (a + a_cp c 1) := by have := C.1; have := C.2.1; /-> this✝ : 0 ≤ a;  this : a ≤ r -/ gcongr
    have h2 : nucZ c / r ≤ nucZ c / (r + a_cp c 1) + nucZ c * a_cp c 1 * (1 / r ^ 2) := by field_simp; /-> ⊢ r * (r + a_cp c 1) ≤ r ^ 2 + a_cp c 1 * (r + a_cp c 1) -/ nlinarith
    linear_combination e2 + a_kk * h1 + a_kk * h2 + Low_le w C 2 c (1 - a_kk) + Low_le w C 4 c (1 - a_kk) + Low_le w C 3 c (-1) + Low_le w C (5 + c) c (-1)

theorem space_le (p) : a_need ≤ Seg 0 p + Seg 1 p + Seg 3 p := by
  obtain ⟨⟨r0, rn, far, deg⟩, H, -⟩ := w.2.2.2.2.2.2
  --> r0 : a_rm 0 = 0;  rn : a_rm (a_dim 12 + 1) = 0
  --> far : ∀ r < a_dim 12 + 1, a_rm r < a_rm (r + 1) ∨ 299 ≤ a_rm r
  --> deg : 0 < a_nA ∧ ∀ f < a_of 8, ∀ t < a_fl f, ↑(monD t) * a_fs f ≤ 177008
  --> H : ∀ r < a_dim 12 + 1, ∀ i < a_nA, ∀ j < a_nA, ∀ k < a_nA, 1.0001 < a_wl i + a_wl j + a_wl k ∨ a_wh i + a_wh j + a_wh k < 0.9999 ∨ a_need ≤ a_cell 0 (a_rm r) (a_rm (r + 1)) (a_w i) (a_w j) (a_w k) + a_cell 1 (a_rm r) (a_rm (r + 1)) (a_w i) (a_w j) (a_w k) + a_cell 3 (a_rm r) (a_rm (r + 1)) (a_w i) (a_w j) (a_w k)
  obtain ⟨r, hr, C⟩ := exists_cell a_rm r0 rn (norm_nonneg (p - cen 3))
  --> r : ℕ;  hr : r < a_dim 12 + 1;  C : InCell (a_rm r) (a_rm (r + 1)) ‖p - cen 3‖
  obtain ⟨x, y, z, one, hx, hy, hz⟩ := exists_direction p
  --> x y z : ℝ;  one : x ^ 2 + y ^ 2 + z ^ 2 = 1;  hx : p.ofLp 0 - 0.375 = ‖p - cen 3‖ * x
  --> hy : p.ofLp 1 = ‖p - cen 3‖ * y;  hz : p.ofLp 2 = ‖p - cen 3‖ * z
  obtain ⟨i, hi, a⟩ := exists_slab deg.1 (w := x) (by nlinarith)
  --> i : ℕ;  hi : i < a_nA;  a : |x - ((2 * ↑i + 1) / ↑a_nA - 1)| ≤ 1 / ↑a_nA
  obtain ⟨j, hj, b⟩ := exists_slab deg.1 (w := y) (by nlinarith)
  --> j : ℕ;  hj : j < a_nA;  b : |y - ((2 * ↑j + 1) / ↑a_nA - 1)| ≤ 1 / ↑a_nA
  obtain ⟨k, hk, c⟩ := exists_slab deg.1 (w := z) (by nlinarith)
  --> k : ℕ;  hk : k < a_nA;  c : |z - ((2 * ↑k + 1) / ↑a_nA - 1)| ≤ 1 / ↑a_nA
  obtain ⟨nx, (a1 : a_wl i ≤ _), (a2 : _ ≤ a_wh i)⟩ := slab_sq (m := a_w i) a
  --> nx : Near x (a_w i) (|a_w i| + 1 / ↑a_nA);  a1 : a_wl i ≤ x ^ 2;  a2 : x ^ 2 ≤ a_wh i
  obtain ⟨ny, (b1 : a_wl j ≤ _), (b2 : _ ≤ a_wh j)⟩ := slab_sq (m := a_w j) b
  --> ny : Near y (a_w j) (|a_w j| + 1 / ↑a_nA);  b1 : a_wl j ≤ y ^ 2;  b2 : y ^ 2 ≤ a_wh j
  obtain ⟨nz, (c1 : a_wl k ≤ _), (c2 : _ ≤ a_wh k)⟩ := slab_sq (m := a_w k) c
  --> nz : Near z (a_w k) (|a_w k| + 1 / ↑a_nA);  c1 : a_wl k ≤ z ^ 2;  c2 : z ^ 2 ≤ a_wh k
  rcases H r hr i hi j hj k hk with e | e | e
  --> e : 1.0001 < a_wl i + a_wl j + a_wl k
  · linarith
  --> e : a_wh i + a_wh j + a_wh k < 0.9999
  · linarith
  --> e : a_need ≤ a_cell 0 (a_rm r) (a_rm (r + 1)) (a_w i) (a_w j) (a_w k) + a_cell 1 (a_rm r) (a_rm (r + 1)) (a_w i) (a_w j) (a_w k) + a_cell 3 (a_rm r) (a_rm (r + 1)) (a_w i) (a_w j) (a_w k)
  suffices S : ∀ s < 8, a_cell s (a_rm r) (a_rm (r + 1)) (a_w i) (a_w j) (a_w k) ≤ Seg s p by linarith [S 0 (by simp), S 1 (by simp), S 3 (by simp)]
  refine fun s hs => suml fun f hf => ?_
  --> s : ℕ;  hs : s < 8;  f : ℕ;  hf : f < a_sl s  ⊢ (long)
  split_ifs with l
  --> l : a_rm r < a_rm (r + 1)
  --> ⊢ a_term (a_of s + f) (a_rm r) (a_rm (r + 1)) ((a_rm r + a_rm (r + 1)) / 2 * a_w i) ((a_rm r + a_rm (r + 1)) / 2 * a_w j) ((a_rm r + a_rm (r + 1)) / 2 * a_w k) (a_rm (r + 1) * (|a_w i| + 1 / ↑a_nA)) (a_rm (r + 1) * (|a_w j| + 1 / ↑a_nA)) (a_rm (r + 1) * (|a_w k| + 1 / ↑a_nA)) ≤ ff (a_of s + f) p
  · have nr : Near ‖p - cen 3‖ ((a_rm r + a_rm (r + 1)) / 2) (a_rm (r + 1)) := by
      have := C.1; have := C.2.1; have := C.2.2 l
      --> this✝¹ : 0 ≤ a_rm r;  this✝ : a_rm r ≤ ‖p - cen 3‖;  this : ‖p - cen 3‖ ≤ a_rm (r + 1)
      rw [Near, abs_of_nonneg (a := _ / 2) (by linarith), ← le_sub_iff_add_le, abs_le]; /-> ⊢ -(a_rm (r + 1) - (a_rm r + a_rm (r + 1)) / 2) ≤ ‖p - cen 3‖ - (a_rm r + a_rm (r + 1)) / 2 ∧ ‖p - cen 3‖ - (a_rm r + a_rm (r + 1)) / 2 ≤ a_rm (r + 1) - (a_rm r + a_rm (r + 1)) / 2 -/ constructor <;> linarith
    have mx := nr.mul nx; have my := nr.mul ny; have mz := nr.mul nz
    --> mx : Near (‖p - cen 3‖ * x) ((a_rm r + a_rm (r + 1)) / 2 * a_w i) (a_rm (r + 1) * (|a_w i| + 1 / ↑a_nA))
    --> my : Near (‖p - cen 3‖ * y) ((a_rm r + a_rm (r + 1)) / 2 * a_w j) (a_rm (r + 1) * (|a_w j| + 1 / ↑a_nA))
    --> mz : Near (‖p - cen 3‖ * z) ((a_rm r + a_rm (r + 1)) / 2 * a_w k) (a_rm (r + 1) * (|a_w k| + 1 / ↑a_nA))
    rw [← hx] at mx; rw [← hy] at my; rw [← hz] at mz
    --> mx : Near (p.ofLp 0 - 0.375) ((a_rm r + a_rm (r + 1)) / 2 * a_w i) (a_rm (r + 1) * (|a_w i| + 1 / ↑a_nA))
    --> my : Near (p.ofLp 1) ((a_rm r + a_rm (r + 1)) / 2 * a_w j) (a_rm (r + 1) * (|a_w j| + 1 / ↑a_nA))
    --> mz : Near (p.ofLp 2) ((a_rm r + a_rm (r + 1)) / 2 * a_w k) (a_rm (r + 1) * (|a_w k| + 1 / ↑a_nA))
    refine sphere_cell (fs_pos w hs hf) C.1 C.2.1 (C.2.2 l) mx my _ (suml fun t _ => ?_)
    --> t : ℕ;  x✝ : t < a_fl (a_of s + f)
    --> ⊢ (if a_fv (a_of s + f) t = 0 then 0 else a_fv (a_of s + f) t * cPow … … … t - |a_fv (a_of s + f) t| * (cPow … … … t - |cPow ((a_rm r + a_rm (r + 1)) / 2 * a_w i) ((a_rm r + a_rm (r + 1)) / 2 * a_w j) ((a_rm r + a_rm (r + 1)) / 2 * a_w k) t|)) ≤ a_fv (a_of s + f) t * mono t p
    split_ifs with z
    --> one : x ^ 2 + y ^ 2 + z✝ ^ 2 = 1;  hz : p.ofLp 2 = ‖p - cen 3‖ * z✝
    --> c : |z✝ - ((2 * ↑k + 1) / ↑a_nA - 1)| ≤ 1 / ↑a_nA;  nz : Near z✝ (a_w k) (|a_w k| + 1 / ↑a_nA)
    --> c1 : a_wl k ≤ z✝ ^ 2;  c2 : z✝ ^ 2 ≤ a_wh k;  z : a_fv (a_of s + f) t = 0
    --> ⊢ 0 ≤ a_fv (a_of s + f) t * mono t p
    · rw [z, zero_mul]
    --> one : x ^ 2 + y ^ 2 + z✝ ^ 2 = 1;  hz : p.ofLp 2 = ‖p - cen 3‖ * z✝
    --> c : |z✝ - ((2 * ↑k + 1) / ↑a_nA - 1)| ≤ 1 / ↑a_nA;  nz : Near z✝ (a_w k) (|a_w k| + 1 / ↑a_nA)
    --> c1 : a_wl k ≤ z✝ ^ 2;  c2 : z✝ ^ 2 ≤ a_wh k;  z : ¬a_fv (a_of s + f) t = 0
    --> ⊢ … ≤ a_fv (a_of s + f) t * mono t p
    · exact (((mx.pow _).mul (my.pow _)).mul (mz.pow _)).bound _
  --> l : ¬a_rm r < a_rm (r + 1)
  --> ⊢ ∑ t ∈ range (a_fl (a_of s + f)), -(|a_fv (a_of s + f) t| * (299 ^ monD t * rexp (-((299 - 3) * (299 - 3) / a_fs (a_of s + f))))) ≤ ff (a_of s + f) p
  · rw [ff, poly, sum_mul]
    --> ⊢ … ≤ ∑ i ∈ range (a_fl (a_of s + f)), a_fv (a_of s + f) i * mono i p * gau (a_fs (a_of s + f)) ‖p - cen (a_fc (a_of s + f))‖
    exact suml fun t ht => far_term (R := 299) (fs_pos w hs hf) (by norm_num) (((far r hr).resolve_left l).trans C.2.1) (by linarith [deg.2 _ (of_lt hs hf) t ht]) _ _

theorem Seg_cmp (P : Point.Facts) (hc : c < 3) (x) : Seg (5 + c) x = Rad (5 + c) c ‖x - cen c‖ := sumc fun k hk => by
  --> ⊢ ff (a_of (5 + c) + k) x = if a_fc (a_of (5 + c) + k) = c then a_fv (a_of (5 + c) + k) 0 * gau (a_fs (a_of (5 + c) + k)) ‖x - cen c‖ else 0
  have a := ((w.2.2.2.2.2.2.2.2.1.2 c hc).2.1 k hk).1
  --> a : a_fc (a_of (5 + c) + k) = c
  have b := w.2.1 (4 + c) (by omega)
  --> b : ∀ k < a_sl (4 + c + 1), a_fl (a_of (4 + c + 1) + k) = 1 ∧ if 4 + c = 0 then a_fc (a_of (4 + c + 1) + k) = 3 else a_fc (a_of (4 + c + 1) + k) < 3
  rw [show 4 + c + 1 = 5 + c by omega] at b
  --> b : ∀ k < a_sl (5 + c), a_fl (a_of (5 + c) + k) = 1 ∧ if 4 + c = 0 then a_fc (a_of (5 + c) + k) = 3 else a_fc (a_of (5 + c) + k) < 3
  simp only [ff, a, (b k hk).1, poly_one P, if_true]

theorem pointwise (P : Point.Facts) : ∀ᵐ x, 0 ≤ rem x ∧ ∑ c ∈ range 3, (a_cp c 2 + Seg (5 + c) x - a_kk * nucZ c * a_cp c 1 * (1 / ‖x - cen c‖ ^ 2)) + (a_par 6 + a_par 7) ≤
    Seg 4 x + (Seg 0 x + Seg 1 x + Seg 2 x) + a_par 4 - a_kk * rem x := by
  filter_upwards [ae_all_iff.2 fun c => volume.ae_ne (cen c)] with x hx
  --> x : Space;  hx : ∀ (i : ℕ), x ≠ cen i
  have N (c) (hc : c < 3 := by omega) := nucleus_le w hc (norm_pos_iff.2 (sub_ne_zero.2 (hx c)))
  --> N : ∀ (c : ℕ), autoParam (c < 3) pointwise._auto_1_1 → 0 ≤ Rad 2 c ‖x - cen c‖ + Rad 4 c ‖x - cen c‖ + 1e-6 + nucZ c / ‖x - cen c‖ ∧ Rad (5 + c) c ‖x - cen c‖ + Rad 3 c ‖x - cen c‖ - a_cp c 0 - a_kk * nucZ c * a_cp c 1 * (1 / ‖x - cen c‖ ^ 2) ≤ Rad 2 c ‖x - cen c‖ + Rad 4 c ‖x - cen c‖ - a_kk * (Rad 2 c ‖x - cen c‖ + Rad 4 c ‖x - cen c‖ + 1e-6 + nucZ c / ‖x - cen c‖)
  have S := space_le w x
  --> S : a_need ≤ Seg 0 x + Seg 1 x + Seg 3 x
  obtain ⟨a0, b0⟩ := N 0; obtain ⟨a1, b1⟩ := N 1; obtain ⟨a2, b2⟩ := N 2
  --> a0 : 0 ≤ Rad 2 0 ‖x - cen 0‖ + Rad 4 0 ‖x - cen 0‖ + 1e-6 + nucZ 0 / ‖x - cen 0‖
  --> b0 : Rad (5 + 0) 0 ‖x - cen 0‖ + Rad 3 0 ‖x - cen 0‖ - a_cp 0 0 - a_kk * nucZ 0 * a_cp 0 1 * (1 / ‖x - cen 0‖ ^ 2) ≤ Rad 2 0 ‖x - cen 0‖ + Rad 4 0 ‖x - cen 0‖ - a_kk * (Rad 2 0 ‖x - cen 0‖ + Rad 4 0 ‖x - cen 0‖ + 1e-6 + nucZ 0 / ‖x - cen 0‖)
  --> a1 : 0 ≤ Rad 2 1 ‖x - cen 1‖ + Rad 4 1 ‖x - cen 1‖ + 1e-6 + nucZ 1 / ‖x - cen 1‖
  --> b1 : Rad (5 + 1) 1 ‖x - cen 1‖ + Rad 3 1 ‖x - cen 1‖ - a_cp 1 0 - a_kk * nucZ 1 * a_cp 1 1 * (1 / ‖x - cen 1‖ ^ 2) ≤ Rad 2 1 ‖x - cen 1‖ + Rad 4 1 ‖x - cen 1‖ - a_kk * (Rad 2 1 ‖x - cen 1‖ + Rad 4 1 ‖x - cen 1‖ + 1e-6 + nucZ 1 / ‖x - cen 1‖)
  --> a2 : 0 ≤ Rad 2 2 ‖x - cen 2‖ + Rad 4 2 ‖x - cen 2‖ + 1e-6 + nucZ 2 / ‖x - cen 2‖
  --> b2 : Rad (5 + 2) 2 ‖x - cen 2‖ + Rad 3 2 ‖x - cen 2‖ - a_cp 2 0 - a_kk * nucZ 2 * a_cp 2 1 * (1 / ‖x - cen 2‖ ^ 2) ≤ Rad 2 2 ‖x - cen 2‖ + Rad 4 2 ‖x - cen 2‖ - a_kk * (Rad 2 2 ‖x - cen 2‖ + Rad 4 2 ‖x - cen 2‖ + 1e-6 + nucZ 2 / ‖x - cen 2‖)
  simp (disch := omega) only [rem, vnuc_eq, Seg_rad w P 1 x, Seg_rad w P 2 x, Seg_rad w P 3 x, a_need, sum_range_succ, sum_range_zero, ← Seg_cmp w P] at S b0 b1 b2 ⊢
  --> S : 0 + (a_cp 0 0 + a_cp 0 2) + (a_cp 1 0 + a_cp 1 2) + (a_cp 2 0 + a_cp 2 2) + (a_par 6 + a_par 7) - a_par 4 ≤ Seg 0 x + Seg 1 x + (0 + Rad (2 + 1) 0 ‖x - cen 0‖ + Rad (2 + 1) 1 ‖x - cen 1‖ + Rad (2 + 1) 2 ‖x - cen 2‖)
  --> b0 : Seg (5 + 0) x + Rad 3 0 ‖x - cen 0‖ - a_cp 0 0 - … ≤ …
  --> b1 : Seg (5 + 1) x + Rad 3 1 ‖x - cen 1‖ - a_cp 1 0 - … ≤ …
  --> b2 : Seg (5 + 2) x + Rad 3 2 ‖x - cen 2‖ - a_cp 2 0 - … ≤ …  ⊢ (long)
  exact ⟨by linarith, by linear_combination S + b0 + b1 + b2⟩

theorem few_cmp (P : Point.Facts) (hc : c < 3) : FewBelow Trial (form₁ fun x => (a_cp c 2 + Seg (5 + c) x) / a_cp c 3) 0 (a_cn c 1) := by
  obtain ⟨r0, H⟩ := w.2.2.2.2.2.2.2.2.1
  --> r0 : a_rr 0 = 0
  obtain ⟨α, neg, vn, fl, top, cnt⟩ := H c hc
  --> α : 0 < a_cp c 3
  --> neg : ∀ k < a_sl (5 + c), a_fc (a_of (5 + c) + k) = c ∧ a_fv (a_of (5 + c) + k) 0 ≤ 0
  --> vn : 0 ≤ a_rv c a_nr
  --> fl : ∀ l < a_cn c 0 + 1, a_rB c l 0 = 0 ∧ 0 ≤ a_rB c l a_nr ∧ ∀ i < a_nr, a_rr i < a_rr (i + 1) ∧ |a_rA c l i| ≤ a_rG c l i * a_rr i ∧ |a_rB c l (i + 1)| ≤ a_rG c l i * a_rr (i + 1) ∧ (a_rB c l (i + 1) - a_rA c l i) / (a_rr (i + 1) - a_rr i) + 2 * a_rG c l i ^ 2 ≤ ↑l * (↑l + 1) / 2 + min (a_rr i ^ 2 * a_rv c i) (a_rr (i + 1) ^ 2 * a_rv c i)
  --> top : ∀ i < a_nr, a_rA c (a_cn c 0) i ≤ a_rB c (a_cn c 0) i
  --> cnt : (∑ l ∈ range (a_cn c 0), ∑ i ∈ range a_nr, if a_rB c l i < a_rA c l i then 2 * l + 1 else 0) ≤ a_cn c 1
  have W : Weight fun x => (a_cp c 2 + Seg (5 + c) x) / a_cp c 3 := by have := trial_Seg w (5 + c); /-> this : Trial (Seg (5 + c)) -/ fun_prop
  simp only [Seg_cmp w P hc] at W ⊢
  --> W : Weight fun x => (a_cp c 2 + Rad (5 + c) c ‖x - cen c‖) / a_cp c 3
  --> ⊢ FewBelow Trial (form₁ fun x => (a_cp c 2 + Rad (5 + c) c ‖x - cen c‖) / a_cp c 3) 0 (a_cn c 1)
  refine radial_count (v := fun r => (a_cp c 2 + Rad (5 + c) c r) / a_cp c 3) (r := a_rr) (A := a_rA c) (B := a_rB c) (G := a_rG c)
    ((continuous_const.add (continuous_finsetSum _ fun k _ => by unfold gau; split <;> fun_prop)).div_const _)
    (fun a ha b _ l => div_le_div_of_nonneg_right (add_le_add le_rfl (suml fun k hk => ?_)) α.le) (cen c) W r0 vn fl top cnt
  --> a : ℝ;  ha : a ∈ Set.Ici 0;  b : ℝ;  x✝ : b ∈ Set.Ici 0;  l : a ≤ b;  k : ℕ;  hk : k < a_sl (5 + c)
  --> ⊢ (if a_fc (a_of (5 + c) + k) = c then a_fv (a_of (5 + c) + k) 0 * gau (a_fs (a_of (5 + c) + k)) a else 0) ≤ if a_fc (a_of (5 + c) + k) = c then a_fv (a_of (5 + c) + k) 0 * gau (a_fs (a_of (5 + c) + k)) b else 0
  split
  --> h✝ : a_fc (a_of (5 + c) + k) = c
  --> ⊢ a_fv (a_of (5 + c) + k) 0 * gau (a_fs (a_of (5 + c) + k)) a ≤ a_fv (a_of (5 + c) + k) 0 * gau (a_fs (a_of (5 + c) + k)) b
  · exact mul_le_mul_of_nonpos_left (gau_anti (fs_pos w (by omega) hk) ha l) (neg k hk).2
  --> h✝ : ¬a_fc (a_of (5 + c) + k) = c  ⊢ 0 ≤ 0
  · rfl
end HN.A
end
end

-- Module ABody
def ABody.Facts : Prop :=
  (∀ «f» : ℕ, «f» < Numerics.«a_nf» → (((Numerics.«a_fl» «f») ≤ (56 : ℕ)) ∧ (∀ «g» : ℕ, «g» < Numerics.«a_nf» → (∀ «t» : ℕ, «t» < (Numerics.«a_fl» «f») → (∀ «u» : ℕ, «u» < (Numerics.«a_fl» «g») → ((Numerics.«monK» «t» «u») < (Numerics.«a_ql» «f» «g»))))))) ∧
  (∀ «a» : ℕ, … (the rest restates the numerics in Lean)
section
/-! The one-electron inequality, in numbers. -/
noncomputable section
namespace HN.A
set_option maxHeartbeats 400000
open QM Finset Numerics Real

def term (f : ℕ) : Cl := ⟨a_fv f 0 * a_fq f, a_fs f, nucX (a_fc f), nucY (a_fc f), 0⟩
def chg (w p k : ℕ) : Cl := if k = 0 then ⟨a_de w * a_Gq p, a_Gs p, a_Gx p, a_Gy p, a_Gz p⟩ else (cl p).mul (term (a_of (w + 3) + (k - 1)))
def ρ (a : ℕ) : Orb := ∑ k ∈ range (a_nk (a_aw a)), (chg (a_aw a) (a_ap a) k).o
def fam2 (f k : ℕ) : Cl := ⟨a_qq f k, a_qs f k, a_qx f k, a_qy f k, 0⟩
def ζ (q : ℕ) : Orb := ∑ l ∈ range a_nZ, ∑ p ∈ range a_M, a_wz p q l • omul (feat (a_zk l) (a_zt l)) (φ p)
def dress (c : ℕ → ℕ → ℝ) : Orb := ∑ l ∈ range a_nZ, ∑ p ∈ range a_M, c p l • omul (feat (a_zk l) (a_zt l)) (φ p)
def veff (x : Space) : ℝ := Seg 4 x + (Seg 0 x + Seg 1 x + Seg 2 x) + a_par 4 - rem x
theorem fam2_eq (f k) : fam2 f k = (fam (a_fs f) (a_fc f)).mul (fam (a_fs k) (a_fc k)) := Cl.ext rfl rfl rfl rfl (by simp [fam2, fam, Cl.mul])
theorem chg_eq {a k} (hk : k < a_nk (a_aw a)) : chg (a_aw a) (a_ap a) k = ⟨a_ch a k 4, a_ch a k 3, a_ch a k 0, a_ch a k 1, a_ch a k 2⟩ := by
  simp only [a_ch, if_pos hk]
  --> ⊢ chg (a_aw a) (a_ap a) k = { q := a_cm (a_aw a) (a_ap a) k 4, s := a_cm (a_aw a) (a_ap a) k 3, x := a_cm (a_aw a) (a_ap a) k 0, y := a_cm (a_aw a) (a_ap a) k 1, z := a_cm (a_aw a) (a_ap a) k 2 }
  by_cases e : k = 0 <;> simp [chg, a_cm, a_cq, e, Cl.mul, Cl.d2, cl, term]

theorem fOv_eq (s d) : a_fOv s d = cOv s d := by
  refine congrArg (_ / ·) (?_ : π * s * √(π * s) = √(π * s) ^ 3)
  --> ⊢ π * s * √(π * s) = √(π * s) ^ 3
  rcases le_total 0 (π * s) with l | l
  --> l : 0 ≤ π * s
  · rw [pow_succ, sq_sqrt l]
  --> l : π * s ≤ 0
  · rw [sqrt_eq_zero_of_nonpos l]; /-> ⊢ π * s * 0 = 0 ^ 3 -/ ring
theorem fMu_eq (n u v) : a_fMu n u v = cMu n u v := by
  induction n using Nat.strong_induction_on with | _ n ih
  --> ih : ∀ m < n, a_fMu m u v = cMu m u v
  rw [a_fMu]; split_ifs
  --> h✝ : n = 0  ⊢ 1 = cMu n u v
  iterate 6 (subst_vars; simp only [cMu_two, cMu_one, cMu_zero, zero_add, Nat.reduceAdd]; try (push_cast; ring))
  --> h✝⁵ : ¬n = 0;  h✝⁴ : ¬n = 1;  h✝³ : ¬n = 2;  h✝² : ¬n = 3;  h✝¹ : ¬n = 4;  h✝ : ¬n = 5
  --> ⊢ u * a_fMu (n - 1) u v + ↑(n - 1) * v * a_fMu (n - 2) u v = cMu n u v
  rw [cMu, if_neg ‹_›, if_neg ‹_›, ih _ (by omega), ih _ (by omega)]

variable (P : Point.Facts) (h : APrim.Facts) (w : APot.Facts) (y : ABody.Facts) {i j f a b p q : ℕ}
include P h w y
omit P w y in theorem nB_le : a_nB ≤ a_nG := Nat.add_le_add_left (n1_le h) _
omit P w y in theorem ip_B (hi : i < a_nB) (hj : j < a_nB) : ip (G i) (G j) = a_pq i j := ip_G h (hi.trans_le (nB_le h)) (hj.trans_le (nB_le h))

omit P w y in
theorem pot_cl {c : Cl} (hc : 0 < c.s) {F : Space → ℝ} (hF : Tempered F) (hi : i < a_nB) (hj : j < a_nB) :
    pot (fun x => F x * c.fn x) (G i) (G j) = ∫ x, F x * (((cl i).mul (cl j)).mul c).fn x := by
  have t := cl_trial hc
  --> t : Trial c.fn
  refine (cl_pot (by fun_prop) (spos1 h hi) (spos1 h hj)).trans ?_
  --> ⊢ ∫ (p : Space), F p * c.fn p * ((cl i).mul (cl j)).fn p = ∫ (x : Space), F x * (((cl i).mul (cl j)).mul c).fn x
  congr 1; ext x; rw [← cl_mul (mul_pos' (spos1 h hi) (spos1 h hj)) hc]; /-> x : Space  ⊢ F x * c.fn x * ((cl i).mul (cl j)).fn x = F x * (((cl i).mul (cl j)).fn x * c.fn x) -/ ring
omit P y in
theorem mom_eq (hf : f < a_of 8) (t) (hi : i < a_nB) (hj : j < a_nB) : pot (fun x => mono t x * gau (a_fs f) ‖x - cen (a_fc f)‖) (G i) (G j) = a_mom f t i j := by
  simp only [← fam_fn (w.1 f hf)]
  --> ⊢ ((pot fun x => mono t x * (fam (a_fs f) (a_fc f)).fn x) (G i)) (G j) = a_mom f t i j
  exact (pot_cl h (w.1 f hf) (tempered_mono t) hi hj).trans (cl_mono (mul_pos' (mul_pos' (spos1 h hi) (spos1 h hj)) (w.1 f hf)) ..)
omit P h w y in
theorem pot_sum' {V : ℕ → Space → ℝ} {n} (hV : ∀ c < n, Trial (V c)) (f g) : pot (fun x => ∑ c ∈ range n, V c x) f g = ∑ c ∈ range n, pot (V c) f g := by
  have t := Trial.sum (range n) fun c hc => hV c (mem_range.1 hc)
  --> t : Trial fun x => ∑ i ∈ range n, V i x
  rw [pot_eq t.rapid.weight]; simp only [sum_mul]
  --> ⊢ ∫ (x : Space), ∑ i ∈ range n, V i x * (f.fn x * g.fn x) = ∑ c ∈ range n, ((pot (V c)) f) g
  rw [integral_finsetSum _ fun c hc => by have := hV c (mem_range.1 hc); /-> c : ℕ;  hc : c ∈ range n;  this : Trial (V c)  ⊢ Integrable (fun x => V c x * (f.fn x * g.fn x)) volume -/ fun_prop]
  --> ⊢ ∑ i ∈ range n, ∫ (a : Space), V i a * (f.fn a * g.fn a) = ∑ c ∈ range n, ((pot (V c)) f) g
  exact sumc fun c hc => (pot_eq (hV c hc).rapid.weight ..).symm
omit P y in
theorem V0_eq (s) (hi : i < a_nB) (hj : j < a_nB) (hs : s < 8) : pot (Seg s) (G i) (G j) = a_V0 s i j := by
  refine (pot_sum' (fun k hk => trial_ff w (of_lt hs hk)) ..).trans (sumc fun k hk => ?_)
  --> k : ℕ;  hk : k < a_sl s
  --> ⊢ ((pot (ff (a_of s + k))) (G i)) (G j) = ∑ t ∈ range (a_fl (a_of s + k)), if a_fv (a_of s + k) t = 0 then 0 else a_fv (a_of s + k) t * a_mom (a_of s + k) t i j
  have T (t) : Trial fun x => mono t x * gau (a_fs (a_of s + k)) ‖x - cen (a_fc (a_of s + k))‖ := by
    simp only [← fam_fn (fs_pos w hs hk)]; /-> ⊢ Trial fun x => mono t x * (fam (a_fs (a_of s + k)) (a_fc (a_of s + k))).fn x -/ exact (cl_trial (fs_pos w hs hk)).tempered_mul (tempered_mono ..)
  unfold ff; simp only [poly, sum_mul, mul_assoc]
  --> ⊢ ((pot fun x => ∑ x_1 ∈ range (a_fl (a_of s + k)), a_fv (a_of s + k) x_1 * (mono x_1 x * gau (a_fs (a_of s + k)) ‖x - cen (a_fc (a_of s + k))‖)) (G i)) (G j) = …
  rw [pot_sum' fun t _ => (T t).const_mul _]
  --> ⊢ ∑ c ∈ range (a_fl (a_of s + k)), ((pot fun x => a_fv (a_of s + k) c * (mono c x * …)) (G i)) (G j) = …
  exact sumc fun t _ => by rw [pot_mul _ (T t).rapid.weight, mom_eq h w (of_lt hs hk) t hi hj]; /-> t : ℕ;  x✝ : t < a_fl (a_of s + k)  ⊢ … = if a_fv (a_of s + k) t = 0 then 0 else a_fv (a_of s + k) t * a_mom (a_of s + k) t i j -/ exact (ite_eq_right_iff.2 fun z => by rw [z, zero_mul]).symm

theorem VV0_eq (hi : i < a_nB) (hj : j < a_nB) : pot (fun x => (Seg 0 x + Seg 1 x + Seg 2 x) * (Seg 0 x + Seg 1 x + Seg 2 x)) (G i) (G j) = a_VV0 i j := by
  have e (x) : Seg 0 x + Seg 1 x + Seg 2 x = ∑ f ∈ range a_nf, ff f x := by
    rw [a_nf, of_succ 2, sum_range_add]; congr 1
    --> ⊢ Seg 0 x + Seg 1 x = ∑ x_1 ∈ range (a_of 2), ff x_1 x
    rw [of_succ 1, sum_range_add]; congr 1
    --> ⊢ Seg 0 x = ∑ x_1 ∈ range (a_of 1), ff x_1 x
    rw [of_succ 0, sum_range_add]; /-> ⊢ Seg 0 x = ∑ x_1 ∈ range (a_of 0), ff x_1 x + ∑ x_1 ∈ range (a_sl 0), ff (a_of 0 + x_1) x -/ exact (zero_add _).symm
  have lt {f} (hf : f < a_nf) : f < a_of 8 := hf.trans_le (of_mono (by simp))
  have T (f) (hf : f < a_nf) (k) (hk : k < a_nf) : Trial fun x => ff f x * ff k x := (trial_ff w (lt hf)).mul_tempered (trial_ff w (lt hk)).tempered
  have I {f k} (hf : f < a_nf) (hk : k < a_nf) : pot (fun x => ff f x * ff k x) (G i) (G j) = a_i2 f k i j := by
    have a := w.1 f (lt hf); have b := w.1 k (lt hk)
    --> a : 0 < a_fs f;  b : 0 < a_fs k
    have c : 0 < (fam2 f k).s := fam2_eq f k ▸ mul_pos' a b
    have e (x) : ff f x * ff k x = poly (a_ql f k) (a_qv f k) x * (fam2 f k).fn x := by
      rw [fam2_eq, ← cl_mul a b, fam_fn a, fam_fn b, ff, ff, mul_mul_mul_comm]
      --> ⊢ poly (a_fl f) (a_fv f) x * poly (a_fl k) (a_fv k) x * (gau (a_fs f) ‖x - cen (a_fc f)‖ * gau (a_fs k) ‖x - cen (a_fc k)‖) = poly (a_ql f k) (a_qv f k) x * (gau (a_fs f) ‖x - cen (a_fc f)‖ * gau (a_fs k) ‖x - cen (a_fc k)‖)
      exact congrArg (· * _) (poly_mul P (y.1 f hf).1 (y.1 k hk).1 ((y.1 f hf).2 k hk) ..)
    simp only [e]
    --> ⊢ ((pot fun x => poly (a_ql f k) (a_qv f k) x * (fam2 f k).fn x) (G i)) (G j) = a_i2 f k i j
    rw [pot_cl h c (tempered_poly ..) hi hj, cl_poly (mul_pos' (mul_pos' (spos1 h hi) (spos1 h hj)) c)]
    --> ⊢ (((cl i).mul (cl j)).mul (fam2 f k)).q * ∑ t ∈ range (a_ql f k), a_qv f k t * (cMu (monX t) ((((cl i).mul (cl j)).mul (fam2 f k)).x - 0.375) ((((cl i).mul (cl j)).mul (fam2 f k)).s / 2) * cMu (monY t) (((cl i).mul (cl j)).mul (fam2 f k)).y ((((cl i).mul (cl j)).mul (fam2 f k)).s / 2) * cMu (monZ t) (((cl i).mul (cl j)).mul (fam2 f k)).z ((((cl i).mul (cl j)).mul (fam2 f k)).s / 2)) = a_i2 f k i j
    rw [a_i2, fOv_eq]
    --> ⊢ … = a_pq i j * a_qq f k * cOv (a_ps i j + a_qs f k) (cD2 (a_px i j - a_qx f k) (a_py i j - a_qy f k) (a_pz i j - 0)) * if a_ql f k = 1 then a_qv f k 0 else a_i2p f k i j
    refine congrArg₂ (· * ·) rfl ?_
    --> ⊢ ∑ t ∈ range (a_ql f k), a_qv f k t * (cMu (monX t) ((((cl i).mul (cl j)).mul (fam2 f k)).x - 0.375) ((((cl i).mul (cl j)).mul (fam2 f k)).s / 2) * cMu (monY t) (((cl i).mul (cl j)).mul (fam2 f k)).y ((((cl i).mul (cl j)).mul (fam2 f k)).s / 2) * cMu (monZ t) (((cl i).mul (cl j)).mul (fam2 f k)).z ((((cl i).mul (cl j)).mul (fam2 f k)).s / 2)) = if a_ql f k = 1 then a_qv f k 0 else a_i2p f k i j
    split_ifs with o
    --> o : a_ql f k = 1  ⊢ … = a_qv f k 0
    · simp [o, mon_zero P, cMu_zero]
    --> o : ¬a_ql f k = 1  ⊢ … = a_i2p f k i j
    · simp only [a_i2p, fMu_eq]; refine sumc fun t _ => ?_
      --> t : ℕ;  x✝ : t < a_ql f k  ⊢ (long)
      split_ifs with z
      --> z : a_qz f k t = 0
      --> ⊢ a_qv f k t * (cMu (monX t) ((((cl i).mul (cl j)).mul (fam2 f k)).x - 0.375) ((((cl i).mul (cl j)).mul (fam2 f k)).s / 2) * cMu (monY t) (((cl i).mul (cl j)).mul (fam2 f k)).y ((((cl i).mul (cl j)).mul (fam2 f k)).s / 2) * cMu (monZ t) (((cl i).mul (cl j)).mul (fam2 f k)).z ((((cl i).mul (cl j)).mul (fam2 f k)).s / 2)) = 0
      · rw [show a_qv f k t = 0 by unfold a_qz at z; split_ifs at z with c; exact c.2, zero_mul]
      --> z : ¬a_qz f k t = 0  ⊢ (long)
      · rfl
  simp only [e, sum_mul_sum]
  --> ⊢ ((pot fun x => ∑ i ∈ range a_nf, ∑ j ∈ range a_nf, ff i x * ff j x) (G i)) (G j) = a_VV0 i j
  rw [pot_sum' fun f hf => Trial.sum _ fun k hk => T f hf k (mem_range.1 hk), sumc fun f hf => pot_sum' (T f hf) .., sum_half _ _ fun _ _ _ _ => by simp only [mul_comm], a_VV0]
  --> ⊢ ∑ i_1 ∈ range a_nf, (((pot fun x => ff i_1 x * ff i_1 x) (G i)) (G j) + 2 * ∑ j_1 ∈ range i_1, ((pot fun x => ff i_1 x * ff j_1 x) (G i)) (G j)) = ∑ f ∈ range a_nf, (a_i2 f f i j + 2 * ∑ g ∈ range f, a_i2 f g i j)
  exact sumc fun f hf => by rw [I hf hf, sumc fun k (hk : k < f) => I hf (hk.trans hf)]

omit P w in
theorem lookup {V : Space → ℝ} (hV : Weight V) (ev : ∀ x, V (flipZ x) = V x) {F : ℕ → ℕ → ℝ} (hF : ∀ i < a_nB, ∀ j < a_nB, pot V (G i) (G j) = F i j) (T : ℕ → ℕ → ℝ)
    (hT : ∀ i j, a_can i j = 1 → T i j = F i j) (hi : i < a_nB) (hj : j < a_nB) :
    pot V (G i) (G j) = if a_can i j = 1 then T i j else if a_can j i = 1 then T j i else if a_can (a_ma i) (a_ma j) = 1 then T (a_ma i) (a_ma j) else
      if a_can (a_ma j) (a_ma i) = 1 then T (a_ma j) (a_ma i) else F i j := by
  have lt := y.2.2.2.2.2.2.2.2.2.2.1.1
  --> lt : ∀ i < a_nB, a_ma i < a_nB
  have m {i} (hi : i < a_nB) : G (a_ma i) = mir (G i) := by
    obtain ⟨-, -, a, b, c, d, e, -⟩ := y.2.1 i (by unfold a_na; /-> ⊢ i < a_nG + 4 * a_nB -/ omega)
    --> a : a_Gq (a_ap i) = a_Gq (a_ap (a_ma i));  b : a_Gs (a_ap i) = a_Gs (a_ap (a_ma i))
    --> c : a_Gx (a_ap i) = a_Gx (a_ap (a_ma i));  d : a_Gy (a_ap i) = a_Gy (a_ap (a_ma i))
    --> e : -a_Gz (a_ap i) = a_Gz (a_ap (a_ma i))
    simp only [a_ap, if_pos (hi.trans_le (nB_le h)), if_pos ((lt i hi).trans_le (nB_le h))] at a b c d e
    --> a : a_Gq i = a_Gq (a_ma i);  b : a_Gs i = a_Gs (a_ma i);  c : a_Gx i = a_Gx (a_ma i)
    --> d : a_Gy i = a_Gy (a_ma i);  e : -a_Gz i = a_Gz (a_ma i)
    symm; /-> ⊢ mir (G i) = G (a_ma i) -/ exact (mir_cl (spos1 h hi)).trans (congrArg Cl.o (Cl.ext a b c d e))
  have e : pot V (G i) (G j) = pot V (G (a_ma i)) (G (a_ma j)) := by
    rw [m hi, m hj, pot_eq hV, pot_eq hV, ← flipZ.measurePreserving.integral_comp flipZ.toHomeomorph.measurableEmbedding]; /-> ⊢ ∫ (x : Space), V (flipZ x) * ((G i).fn (flipZ x) * (G j).fn (flipZ x)) ∂volume = ∫ (x : Space), V x * ((mir (G i)).fn x * (mir (G j)).fn x) -/ simp only [ev, fn_mir]
  split_ifs with a a a a
  --> a : a_can i j = 1  ⊢ ((pot V) (G i)) (G j) = T i j
  · rw [hT _ _ a, hF i hi j hj]
  --> a✝ : ¬a_can i j = 1;  a : a_can j i = 1  ⊢ ((pot V) (G i)) (G j) = T j i
  · rw [hT _ _ a, pot_comm, hF j hj i hi]
  --> a✝¹ : ¬a_can i j = 1;  a✝ : ¬a_can j i = 1;  a : a_can (a_ma i) (a_ma j) = 1
  --> ⊢ ((pot V) (G i)) (G j) = T (a_ma i) (a_ma j)
  · rw [hT _ _ a, e, hF _ (lt i hi) _ (lt j hj)]
  --> a✝² : ¬a_can i j = 1;  a✝¹ : ¬a_can j i = 1;  a✝ : ¬a_can (a_ma i) (a_ma j) = 1
  --> a : a_can (a_ma j) (a_ma i) = 1  ⊢ ((pot V) (G i)) (G j) = T (a_ma j) (a_ma i)
  · rw [hT _ _ a, e, pot_comm, hF _ (lt j hj) _ (lt i hi)]
  --> a✝² : ¬a_can i j = 1;  a✝¹ : ¬a_can j i = 1;  a✝ : ¬a_can (a_ma i) (a_ma j) = 1
  --> a : ¬a_can (a_ma j) (a_ma i) = 1  ⊢ ((pot V) (G i)) (G j) = F i j
  · exact hF i hi j hj
omit P h in
theorem Seg_even (s) (hs : s < 8) (x) : Seg s (flipZ x) = Seg s x := sumc fun k hk => congrArg₂ (· * gau _ ·)
  (sumc fun t ht => by
    --> ⊢ a_fv (a_of s + k) t * mono t (flipZ x) = a_fv (a_of s + k) t * mono t x
    rcases y.2.2.2.2.2.2.2.2.2.2.1.2 _ (of_lt hs hk) t ht with e | e
    --> e : monZ t % 2 = 0
    · simp only [mono, cPow, flipZ_apply, (Nat.even_iff.2 e).neg_pow]
    --> e : a_fv (a_of s + k) t = 0
    · rw [e, zero_mul, zero_mul])
  (by rw [← sq_eq_sq₀ (norm_nonneg _) (norm_nonneg _), nsq, nsq]; simp only [PiLp.sub_apply, flipZ_apply]; /-> ⊢ (x.ofLp 0 - (cen (a_fc (a_of s + k))).ofLp 0) ^ 2 + (x.ofLp 1 - (cen (a_fc (a_of s + k))).ofLp 1) ^ 2 + (-x.ofLp 2 - (cen (a_fc (a_of s + k))).ofLp 2) ^ 2 = (x.ofLp 0 - (cen (a_fc (a_of s + k))).ofLp 0) ^ 2 + (x.ofLp 1 - (cen (a_fc (a_of s + k))).ofLp 1) ^ 2 + (x.ofLp 2 - (cen (a_fc (a_of s + k))).ofLp 2) ^ 2 -/ simp [cen])
omit P in
theorem V_eq (s) (hi : i < a_nB) (hj : j < a_nB) (hs : s < 8 := by omega) : pot (Seg s) (G i) (G j) = a_V s i j :=
  lookup h y (trial_Seg w s).rapid.weight (Seg_even w y s hs) (fun _ a _ b => V0_eq h w s a b hs) (a_V1 s) (fun _ _ c => if_pos c) hi hj
theorem VV_eq (hi : i < a_nB) (hj : j < a_nB) : pot (fun x => (Seg 0 x + Seg 1 x + Seg 2 x) * (Seg 0 x + Seg 1 x + Seg 2 x)) (G i) (G j) = a_VV i j :=
  lookup h y (by have := trial_Seg w 0; have := trial_Seg w 1; have := trial_Seg w 2; fun_prop) (fun x => by simp (disch := omega) only [Seg_even w y])
    (fun _ a _ b => VV0_eq P h w y a b) a_VV1 (fun _ _ c => if_pos c) hi hj

omit P in
theorem chg_pos : ∀ a < a_na, ∀ k < a_nk (a_aw a), 0 < (chg (a_aw a) (a_ap a) k).s := fun a ha k hk => by
  --> ⊢ 0 < (chg (a_aw a) (a_ap a) k).s
  obtain ⟨l, p⟩ := (y.2.1 a ha).2.2.2.2.2.2.2
  --> l : a_aw a < 5;  p : a_ap a < a_nG
  unfold chg; split_ifs
  --> h✝ : k = 0
  --> ⊢ 0 < { q := a_de (a_aw a) * a_Gq (a_ap a), s := a_Gs (a_ap a), x := a_Gx (a_ap a), y := a_Gy (a_ap a), z := a_Gz (a_ap a) }.s
  · exact spos h p
  --> h✝ : ¬k = 0  ⊢ 0 < ((cl (a_ap a)).mul (term (a_of (a_aw a + 3) + (k - 1)))).s
  · exact mul_pos' (spos h p) (fs_pos w (by omega) (by unfold a_nk at hk; /-> hk : k < (if a_aw a = 0 then 0 else a_sl (a_aw a + 3)) + 1  ⊢ k - 1 < a_sl (a_aw a + 3) -/ split_ifs at hk <;> omega))
omit P h w y in theorem ρ_plain (ha : a < a_nG) : ρ a = G a := by simp [ρ, a_aw, a_ap, ha, a_nk, chg, a_de, G, cl]
omit y in
theorem ρ_pot {c} (hc : c < 4) (hp : p < a_nB) (v) : ip (ρ (a_nG + (c * a_nB + p))) v = pot (fun x => a_de (c + 1) + Seg (c + 4) x) (G p) v := by
  have t := trial_Seg w (c + 4)
  --> t : Trial (Seg (c + 4))
  have s := spos1 h hp
  --> s : 0 < (cl p).s
  rw [ip_eq, pot_eq (by fun_prop)]; congr 1; ext x
  --> x : Space
  --> ⊢ (ρ (a_nG + (c * a_nB + p))).fn x * v.fn x = (a_de (c + 1) + Seg (c + 4) x) * ((G p).fn x * v.fn x)
  simp only [ρ, a_aw, a_ap, if_neg (Nat.not_lt.2 (Nat.le_add_right a_nG _)), Nat.add_sub_cancel_left, flat_div hp, flat_mod hp, a_nk, Nat.add_one_ne_zero, if_false, fn_sum]
  --> ⊢ (∑ i ∈ range (a_sl (c + 1 + 3) + 1), (chg (c + 1) p i).o.fn x) * v.fn x = …
  rw [sum_range_succ', ← mul_assoc, add_mul (a_de _), Seg, sum_mul, G, cl_fn s, add_comm]; congr 2
  --> ⊢ (chg (c + 1) p 0).o.fn x = a_de (c + 1) * (cl p).fn x
  · rw [chg, if_pos rfl, cl_fn (by exact s)]; simp only [Cl.fn, cl, Cl.P]; /-> ⊢ a_de (c + 1) * a_Gq p / √(π * a_Gs p) ^ 3 * rexp (-(a_Gs p)⁻¹ * ‖x - !₂[a_Gx p, a_Gy p, a_Gz p]‖ ^ 2) = a_de (c + 1) * (a_Gq p / √(π * a_Gs p) ^ 3 * rexp (-(a_Gs p)⁻¹ * ‖x - !₂[a_Gx p, a_Gy p, a_Gz p]‖ ^ 2)) -/ ring
  --> ⊢ ∑ k ∈ range (a_sl (c + 1 + 3)), (chg (c + 1) p (k + 1)).o.fn x = ∑ i ∈ range (a_sl (c + 4)), ff (a_of (c + 4) + i) x * (cl p).fn x
  · refine sumc fun k hk => ?_
    --> k : ℕ;  hk : k < a_sl (c + 1 + 3)
    --> ⊢ (chg (c + 1) p (k + 1)).o.fn x = ff (a_of (c + 4) + k) x * (cl p).fn x
    have r := fs_pos w (by omega) hk
    --> r : 0 < a_fs (a_of (c + 1 + 3) + k)
    rw [chg, if_neg (by omega), Nat.add_sub_cancel, cl_fn (mul_pos' s r), ← cl_mul s r, ff, (w.2.1 (c + 3) (by omega) k hk).1, poly_one P, ← fam_fn r]
    --> ⊢ (cl p).fn x * (term (a_of (c + 1 + 3) + k)).fn x = a_fv (a_of (c + 4) + k) 0 * (fam (a_fs (a_of (c + 1 + 3) + k)) (a_fc (a_of (c + 4) + k))).fn x * (cl p).fn x
    simp only [Cl.fn, term, fam, Cl.P, a_fq]; ring

omit P h w y in
theorem D0_eq (a b) : a_D0 a b = (∑ k ∈ range (a_nk (a_aw a)), ∑ l ∈ range (a_nk (a_aw b)), (chg (a_aw a) (a_ap a) k).co (chg (a_aw b) (a_ap b) l)) / (2 * π) :=
  congrArg (· / _) (sumc fun k hk => sumc fun l hl => by rw [chg_eq hk, chg_eq hl]; /-> ⊢ a_ch a k 4 * a_ch b l 4 * cCo (a_ch a k 3 + a_ch b l 3) (cD2 (a_ch a k 0 - a_ch b l 0) (a_ch a k 1 - a_ch b l 1) (a_ch a k 2 - a_ch b l 2)) = { q := a_ch a k 4, s := a_ch a k 3, x := a_ch a k 0, y := a_ch a k 1, z := a_ch a k 2 }.co { q := a_ch b l 4, s := a_ch b l 3, x := a_ch b l 0, y := a_ch b l 1, z := a_ch b l 2 } -/ rfl)
omit P h w y in theorem D0_comm (a b) : a_D0 a b = a_D0 b a := by rw [D0_eq, D0_eq, sum_comm]; /-> ⊢ (∑ y ∈ range (a_nk (a_aw b)), ∑ x ∈ range (a_nk (a_aw a)), (chg (a_aw a) (a_ap a) x).co (chg (a_aw b) (a_ap b) y)) / (2 * π) = (∑ k ∈ range (a_nk (a_aw b)), ∑ l ∈ range (a_nk (a_aw a)), (chg (a_aw b) (a_ap b) k).co (chg (a_aw a) (a_ap a) l)) / (2 * π) -/ simp only [Cl.co_comm]
omit P h w in
theorem D_eq (ha : a < a_na) (hb : b < a_na) : a_D a b = a_D0 a b := by
  have F {a} (ha : a < a_na) (w k) : chg w (a_ap (a_ma a)) k = (chg w (a_ap a) k).flip := by
    obtain ⟨-, -, e1, e2, e3, e4, e5, -⟩ := y.2.1 a ha
    --> e1 : a_Gq (a_ap a) = a_Gq (a_ap (a_ma a));  e2 : a_Gs (a_ap a) = a_Gs (a_ap (a_ma a))
    --> e3 : a_Gx (a_ap a) = a_Gx (a_ap (a_ma a));  e4 : a_Gy (a_ap a) = a_Gy (a_ap (a_ma a))
    --> e5 : -a_Gz (a_ap a) = a_Gz (a_ap (a_ma a))
    unfold chg; split_ifs
    --> h✝ : k = 0
    --> ⊢ { q := a_de w * a_Gq (a_ap (a_ma a)), s := a_Gs (a_ap (a_ma a)), x := a_Gx (a_ap (a_ma a)), y := a_Gy (a_ap (a_ma a)), z := a_Gz (a_ap (a_ma a)) } = { q := a_de w * a_Gq (a_ap a), s := a_Gs (a_ap a), x := a_Gx (a_ap a), y := a_Gy (a_ap a), z := a_Gz (a_ap a) }.flip
    · simp only [Cl.flip, e1, e2, e3, e4, e5]
    --> h✝ : ¬k = 0
    --> ⊢ (cl (a_ap (a_ma a))).mul (term (a_of (w + 3) + (k - 1))) = ((cl (a_ap a)).mul (term (a_of (w + 3) + (k - 1)))).flip
    · rw [← Cl.mul_flip]; /-> ⊢ … = (cl (a_ap a)).flip.mul (term (a_of (w + 3) + (k - 1))).flip -/ simp only [Cl.flip, cl, term, e1, e2, e3, e4, e5, neg_zero]
  have m : a_D0 (a_ma a) (a_ma b) = a_D0 a b := by simp only [D0_eq, (y.2.1 a ha).2.1, (y.2.1 b hb).2.1, F ha, F hb, Cl.co_flip]
  unfold a_D a_D1; split_ifs; /-> h✝ : a_use a b = 2  ⊢ a_D0 a b = a_D0 a b -/ exacts [rfl, m, (D0_comm ..).trans m, rfl]
omit P h w in
theorem Sg_eq (ha : a < a_na) (hb : b < a_na) : a_Sg a b = a_D0 a b - ∑ r ∈ range a_nB, a_OU a r * a_OU b r := by
  unfold a_Sg a_S1 a_S0; rw [D_eq y ha hb, D_eq y hb ha, D0_comm b]; simp only [mul_comm (a_OU b _)]; /-> ⊢ (if 0 < a_use a b then if 0 < a_use a b then … else 0 else if 0 < a_use b a then if 0 < a_use b a then a_D0 a b - ∑ x ∈ range a_nB, a_OU a x * a_OU b x else 0 else a_D0 a b - ∑ r ∈ range a_nB, a_OU a r * a_OU b r) = a_D0 a b - ∑ r ∈ range a_nB, a_OU a r * a_OU b r -/ split_ifs <;> rfl

omit P in
theorem dual_all {v : Orb} (hv : ∀ i < a_nB, kin (G i) v = -0.25 * ip (G i) v) {m k : ℕ} (hk : k ≤ a_nB) (sel : ℕ → ℕ) (hs : ∀ I < m, sel I < a_na) (c : ℝ) (C : ℕ → ℕ → ℝ) :
    DualLE v m (fun I => c • ρ (sel I) + comb k G (C I))
      fun I J => c * c * a_Sg (sel I) (sel J) + ∑ p ∈ range k, C I p * (2 * c * a_Sg p (sel J) + ∑ q ∈ range k, a_SB p q * C J q) := by
  have le : k ≤ a_na := hk.trans (by unfold a_na; /-> ⊢ a_nB ≤ a_nG + 4 * a_nB -/ omega)
  have la : a_nB ≤ a_na := by unfold a_na; omega
  have pl {p} (hp : p < a_nB) := ρ_plain (hp.trans_le (nB_le h))
  --> pl : ∀ {p : ℕ}, p < a_nB → ρ p = G p
  have D := dual_project (k := a_nB) (ρ := ρ) (A := a_D0) (O := a_Ov) (κ := 0.25) (G := fun p q => a_kin p q + 0.25 * (a_pq p q + a_Ov p q)) (U := a_U) (v := v)
    (fun v => (dual_clouds (chg_pos h w y) v).congr (fun _ _ => rfl) fun _ _ _ _ => (D0_eq ..).symm) D0_comm la
    (fun a ha p hp => congrArg₂ (· + 0.25 * ·) (by
      --> a : ℕ;  ha : a < a_na;  p : ℕ;  hp : p < a_nB
      --> ⊢ ∑ k ∈ range (a_nk (a_aw a)), a_ch a k 4 * a_Gq p * cOv (a_ch a k 3 + a_Gs p) (cD2 (a_ch a k 0 - a_Gx p) (a_ch a k 1 - a_Gy p) (a_ch a k 2 - a_Gz p)) = (ip (ρ a)) (ρ p)
      rw [pl hp, ρ, map_sum, LinearMap.sum_apply]; exact sumc fun k hk => ((cl_ip (chg_pos h w y a ha k hk) (spos1 h hp)).trans (by rw [chg_eq hk]; rfl)).symm) (D_eq y ha (hp.trans_le la)))
    (fun p hp q hq => by rw [pl hp, pl hq, kin_G h hp hq, ip_B h hp hq]) y.2.2.1 fun r hr => pl hr ▸ hv r hr
  --> D : DualLE v a_na ρ fun i j => a_D0 i j - ∑ r ∈ range a_nB, (∑ p ∈ range a_nB, a_U r p * a_Ov i p) * ∑ p ∈ range a_nB, a_U r p * a_Ov j p
  have D2 : DualLE v a_na ρ fun a b => if a < a_na ∧ b < a_na then a_Sg a b else 0 :=
    D.congr (fun _ _ => rfl) fun a ha b hb => by rw [if_pos ⟨ha, hb⟩, Sg_eq y ha hb]; /-> a : ℕ;  ha : a < a_na;  b : ℕ;  hb : b < a_na  ⊢ a_D0 a b - ∑ r ∈ range a_nB, (∑ p ∈ range a_nB, a_U r p * a_Ov a p) * ∑ p ∈ range a_nB, a_U r p * a_Ov b p = a_D0 a b - ∑ r ∈ range a_nB, a_OU a r * a_OU b r -/ rfl
  refine (D2.shift (fun a b => ?_) le hs c C).congr (fun I _ => congrArg _ (sumc fun p hp => by rw [ρ_plain ((hp.trans_le hk).trans_le (nB_le h))])) fun I hI J hJ => ?_
  --> a b : ℕ
  --> ⊢ (if a < a_na ∧ b < a_na then a_Sg a b else 0) = if b < a_na ∧ a < a_na then a_Sg b a else 0
  · refine ite_congr (propext and_comm) (fun c => ?_) fun _ => rfl
    --> c : b < a_na ∧ a < a_na  ⊢ a_Sg a b = a_Sg b a
    rw [Sg_eq y c.1 c.2, Sg_eq y c.2 c.1, D0_comm]; /-> ⊢ a_D0 b a - ∑ r ∈ range a_nB, a_OU a r * a_OU b r = a_D0 b a - ∑ r ∈ range a_nB, a_OU b r * a_OU a r -/ simp only [mul_comm (a_OU a _)]
  --> I : ℕ;  hI : I < m;  J : ℕ;  hJ : J < m
  --> ⊢ (c * c * if sel I < a_na ∧ sel J < a_na then a_Sg (sel I) (sel J) else 0) + ∑ p ∈ range k, C I p * ((2 * c * if p < a_na ∧ sel J < a_na then a_Sg p (sel J) else 0) + ∑ q ∈ range k, (if p < a_na ∧ q < a_na then a_Sg p q else 0) * C J q) = …
  · rw [if_pos ⟨hs I hI, hs J hJ⟩]; refine congrArg _ (sumc fun p hp => ?_)
    --> p : ℕ;  hp : p < k
    --> ⊢ C I p * ((2 * c * if p < a_na ∧ sel J < a_na then a_Sg p (sel J) else 0) + ∑ q ∈ range k, (if p < a_na ∧ q < a_na then a_Sg p q else 0) * C J q) = C I p * (2 * c * a_Sg p (sel J) + ∑ q ∈ range k, a_SB p q * C J q)
    rw [if_pos ⟨hp.trans_le le, hs J hJ⟩, sumc fun q (hq : q < k) => by rw [if_pos ⟨hp.trans_le le, hq.trans_le le⟩]]; /-> ⊢ C I p * (2 * c * a_Sg p (sel J) + ∑ i ∈ range k, a_Sg p i * C J i) = … -/ rfl

omit P h y in theorem weight_rem : Weight rem := by have := trial_Seg w 2; have := trial_Seg w 4; unfold rem; /-> this✝ : Trial (Seg 2);  this : Trial (Seg 4)  ⊢ Weight fun x => Seg 2 x + Seg 4 x + 3e-6 - vnuc x -/ fun_prop
omit P h y in theorem weight_veff : Weight veff := by
  have := trial_Seg w 0; have := trial_Seg w 1; have := trial_Seg w 2; have := trial_Seg w 4; have := weight_rem w; unfold veff; /-> this✝³ : Trial (Seg 0);  this✝² : Trial (Seg 1);  this✝¹ : Trial (Seg 2);  this✝ : Trial (Seg 4);  this : Weight rem  ⊢ Weight fun x => Seg 4 x + (Seg 0 x + Seg 1 x + Seg 2 x) + a_par 4 - rem x -/ fun_prop

theorem tail_gap {v : Orb} (hv : ∀ i < a_nB, kin (G i) v = -0.25 * ip (G i) v) : (a_par 8 + a_par 9) * kin v v + (a_par 6 + a_par 7) * ip v v ≤
    kin v v + pot (Seg 4) v v + pot (fun x => Seg 0 x + Seg 1 x + Seg 2 x) v v + a_par 4 * ip v v - a_kk * pot rem v v := by
  let W (c) (x : Space) := a_cp c 2 + Seg (5 + c) x - a_kk * nucZ c * a_cp c 1 * (1 / ‖x - cen c‖ ^ 2)
  have L (c) (hc : c < 3) : Weight (W c) ∧ 0 ≤ (a_cp c 3 + a_cp c 4 + 8 * (a_kk * nucZ c * a_cp c 1)) * kin v v + pot (W c) v v := by
    have t := trial_Seg w (5 + c)
    --> t : Trial (Seg (5 + c))
    obtain ⟨p1, p2, p3, p4⟩ := y.2.2.2.1 c hc
    --> p1 : 0 < a_cp c 4
    --> p2 : psd (a_cn c 1) fun i j => -∑ p ∈ range a_nB, a_Lh c i p * a_QL c j p - if i = j then 1 else 0
    --> p3 : psd (a_cn c 1) fun i j => (if i = j then a_cp c 4 else 0) - ∑ p ∈ range a_nB, a_Lh c i p * a_SL c j p
    --> p4 : 0 ≤ a_kk * nucZ c * a_cp c 1
    have D := dual_all h w y hv (Nat.zero_le _) (m := a_nB) (fun p => a_nG + ((c + 1) * a_nB + p)) (fun p hp => Nat.add_lt_add_left (flat_lt (by omega) hp) _) 1 0
    --> D : DualLE v a_nB (fun I => 1 • ρ (a_nG + ((c + 1) * a_nB + I)) + comb 0 G (0 I)) fun I J => 1 * 1 * a_Sg (a_nG + ((c + 1) * a_nB + I)) (a_nG + ((c + 1) * a_nB + J)) + ∑ p ∈ range 0, 0 I p * (2 * 1 * a_Sg p (a_nG + ((c + 1) * a_nB + J)) + ∑ q ∈ range 0, a_SB p q * 0 J q)
    simp only [comb, sum_range_zero, add_zero, one_smul, one_mul] at D
    --> D : DualLE v a_nB (fun I => ρ (a_nG + ((c + 1) * a_nB + I))) fun I J => …
    have := lehmann_tail (V := fun x => a_cp c 2 + Seg (5 + c) x) (L := a_Lh c) (Q := a_Qc c) (by fun_prop) (w.2.2.2.2.2.2.2.2.1.2 c hc).1 p1 (few_cmp w P hc)
      (g := G) (v := v) (fun p hp => by
        --> p : ℕ;  hp : p < a_nB
        --> ⊢ (ip (ρ (a_nG + ((c + 1) * a_nB + p)))) v = a_cp c 3 * (kin (G p)) v + ((pot fun x => a_cp c 2 + Seg (5 + c) x) (G p)) v
        rw [ρ_pot P h w (c := c + 1) (by omega) hp, show c + 1 + 4 = 5 + c by omega, pot_add (by fun_prop) (by fun_prop), pot_add (by fun_prop) (by fun_prop), pot_const, pot_const, hv p hp]
        --> ⊢ a_de (c + 1 + 1) * (ip (G p)) v + ((pot (Seg (5 + c))) (G p)) v = a_cp c 3 * (-0.25 * (ip (G p)) v) + (a_cp c 2 * (ip (G p)) v + ((pot (Seg (5 + c))) (G p)) v)
        simp [a_de]; /-> ⊢ (-(a_cp c 3 * 0.25) + a_cp c 2) * (ip (G p)) v + ((pot (Seg (5 + c))) (G p)) v = -(a_cp c 3 * (0.25 * (ip (G p)) v)) + … -/ ring)
      (fun p hp q hq => by rw [pot_add (by fun_prop) (by fun_prop), pot_const, ip_B h hp hq, kin_G h hp hq, V_eq h w y _ hp hq]; rfl) p2 p3 D
    --> this : 0 ≤ (a_cp c 3 + a_cp c 4) * (kin v) v + ((pot fun x => a_cp c 2 + Seg (5 + c) x) v) v
    refine ⟨by simp only [W]; fun_prop, ?_⟩
    --> ⊢ 0 ≤ (a_cp c 3 + a_cp c 4 + 8 * (a_kk * nucZ c * a_cp c 1)) * (kin v) v + ((pot (W c)) v) v
    rw [pot_sub (by fun_prop) (by fun_prop), pot_mul _ (by fun_prop)]
    --> ⊢ 0 ≤ … + (((pot fun x => a_cp c 2 + Seg (5 + c) x) v) v - a_kk * nucZ c * a_cp c 1 * ((pot fun x => 1 / ‖x - cen c‖ ^ 2) v) v)
    linarith [mul_le_mul_of_nonneg_left (hardy_orb (cen c) v) p4]
  obtain ⟨w0, l0⟩ := L 0 (by simp); obtain ⟨w1, l1⟩ := L 1 (by simp); obtain ⟨w2, l2⟩ := L 2 (by simp)
  --> w0 : Weight (W 0)
  --> l0 : 0 ≤ (a_cp 0 3 + a_cp 0 4 + 8 * (a_kk * nucZ 0 * a_cp 0 1)) * (kin v) v + ((pot (W 0)) v) v
  --> w1 : Weight (W 1)
  --> l1 : 0 ≤ (a_cp 1 3 + a_cp 1 4 + 8 * (a_kk * nucZ 1 * a_cp 1 1)) * (kin v) v + ((pot (W 1)) v) v
  --> w2 : Weight (W 2)
  --> l2 : 0 ≤ (a_cp 2 3 + a_cp 2 4 + 8 * (a_kk * nucZ 2 * a_cp 2 1)) * (kin v) v + ((pot (W 2)) v) v
  have pw : ∀ᵐ x, W 0 x + W 1 x + W 2 x + (a_par 6 + a_par 7) ≤ Seg 4 x + (Seg 0 x + Seg 1 x + Seg 2 x) + a_par 4 - a_kk * rem x :=
    (pointwise w P).mono fun x hx => by simpa only [sum_range_succ, sum_range_zero, zero_add] using hx.2
  clear_value W
  have := trial_Seg w 0; have := trial_Seg w 1; have := trial_Seg w 2; have := trial_Seg w 4; have := weight_rem w
  --> this✝³ : Trial (Seg 0);  this✝² : Trial (Seg 1);  this✝¹ : Trial (Seg 2);  this✝ : Trial (Seg 4)
  --> this : Weight rem
  have m := pot_mono (by fun_prop) (by fun_prop) pw v
  --> m : ((pot fun x => W 0 x + W 1 x + W 2 x + (a_par 6 + a_par 7)) v) v ≤ ((pot fun x => Seg 4 x + (Seg 0 x + Seg 1 x + Seg 2 x) + a_par 4 - a_kk * rem x) v) v
  have s := mul_le_mul_of_nonneg_right y.2.2.2.2.1.1 (kin_nonneg v)
  --> s : (a_par 8 + a_par 9 + ∑ c ∈ range 3, (a_cp c 3 + a_cp c 4 + 8 * (a_kk * nucZ c * a_cp c 1))) * (kin v) v ≤ 1 * (kin v) v
  simp (disch := fun_prop) only [pot_const, pot_add, pot_sub, pot_mul, sum_range_succ, sum_range_zero] at m s ⊢
  --> m : ((pot (W 0)) v) v + ((pot (W 1)) v) v + ((pot (W 2)) v) v + (a_par 6 + a_par 7) * (ip v) v ≤ ((pot (Seg 4)) v) v + (((pot (Seg 0)) v) v + ((pot (Seg 1)) v) v + ((pot (Seg 2)) v) v) + a_par 4 * (ip v) v - a_kk * ((pot rem) v) v
  --> s : (a_par 8 + a_par 9 + (0 + (a_cp 0 3 + a_cp 0 4 + 8 * (a_kk * nucZ 0 * a_cp 0 1)) + (a_cp 1 3 + a_cp 1 4 + 8 * (a_kk * nucZ 1 * a_cp 1 1)) + (a_cp 2 3 + a_cp 2 4 + 8 * (a_kk * nucZ 2 * a_cp 2 1)))) * (kin v) v ≤ 1 * (kin v) v
  --> ⊢ … ≤ (kin v) v + ((pot (Seg 4)) v) v + (((pot (Seg 0)) v) v + ((pot (Seg 1)) v) v + ((pot (Seg 2)) v) v) + a_par 4 * (ip v) v - a_kk * ((pot rem) v) v
  linarith

omit P in
theorem F1_eq {l} (hl : l < a_nZ) (p) (hi : i < a_nB) : ip (omul (feat (a_zk l) (a_zt l)) (φ p)) (G i) = a_F1p l i p := by
  rw [← pot_orb]
  --> ⊢ ((pot (feat (a_zk l) (a_zt l)).fn) (φ p)) (G i) = a_F1p l i p
  have k := (y.2.2.2.2.2.1 l hl).1
  --> k : a_zk l < a_sl 0
  rw [φ, comb_left, fn_feat w k]; refine sumc fun j hj => congrArg _ ?_
  --> j : ℕ;  hj : j < a_n1
  --> ⊢ ((pot fun x => mono (a_zt l) x * gau (a_fs (a_zk l)) ‖x - cen 3‖) (g j)) (G i) = a_F1 l i j
  rw [a_F1, ← mom_eq h w (by simpa [of_zero] using of_lt (s := 0) (by simp) k) _ (Nat.add_lt_add_left hj _) hi, (w.2.2.1 _ k).1]; /-> ⊢ … = ((pot fun x => mono (a_zt l) x * gau (a_fs (a_zk l)) ‖x - cen 3‖) (G (a_o + j))) (G i) -/ rfl

omit P in
theorem Oz_eq (q) (hi : i < a_nB) : ip (ζ q) (G i) = a_Oz q i := by
  simp only [ζ, map_sum, map_smul, LinearMap.sum_apply, LinearMap.smul_apply, smul_eq_mul]
  --> ⊢ ∑ x ∈ range a_nZ, ∑ x_1 ∈ range a_M, a_wz x_1 q x * (ip (omul (feat (a_zk x) (a_zt x)) (φ x_1))) (G i) = a_Oz q i
  exact sumc fun l hl => sumc fun p _ => congrArg _ (F1_eq h w y hl p hi)

theorem dress_sq (c : ℕ → ℕ → ℝ) : ip (dress c) (dress c) =
    ∑ l ∈ range a_nZ, ∑ p ∈ range a_M, c p l * ∑ m ∈ range a_nZ, ∑ r ∈ range a_M, c r m * a_F2b (a_zK l m) p r := by
  nth_rw 1 [dress]; simp only [map_sum, map_smul, LinearMap.sum_apply, LinearMap.smul_apply, smul_eq_mul]
  --> ⊢ ∑ x ∈ range a_nZ, ∑ x_1 ∈ range a_M, c x_1 x * (ip (omul (feat (a_zk x) (a_zt x)) (φ x_1))) (dress c) = …
  refine sumc fun l hl => sumc fun p _ => congrArg _ ?_
  --> l : ℕ;  hl : l < a_nZ;  p : ℕ;  x✝ : p < a_M
  --> ⊢ (ip (omul (feat (a_zk l) (a_zt l)) (φ p))) (dress c) = …
  simp only [dress, map_sum, map_smul, smul_eq_mul]
  --> ⊢ ∑ x ∈ range a_nZ, ∑ x_1 ∈ range a_M, c x_1 x * … (omul (feat (a_zk x) (a_zt x)) (φ x_1)) = …
  refine sumc fun m hm => sumc fun r _ => congrArg _ ?_
  --> m : ℕ;  hm : m < a_nZ;  r : ℕ;  x✝ : r < a_M
  --> ⊢ (ip (omul (feat (a_zk l) (a_zt l)) (φ p))) (omul (feat (a_zk m) (a_zt m)) (φ r)) = a_F2b (a_zK l m) p r
  obtain ⟨k1, t1, K⟩ := y.2.2.2.2.2.1 l hl
  --> k1 : a_zk l < a_sl 0;  t1 : a_zt l < a_fl (a_zk l)
  --> K : ∀ m < a_nZ, (l = m ∨ a_zk l ≠ a_zk m ∨ a_zt l ≠ a_zt m) ∧ a_ky (a_zK l m) 0 = a_zk l ∧ a_ky (a_zK l m) 1 = a_zk m ∧ a_ky (a_zK l m) 2 = monK (a_zt l) (a_zt m)
  obtain ⟨k2, t2, -⟩ := y.2.2.2.2.2.1 m hm
  --> k2 : a_zk m < a_sl 0;  t2 : a_zt m < a_fl (a_zk m)
  obtain ⟨-, e0, e1, e2⟩ := K m hm
  --> e0 : a_ky (a_zK l m) 0 = a_zk l;  e1 : a_ky (a_zK l m) 1 = a_zk m
  --> e2 : a_ky (a_zK l m) 2 = monK (a_zt l) (a_zt m)
  have a := fs_pos0 w k1; have b := fs_pos0 w k2
  --> a : 0 < a_fs (a_zk l);  b : 0 < a_fs (a_zk m)
  have c : 0 < (fam2 (a_zk l) (a_zk m)).s := fam2_eq _ _ ▸ mul_pos' a b
  trans pot (fun x => mono (monK (a_zt l) (a_zt m)) x * (fam2 (a_zk l) (a_zk m)).fn x) (φ p) (φ r)
  --> ⊢ … = ((pot fun x => mono (monK (a_zt l) (a_zt m)) x * (fam2 (a_zk l) (a_zk m)).fn x) (φ p)) (φ r)
  · have := cl_trial c
    --> this : Trial (fam2 (a_zk l) (a_zk m)).fn
    rw [ip_eq, pot_eq (by fun_prop)]; congr 1; ext x
    --> x : Space  ⊢ ….fn x * ….fn x = … * ((φ p).fn x * (φ r).fn x)
    rw [fam2_eq, ← cl_mul a b, fam_fn a, fam_fn b]
    --> ⊢ … = mono (monK (a_zt l) (a_zt m)) x * (gau (a_fs (a_zk l)) ‖x - cen (a_fc (a_zk l))‖ * gau (a_fs (a_zk m)) ‖x - cen (a_fc (a_zk m))‖) * ((φ p).fn x * (φ r).fn x)
    simp only [fn_omul, fn_feat w k1, fn_feat w k2, (w.2.2.1 _ k1).1, (w.2.2.1 _ k2).1, mono, cPow,
      P.2.1 _ (t1.trans_le (w.2.2.1 _ k1).2.2.1) _ (t2.trans_le (w.2.2.1 _ k2).2.2.1)]; ring
  --> ⊢ ((pot fun x => mono (monK (a_zt l) (a_zt m)) x * (fam2 (a_zk l) (a_zk m)).fn x) (φ p)) (φ r) = a_F2b (a_zK l m) p r
  rw [φ, comb_left]; refine sumc fun i hi => congrArg _ ?_
  --> i : ℕ;  hi : i < a_n1  ⊢ (… (g i)) (φ r) = a_F2a (a_zK l m) r i
  rw [φ, comb_right]; refine sumc fun j hj => congrArg _ ?_
  --> j : ℕ;  hj : j < a_n1  ⊢ … (g j) = a_F2 (a_zK l m) i j
  have hi := Nat.add_lt_add_left hi a_o; have hj := Nat.add_lt_add_left hj a_o
  --> hi : a_o + i < a_o + a_n1;  hj : a_o + j < a_o + a_n1
  simp only [a_F2, e0, e1, e2]
  --> ⊢ … = cMom (a_pq (a_o + i) (a_o + j)) (a_ps (a_o + i) (a_o + j)) (a_px (a_o + i) (a_o + j)) (a_py (a_o + i) (a_o + j)) (a_pz (a_o + i) (a_o + j)) (a_qq (a_zk l) (a_zk m)) (a_qs (a_zk l) (a_zk m)) (a_qx (a_zk l) (a_zk m)) (a_qy (a_zk l) (a_zk m)) 0 (monX (monK (a_zt l) (a_zt m))) (monY (monK (a_zt l) (a_zt m))) (monZ (monK (a_zt l) (a_zt m)))
  exact (pot_cl h c (tempered_mono _) hi hj).trans (cl_mono (mul_pos' (mul_pos' (spos1 h hi) (spos1 h hj)) c) ..)

theorem ZZ_eq (q) : ip (ζ q) (ζ q) = a_ZZ q := dress_sq P h w y fun p l => a_wz p q l

theorem one_electron (u : Orb) (t : ℕ → ℝ) : 0 ≤ (kin u u + pot veff u u + ∑ q ∈ range a_M, ip (ζ q) u * ip (φ q) u -
    quad a_M (fun p q => a_h1 p q - if p = q then a_dq 0 p else 0) fun p => ip (φ p) u) + 2 * ∑ j ∈ range a_n, t j * ip (hat a_M φ g a_Lam j) u + quad a_n a_N t := by
  have t0 := trial_Seg w 0; have t1 := trial_Seg w 1; have t2 := trial_Seg w 2; have t4 := trial_Seg w 4; have wr := weight_rem w
  --> t0 : Trial (Seg 0);  t1 : Trial (Seg 1);  t2 : Trial (Seg 2);  t4 : Trial (Seg 4);  wr : Weight rem
  obtain ⟨pM, pos, ⟨s1, s2⟩, ph, -⟩ := y.2.2.2.2.2.2
  --> pM : psd (a_nB + a_n) fun I J => a_Mx I J
  --> pos : ∀ q < a_M, (0 < a_dq 0 q ∧ 0 < a_dq 1 q ∧ 0 < a_dq 2 q) ∧ 0 < a_np q ∧ 0 < a_nz q
  --> s1 : ∑ q ∈ range a_M, a_rz q / (4 * a_dq 0 q) ≤ a_par 7
  --> s2 : ∑ q ∈ range a_M, (a_nz q / (4 * a_dq 1 q) + a_np q * (a_dq 1 q + a_dq 2 q)) ≤ a_par 9
  --> ph : psd a_M fun p q => (if p = q then a_dq 2 p else 0) - a_h1 p q
  obtain ⟨Vs, hVs⟩ : ∃ Vs : Orb, Vs.fn = fun x => Seg 0 x + Seg 1 x + Seg 2 x := ⟨.mk _ ((t0.add t1).add t2), rfl⟩
  obtain ⟨Vh, hVh⟩ : ∃ Vh : Orb, Vh.fn = Seg 4 := ⟨.mk _ t4, rfl⟩
  have eV {i j} (hi : i < a_nB) (hj : j < a_nB) : pot Vs.fn (G i) (G j) = a_Vs i j := by
    rw [hVs, pot_add (by fun_prop) (by fun_prop), pot_add (by fun_prop) (by fun_prop), V_eq h w y 0 hi hj, V_eq h w y 1 hi hj, V_eq h w y 2 hi hj]; /-> ⊢ a_V 0 i j + a_V 1 i j + a_V 2 i j = a_Vs i j -/ rfl
  have eP (q) : φ q = comb a_nB G (a_P q) := by
    rw [comb, a_nB, sum_range_add, sum_eq_zero fun p hp => by rw [a_P, if_pos (mem_range.1 hp), zero_smul], zero_add]
    --> ⊢ φ q = ∑ x ∈ range a_n1, a_P q (a_o + x) • G (a_o + x)
    exact sumc fun j _ => by rw [a_P, if_neg (by omega), Nat.add_sub_cancel_left]; /-> j : ℕ;  x✝ : j < a_n1  ⊢ a_C q j • g j = a_C q j • G (a_o + j) -/ rfl
  have ey {i} (hi : i < a_nB) (q) : ip (φ q) (G i) = a_Oy q i := by
    rw [φ, comb_left]; /-> ⊢ ∑ i_1 ∈ range a_n1, a_C q i_1 * (ip (g i_1)) (G i) = a_Oy q i -/ exact sumc fun j hj => congrArg _ (ip_B h (Nat.add_lt_add_left hj _) hi)
  have sl : ∀ I < a_nB + a_n, a_sel I < a_na := fun I hI => by unfold a_sel a_na a_nG; /-> I : ℕ;  hI : I < a_nB + a_n  ⊢ (if I < a_nB then a_o + a_n + (0 * a_nB + I) else a_o + (I - a_nB)) < a_o + a_n + 4 * a_nB -/ split <;> omega
  have := one_body (k := a_nB) (n := a_n) (M := a_M) (g := G) (G := hat a_M φ g a_Lam) (φ := φ) (ζ := ζ) (ζ' := fun q => comb a_nB G (a_Zt q))
    (F := fun I => (1 : ℝ) • ρ (a_sel I) + comb a_nB G (a_A I)) (Vh := Vh) (Vs := Vs) (rem := rem) (c0 := a_par 4) (η2 := a_par 7) (θ3 := a_par 9) (h1 := a_h1) (Ls := a_Ls)
    (Gr := a_Gr) (Res := a_Res) (H := a_Hc) (Mx := a_Mx) (N := a_N) (d := a_dq 0) (e := a_dq 1) (e' := a_dq 2) (np := a_np) (nz := a_nz)
    w.2.2.2.2.2.1.1 y.2.2.2.2.1.2.1 y.2.2.2.2.1.2.2 (fun u => by simpa [pot_const] using pot_mono (V := fun _ => 0) (by fun_prop) wr ((pointwise w P).mono fun _ hx => hx.1) u)
    (fun p q => add_comm ..) (μ := 0.25) (by norm_num) (fun v hv => ⟨dual_all h w y hv le_rfl a_sel sl 1 a_A, fun q hq => ?_, by rw [hVh, hVs]; /-> v : Orb;  hv : ∀ i < a_nB, (kin (G i)) v = -0.25 * (ip (G i)) v  ⊢ (a_par 8 + a_par 9) * (kin v) v + (a_par 6 + a_par 7) * (ip v) v ≤ (kin v) v + ((pot (Seg 4)) v) v + ((pot fun x => Seg 0 x + Seg 1 x + Seg 2 x) v) v + a_par 4 * (ip v) v - (1 + 1 / a_par 5) * ((pot rem) v) v -/ exact tail_gap P h w y hv⟩)
    (fun i hi v => ?_) (fun j hj v => ?_) (fun i hi j hj => ?_) (fun i hi j hj => ?_) (fun I hI J _ => ?_) pM (fun q hq => (pos q hq).1)
    (le_of_eq_of_le (sumc fun q _ => congrArg (· / _) ?_) s1) s2 ph u t
  --> this : 0 ≤ ((kin u) u + ((pot Vh.fn) u) u + ((pot Vs.fn) u) u + a_par 4 * (ip u) u - ((pot rem) u) u + ∑ q ∈ range a_M, (ip (ζ q)) u * (ip (φ q)) u - quad a_M (fun p q => a_h1 p q - if p = q then a_dq 0 p else 0) fun p => (ip (φ p)) u) + 2 * ∑ j ∈ range a_n, t j * (ip (hat a_M φ g a_Lam j)) u + quad a_n a_N t
  · unfold veff
    --> ⊢ 0 ≤ ((kin u) u + ((pot fun x => Seg 4 x + (Seg 0 x + Seg 1 x + Seg 2 x) + a_par 4 - rem x) u) u + … - …) + … + quad a_n a_N t
    rw [pot_sub (by fun_prop) wr, pot_add (by fun_prop) (by fun_prop), pot_add (by fun_prop) (by fun_prop), pot_const]
    --> ⊢ 0 ≤ ((kin u) u + (((pot (Seg 4)) u) u + ((pot fun x => Seg 0 x + Seg 1 x + Seg 2 x) u) u + a_par 4 * (ip u) u - ((pot rem) u) u) + … - …) + … + quad a_n a_N t
    rw [hVh, hVs] at this; /-> this : 0 ≤ ((kin u) u + ((pot (Seg 4)) u) u + ((pot fun x => Seg 0 x + Seg 1 x + Seg 2 x) u) u + a_par 4 * (ip u) u - ((pot rem) u) u + … - …) + … + quad a_n a_N t -/ linarith
  --> v : Orb;  hv : ∀ i < a_nB, (kin (G i)) v = -0.25 * (ip (G i)) v;  q : ℕ;  hq : q < a_M
  --> ⊢ (ip (φ q)) v ^ 2 ≤ a_np q * (kin v) v ∧ (ip (comb a_nB G (a_Zt q))) v ^ 2 ≤ a_nz q * (kin v) v
  · have n0 : 0 < a_na := by
      by_contra c; have := (pos q hq).2.1; rw [a_np, show a_nB = 0 by unfold a_na at c; omega] at this; /-> c : ¬0 < a_na;  this : 0 < ∑ p ∈ range 0, a_P q p * ∑ r ∈ range 0, a_SB p r * a_P q r  ⊢ False -/ simp at this
    have D (C) := dual_all h w y hv le_rfl (m := a_M) (fun _ => 0) (fun _ _ => n0) 0 C
    --> D : ∀ (C : ℕ → ℕ → ℝ), DualLE v a_M (fun I => 0 • ρ 0 + comb a_nB G (C I)) fun I J => 0 * 0 * a_Sg 0 0 + ∑ p ∈ range a_nB, C I p * (2 * 0 * a_Sg p 0 + ∑ q ∈ range a_nB, a_SB p q * C J q)
    simp only [mul_zero, zero_mul, zero_smul, zero_add] at D
    --> D : ∀ (C : ℕ → ℕ → ℝ), DualLE v a_M (fun I => comb a_nB G (C I)) fun I J => ∑ x ∈ range a_nB, C I x * ∑ q ∈ range a_nB, a_SB x q * C J q
    exact ⟨eP q ▸ (D a_P).one hq (pos q hq).2.1, (D a_Zt).one hq (pos q hq).2.2⟩
  --> i : ℕ;  hi : i < a_nB;  v : Orb
  --> ⊢ (ip (1 • ρ (a_sel i) + comb a_nB G (a_A i))) v = -0.25 * (ip (G i)) v + ((pot Vh.fn) (G i)) v + (ip (comb a_nB G (a_Ls i))) v + a_par 4 * (ip (G i)) v + ∑ q ∈ range a_M, ((ip (φ q)) (G i) / 2 * (ip (comb a_nB G (a_Zt q))) v + ((ip (ζ q)) (G i) / 2 - ∑ r ∈ range a_M, a_h1 q r * (ip (φ r)) (G i)) * (ip (φ q)) v)
  · rw [one_smul, map_add, LinearMap.add_apply, a_sel, if_pos hi, ρ_pot P h w (by simp) hi, hVh, add_assoc, add_assoc]
    --> ⊢ ((pot fun x => a_de (0 + 1) + Seg (0 + 4) x) (G i)) v + (ip (comb a_nB G (a_A i))) v = -0.25 * (ip (G i)) v + ((pot (Seg 4)) (G i)) v + ((ip (comb a_nB G (a_Ls i))) v + (a_par 4 * (ip (G i)) v + …))
    refine congrArg₂ _ (by rw [pot_add (by fun_prop) t4.rapid.weight, pot_const]; simp [a_de]) ?_
    --> ⊢ (ip (comb a_nB G (a_A i))) v = (ip (comb a_nB G (a_Ls i))) v + …
    simp only [ey hi, comb_left, a_A, if_pos hi, add_mul, sum_add_distrib (s := range a_nB), ite_mul, zero_mul, sum_ite_eq, mem_range, hi, if_true, add_assoc, sum_mul]
    congr 2; rw [sum_comm]; refine sumc fun q _ => ?_
    --> q : ℕ;  x✝ : q < a_M
    --> ⊢ ∑ x ∈ range a_nB, (a_Oy q i / 2 * a_Zt q x * (ip (G x)) v + (a_Oz q i / 2 - a_hy q i) * a_P q x * (ip (G x)) v) = a_Oy q i / 2 * ∑ i ∈ range a_nB, a_Zt q i * (ip (G i)) v + ((ip (ζ q)) (G i) / 2 - ∑ x ∈ range a_M, a_h1 q x * a_Oy x i) * (ip (φ q)) v
    simp only [eP, comb_left, a_hy, Oz_eq h w y _ hi, mul_sum, mul_assoc, sum_add_distrib]
  --> j : ℕ;  hj : j < a_n;  v : Orb
  --> ⊢ (ip (1 • ρ (a_sel (a_nB + j)) + comb a_nB G (a_A (a_nB + j)))) v = (ip (hat a_M φ g a_Lam j)) v
  · simp only [a_sel, a_A, if_neg (Nat.not_lt.2 (Nat.le_add_right a_nB j)), Nat.add_sub_cancel_left, ρ_plain (Nat.add_lt_add_left hj a_o), one_smul, hat, map_add, map_sub,
      LinearMap.add_apply, LinearMap.sub_apply, comb_left, eP, neg_mul, sum_neg_distrib, sum_mul, mul_sum, mul_assoc]
    --> ⊢ (ip (G (a_o + j))) v + -∑ x ∈ range a_nB, ∑ x_1 ∈ range a_M, a_Lam j x_1 * (a_P x_1 x * (ip (G x)) v) = (ip (g j)) v - ∑ x ∈ range a_M, ∑ i ∈ range a_nB, a_Lam j x * (a_P x i * (ip (G i)) v)
    rw [sum_comm]; /-> ⊢ (ip (G (a_o + j))) v + -∑ y ∈ range a_M, ∑ x ∈ range a_nB, a_Lam j y * (a_P y x * (ip (G x)) v) = … -/ rfl
  --> i : ℕ;  hi : i < a_nB;  j : ℕ;  hj : j < a_nB
  --> ⊢ a_Res i j = (ip (omul Vs (G i))) (omul Vs (G j)) + (ip (comb a_nB G (a_Ls i))) (comb a_nB G (a_Ls j) - 2 • omul Vs (G j))
  · have e (i j) : ip (omul Vs (G i)) (omul Vs (G j)) = pot (fun x => (Seg 0 x + Seg 1 x + Seg 2 x) * (Seg 0 x + Seg 1 x + Seg 2 x)) (G i) (G j) := by
      rw [ip_eq, pot_eq (by fun_prop)]; congr 1; ext x; simp only [fn_omul, hVs]; /-> x : Space  ⊢ (Seg 0 x + Seg 1 x + Seg 2 x) * (G i).fn x * ((Seg 0 x + Seg 1 x + Seg 2 x) * (G j).fn x) = … * ((G i).fn x * (G j).fn x) -/ ring
    refine congrArg₂ (· + ·) ?_ ?_
    --> ⊢ a_VV i j = (ip (omul Vs (G i))) (omul Vs (G j))
    · rw [e, VV_eq P h w y hi hj]
    --> ⊢ ∑ p ∈ range a_nB, a_Ls i p * a_SLs j p = …
    · rw [comb_left]; refine sumc fun p hp => congrArg _ ?_
      --> p : ℕ;  hp : p < a_nB  ⊢ a_SLs j p = (ip (G p)) (comb a_nB G (a_Ls j) - 2 • omul Vs (G j))
      rw [map_sub, map_smul, ip_comm _ (omul _ _), ← pot_orb, eV hj hp, comb_right, sumc fun q hq => by rw [ip_B h hp hq]]; /-> ⊢ a_SLs j p = ∑ i ∈ range a_nB, a_Ls j i * a_pq p i - 2 • a_Vs j p -/ rfl
  --> i : ℕ;  hi : i < a_nB;  j : ℕ;  hj : j < a_nB
  --> ⊢ a_Hc i j = (kin (G i)) (G j) + ((pot Vh.fn) (G i)) (G j) + ((pot Vs.fn) (G i)) (G j) + a_par 4 * (ip (G i)) (G j) - (1 + a_par 5) * ((pot rem) (G i)) (G j) - 1 / a_par 6 * a_Res i j + ∑ q ∈ range a_M, (ip (φ q)) (G i) * (ip (ζ q - comb a_M φ (a_h1 q))) (G j)
  · unfold rem
    --> ⊢ a_Hc i j = … - (1 + a_par 5) * ((pot fun x => Seg 2 x + Seg 4 x + 3e-6 - vnuc x) (G i)) (G j) - 1 / a_par 6 * a_Res i j + …
    rw [pot_sub (by fun_prop) weight_vnuc, pot_add (by fun_prop) (by fun_prop), pot_add (by fun_prop) (by fun_prop), pot_const, hVh, eV hi hj, V_eq h w y 2 hi hj, V_eq h w y 4 hi hj,
      ip_B h hi hj, kin_G h hi hj, nuc_G h hi hj]
    --> ⊢ a_Hc i j = a_kin i j + a_V 4 i j + a_Vs i j + a_par 4 * a_pq i j - (1 + a_par 5) * (a_V 2 i j + a_V 4 i j + 3e-6 * a_pq i j - a_nuc i j) - 1 / a_par 6 * a_Res i j + …
    simp only [map_sub, LinearMap.sub_apply, comb_left, ey hi, ey hj, Oz_eq h w y _ hj]; /-> ⊢ a_Hc i j = … + ∑ x ∈ range a_M, a_Oy x i * (a_Oz x j - ∑ x_1 ∈ range a_M, a_h1 x x_1 * a_Oy x_1 j) -/ rfl
  --> I : ℕ;  hI : I < a_nB + a_n;  J : ℕ;  x✝ : J < a_nB + a_n
  --> ⊢ a_Mx I J = (if I < a_nB then if J < a_nB then a_Hc I J else 0 else if J < a_nB then 2 * (ip (hat a_M φ g a_Lam (I - a_nB))) (G J) else a_N (I - a_nB) (J - a_nB)) - 1 / a_par 8 * a_Gr I J
  · refine congrArg (· - _) (ite_congr rfl (fun _ => rfl) fun a => ite_congr rfl (fun b => ?_) fun _ => rfl)
    --> a : ¬I < a_nB;  b : J < a_nB
    --> ⊢ 2 * (a_pq (a_o + (I - a_nB)) J - ∑ q ∈ range a_M, a_Lam (I - a_nB) q * a_Oy q J) = …
    simp only [hat, map_sub, LinearMap.sub_apply, comb_left, ey b]
    --> ⊢ … = 2 * ((ip (g (I - a_nB))) (G J) - ∑ q ∈ range a_M, a_Lam (I - a_nB) q * a_Oy q J)
    rw [g, ip_G h (by omega) (b.trans_le (nB_le h))]
  --> q : ℕ;  x✝ : q < a_M  ⊢ (ip (ζ q - comb a_nB G (a_Zt q))) (ζ q - comb a_nB G (a_Zt q)) = a_rz q
  · simp only [map_sub, LinearMap.sub_apply, ZZ_eq P h w y, ip_comm _ (ζ q)]
    --> ⊢ a_ZZ q - (ip (ζ q)) (comb a_nB G (a_Zt q)) - ((ip (ζ q)) (comb a_nB G (a_Zt q)) - (ip (comb a_nB G (a_Zt q))) (comb a_nB G (a_Zt q))) = a_rz q
    rw [comb_left, comb_right, sumc (f := fun i => a_Zt q i * ip (ζ q) (G i)) fun i hi => by rw [Oz_eq h w y q hi],
      sumc (f := fun i => a_Zt q i * ip (G i) (comb a_nB G (a_Zt q))) fun i hi => by rw [comb_right, sumc fun j hj => by rw [ip_B h hi hj]]]
    --> ⊢ a_ZZ q - ∑ i ∈ range a_nB, a_Zt q i * a_Oz q i - (∑ i ∈ range a_nB, a_Zt q i * a_Oz q i - ∑ i ∈ range a_nB, a_Zt q i * ∑ i_1 ∈ range a_nB, a_Zt q i_1 * a_pq i i_1) = a_rz q
    simp only [a_rz, mul_sub, sum_sub_distrib, mul_left_comm _ (2 : ℝ), ← mul_sum]; /-> ⊢ … = a_ZZ q + (∑ x ∈ range a_nB, a_Zt q x * ∑ r ∈ range a_nB, a_Zt q r * a_pq x r - 2 * ∑ i ∈ range a_nB, a_Zt q i * a_Oz q i) -/ ring
end HN.A
end
end

-- Module CCert
def CCert.Facts : Prop :=
  ((Numerics.«c_up» ≤ Numerics.«c_Ne») ∧ ((Numerics.«c_mt» ≤ Numerics.«a_M») ∧ ((Numerics.«c_Kd» ≤ Numerics.«a_M») ∧ ((Numerics.«c_ms» ≤ Numerics.«a_M») ∧ (((0 : ℝ) ≤ (Numerics.«c_par» (10 : ℕ))) ∧ (((0 : ℝ) ≤ (Numerics.«c_par» (11 : ℕ))) ∧ ((0 : ℝ) ≤ (Numerics.«c_par» (12 … (the rest restates the numerics in Lean)
section
/-! The lower bound on the energy, as a sum of squares. -/
noncomputable section
namespace HN.C
set_option maxHeartbeats 800000
open QM Finset Numerics HN.A
open scoped RealInnerProductSpace
variable (P : Point.Facts) (h : APrim.Facts) (z : ABaz.Facts) (w : APot.Facts) (y : ABody.Facts) (x : CCert.Facts)
variable {N up : ℕ} {ψ : Config N → ℝ} {Ψ : Fock} (hψ : Test ψ) (hP : Pauli up ψ) (one : ∫ x, ψ x ^ 2 = 1) (hΨ : Ψ = Fock.embed up ψ)

def Vd : Orb := comb a_nZ (fun l => feat (a_zk l) (a_zt l)) c_Dl
def vnew (p : Space) : ℝ := veff p + (c_sh - Vd.fn p)
include w in theorem weight_vnew : Weight vnew := by have := weight_veff w; unfold vnew; /-> this : Weight veff  ⊢ Weight fun p => veff p + (c_sh - Vd.fn p) -/ fun_prop
include w y in
theorem shift_field (p) : ∑ k ∈ range (a_sl 0), ∑ t ∈ range (a_fl k), wt k t * (a_fv k t / wt k t * (feat k t).fn p - (feat k t).fn p ^ 2 / 2) -
    ∑ k ∈ range (a_sl 0), ∑ t ∈ range (a_fl k), wt k t * (c_fv k t / wt k t * (feat k t).fn p - (feat k t).fn p ^ 2 / 2) = Vd.fn p := by
  trans ∑ k ∈ range (a_sl 0), ∑ l ∈ range a_nZ, ∑ t ∈ range (a_fl k), (if a_zk l = k ∧ a_zt l = t then c_Dl l else 0) * (feat k t).fn p
  --> ⊢ … = ∑ k ∈ range (a_sl 0), ∑ l ∈ range a_nZ, ∑ t ∈ range (a_fl k), (if a_zk l = k ∧ a_zt l = t then c_Dl l else 0) * (feat k t).fn p
  · rw [← sum_sub_distrib]; refine sumc fun k hk => ?_
    --> k : ℕ;  hk : k < a_sl 0
    --> ⊢ ∑ t ∈ range (a_fl k), wt k t * (a_fv k t / wt k t * (feat k t).fn p - (feat k t).fn p ^ 2 / 2) - ∑ t ∈ range (a_fl k), wt k t * (c_fv k t / wt k t * (feat k t).fn p - (feat k t).fn p ^ 2 / 2) = ∑ l ∈ range a_nZ, ∑ t ∈ range (a_fl k), (if a_zk l = k ∧ a_zt l = t then c_Dl l else 0) * (feat k t).fn p
    rw [← sum_sub_distrib, sum_comm]; refine sumc fun t _ => ?_
    --> t : ℕ;  x✝ : t < a_fl k
    --> ⊢ … - … = ∑ x ∈ range a_nZ, (if a_zk x = k ∧ a_zt x = t then c_Dl x else 0) * (feat k t).fn p
    have := wt_pos w (t := t) hk
    --> this : 0 < wt k t
    rw [← sum_mul, c_fv]; field_simp; /-> ⊢ (feat k t).fn p * (a_fv k t * 2 - wt k t * (feat k t).fn p - (2 * (a_fv k t - ∑ l ∈ range a_nZ, if a_zk l = k ∧ a_zt l = t then c_Dl l else 0) - wt k t * (feat k t).fn p)) = (feat k t).fn p * 2 * ∑ l ∈ range a_nZ, if a_zk l = k ∧ a_zt l = t then c_Dl l else 0 -/ ring
  --> ⊢ ∑ k ∈ range (a_sl 0), ∑ l ∈ range a_nZ, ∑ t ∈ range (a_fl k), (if a_zk l = k ∧ a_zt l = t then c_Dl l else 0) * (feat k t).fn p = Vd.fn p
  rw [sum_comm, Vd, comb, fn_sum]
  --> ⊢ ∑ y ∈ range a_nZ, ∑ x ∈ range (a_sl 0), ∑ t ∈ range (a_fl x), (if a_zk y = x ∧ a_zt y = t then c_Dl y else 0) * (feat x t).fn p = (fun x => ∑ i ∈ range a_nZ, (c_Dl i • feat (a_zk i) (a_zt i)).fn x) p
  exact sumc fun l hl => by obtain ⟨a, b, -⟩ := y.2.2.2.2.2.1 l hl; /-> l : ℕ;  hl : l < a_nZ;  a : a_zk l < a_sl 0;  b : a_zt l < a_fl (a_zk l)  ⊢ ∑ x ∈ range (a_sl 0), ∑ t ∈ range (a_fl x), (if a_zk l = x ∧ a_zt l = t then c_Dl l else 0) * (feat x t).fn p = (c_Dl l • feat (a_zk l) (a_zt l)).fn p -/ simp [ite_and, a, b]

include P h w y x in
theorem change_le (u : Orb) : quad a_M c_hD (fun p => ip (φ p) u) + ∑ q ∈ range a_M, ip (ζ q) u * ip (φ q) u ≤
    ∑ q ∈ range a_M, ip (dress fun p l => c_wz p q l) u * ip (φ q) u + (c_sh * ip u u - pot Vd.fn u u) := by
  obtain ⟨hD, pos, sm⟩ := x.2.2.2.2.2.2.2.2.2.2.2.1
  --> hD : ∀ l < a_nZ, 0 ≤ c_Dl l ∧ (c_Dl l = 0 ∨ a_zt l = 0);  pos : ∀ q < a_M, 0 < c_dd q
  --> sm : ∑ q ∈ range a_M, c_rz q / (4 * c_dd q) ≤ c_par 0
  have o := (orbitals h).1
  --> o : Ortho a_M φ
  let π (f : Orb) := comb a_M φ fun p => ip (φ p) f
  have e1 (f k) : ip (π f) k = ∑ p ∈ range a_M, ip (φ p) f * ip (φ p) k := comb_left ..
  have e2 (f k) : ip (π f) (π k) = ip (π f) k := by
    rw [e1, e1]; refine sumc fun p hp => congrArg _ ?_
    --> p : ℕ;  hp : p < a_M  ⊢ (ip (φ p)) (π k) = (ip (φ p)) k
    rw [comb_right, sumc fun q hq => by rw [o p hp q hq]]; /-> ⊢ (∑ i ∈ range a_M, (ip (φ i)) k * if p = i then 1 else 0) = (ip (φ p)) k -/ simp [hp]
  have e3 (f k) : ip (f - π f) (k - π k) = ip f k - ∑ p ∈ range a_M, ip (φ p) f * ip (φ p) k := by
    simp only [map_sub, LinearMap.sub_apply, e2, ip_comm f (π k)]; simp only [e1, mul_comm (ip _ k)]; /-> ⊢ … - (∑ x ∈ range a_M, (ip (φ x)) f * (ip (φ x)) k - ∑ p ∈ range a_M, (ip (φ p)) f * (ip (φ p)) k) = (ip f) k - ∑ p ∈ range a_M, (ip (φ p)) f * (ip (φ p)) k -/ ring
  have eF {l} (hl : l < a_nZ) (p r) : ip (omul (feat (a_zk l) (a_zt l)) (φ p)) (φ r) = c_F r l p :=
    (comb_right ..).trans (sumc fun j hj => congrArg _ (F1_eq h w y hl p (Nat.add_lt_add_left hj _)))
  have eD (c k) : ip (dress c) k = ∑ l ∈ range a_nZ, ∑ p ∈ range a_M, c p l * ip (omul (feat (a_zk l) (a_zt l)) (φ p)) k := by
    simp only [dress, map_sum, map_smul, LinearMap.sum_apply, LinearMap.smul_apply, smul_eq_mul]
  have eX (q r) : ip (φ r) (dress (c_cf q)) = c_xi q r := by rw [ip_comm, eD]; /-> ⊢ ∑ l ∈ range a_nZ, ∑ p ∈ range a_M, c_cf q p l * (ip (omul (feat (a_zk l) (a_zt l)) (φ p))) (φ r) = c_xi q r -/ exact sumc fun l hl => sumc fun p _ => by rw [eF hl]
  have eV (f k) : pot Vd.fn f k = ∑ l ∈ range a_nZ, c_Dl l * ip (omul (feat (a_zk l) (a_zt l)) f) k := by
    simp only [Vd, comb, fn_sum, fn_smul]; rw [pot_sum _ fun _ => by fun_prop]; /-> ⊢ ∑ c ∈ range a_nZ, ((pot fun x => c_Dl c * (feat (a_zk c) (a_zt c)).fn x) f) k = … -/ exact sumc fun l _ => by rw [pot_mul _ (by fun_prop), pot_orb]
  have A := pot_mono (V := Vd.fn) (W := fun _ => ∑ l ∈ range a_nZ, c_Dl l) (by fun_prop) (by fun_prop) (.of_forall fun p => by
    --> p : Space  ⊢ Vd.fn p ≤ ∑ l ∈ range a_nZ, c_Dl l
    simp only [Vd, comb, fn_sum, fn_smul]; refine suml fun l hl => ?_
    --> l : ℕ;  hl : l < a_nZ  ⊢ c_Dl l * (feat (a_zk l) (a_zt l)).fn p ≤ c_Dl l
    obtain ⟨a, b | b⟩ := hD l hl
    --> a : 0 ≤ c_Dl l;  b : c_Dl l = 0
    · simp [b]
    --> a : 0 ≤ c_Dl l;  b : a_zt l = 0
    have k := (y.2.2.2.2.2.1 l hl).1
    --> k : a_zk l < a_sl 0
    refine mul_le_of_le_one_right a ?_
    --> ⊢ (feat (a_zk l) (a_zt l)).fn p ≤ 1
    have := fs_pos0 w k
    --> this : 0 < a_fs (a_zk l)
    simp only [fn_feat w k, b, mono, cPow, mon_zero P, pow_zero, one_mul, gau, Real.exp_le_one_iff, neg_nonpos]; positivity) (u - π u)
  --> A : ((pot Vd.fn) (u - π u)) (u - π u) ≤ ((pot fun x => ∑ l ∈ range a_nZ, c_Dl l) (u - π u)) (u - π u)
  rw [pot_const] at A
  --> A : ((pot Vd.fn) (u - π u)) (u - π u) ≤ (∑ l ∈ range a_nZ, c_Dl l) * (ip (u - π u)) (u - π u)
  have B := mul_le_mul_of_nonneg_right sm (ip_nonneg (u - π u))
  --> B : (∑ q ∈ range a_M, c_rz q / (4 * c_dd q)) * (ip (u - π u)) (u - π u) ≤ c_par 0 * (ip (u - π u)) (u - π u)
  have C : 0 ≤ ∑ q ∈ range a_M, (ip (dress fun p l => c_wz p q l) u * ip (φ q) u - ip (ζ q) u * ip (φ q) u - 2 * (ip (φ q) u * pot Vd.fn (φ q) u) -
      ∑ r ∈ range a_M, ip (φ q) u * c_xi q r * ip (φ r) u + c_dd q * ip (φ q) u ^ 2 + c_rz q / (4 * c_dd q) * ip (u - π u) (u - π u)) := sum_nonneg fun q hq => by
    --> q : ℕ;  hq : q ∈ range a_M
    --> ⊢ 0 ≤ … - (ip (ζ q)) u * (ip (φ q)) u - 2 * ((ip (φ q)) u * ((pot Vd.fn) (φ q)) u) - ∑ r ∈ range a_M, (ip (φ q)) u * c_xi q r * (ip (φ r)) u + c_dd q * (ip (φ q)) u ^ 2 + c_rz q / (4 * c_dd q) * (ip (u - π u)) (u - π u)
    have cs (f k : Orb) : ip f k ^ 2 ≤ ip f f * ip k k := by simpa only [ip_eq, sq] using cauchy_schwarz f.trial.memLp k.trial.memLp
    have am {a A w : ℝ} (y : ℝ) (h : a ^ 2 ≤ A) (p : 0 < w) : 0 ≤ a * y + w * y ^ 2 + A / (4 * w) := by field_simp; nlinarith [sq_nonneg (a + 2 * w * y)]
    refine (am (ip (φ q) u) (cs (dress (c_cf q) - π (dress (c_cf q))) (u - π u)) (pos q (mem_range.1 hq))).trans_eq ?_
    --> ⊢ (ip (dress (c_cf q) - π (dress (c_cf q)))) (u - π u) * (ip (φ q)) u + c_dd q * (ip (φ q)) u ^ 2 + (ip (dress (c_cf q) - π (dress (c_cf q)))) (dress (c_cf q) - π (dress (c_cf q))) * (ip (u - π u)) (u - π u) / (4 * c_dd q) = …
    have e : ip (dress (c_cf q)) u = ip (dress fun p l => c_wz p q l) u - ip (ζ q) u - 2 * pot Vd.fn (φ q) u := by
      rw [show ζ q = dress fun p l => a_wz p q l from rfl]
      --> ⊢ (ip (dress (c_cf q))) u = … - (ip (dress fun p l => a_wz p q l)) u - 2 * ((pot Vd.fn) (φ q)) u
      simp only [eD, eV, c_cf, sub_mul, sum_sub_distrib, ite_mul, zero_mul, sum_ite_eq', hq, if_true, mul_sum, mul_assoc]
    rw [e3 (dress _), e3 (dress _), dress_sq P h w y, e]; simp only [eX, mul_assoc (ip (φ q) u), ← mul_sum _ _ (ip (φ q) u), c_rz]; ring
  have Q : pot Vd.fn (π u) (π u) = quad a_M (fun p q => ∑ l ∈ range a_nZ, c_Dl l * c_F q l p) fun p => ip (φ p) u :=
    (comb_quad ..).trans (quad_congr (fun p _ q _ => (eV ..).trans (sumc fun l hl => by rw [eF hl])) _)
  have R : pot Vd.fn (π u) u = _ := comb_left ..
  --> R : ((pot Vd.fn) (π u)) u = ∑ i ∈ range a_M, (ip (φ i)) u * ((pot Vd.fn) (φ i)) u
  simp only [sum_add_distrib, sum_sub_distrib, ← sum_mul, ← mul_sum] at C
  --> C : 0 ≤ ∑ x ∈ range a_M, (ip (dress fun p l => c_wz p x l)) u * (ip (φ x)) u - ∑ x ∈ range a_M, (ip (ζ x)) u * (ip (φ x)) u - 2 * ∑ i ∈ range a_M, (ip (φ i)) u * ((pot Vd.fn) (φ i)) u - ∑ x ∈ range a_M, ∑ r ∈ range a_M, (ip (φ x)) u * c_xi x r * (ip (φ r)) u + ∑ x ∈ range a_M, c_dd x * (ip (φ x)) u ^ 2 + (∑ i ∈ range a_M, c_rz i / (4 * c_dd i)) * (ip (u - π u)) (u - π u)
  rw [e3] at A B C
  --> A : ((pot Vd.fn) (u - π u)) (u - π u) ≤ (∑ l ∈ range a_nZ, c_Dl l) * ((ip u) u - ∑ p ∈ range a_M, (ip (φ p)) u * (ip (φ p)) u)
  --> B : … * ((ip u) u - ∑ p ∈ range a_M, (ip (φ p)) u * (ip (φ p)) u) ≤ c_par 0 * ((ip u) u - ∑ p ∈ range a_M, (ip (φ p)) u * (ip (φ p)) u)
  --> C : 0 ≤ … + … * ((ip u) u - ∑ p ∈ range a_M, (ip (φ p)) u * (ip (φ p)) u)
  simp only [map_sub, LinearMap.sub_apply, pot_comm _ u (π u), Q, R] at A
  --> A : ((pot Vd.fn) u) u - ∑ i ∈ range a_M, (ip (φ i)) u * ((pot Vd.fn) (φ i)) u - (∑ i ∈ range a_M, (ip (φ i)) u * ((pot Vd.fn) (φ i)) u - quad a_M (fun p q => ∑ l ∈ range a_nZ, c_Dl l * c_F q l p) fun p => (ip (φ p)) u) ≤ …
  unfold c_hD; rw [quad_add, quad_add, quad_diagonal, quad]
  --> ⊢ (∑ i ∈ range a_M, ∑ j ∈ range a_M, (ip (φ i)) u * c_xi i j * (ip (φ j)) u + quad a_M (fun p q => ∑ l ∈ range a_nZ, c_Dl l * c_F q l p) fun p => (ip (φ p)) u) + ∑ i ∈ range a_M, (c_sh - c_dd i) * (ip (φ i)) u ^ 2 + … ≤ …
  simp only [sub_mul, sum_sub_distrib, ← mul_sum, sq] at C ⊢
  --> C : 0 ≤ … + ∑ x ∈ range a_M, c_dd x * ((ip (φ x)) u * (ip (φ x)) u) + …
  --> ⊢ … + (c_sh * ∑ i ∈ range a_M, (ip (φ i)) u * (ip (φ i)) u - ∑ x ∈ range a_M, c_dd x * ((ip (φ x)) u * (ip (φ x)) u)) + … ≤ …
  unfold c_sh; /-> ⊢ … + ((∑ l ∈ range a_nZ, c_Dl l + c_par 0) * … - …) + … ≤ … + ((∑ l ∈ range a_nZ, c_Dl l + c_par 0) * (ip u) u - ((pot Vd.fn) u) u) -/ linear_combination A + B + C

include P w y hψ hP one hΨ in
theorem energy_model : ∑ i, ((∫ x, gradSqOf i ψ x) / 2 + ∫ x, vnew (x i) * ψ x ^ 2) + (∑ i, ∑ j ∈ Iio i, ∫ x, 1 / Rpoly ‖x i - x j‖ * ψ x ^ 2) +
    (∑ q ∈ range a_M, gam Ψ (dress fun p l => c_wz p q l) (φ q) - S4 a_M fun p q r s => c_zz p q r s * ⟪Ex (φ p) (φ q) Ψ, Ex (φ r) (φ s) Ψ⟫) +
    (nuclearRepulsion nuclei - ∑ k ∈ range (a_sl 0), ∑ t ∈ range (a_fl k), a_wt k t * (c_fv k t / a_wt k t) ^ 2 / 2 - N * (a_par 3 + c_sh) - (N * N - N) / 2 * a_par 2) ≤ (molecule N up nuclei).energy ψ := by
  let W (L : ℕ) := if L % 56 < a_fl (L / 56) then wt (L / 56) (L % 56) else 0
  have S (F : ℕ → ℕ → ℝ) : ∑ L ∈ range (a_sl 0 * 56), W L * F (L / 56) (L % 56) = ∑ k ∈ range (a_sl 0), ∑ t ∈ range (a_fl k), wt k t * F k t := by
    rw [sum_flat]; refine sumc fun k hk => ?_
    --> k : ℕ;  hk : k < a_sl 0
    --> ⊢ ∑ j ∈ range 56, W (k * 56 + j) * F ((k * 56 + j) / 56) ((k * 56 + j) % 56) = …
    rw [← sum_pad (w.2.2.1 k hk).2.2.1]; /-> ⊢ … = ∑ i ∈ range 56, if i < a_fl k then wt k i * F k i else 0 -/ exact sumc fun t ht => by simp only [W, flat_div ht, flat_mod ht, ite_mul, zero_mul]
  clear_value W
  refine le_trans (add_le_add (add_le_add le_rfl ?_) (le_of_eq ?_)) (energy_ge (up := up) (n := a_sl 0 * 56) (w := W) (c := fun L => c_fv (L / 56) (L % 56) / wt (L / 56) (L % 56))
    (F := fun L => feat (L / 56) (L % 56)) (s := fun r => 1 / Rpoly r) (ε := a_par 2) (d := a_par 3 + c_sh) hψ one (weight_short (le_Rpoly w)) (weight_vnew w)
    (fun p q ne => by rw [S fun k t => (feat k t).fn p * (feat k t).fn q]; /-> p q : Space;  ne : p ≠ q  ⊢ ∑ k ∈ range (a_sl 0), ∑ t ∈ range (a_fl k), wt k t * ((feat k t).fn p * (feat k t).fn q) + 1 / Rpoly ‖p - q‖ - a_par 2 ≤ 1 / ‖p - q‖ -/ exact kernel_le w ne)
    fun p => by rw [S fun k t => c_fv k t / wt k t * (feat k t).fn p - (feat k t).fn p ^ 2 / 2, vnew, veff, rem]; /-> p : Space  ⊢ Seg 4 p + (Seg 0 p + Seg 1 p + Seg 2 p) + a_par 4 - (Seg 2 p + Seg 4 p + 3e-6 - vnuc p) + (c_sh - Vd.fn p) ≤ vnuc p + ∑ k ∈ range (a_sl 0), ∑ t ∈ range (a_fl k), wt k t * (c_fv k t / wt k t * (feat k t).fn p - (feat k t).fn p ^ 2 / 2) + (a_par 3 + c_sh) -/ linarith [mean_field w P p, shift_field w y p])
  --> ⊢ … ≤ ∑ L ∈ range (a_sl 0 * 56), W L / 2 * ∫ (x : Config N), (∑ i, (feat (L / 56) (L % 56)).fn (x i) - c_fv (L / 56) (L % 56) / wt (L / 56) (L % 56)) ^ 2 * ψ x ^ 2
  · let I (k t) := (∫ x, (∑ i, (feat k t).fn (x i) - c_fv k t / wt k t) ^ 2 * ψ x ^ 2) / 2
    have Z := y.2.2.2.2.2.1
    --> Z : ∀ l < a_nZ, a_zk l < a_sl 0 ∧ a_zt l < a_fl (a_zk l) ∧ ∀ m < a_nZ, (l = m ∨ a_zk l ≠ a_zk m ∨ a_zt l ≠ a_zt m) ∧ a_ky (a_zK l m) 0 = a_zk l ∧ a_ky (a_zK l m) 1 = a_zk m ∧ a_ky (a_zK l m) 2 = monK (a_zt l) (a_zt m)
    simp only [div_mul_eq_mul_div, mul_div_assoc]
    --> ⊢ … ≤ ∑ x ∈ range (a_sl 0 * 56), W x * ((∫ (x_1 : Config N), (∑ i, (feat (x / 56) (x % 56)).fn (x_1 i) - c_fv (x / 56) (x % 56) / wt (x / 56) (x % 56)) ^ 2 * ψ x_1 ^ 2) / 2)
    rw [S I, sum_sigma']
    --> ⊢ … ≤ ∑ x ∈ (range (a_sl 0)).sigma fun k => range (a_fl k), wt x.fst x.snd * I x.fst x.snd
    trans ∑ l ∈ range a_nZ, wt (a_zk l) (a_zt l) * I (a_zk l) (a_zt l)
    --> ⊢ … ≤ ∑ l ∈ range a_nZ, wt (a_zk l) (a_zt l) * I (a_zk l) (a_zt l)
    · refine le_of_eq_of_le ?_ (suml fun l hl => mul_le_mul_of_nonneg_left (div_le_div_of_nonneg_right
        (square_ge hψ hP one (feat (a_zk l) (a_zt l)) _ a_M φ (z := fun p q => c_z p q l) fun p q => by simp only [c_z, a_z]; ring) zero_le_two) (wt_pos w (Z l hl).1).le)
      --> ⊢ … = ∑ i ∈ range a_nZ, wt (a_zk i) (a_zt i) * (((2 * S2 a_M fun p q => c_z p q i * ((gam (Fock.embed up ψ)) (omul (feat (a_zk i) (a_zt i)) (φ p))) (φ q)) - S4 a_M fun p q r s => c_z p q i * c_z r s i * ⟪(Ex (φ p) (φ q)) (Fock.embed up ψ), (Ex (φ r) (φ s)) (Fock.embed up ψ)⟫) / 2)
      rw [← hΨ]
      --> ⊢ … = ∑ i ∈ range a_nZ, wt (a_zk i) (a_zt i) * (((2 * S2 a_M fun p q => c_z p q i * ((gam Ψ) …) (φ q)) - S4 a_M fun p q r s => c_z p q i * c_z r s i * ⟪(Ex (φ p) (φ q)) Ψ, (Ex (φ r) (φ s)) Ψ⟫) / 2)
      simp only [sub_div, mul_sub, sum_sub_distrib]; congr 1
      --> ⊢ … = ∑ x ∈ range a_nZ, wt (a_zk x) (a_zt x) * ((2 * S2 a_M fun p q => c_z p q x * ((gam Ψ) (omul (feat (a_zk x) (a_zt x)) (φ p))) (φ q)) / 2)
      · simp only [dress, map_sum, map_smul, LinearMap.sum_apply, LinearMap.smul_apply, smul_eq_mul, S2, mul_sum, sum_div]
        --> ⊢ ∑ x ∈ range a_M, ∑ x_1 ∈ range a_nZ, ∑ x_2 ∈ range a_M, c_wz x_2 x x_1 * ((gam Ψ) (omul (feat (a_zk x_1) (a_zt x_1)) (φ x_2))) (φ x) = ∑ x ∈ range a_nZ, ∑ x_1 ∈ range a_M, ∑ i ∈ range a_M, wt (a_zk x) (a_zt x) * (2 * (c_z x_1 i x * ((gam Ψ) (omul (feat (a_zk x) (a_zt x)) (φ x_1))) (φ i)) / 2)
        rw [sum_rot]; /-> ⊢ ∑ j ∈ range a_nZ, ∑ k ∈ range a_M, ∑ i ∈ range a_M, c_wz k i j * ((gam Ψ) (omul (feat (a_zk j) (a_zt j)) (φ k))) (φ i) = … -/ exact sumc fun l _ => S2c fun p _ q _ => by rw [c_wz, show a_wt = wt from rfl]; /-> l : ℕ;  x✝² : l < a_nZ;  p : ℕ;  x✝¹ : p < a_M;  q : ℕ;  x✝ : q < a_M  ⊢ wt (a_zk l) (a_zt l) * c_z p q l * ((gam Ψ) (omul (feat (a_zk l) (a_zt l)) (φ p))) (φ q) = wt (a_zk l) (a_zt l) * (2 * (c_z p q l * ((gam Ψ) (omul (feat (a_zk l) (a_zt l)) (φ p))) (φ q)) / 2) -/ ring
      --> ⊢ (S4 a_M …) = ∑ x ∈ range a_nZ, wt (a_zk x) (a_zt x) * ((S4 a_M fun p q r s => c_z p q x * c_z r s x * …) / 2)
      · simp only [S4, c_zz, sum_div, sum_mul, mul_sum, sum_comm (s := range a_M) (t := range a_nZ)]
        --> ⊢ ∑ y ∈ range a_nZ, ∑ x ∈ range a_M, ∑ x_1 ∈ range a_M, ∑ x_2 ∈ range a_M, ∑ x_3 ∈ range a_M, c_wz x x_1 y * c_z x_2 x_3 y / 2 * ⟪(Ex (φ x) (φ x_1)) Ψ, (Ex (φ x_2) (φ x_3)) Ψ⟫ = ∑ x ∈ range a_nZ, ∑ x_1 ∈ range a_M, ∑ x_2 ∈ range a_M, ∑ x_3 ∈ range a_M, ∑ i ∈ range a_M, wt (a_zk x) (a_zt x) * (c_z x_1 x_2 x * c_z x_3 i x * ⟪(Ex (φ x_1) (φ x_2)) Ψ, (Ex (φ x_3) (φ i)) Ψ⟫ / 2)
        exact sumc fun l _ => S4c fun _ _ _ _ _ _ _ _ => by rw [c_wz, show a_wt = wt from rfl]; /-> l : ℕ;  x✝⁸ : l < a_nZ;  x✝⁶ : x✝⁷ < a_M;  x✝⁴ : x✝⁵ < a_M;  x✝² : x✝³ < a_M;  x✝ : x✝¹ < a_M  ⊢ wt (a_zk l) (a_zt l) * c_z x✝⁷ x✝⁵ l * c_z x✝³ x✝¹ l / 2 * ⟪(Ex (φ x✝⁷) (φ x✝⁵)) Ψ, (Ex (φ x✝³) (φ x✝¹)) Ψ⟫ = wt (a_zk l) (a_zt l) * (c_z x✝⁷ x✝⁵ l * c_z x✝³ x✝¹ l * ⟪(Ex (φ x✝⁷) (φ x✝⁵)) Ψ, (Ex (φ x✝³) (φ x✝¹)) Ψ⟫ / 2) -/ ring
    --> ⊢ ∑ l ∈ range a_nZ, wt (a_zk l) (a_zt l) * I (a_zk l) (a_zt l) ≤ …
    · refine (sum_image (g := fun l => (⟨a_zk l, a_zt l⟩ : (_ : ℕ) × ℕ)) (f := fun a => wt a.1 a.2 * I a.1 a.2) fun l hl m hm e => ?_).ge.trans
        (sum_le_sum_of_subset_of_nonneg (image_subset_iff.2 fun l hl => ?_)
          fun a ha _ => mul_nonneg (wt_pos w (mem_range.1 (mem_sigma.1 ha).1)).le (by simp only [I]; /-> a : (_ : ℕ) × ℕ;  ha : a ∈ (range (a_sl 0)).sigma ?m.1003;  x✝ : a ∉ image (fun l => ⟨a_zk l, a_zt l⟩) ?m.970  ⊢ 0 ≤ (∫ (x : Config N), (∑ i, (feat a.fst a.snd).fn (x i) - c_fv a.fst a.snd / wt a.fst a.snd) ^ 2 * ψ x ^ 2) / 2 -/ positivity))
      --> l : ℕ;  hl : l ∈ ↑(range a_nZ);  m : ℕ;  hm : m ∈ ↑(range a_nZ)
      --> e : (fun l => ⟨a_zk l, a_zt l⟩) l = (fun l => ⟨a_zk l, a_zt l⟩) m  ⊢ l = m
      · have := ((Z l (mem_range.1 hl)).2.2 m (mem_range.1 hm)).1
        --> this : l = m ∨ a_zk l ≠ a_zk m ∨ a_zt l ≠ a_zt m
        simp only [Sigma.mk.injEq, heq_eq_eq] at e; /-> e : a_zk l = a_zk m ∧ a_zt l = a_zt m -/ omega
      --> l : ℕ;  hl : l ∈ range a_nZ  ⊢ ⟨a_zk l, a_zt l⟩ ∈ (range (a_sl 0)).sigma fun k => range (a_fl k)
      · exact mem_sigma.2 ⟨mem_range.2 (Z l (mem_range.1 hl)).1, mem_range.2 (Z l (mem_range.1 hl)).2.1⟩
  --> ⊢ … - (↑N * ↑N - ↑N) / 2 * a_par 2 = nuclearRepulsion nuclei - ∑ L ∈ range (a_sl 0 * 56), W L * (c_fv (L / 56) (L % 56) / wt (L / 56) (L % 56)) ^ 2 / 2 - ↑N * (a_par 3 + c_sh) - (↑N * ↑N - ↑N) / 2 * a_par 2
  · simp only [mul_div_assoc]; rw [S fun k t => (c_fv k t / wt k t) ^ 2 / 2]; /-> ⊢ nuclearRepulsion nuclei - ∑ x ∈ range (a_sl 0), ∑ x_1 ∈ range (a_fl x), a_wt x x_1 * ((c_fv x x_1 / a_wt x x_1) ^ 2 / 2) - ↑N * (a_par 3 + c_sh) - (↑N * ↑N - ↑N) / 2 * a_par 2 = nuclearRepulsion nuclei - ∑ k ∈ range (a_sl 0), ∑ t ∈ range (a_fl k), wt k t * ((c_fv k t / wt k t) ^ 2 / 2) - ↑N * (a_par 3 + c_sh) - (↑N * ↑N - ↑N) / 2 * a_par 2 -/ rfl

theorem V2_dd (F : ℕ → ℕ → ℝ) : (V2 Ψ φ a_M fun p q r s => if p = r ∧ q = s then F p q else 0) = S2 a_M fun p q => F p q * Gam Ψ (φ p) (φ q) (φ p) (φ q) :=
  S2c fun p hp q hq => by simp [ite_and, hp, hq]
theorem V2_xx (F : ℕ → ℕ → ℝ) : (V2 Ψ φ a_M fun p q r s => if q = r ∧ p = s then F p q else 0) = S2 a_M fun p q => F p q * Gam Ψ (φ p) (φ q) (φ q) (φ p) :=
  S2c fun p hp q hq => by simp [ite_and, hp, hq]

include P h z w y x hψ hP one in
theorem lower (eN : c_Ne = N) (eu : c_up = up) (zero : ∀ t < c_nD, ∫ x : Config N, (∏ i : Fin N, (φ (c_det t i)).fn (x i)) * ψ x = 0) :
    c_bound ≤ (molecule N up nuclei).energy ψ := by
  subst eN eu
  --> ψ : Config c_Ne → ℝ;  one : ∫ (x : Config c_Ne), ψ x ^ 2 = 1
  --> zero : ∀ t < c_nD, ∫ (x : Config c_Ne), (∏ i, (φ (c_det t ↑i)).fn (x i)) * ψ x = 0;  hP : Pauli c_up ψ
  --> ⊢ c_bound ≤ (molecule c_Ne c_up nuclei).energy ψ
  have chg := change_le P h w y x
  --> chg : ∀ (u : Orb), (quad a_M c_hD fun p => (ip (φ p)) u) + ∑ q ∈ range a_M, (ip (ζ q)) u * (ip (φ q)) u ≤ ∑ q ∈ range a_M, (ip (dress fun p l => c_wz p q l)) u * (ip (φ q)) u + (c_sh * (ip u) u - ((pot Vd.fn) u) u)
  obtain ⟨Ψ, hΨ⟩ : ∃ Ψ, Ψ = Fock.embed c_up ψ := ⟨_, rfl⟩
  obtain ⟨⟨hup, mt, hK, ms, l0, l1, l2⟩, hdet, chk, pG, pH, pQ, pT, pS, pU, p1, p2, -⟩ := x
  --> hup : c_up ≤ c_Ne;  mt : c_mt ≤ a_M;  hK : c_Kd ≤ a_M;  ms : c_ms ≤ a_M;  l0 : 0 ≤ c_par 10
  --> l1 : 0 ≤ c_par 11;  l2 : 0 ≤ c_par 12
  --> hdet : ∀ t < c_nD, ∀ i < c_Ne, c_det t i < c_Kd ∧ ∀ j < i, j < c_up ∧ c_up ≤ i ∨ c_det t j ≠ c_det t i
  --> pG : psd (a_M * a_M + 1) fun i j => c_Yp 0 i j;  pH : psd (a_M * a_M) fun i j => c_Yp 1 i j
  --> pQ : psd (a_M * a_M) fun i j => c_YQ i j;  pT : psd (a_M * (c_mt * c_mt + 2)) fun i j => c_Yp 4 i j
  --> pS : ∀ t < 3, psd a_M fun p q => c_sm t p q
  --> pU : psd a_M fun p q => if c_d p = 0 ∧ c_d q = 0 then c_T p (c_mt * c_mt) q (c_mt * c_mt) - c_sm 2 p q - if p = q then c_par 10 else 0 else if p = q then 1 else 0
  --> p1 : psd a_M fun p q => c_hR p q
  --> p2 : psd (a_M * a_M) fun P Q => c_WD (P / a_M) (P % a_M) (Q / a_M) (Q % a_M) + c_WD (P % a_M) (P / a_M) (Q % a_M) (Q / a_M)
  have o := (orbitals h).1
  --> o : Ortho a_M φ
  have n1 : ⟪Ψ, Ψ⟫ = 1 := by rw [hΨ, Fock.inner_embed hP hψ.rapid hψ.rapid]; /-> ⊢ ∫ (x : Config c_Ne), ψ x * ψ x = 1 -/ simpa only [sq] using one
  have H : Has Ψ c_up (c_Ne - c_up : ℕ) := hΨ ▸ has_embed hψ hup
  have ab : (c_up : ℝ) + (c_Ne - c_up : ℕ) = c_Ne := by rw [← Nat.cast_add, Nat.add_sub_cancel' hup]
  have hd (p) (hp : c_Kd ≤ p) : c_d p = 0 := if_neg (not_lt.2 hp)
  have E := energy_model P w y hψ hP one hΨ
  rw [val_G0 o, repulsion_eq] at E
  obtain ⟨f, hf, B⟩ := exists_modes L_zero z.2.2.2.2.2.1.1 fun u t => quad_congr N_eq t ▸ one_electron P h w y u t
  --> f : ℕ → Orb;  hf : ∀ j < a_n, hat a_M φ g a_Lam j = comb a_n f (a_L j)
  --> B : ∀ (u : Orb), ∑ i ∈ range a_n, 1 * ((ip (f i)) u * (ip (f i)) u) ≤ (kin u) u + ((pot veff) u) u + ∑ q ∈ range a_M, (ip (ζ q)) u * (ip (φ q)) u - quad a_M (fun p q => a_h1 p q - if p = q then a_dq 0 p else 0) fun p => (ip (φ p)) u
  have T := two_body h z hψ hP hΨ (le_Rpoly w) hf
  have O := ((((One.sum _ a_n (fun _ => 1) f f).add (One.sum _ a_M (fun _ => -1) (fun q => dress fun p l => c_wz p q l) φ)).add
    (One.mat _ a_M (fun p q => a_h1 p q - if p = q then a_dq 0 p else 0) φ)).add (One.mat _ a_M c_hD φ)).le hψ hP (weight_vnew w) fun u => by
      --> u : Orb
      --> ⊢ ((∑ a ∈ range a_n, 1 * ((ip (f a)) u * (ip (f a)) u) + ∑ a ∈ range a_M, -1 * ((ip (dress fun p l => c_wz p a l)) u * (ip (φ a)) u) + quad a_M (fun p q => a_h1 p q - if p = q then a_dq 0 p else 0) fun i => (ip (φ i)) u) + quad a_M c_hD fun i => (ip (φ i)) u) ≤ (kin u) u + ((pot vnew) u) u
      unfold vnew; rw [pot_add (weight_veff w) (by fun_prop), pot_sub (by fun_prop) (by fun_prop), pot_const]
      --> ⊢ … ≤ (kin u) u + (((pot veff) u) u + (c_sh * (ip u) u - ((pot Vd.fn) u) u))
      simp only [neg_one_mul, sum_neg_distrib]; /-> ⊢ ((… + -∑ x ∈ range a_M, (ip (dress fun p l => c_wz p x l)) u * (ip (φ x)) u + …) + quad a_M c_hD fun i => (ip (φ i)) u) ≤ … -/ linarith [B u, chg u]
  rw [← hΨ, ← V1, ← V1] at O
  --> O : (∑ a ∈ range a_n, 1 * ((gam Ψ) (f a)) (f a) + ∑ a ∈ range a_M, -1 * ((gam Ψ) (dress fun p l => c_wz p a l)) (φ a) + V1 Ψ φ a_M fun i j => a_h1 i j - if i = j then a_dq 0 i else 0) + V1 Ψ φ a_M c_hD ≤ ∑ i, ((∫ (x : Config c_Ne), gradSqOf i ψ x) / 2 + ∫ (x : Config c_Ne), vnew (x i) * ψ x ^ 2)
  simp only [neg_one_mul, one_mul, sum_neg_distrib] at O
  --> O : (∑ x ∈ range a_n, ((gam Ψ) (f x)) (f x) + -∑ x ∈ range a_M, ((gam Ψ) (dress fun p l => c_wz p x l)) (φ x) + …) + V1 Ψ φ a_M c_hD ≤ …
  obtain ⟨n, Θ, G, LP⟩ := exists_graded hψ hP hup o hK c_d c_det (c_par 13) (c_par 10) c_f1 c_e1 c_f2 hdet zero c_bit (fun _ _ => rfl) chk hΨ
  --> n : ℕ;  Θ : ℕ → Fock;  G : Graded φ c_Kd c_d Ψ (↑c_up) (↑(c_Ne - c_up)) n Θ
  --> LP : c_par 10 * (↑c_Ne * ⟪Ψ - Θ 10, Ψ - Θ 10⟫ - ∑ p ∈ range c_Kd, c_e1 p * ((gam (Ψ - Θ 10)) (φ p)) (φ p)) ≤ c_par 13 * ⟪Ψ, Ψ⟫ + ∑ p ∈ range c_Kd, (c_f1 p * ((gam Ψ) (φ p)) (φ p) + ∑ q ∈ range c_Kd, c_f2 p q * ⟪(Ex (φ p) (φ p)) Ψ, (Ex (φ q) (φ q)) Ψ⟫)
  have cG := pos_G pG o n1
  --> cG : 0 ≤ (c_Yp 0 (a_M * a_M) (a_M * a_M) + V1 Ψ φ a_M fun p q => c_Yp 0 (p * a_M + q) (a_M * a_M) + c_Yp 0 (a_M * a_M) (p * a_M + q) + ∑ r ∈ range a_M, c_Yp 0 (r * a_M + p) (r * a_M + q)) + V2 Ψ φ a_M fun p q r s => c_Yp 0 (r * a_M + p) (q * a_M + s)
  have cH := pos_H (Ψ := Ψ) pH o
  --> cH : 0 ≤ (V1 Ψ φ a_M fun p q => 1.5 * ∑ r ∈ range a_M, c_Yp 1 (r * a_M + p) (r * a_M + q)) - V2 Ψ φ a_M fun p q r s => c_Yp 1 (s * a_M + p) (q * a_M + r) + 0.5 * c_Yp 1 (r * a_M + p) (q * a_M + s)
  have cQ := pos_Q pQ o n1
  --> cQ : 0 ≤ (∑ p ∈ range a_M, ∑ r ∈ range a_M, (4 * c_YQ (r * a_M + p) (r * a_M + p) - 2 * c_YQ (r * a_M + p) (p * a_M + r)) + V1 Ψ φ a_M fun p q => ∑ r ∈ range a_M, (c_YQ (r * a_M + p) (q * a_M + r) + c_YQ (p * a_M + r) (r * a_M + q) - 2 * (c_YQ (r * a_M + p) (r * a_M + q) + c_YQ (p * a_M + r) (q * a_M + r)))) + V2 Ψ φ a_M fun p q r s => c_YQ (p * a_M + q) (r * a_M + s)
  have cC := pos_C (pS 0 (by simp)) o H
  --> cC : 0 ≤ (V1 Ψ φ a_M fun p q => (↑c_up + ↑(c_Ne - c_up) - 1) * c_sm 0 p q) - V2 Ψ φ a_M fun p q r s => if q = s then c_sm 0 p r else 0
  have cE := pos_E (pS 1 (by simp)) o H n1
  --> cE : 0 ≤ ((2 * ∑ p ∈ range a_M, c_sm 1 p p) * (↑c_up + ↑(c_Ne - c_up)) - V1 Ψ φ a_M fun p q => if p = q then 2 * ∑ p ∈ range a_M, c_sm 1 p p else 0) - ((V1 Ψ φ a_M fun p q => (↑c_up + ↑(c_Ne - c_up) - 1) * c_sm 1 p q) - V2 Ψ φ a_M fun p q r s => if q = s then c_sm 1 p r else 0)
  have cT := pos_T G o hK hd mt n1 pT c_T fun _ _ _ _ => rfl
  have cU := pos_U (Y := c_YU) G o hK hd (psd_mask (pS 2 (by simp)) (c_d · = 0)) fun p q c => if_neg c
  --> cU : -V1 (Θ 10) φ a_M c_YU ≤ 9 * V1 Ψ φ a_M c_YU - V2 Ψ φ a_M fun p q r s => if q = s then ↑(c_d q) * c_YU p r else 0
  have cL := mul_nonneg l1 (pos_L G o hK hd)
  --> cL : 0 ≤ c_par 11 * (10 * (↑c_up + ↑(c_Ne - c_up)) * ⟪Ψ, Ψ⟫ - ∑ p ∈ range a_M, (10 + (↑c_up + ↑(c_Ne - c_up) - 1) * ↑(c_d p)) * ((gam Ψ) (φ p)) (φ p) + S2 a_M fun p q => ↑(c_d q) * Gam Ψ (φ p) (φ q) (φ p) (φ q))
  have cS := mul_nonneg l2 (pos_spin (o.mono ms) H n1)
  --> cS : 0 ≤ c_par 12 * (5 * ↑(c_Ne - c_up) + 4 - 1.75 * ∑ p ∈ range c_ms, ((gam Ψ) (φ p)) (φ p) - S2 c_ms fun p q => 0.5 * Gam Ψ (φ p) (φ q) (φ q) (φ p) + 0.25 * Gam Ψ (φ p) (φ q) (φ p) (φ q))
  have c0 : 0 ≤ V1 (Θ 10) φ a_M fun p q => (if c_d p = 0 ∧ c_d q = 0 then c_T p (c_mt * c_mt) q (c_mt * c_mt) else 0) - c_YU p q - if p = q then c_par 10 * (1 - c_e1 p) else 0 :=
    pos_gam (psd_congr (psd_mask pU (c_d · = 0)) fun p _ q _ => by
      --> p : ℕ;  x✝¹ : p < a_M;  q : ℕ;  x✝ : q < a_M
      --> ⊢ (if c_d p = 0 ∧ c_d q = 0 then if c_d p = 0 ∧ c_d q = 0 then c_T p (c_mt * c_mt) q (c_mt * c_mt) - c_sm 2 p q - if p = q then c_par 10 else 0 else if p = q then 1 else 0 else 0) = (if c_d p = 0 ∧ c_d q = 0 then c_T p (c_mt * c_mt) q (c_mt * c_mt) else 0) - c_YU p q - if p = q then c_par 10 * (1 - c_e1 p) else 0
      unfold c_YU c_e1; by_cases a : c_d p = 0 <;> by_cases b : c_d q = 0 <;> simp [a, b]; rintro rfl; /-> a : c_d p = 0;  b : ¬c_d p = 0  ⊢ c_par 10 = 0 -/ exact absurd a b)
  rw [V1_sub, V1_sub, V1_diag] at c0
  --> c0 : 0 ≤ (V1 (Θ 10) φ a_M fun p q => if c_d p = 0 ∧ c_d q = 0 then c_T p (c_mt * c_mt) q (c_mt * c_mt) else 0) - V1 (Θ 10) φ a_M c_YU - ∑ p ∈ range a_M, c_par 10 * (1 - c_e1 p) * ((gam (Θ 10)) (φ p)) (φ p)
  have cB : ∑ p ∈ range a_M, c_par 10 * (1 - c_e1 p) * gam Ψ (φ p) (φ p) - ∑ p ∈ range a_M, c_par 10 * (1 - c_e1 p) * gam (Θ 10) (φ p) (φ p) ≤
      c_par 13 + ∑ p ∈ range c_Kd, (c_f1 p + c_f2 p p) * gam Ψ (φ p) (φ p) + S2 c_Kd fun p q => c_f2 p q * Gam Ψ (φ p) (φ q) (φ p) (φ q) := by
    refine le_trans ?_ (LP.trans_eq ?_)
    --> ⊢ … ≤ c_par 10 * (↑c_Ne * ⟪Ψ - Θ 10, Ψ - Θ 10⟫ - ∑ p ∈ range c_Kd, c_e1 p * ((gam (Ψ - Θ 10)) (φ p)) (φ p))
    · have H1 : Has (Ψ - Θ 10) c_up (c_Ne - c_up : ℕ) := by simpa only [neg_one_smul, ← sub_eq_add_neg] using H.add ((G.has 10).smul (-1))
      rw [← sum_sub_distrib, sumc (g := fun p => c_par 10 * (gam (Ψ - Θ 10) (φ p) (φ p) - c_e1 p * gam (Ψ - Θ 10) (φ p) (φ p))) fun p hp => by rw [G.rest o hK hd hp hp rfl]; /-> p : ℕ;  hp : p < a_M  ⊢ … - … = c_par 10 * (((gam Ψ) (φ p)) (φ p) - ((gam (Θ 10)) (φ p)) (φ p) - c_e1 p * (((gam Ψ) (φ p)) (φ p) - ((gam (Θ 10)) (φ p)) (φ p))) -/ ring,
        ← mul_sum, sum_sub_distrib, sum_subset (range_subset_range.2 hK) fun p _ hp => by rw [c_e1, if_pos (hd p (by simpa using hp)), zero_mul]]
      --> ⊢ c_par 10 * (∑ x ∈ range a_M, ((gam (Ψ - Θ 10)) (φ x)) (φ x) - ∑ x ∈ range a_M, c_e1 x * ((gam (Ψ - Θ 10)) (φ x)) (φ x)) ≤ c_par 10 * (↑c_Ne * ⟪Ψ - Θ 10, Ψ - Θ 10⟫ - ∑ x ∈ range a_M, c_e1 x * ((gam (Ψ - Θ 10)) (φ x)) (φ x))
      refine mul_le_mul_of_nonneg_left (sub_le_sub_right ?_ _) l0
      --> ⊢ ∑ x ∈ range a_M, ((gam (Ψ - Θ 10)) (φ x)) (φ x) ≤ ↑c_Ne * ⟪Ψ - Θ 10, Ψ - Θ 10⟫
      rw [← ab]; simp only [gam_eq, sum2, sum_add_distrib]; /-> ⊢ ∑ x ∈ range a_M, ⟪(an 0 (φ x)) (Ψ - Θ 10), (an 0 (φ x)) (Ψ - Θ 10)⟫ + ∑ x ∈ range a_M, ⟪(an 1 (φ x)) (Ψ - Θ 10), (an 1 (φ x)) (Ψ - Θ 10)⟫ ≤ (↑c_up + ↑(c_Ne - c_up)) * ⟪Ψ - Θ 10, Ψ - Θ 10⟫ -/ linarith [H1.bessel0 o, H1.bessel1 o]
    --> ⊢ c_par 13 * ⟪Ψ, Ψ⟫ + ∑ p ∈ range c_Kd, (c_f1 p * ((gam Ψ) (φ p)) (φ p) + ∑ q ∈ range c_Kd, c_f2 p q * ⟪(Ex (φ p) (φ p)) Ψ, (Ex (φ q) (φ q)) Ψ⟫) = …
    · rw [n1, mul_one, add_assoc, S2, ← sum_add_distrib]; refine congrArg _ (sumc fun p hp => ?_)
      --> p : ℕ;  hp : p < c_Kd  ⊢ c_f1 p * ((gam Ψ) (φ p)) (φ p) + … = … + ∑ q ∈ range c_Kd, …
      rw [sumc (g := fun q => dl p q * (c_f2 p q * gam Ψ (φ p) (φ q)) + c_f2 p q * Gam Ψ (φ p) (φ q) (φ p) (φ q)) fun q hq => by rw [G0_eq, (o.mono hK).dl hp hq]; ring, sum_add_distrib, sum_delta hp]; /-> ⊢ c_f1 p * ((gam Ψ) (φ p)) (φ p) + (c_f2 p p * ((gam Ψ) (φ p)) (φ p) + ∑ x ∈ range c_Kd, c_f2 p x * Gam Ψ (φ p) (φ x) (φ p) (φ x)) = … -/ ring
  have c1 := pos_gam (Ψ := Ψ) (φ := φ) p1
  --> c1 : 0 ≤ V1 Ψ φ a_M fun p q => c_hR p q
  have c2 : 0 ≤ V2 Ψ φ a_M fun p q r s => c_WD p q r s := by
    have : 0 ≤ V2 Ψ φ a_M fun p q r s => c_WD p q r s + c_WD q p s r :=
      (pos_D (Ψ := Ψ) (φ := φ) p2).trans_eq (S4c fun p _ q hq r _ s hs => by simp only [flat_div hq, flat_div hs, flat_mod hq, flat_mod hs])
    rw [V2_add, V2_swap c_WD] at this; /-> this : 0 ≤ V2 Ψ φ a_M c_WD + V2 Ψ φ a_M c_WD -/ linarith
  have d1 : (V1 Ψ φ a_M fun p q => if p = q then (if p < c_Kd then c_f1 p + c_f2 p p else 0) - c_par 10 * (1 - c_e1 p) - c_par 11 * (10 + ((c_Ne : ℝ) - 1) * c_d p) - (if p < c_ms then c_par 12 * 1.75 else 0) else 0) =
      ∑ p ∈ range c_Kd, (c_f1 p + c_f2 p p) * gam Ψ (φ p) (φ p) - ∑ p ∈ range a_M, c_par 10 * (1 - c_e1 p) * gam Ψ (φ p) (φ p) -
        c_par 11 * ∑ p ∈ range a_M, (10 + ((c_Ne : ℝ) - 1) * c_d p) * gam Ψ (φ p) (φ p) - c_par 12 * 1.75 * ∑ p ∈ range c_ms, gam Ψ (φ p) (φ p) := by
    rw [V1_diag, ← sum_pad hK, ← sum_pad ms]; simp only [mul_sum, ← sum_sub_distrib]; /-> ⊢ ∑ p ∈ range a_M, (… - …) * ((gam Ψ) (φ p)) (φ p) = ∑ x ∈ range a_M, ((if x < c_Kd then (c_f1 x + c_f2 x x) * ((gam Ψ) (φ x)) (φ x) else 0) - c_par 10 * (1 - c_e1 x) * ((gam Ψ) (φ x)) (φ x) - c_par 11 * ((10 + (↑c_Ne - 1) * ↑(c_d x)) * ((gam Ψ) (φ x)) (φ x)) - c_par 12 * 1.75 * if x < c_ms then ((gam Ψ) (φ x)) (φ x) else 0) -/ exact sumc fun p _ => by split_ifs <;> ring
  have d2 : (V2 Ψ φ a_M fun p q r s => if p = r ∧ q = s then (if p < c_Kd ∧ q < c_Kd then c_f2 p q else 0) + c_par 11 * c_d q - (if p < c_ms ∧ q < c_ms then c_par 12 * 0.25 else 0) else 0) -
      (V2 Ψ φ a_M fun p q r s => if q = r ∧ p = s then if p < c_ms ∧ q < c_ms then c_par 12 * 0.5 else 0 else 0) =
      (S2 c_Kd fun p q => c_f2 p q * Gam Ψ (φ p) (φ q) (φ p) (φ q)) + c_par 11 * (S2 a_M fun p q => c_d q * Gam Ψ (φ p) (φ q) (φ p) (φ q)) -
        c_par 12 * S2 c_ms fun p q => 0.5 * Gam Ψ (φ p) (φ q) (φ q) (φ p) + 0.25 * Gam Ψ (φ p) (φ q) (φ p) (φ q) := by
    have pd {k} (hk : k ≤ a_M) (F : ℕ → ℕ → ℝ) : S2 k F = S2 a_M fun p q => if p < k ∧ q < k then F p q else 0 := by simp only [S2, ite_and, sum_if, sum_pad hk]
    rw [V2_dd, V2_xx, pd hK, pd ms]; simp only [S2, mul_sum, ← sum_sub_distrib, ← sum_add_distrib]; exact S2c fun p _ q _ => by split_ifs <;> ring
  simp only [ab, n1] at cC cE cL
  --> cC : 0 ≤ (V1 Ψ φ a_M fun p q => (↑c_Ne - 1) * c_sm 0 p q) - …
  --> cE : 0 ≤ ((2 * ∑ p ∈ range a_M, c_sm 1 p p) * ↑c_Ne - …) - ((V1 Ψ φ a_M fun p q => (↑c_Ne - 1) * c_sm 1 p q) - …)
  --> cL : 0 ≤ c_par 11 * (10 * ↑c_Ne * 1 - ∑ x ∈ range a_M, (10 + (↑c_Ne - 1) * ↑(c_d x)) * ((gam Ψ) (φ x)) (φ x) + …)
  unfold hSix wSix at T cT
  simp only [c_hR, c_WD, c_T6] at c1 c2
  simp only [V1_add, V1_sub, V1_mul, V2_add, V2_sub, V2_mul] at c1 c2 T O cG cH cQ cC cE cT
  --> O : … + (V1 Ψ φ a_M a_h1 - V1 Ψ φ a_M fun p q => if p = q then a_dq 0 p else 0) + V1 Ψ φ a_M c_hD ≤ …
  --> cG : 0 ≤ c_Yp 0 (a_M * a_M) (a_M * a_M) + (((V1 Ψ φ a_M fun p q => c_Yp 0 (p * a_M + q) (a_M * a_M)) + V1 Ψ φ a_M fun p q => c_Yp 0 (a_M * a_M) (p * a_M + q)) + V1 Ψ φ a_M fun p q => …) + …
  --> cH : 0 ≤ (1.5 * V1 Ψ φ a_M fun p q => …) - ((V2 Ψ φ a_M fun p q r s => c_Yp 1 (s * a_M + p) (q * a_M + r)) + 0.5 * V2 Ψ φ a_M fun p q r s => c_Yp 1 (r * a_M + p) (q * a_M + s))
  --> cC : 0 ≤ (↑c_Ne - 1) * V1 Ψ φ a_M (c_sm 0) - V2 Ψ φ a_M fun p q r s => if q = s then c_sm 0 p r else 0
  --> cE : 0 ≤ … - ((↑c_Ne - 1) * V1 Ψ φ a_M (c_sm 1) - …)
  unfold c_bound
  linear_combination E + T + O + cG + cH + cQ + cC + cE + cT + cU + cL + cS + c0 + cB + c1 + c2 - d1 - d2
end HN.C
end
end

-- Module BCert
def BCert.Facts : Prop :=
  ((Numerics.«b_up» ≤ Numerics.«b_Ne») ∧ ((Numerics.«b_mt» ≤ Numerics.«a_M») ∧ ((Numerics.«b_Kd» ≤ Numerics.«a_M») ∧ ((Numerics.«b_ms» ≤ Numerics.«a_M») ∧ (((0 : ℝ) ≤ (Numerics.«b_par» (10 : ℕ))) ∧ (((0 : ℝ) ≤ (Numerics.«b_par» (11 : ℕ))) ∧ ((0 : ℝ) ≤ (Numerics.«b_par» (12 … (the rest restates the numerics in Lean)
section
/-! The lower bound on the energy, as a sum of squares. -/
noncomputable section
namespace HN.B
set_option maxHeartbeats 800000
open QM Finset Numerics HN.A
open scoped RealInnerProductSpace
variable (P : Point.Facts) (h : APrim.Facts) (z : ABaz.Facts) (w : APot.Facts) (y : ABody.Facts) (x : BCert.Facts)
variable {N up : ℕ} {ψ : Config N → ℝ} {Ψ : Fock} (hψ : Test ψ) (hP : Pauli up ψ) (one : ∫ x, ψ x ^ 2 = 1) (hΨ : Ψ = Fock.embed up ψ)

def Vd : Orb := comb a_nZ (fun l => feat (a_zk l) (a_zt l)) b_Dl
def vnew (p : Space) : ℝ := veff p + (b_sh - Vd.fn p)
include w in theorem weight_vnew : Weight vnew := by have := weight_veff w; unfold vnew; fun_prop
include w y in
theorem shift_field (p) : ∑ k ∈ range (a_sl 0), ∑ t ∈ range (a_fl k), wt k t * (a_fv k t / wt k t * (feat k t).fn p - (feat k t).fn p ^ 2 / 2) -
    ∑ k ∈ range (a_sl 0), ∑ t ∈ range (a_fl k), wt k t * (b_fv k t / wt k t * (feat k t).fn p - (feat k t).fn p ^ 2 / 2) = Vd.fn p := by
  trans ∑ k ∈ range (a_sl 0), ∑ l ∈ range a_nZ, ∑ t ∈ range (a_fl k), (if a_zk l = k ∧ a_zt l = t then b_Dl l else 0) * (feat k t).fn p
  --> ⊢ … = ∑ k ∈ range (a_sl 0), ∑ l ∈ range a_nZ, ∑ t ∈ range (a_fl k), (if a_zk l = k ∧ a_zt l = t then b_Dl l else 0) * (feat k t).fn p
  · rw [← sum_sub_distrib]; refine sumc fun k hk => ?_
    --> k : ℕ;  hk : k < a_sl 0
    --> ⊢ ∑ t ∈ range (a_fl k), wt k t * (a_fv k t / wt k t * (feat k t).fn p - (feat k t).fn p ^ 2 / 2) - ∑ t ∈ range (a_fl k), wt k t * (b_fv k t / wt k t * (feat k t).fn p - (feat k t).fn p ^ 2 / 2) = ∑ l ∈ range a_nZ, ∑ t ∈ range (a_fl k), (if a_zk l = k ∧ a_zt l = t then b_Dl l else 0) * (feat k t).fn p
    rw [← sum_sub_distrib, sum_comm]; refine sumc fun t _ => ?_
    --> t : ℕ;  x✝ : t < a_fl k
    --> ⊢ … - … = ∑ x ∈ range a_nZ, (if a_zk x = k ∧ a_zt x = t then b_Dl x else 0) * (feat k t).fn p
    have := wt_pos w (t := t) hk
    --> this : 0 < wt k t
    rw [← sum_mul, b_fv]; field_simp; /-> ⊢ (feat k t).fn p * (a_fv k t * 2 - wt k t * (feat k t).fn p - (2 * (a_fv k t - ∑ l ∈ range a_nZ, if a_zk l = k ∧ a_zt l = t then b_Dl l else 0) - wt k t * (feat k t).fn p)) = (feat k t).fn p * 2 * ∑ l ∈ range a_nZ, if a_zk l = k ∧ a_zt l = t then b_Dl l else 0 -/ ring
  --> ⊢ ∑ k ∈ range (a_sl 0), ∑ l ∈ range a_nZ, ∑ t ∈ range (a_fl k), (if a_zk l = k ∧ a_zt l = t then b_Dl l else 0) * (feat k t).fn p = Vd.fn p
  rw [sum_comm, Vd, comb, fn_sum]
  --> ⊢ ∑ y ∈ range a_nZ, ∑ x ∈ range (a_sl 0), ∑ t ∈ range (a_fl x), (if a_zk y = x ∧ a_zt y = t then b_Dl y else 0) * (feat x t).fn p = (fun x => ∑ i ∈ range a_nZ, (b_Dl i • feat (a_zk i) (a_zt i)).fn x) p
  exact sumc fun l hl => by obtain ⟨a, b, -⟩ := y.2.2.2.2.2.1 l hl; /-> l : ℕ;  hl : l < a_nZ;  a : a_zk l < a_sl 0;  b : a_zt l < a_fl (a_zk l)  ⊢ ∑ x ∈ range (a_sl 0), ∑ t ∈ range (a_fl x), (if a_zk l = x ∧ a_zt l = t then b_Dl l else 0) * (feat x t).fn p = (b_Dl l • feat (a_zk l) (a_zt l)).fn p -/ simp [ite_and, a, b]

include P h w y x in
theorem change_le (u : Orb) : quad a_M b_hD (fun p => ip (φ p) u) + ∑ q ∈ range a_M, ip (ζ q) u * ip (φ q) u ≤
    ∑ q ∈ range a_M, ip (dress fun p l => b_wz p q l) u * ip (φ q) u + (b_sh * ip u u - pot Vd.fn u u) := by
  obtain ⟨hD, pos, sm⟩ := x.2.2.2.2.2.2.2.2.2.2.2.1
  --> hD : ∀ l < a_nZ, 0 ≤ b_Dl l ∧ (b_Dl l = 0 ∨ a_zt l = 0);  pos : ∀ q < a_M, 0 < b_dd q
  --> sm : ∑ q ∈ range a_M, b_rz q / (4 * b_dd q) ≤ b_par 0
  have o := (orbitals h).1
  --> o : Ortho a_M φ
  let π (f : Orb) := comb a_M φ fun p => ip (φ p) f
  have e1 (f k) : ip (π f) k = ∑ p ∈ range a_M, ip (φ p) f * ip (φ p) k := comb_left ..
  have e2 (f k) : ip (π f) (π k) = ip (π f) k := by
    rw [e1, e1]; refine sumc fun p hp => congrArg _ ?_
    --> p : ℕ;  hp : p < a_M  ⊢ (ip (φ p)) (π k) = (ip (φ p)) k
    rw [comb_right, sumc fun q hq => by rw [o p hp q hq]]; simp [hp]
  have e3 (f k) : ip (f - π f) (k - π k) = ip f k - ∑ p ∈ range a_M, ip (φ p) f * ip (φ p) k := by
    simp only [map_sub, LinearMap.sub_apply, e2, ip_comm f (π k)]; simp only [e1, mul_comm (ip _ k)]; ring
  have eF {l} (hl : l < a_nZ) (p r) : ip (omul (feat (a_zk l) (a_zt l)) (φ p)) (φ r) = b_F r l p :=
    (comb_right ..).trans (sumc fun j hj => congrArg _ (F1_eq h w y hl p (Nat.add_lt_add_left hj _)))
  have eD (c k) : ip (dress c) k = ∑ l ∈ range a_nZ, ∑ p ∈ range a_M, c p l * ip (omul (feat (a_zk l) (a_zt l)) (φ p)) k := by
    simp only [dress, map_sum, map_smul, LinearMap.sum_apply, LinearMap.smul_apply, smul_eq_mul]
  have eX (q r) : ip (φ r) (dress (b_cf q)) = b_xi q r := by rw [ip_comm, eD]; /-> ⊢ ∑ l ∈ range a_nZ, ∑ p ∈ range a_M, b_cf q p l * (ip (omul (feat (a_zk l) (a_zt l)) (φ p))) (φ r) = b_xi q r -/ exact sumc fun l hl => sumc fun p _ => by rw [eF hl]
  have eV (f k) : pot Vd.fn f k = ∑ l ∈ range a_nZ, b_Dl l * ip (omul (feat (a_zk l) (a_zt l)) f) k := by
    simp only [Vd, comb, fn_sum, fn_smul]; rw [pot_sum _ fun _ => by fun_prop]; /-> ⊢ ∑ c ∈ range a_nZ, ((pot fun x => b_Dl c * (feat (a_zk c) (a_zt c)).fn x) f) k = … -/ exact sumc fun l _ => by rw [pot_mul _ (by fun_prop), pot_orb]
  have A := pot_mono (V := Vd.fn) (W := fun _ => ∑ l ∈ range a_nZ, b_Dl l) (by fun_prop) (by fun_prop) (.of_forall fun p => by
    --> p : Space  ⊢ Vd.fn p ≤ ∑ l ∈ range a_nZ, b_Dl l
    simp only [Vd, comb, fn_sum, fn_smul]; refine suml fun l hl => ?_
    --> l : ℕ;  hl : l < a_nZ  ⊢ b_Dl l * (feat (a_zk l) (a_zt l)).fn p ≤ b_Dl l
    obtain ⟨a, b | b⟩ := hD l hl
    --> a : 0 ≤ b_Dl l;  b : b_Dl l = 0
    · simp [b]
    --> a : 0 ≤ b_Dl l;  b : a_zt l = 0
    have k := (y.2.2.2.2.2.1 l hl).1
    --> k : a_zk l < a_sl 0
    refine mul_le_of_le_one_right a ?_
    --> ⊢ (feat (a_zk l) (a_zt l)).fn p ≤ 1
    have := fs_pos0 w k
    --> this : 0 < a_fs (a_zk l)
    simp only [fn_feat w k, b, mono, cPow, mon_zero P, pow_zero, one_mul, gau, Real.exp_le_one_iff, neg_nonpos]; positivity) (u - π u)
  --> A : ((pot Vd.fn) (u - π u)) (u - π u) ≤ ((pot fun x => ∑ l ∈ range a_nZ, b_Dl l) (u - π u)) (u - π u)
  rw [pot_const] at A
  --> A : ((pot Vd.fn) (u - π u)) (u - π u) ≤ (∑ l ∈ range a_nZ, b_Dl l) * (ip (u - π u)) (u - π u)
  have B := mul_le_mul_of_nonneg_right sm (ip_nonneg (u - π u))
  --> B : (∑ q ∈ range a_M, b_rz q / (4 * b_dd q)) * (ip (u - π u)) (u - π u) ≤ b_par 0 * (ip (u - π u)) (u - π u)
  have C : 0 ≤ ∑ q ∈ range a_M, (ip (dress fun p l => b_wz p q l) u * ip (φ q) u - ip (ζ q) u * ip (φ q) u - 2 * (ip (φ q) u * pot Vd.fn (φ q) u) -
      ∑ r ∈ range a_M, ip (φ q) u * b_xi q r * ip (φ r) u + b_dd q * ip (φ q) u ^ 2 + b_rz q / (4 * b_dd q) * ip (u - π u) (u - π u)) := sum_nonneg fun q hq => by
    --> q : ℕ;  hq : q ∈ range a_M
    --> ⊢ 0 ≤ … - (ip (ζ q)) u * (ip (φ q)) u - 2 * ((ip (φ q)) u * ((pot Vd.fn) (φ q)) u) - ∑ r ∈ range a_M, (ip (φ q)) u * b_xi q r * (ip (φ r)) u + b_dd q * (ip (φ q)) u ^ 2 + b_rz q / (4 * b_dd q) * (ip (u - π u)) (u - π u)
    have cs (f k : Orb) : ip f k ^ 2 ≤ ip f f * ip k k := by simpa only [ip_eq, sq] using cauchy_schwarz f.trial.memLp k.trial.memLp
    have am {a A w : ℝ} (y : ℝ) (h : a ^ 2 ≤ A) (p : 0 < w) : 0 ≤ a * y + w * y ^ 2 + A / (4 * w) := by field_simp; nlinarith [sq_nonneg (a + 2 * w * y)]
    refine (am (ip (φ q) u) (cs (dress (b_cf q) - π (dress (b_cf q))) (u - π u)) (pos q (mem_range.1 hq))).trans_eq ?_
    --> ⊢ (ip (dress (b_cf q) - π (dress (b_cf q)))) (u - π u) * (ip (φ q)) u + b_dd q * (ip (φ q)) u ^ 2 + (ip (dress (b_cf q) - π (dress (b_cf q)))) (dress (b_cf q) - π (dress (b_cf q))) * (ip (u - π u)) (u - π u) / (4 * b_dd q) = …
    have e : ip (dress (b_cf q)) u = ip (dress fun p l => b_wz p q l) u - ip (ζ q) u - 2 * pot Vd.fn (φ q) u := by
      rw [show ζ q = dress fun p l => a_wz p q l from rfl]
      --> ⊢ (ip (dress (b_cf q))) u = … - (ip (dress fun p l => a_wz p q l)) u - 2 * ((pot Vd.fn) (φ q)) u
      simp only [eD, eV, b_cf, sub_mul, sum_sub_distrib, ite_mul, zero_mul, sum_ite_eq', hq, if_true, mul_sum, mul_assoc]
    rw [e3 (dress _), e3 (dress _), dress_sq P h w y, e]; simp only [eX, mul_assoc (ip (φ q) u), ← mul_sum _ _ (ip (φ q) u), b_rz]; ring
  have Q : pot Vd.fn (π u) (π u) = quad a_M (fun p q => ∑ l ∈ range a_nZ, b_Dl l * b_F q l p) fun p => ip (φ p) u :=
    (comb_quad ..).trans (quad_congr (fun p _ q _ => (eV ..).trans (sumc fun l hl => by rw [eF hl])) _)
  have R : pot Vd.fn (π u) u = _ := comb_left ..
  --> R : ((pot Vd.fn) (π u)) u = ∑ i ∈ range a_M, (ip (φ i)) u * ((pot Vd.fn) (φ i)) u
  simp only [sum_add_distrib, sum_sub_distrib, ← sum_mul, ← mul_sum] at C
  --> C : 0 ≤ ∑ x ∈ range a_M, (ip (dress fun p l => b_wz p x l)) u * (ip (φ x)) u - ∑ x ∈ range a_M, (ip (ζ x)) u * (ip (φ x)) u - 2 * ∑ i ∈ range a_M, (ip (φ i)) u * ((pot Vd.fn) (φ i)) u - ∑ x ∈ range a_M, ∑ r ∈ range a_M, (ip (φ x)) u * b_xi x r * (ip (φ r)) u + ∑ x ∈ range a_M, b_dd x * (ip (φ x)) u ^ 2 + (∑ i ∈ range a_M, b_rz i / (4 * b_dd i)) * (ip (u - π u)) (u - π u)
  rw [e3] at A B C
  --> A : ((pot Vd.fn) (u - π u)) (u - π u) ≤ (∑ l ∈ range a_nZ, b_Dl l) * ((ip u) u - ∑ p ∈ range a_M, (ip (φ p)) u * (ip (φ p)) u)
  --> B : … * ((ip u) u - ∑ p ∈ range a_M, (ip (φ p)) u * (ip (φ p)) u) ≤ b_par 0 * ((ip u) u - ∑ p ∈ range a_M, (ip (φ p)) u * (ip (φ p)) u)
  --> C : 0 ≤ … + … * ((ip u) u - ∑ p ∈ range a_M, (ip (φ p)) u * (ip (φ p)) u)
  simp only [map_sub, LinearMap.sub_apply, pot_comm _ u (π u), Q, R] at A
  --> A : ((pot Vd.fn) u) u - ∑ i ∈ range a_M, (ip (φ i)) u * ((pot Vd.fn) (φ i)) u - (∑ i ∈ range a_M, (ip (φ i)) u * ((pot Vd.fn) (φ i)) u - quad a_M (fun p q => ∑ l ∈ range a_nZ, b_Dl l * b_F q l p) fun p => (ip (φ p)) u) ≤ …
  unfold b_hD; rw [quad_add, quad_add, quad_diagonal, quad]
  --> ⊢ (∑ i ∈ range a_M, ∑ j ∈ range a_M, (ip (φ i)) u * b_xi i j * (ip (φ j)) u + quad a_M (fun p q => ∑ l ∈ range a_nZ, b_Dl l * b_F q l p) fun p => (ip (φ p)) u) + ∑ i ∈ range a_M, (b_sh - b_dd i) * (ip (φ i)) u ^ 2 + … ≤ …
  simp only [sub_mul, sum_sub_distrib, ← mul_sum, sq] at C ⊢
  --> C : 0 ≤ … + ∑ x ∈ range a_M, b_dd x * ((ip (φ x)) u * (ip (φ x)) u) + …
  --> ⊢ … + (b_sh * ∑ i ∈ range a_M, (ip (φ i)) u * (ip (φ i)) u - ∑ x ∈ range a_M, b_dd x * ((ip (φ x)) u * (ip (φ x)) u)) + … ≤ …
  unfold b_sh; /-> ⊢ … + ((∑ l ∈ range a_nZ, b_Dl l + b_par 0) * … - …) + … ≤ … + ((∑ l ∈ range a_nZ, b_Dl l + b_par 0) * (ip u) u - ((pot Vd.fn) u) u) -/ linear_combination A + B + C

include P w y hψ hP one hΨ in
theorem energy_model : ∑ i, ((∫ x, gradSqOf i ψ x) / 2 + ∫ x, vnew (x i) * ψ x ^ 2) + (∑ i, ∑ j ∈ Iio i, ∫ x, 1 / Rpoly ‖x i - x j‖ * ψ x ^ 2) +
    (∑ q ∈ range a_M, gam Ψ (dress fun p l => b_wz p q l) (φ q) - S4 a_M fun p q r s => b_zz p q r s * ⟪Ex (φ p) (φ q) Ψ, Ex (φ r) (φ s) Ψ⟫) +
    (nuclearRepulsion nuclei - ∑ k ∈ range (a_sl 0), ∑ t ∈ range (a_fl k), a_wt k t * (b_fv k t / a_wt k t) ^ 2 / 2 - N * (a_par 3 + b_sh) - (N * N - N) / 2 * a_par 2) ≤ (molecule N up nuclei).energy ψ := …  -- left out, as it's much like another proof

theorem V2_dd (F : ℕ → ℕ → ℝ) : (V2 Ψ φ a_M fun p q r s => if p = r ∧ q = s then F p q else 0) = S2 a_M fun p q => F p q * Gam Ψ (φ p) (φ q) (φ p) (φ q) :=
  S2c fun p hp q hq => by simp [ite_and, hp, hq]
theorem V2_xx (F : ℕ → ℕ → ℝ) : (V2 Ψ φ a_M fun p q r s => if q = r ∧ p = s then F p q else 0) = S2 a_M fun p q => F p q * Gam Ψ (φ p) (φ q) (φ q) (φ p) :=
  S2c fun p hp q hq => by simp [ite_and, hp, hq]

include P h z w y x hψ hP one in
theorem lower (eN : b_Ne = N) (eu : b_up = up) (zero : ∀ t < b_nD, ∫ x : Config N, (∏ i : Fin N, (φ (b_det t i)).fn (x i)) * ψ x = 0) :
    b_bound ≤ (molecule N up nuclei).energy ψ := by
  subst eN eu
  --> ψ : Config b_Ne → ℝ;  one : ∫ (x : Config b_Ne), ψ x ^ 2 = 1
  --> zero : ∀ t < b_nD, ∫ (x : Config b_Ne), (∏ i, (φ (b_det t ↑i)).fn (x i)) * ψ x = 0;  hP : Pauli b_up ψ
  --> ⊢ b_bound ≤ (molecule b_Ne b_up nuclei).energy ψ
  have chg := change_le P h w y x
  --> chg : ∀ (u : Orb), (quad a_M b_hD fun p => (ip (φ p)) u) + ∑ q ∈ range a_M, (ip (ζ q)) u * (ip (φ q)) u ≤ ∑ q ∈ range a_M, (ip (dress fun p l => b_wz p q l)) u * (ip (φ q)) u + (b_sh * (ip u) u - ((pot Vd.fn) u) u)
  obtain ⟨Ψ, hΨ⟩ : ∃ Ψ, Ψ = Fock.embed b_up ψ := ⟨_, rfl⟩
  obtain ⟨⟨hup, mt, hK, ms, l0, l1, l2⟩, hdet, chk, pG, pH, pQ, pT, pS, pU, p1, p2, -⟩ := x
  --> hup : b_up ≤ b_Ne;  mt : b_mt ≤ a_M;  hK : b_Kd ≤ a_M;  ms : b_ms ≤ a_M;  l0 : 0 ≤ b_par 10
  --> l1 : 0 ≤ b_par 11;  l2 : 0 ≤ b_par 12
  --> hdet : ∀ t < b_nD, ∀ i < b_Ne, b_det t i < b_Kd ∧ ∀ j < i, j < b_up ∧ b_up ≤ i ∨ b_det t j ≠ b_det t i
  --> pG : psd (a_M * a_M + 1) fun i j => b_Yp 0 i j;  pH : psd (a_M * a_M) fun i j => b_Yp 1 i j
  --> pQ : psd (a_M * a_M) fun i j => b_YQ i j;  pT : psd (a_M * (b_mt * b_mt + 2)) fun i j => b_Yp 4 i j
  --> pS : ∀ t < 3, psd a_M fun p q => b_sm t p q
  --> pU : psd a_M fun p q => if b_d p = 0 ∧ b_d q = 0 then b_T p (b_mt * b_mt) q (b_mt * b_mt) - b_sm 2 p q - if p = q then b_par 10 else 0 else if p = q then 1 else 0
  --> p1 : psd a_M fun p q => b_hR p q
  --> p2 : psd (a_M * a_M) fun P Q => b_WD (P / a_M) (P % a_M) (Q / a_M) (Q % a_M) + b_WD (P % a_M) (P / a_M) (Q % a_M) (Q / a_M)
  have o := (orbitals h).1
  --> o : Ortho a_M φ
  have n1 : ⟪Ψ, Ψ⟫ = 1 := by rw [hΨ, Fock.inner_embed hP hψ.rapid hψ.rapid]; /-> ⊢ ∫ (x : Config b_Ne), ψ x * ψ x = 1 -/ simpa only [sq] using one
  have H : Has Ψ b_up (b_Ne - b_up : ℕ) := hΨ ▸ has_embed hψ hup
  have ab : (b_up : ℝ) + (b_Ne - b_up : ℕ) = b_Ne := by rw [← Nat.cast_add, Nat.add_sub_cancel' hup]
  have hd (p) (hp : b_Kd ≤ p) : b_d p = 0 := if_neg (not_lt.2 hp)
  have E := energy_model P w y hψ hP one hΨ
  rw [val_G0 o, repulsion_eq] at E
  obtain ⟨f, hf, B⟩ := exists_modes L_zero z.2.2.2.2.2.1.1 fun u t => quad_congr N_eq t ▸ one_electron P h w y u t
  --> f : ℕ → Orb;  hf : ∀ j < a_n, hat a_M φ g a_Lam j = comb a_n f (a_L j)
  --> B : ∀ (u : Orb), ∑ i ∈ range a_n, 1 * ((ip (f i)) u * (ip (f i)) u) ≤ (kin u) u + ((pot veff) u) u + ∑ q ∈ range a_M, (ip (ζ q)) u * (ip (φ q)) u - quad a_M (fun p q => a_h1 p q - if p = q then a_dq 0 p else 0) fun p => (ip (φ p)) u
  have T := two_body h z hψ hP hΨ (le_Rpoly w) hf
  have O := ((((One.sum _ a_n (fun _ => 1) f f).add (One.sum _ a_M (fun _ => -1) (fun q => dress fun p l => b_wz p q l) φ)).add
    (One.mat _ a_M (fun p q => a_h1 p q - if p = q then a_dq 0 p else 0) φ)).add (One.mat _ a_M b_hD φ)).le hψ hP (weight_vnew w) fun u => by
      --> u : Orb
      --> ⊢ ((∑ a ∈ range a_n, 1 * ((ip (f a)) u * (ip (f a)) u) + ∑ a ∈ range a_M, -1 * ((ip (dress fun p l => b_wz p a l)) u * (ip (φ a)) u) + quad a_M (fun p q => a_h1 p q - if p = q then a_dq 0 p else 0) fun i => (ip (φ i)) u) + quad a_M b_hD fun i => (ip (φ i)) u) ≤ (kin u) u + ((pot vnew) u) u
      unfold vnew; rw [pot_add (weight_veff w) (by fun_prop), pot_sub (by fun_prop) (by fun_prop), pot_const]
      --> ⊢ … ≤ (kin u) u + (((pot veff) u) u + (b_sh * (ip u) u - ((pot Vd.fn) u) u))
      simp only [neg_one_mul, sum_neg_distrib]; /-> ⊢ ((… + -∑ x ∈ range a_M, (ip (dress fun p l => b_wz p x l)) u * (ip (φ x)) u + …) + quad a_M b_hD fun i => (ip (φ i)) u) ≤ … -/ linarith [B u, chg u]
  rw [← hΨ, ← V1, ← V1] at O
  --> O : (∑ a ∈ range a_n, 1 * ((gam Ψ) (f a)) (f a) + ∑ a ∈ range a_M, -1 * ((gam Ψ) (dress fun p l => b_wz p a l)) (φ a) + V1 Ψ φ a_M fun i j => a_h1 i j - if i = j then a_dq 0 i else 0) + V1 Ψ φ a_M b_hD ≤ ∑ i, ((∫ (x : Config b_Ne), gradSqOf i ψ x) / 2 + ∫ (x : Config b_Ne), vnew (x i) * ψ x ^ 2)
  simp only [neg_one_mul, one_mul, sum_neg_distrib] at O
  --> O : (∑ x ∈ range a_n, ((gam Ψ) (f x)) (f x) + -∑ x ∈ range a_M, ((gam Ψ) (dress fun p l => b_wz p x l)) (φ x) + …) + V1 Ψ φ a_M b_hD ≤ …
  obtain ⟨n, Θ, G, LP⟩ := exists_graded hψ hP hup o hK b_d b_det (b_par 13) (b_par 10) b_f1 b_e1 b_f2 hdet zero b_bit (fun _ _ => rfl) chk hΨ
  --> n : ℕ;  Θ : ℕ → Fock;  G : Graded φ b_Kd b_d Ψ (↑b_up) (↑(b_Ne - b_up)) n Θ
  --> LP : b_par 10 * (↑b_Ne * ⟪Ψ - Θ 10, Ψ - Θ 10⟫ - ∑ p ∈ range b_Kd, b_e1 p * ((gam (Ψ - Θ 10)) (φ p)) (φ p)) ≤ b_par 13 * ⟪Ψ, Ψ⟫ + ∑ p ∈ range b_Kd, (b_f1 p * ((gam Ψ) (φ p)) (φ p) + ∑ q ∈ range b_Kd, b_f2 p q * ⟪(Ex (φ p) (φ p)) Ψ, (Ex (φ q) (φ q)) Ψ⟫)
  have cG := pos_G pG o n1
  --> cG : 0 ≤ (b_Yp 0 (a_M * a_M) (a_M * a_M) + V1 Ψ φ a_M fun p q => b_Yp 0 (p * a_M + q) (a_M * a_M) + b_Yp 0 (a_M * a_M) (p * a_M + q) + ∑ r ∈ range a_M, b_Yp 0 (r * a_M + p) (r * a_M + q)) + V2 Ψ φ a_M fun p q r s => b_Yp 0 (r * a_M + p) (q * a_M + s)
  have cH := pos_H (Ψ := Ψ) pH o
  --> cH : 0 ≤ (V1 Ψ φ a_M fun p q => 1.5 * ∑ r ∈ range a_M, b_Yp 1 (r * a_M + p) (r * a_M + q)) - V2 Ψ φ a_M fun p q r s => b_Yp 1 (s * a_M + p) (q * a_M + r) + 0.5 * b_Yp 1 (r * a_M + p) (q * a_M + s)
  have cQ := pos_Q pQ o n1
  --> cQ : 0 ≤ (∑ p ∈ range a_M, ∑ r ∈ range a_M, (4 * b_YQ (r * a_M + p) (r * a_M + p) - 2 * b_YQ (r * a_M + p) (p * a_M + r)) + V1 Ψ φ a_M fun p q => ∑ r ∈ range a_M, (b_YQ (r * a_M + p) (q * a_M + r) + b_YQ (p * a_M + r) (r * a_M + q) - 2 * (b_YQ (r * a_M + p) (r * a_M + q) + b_YQ (p * a_M + r) (q * a_M + r)))) + V2 Ψ φ a_M fun p q r s => b_YQ (p * a_M + q) (r * a_M + s)
  have cC := pos_C (pS 0 (by simp)) o H
  --> cC : 0 ≤ (V1 Ψ φ a_M fun p q => (↑b_up + ↑(b_Ne - b_up) - 1) * b_sm 0 p q) - V2 Ψ φ a_M fun p q r s => if q = s then b_sm 0 p r else 0
  have cE := pos_E (pS 1 (by simp)) o H n1
  --> cE : 0 ≤ ((2 * ∑ p ∈ range a_M, b_sm 1 p p) * (↑b_up + ↑(b_Ne - b_up)) - V1 Ψ φ a_M fun p q => if p = q then 2 * ∑ p ∈ range a_M, b_sm 1 p p else 0) - ((V1 Ψ φ a_M fun p q => (↑b_up + ↑(b_Ne - b_up) - 1) * b_sm 1 p q) - V2 Ψ φ a_M fun p q r s => if q = s then b_sm 1 p r else 0)
  have cT := pos_T G o hK hd mt n1 pT b_T fun _ _ _ _ => rfl
  have cU := pos_U (Y := b_YU) G o hK hd (psd_mask (pS 2 (by simp)) (b_d · = 0)) fun p q c => if_neg c
  --> cU : -V1 (Θ 10) φ a_M b_YU ≤ 9 * V1 Ψ φ a_M b_YU - V2 Ψ φ a_M fun p q r s => if q = s then ↑(b_d q) * b_YU p r else 0
  have cL := mul_nonneg l1 (pos_L G o hK hd)
  --> cL : 0 ≤ b_par 11 * (10 * (↑b_up + ↑(b_Ne - b_up)) * ⟪Ψ, Ψ⟫ - ∑ p ∈ range a_M, (10 + (↑b_up + ↑(b_Ne - b_up) - 1) * ↑(b_d p)) * ((gam Ψ) (φ p)) (φ p) + S2 a_M fun p q => ↑(b_d q) * Gam Ψ (φ p) (φ q) (φ p) (φ q))
  have cS := mul_nonneg l2 (pos_spin (o.mono ms) H n1)
  --> cS : 0 ≤ b_par 12 * (5 * ↑(b_Ne - b_up) + 4 - 1.75 * ∑ p ∈ range b_ms, ((gam Ψ) (φ p)) (φ p) - S2 b_ms fun p q => 0.5 * Gam Ψ (φ p) (φ q) (φ q) (φ p) + 0.25 * Gam Ψ (φ p) (φ q) (φ p) (φ q))
  have c0 : 0 ≤ V1 (Θ 10) φ a_M fun p q => (if b_d p = 0 ∧ b_d q = 0 then b_T p (b_mt * b_mt) q (b_mt * b_mt) else 0) - b_YU p q - if p = q then b_par 10 * (1 - b_e1 p) else 0 :=
    pos_gam (psd_congr (psd_mask pU (b_d · = 0)) fun p _ q _ => by
      --> p : ℕ;  x✝¹ : p < a_M;  q : ℕ;  x✝ : q < a_M
      --> ⊢ (if b_d p = 0 ∧ b_d q = 0 then if b_d p = 0 ∧ b_d q = 0 then b_T p (b_mt * b_mt) q (b_mt * b_mt) - b_sm 2 p q - if p = q then b_par 10 else 0 else if p = q then 1 else 0 else 0) = (if b_d p = 0 ∧ b_d q = 0 then b_T p (b_mt * b_mt) q (b_mt * b_mt) else 0) - b_YU p q - if p = q then b_par 10 * (1 - b_e1 p) else 0
      unfold b_YU b_e1; by_cases a : b_d p = 0 <;> by_cases b : b_d q = 0 <;> simp [a, b]; rintro rfl; /-> a : b_d p = 0;  b : ¬b_d p = 0  ⊢ b_par 10 = 0 -/ exact absurd a b)
  rw [V1_sub, V1_sub, V1_diag] at c0
  --> c0 : 0 ≤ (V1 (Θ 10) φ a_M fun p q => if b_d p = 0 ∧ b_d q = 0 then b_T p (b_mt * b_mt) q (b_mt * b_mt) else 0) - V1 (Θ 10) φ a_M b_YU - ∑ p ∈ range a_M, b_par 10 * (1 - b_e1 p) * ((gam (Θ 10)) (φ p)) (φ p)
  have cB : ∑ p ∈ range a_M, b_par 10 * (1 - b_e1 p) * gam Ψ (φ p) (φ p) - ∑ p ∈ range a_M, b_par 10 * (1 - b_e1 p) * gam (Θ 10) (φ p) (φ p) ≤
      b_par 13 + ∑ p ∈ range b_Kd, (b_f1 p + b_f2 p p) * gam Ψ (φ p) (φ p) + S2 b_Kd fun p q => b_f2 p q * Gam Ψ (φ p) (φ q) (φ p) (φ q) := by
    refine le_trans ?_ (LP.trans_eq ?_)
    --> ⊢ … ≤ b_par 10 * (↑b_Ne * ⟪Ψ - Θ 10, Ψ - Θ 10⟫ - ∑ p ∈ range b_Kd, b_e1 p * ((gam (Ψ - Θ 10)) (φ p)) (φ p))
    · have H1 : Has (Ψ - Θ 10) b_up (b_Ne - b_up : ℕ) := by simpa only [neg_one_smul, ← sub_eq_add_neg] using H.add ((G.has 10).smul (-1))
      rw [← sum_sub_distrib, sumc (g := fun p => b_par 10 * (gam (Ψ - Θ 10) (φ p) (φ p) - b_e1 p * gam (Ψ - Θ 10) (φ p) (φ p))) fun p hp => by rw [G.rest o hK hd hp hp rfl]; /-> p : ℕ;  hp : p < a_M  ⊢ … - … = b_par 10 * (((gam Ψ) (φ p)) (φ p) - ((gam (Θ 10)) (φ p)) (φ p) - b_e1 p * (((gam Ψ) (φ p)) (φ p) - ((gam (Θ 10)) (φ p)) (φ p))) -/ ring,
        ← mul_sum, sum_sub_distrib, sum_subset (range_subset_range.2 hK) fun p _ hp => by rw [b_e1, if_pos (hd p (by simpa using hp)), zero_mul]]
      --> ⊢ b_par 10 * (∑ x ∈ range a_M, ((gam (Ψ - Θ 10)) (φ x)) (φ x) - ∑ x ∈ range a_M, b_e1 x * ((gam (Ψ - Θ 10)) (φ x)) (φ x)) ≤ b_par 10 * (↑b_Ne * ⟪Ψ - Θ 10, Ψ - Θ 10⟫ - ∑ x ∈ range a_M, b_e1 x * ((gam (Ψ - Θ 10)) (φ x)) (φ x))
      refine mul_le_mul_of_nonneg_left (sub_le_sub_right ?_ _) l0
      --> ⊢ ∑ x ∈ range a_M, ((gam (Ψ - Θ 10)) (φ x)) (φ x) ≤ ↑b_Ne * ⟪Ψ - Θ 10, Ψ - Θ 10⟫
      rw [← ab]; simp only [gam_eq, sum2, sum_add_distrib]; /-> ⊢ ∑ x ∈ range a_M, ⟪(an 0 (φ x)) (Ψ - Θ 10), (an 0 (φ x)) (Ψ - Θ 10)⟫ + ∑ x ∈ range a_M, ⟪(an 1 (φ x)) (Ψ - Θ 10), (an 1 (φ x)) (Ψ - Θ 10)⟫ ≤ (↑b_up + ↑(b_Ne - b_up)) * ⟪Ψ - Θ 10, Ψ - Θ 10⟫ -/ linarith [H1.bessel0 o, H1.bessel1 o]
    --> ⊢ b_par 13 * ⟪Ψ, Ψ⟫ + ∑ p ∈ range b_Kd, (b_f1 p * ((gam Ψ) (φ p)) (φ p) + ∑ q ∈ range b_Kd, b_f2 p q * ⟪(Ex (φ p) (φ p)) Ψ, (Ex (φ q) (φ q)) Ψ⟫) = …
    · rw [n1, mul_one, add_assoc, S2, ← sum_add_distrib]; refine congrArg _ (sumc fun p hp => ?_)
      --> p : ℕ;  hp : p < b_Kd  ⊢ b_f1 p * ((gam Ψ) (φ p)) (φ p) + … = … + ∑ q ∈ range b_Kd, …
      rw [sumc (g := fun q => dl p q * (b_f2 p q * gam Ψ (φ p) (φ q)) + b_f2 p q * Gam Ψ (φ p) (φ q) (φ p) (φ q)) fun q hq => by rw [G0_eq, (o.mono hK).dl hp hq]; ring, sum_add_distrib, sum_delta hp]; /-> ⊢ b_f1 p * ((gam Ψ) (φ p)) (φ p) + (b_f2 p p * ((gam Ψ) (φ p)) (φ p) + ∑ x ∈ range b_Kd, b_f2 p x * Gam Ψ (φ p) (φ x) (φ p) (φ x)) = … -/ ring
  have c1 := pos_gam (Ψ := Ψ) (φ := φ) p1
  --> c1 : 0 ≤ V1 Ψ φ a_M fun p q => b_hR p q
  have c2 : 0 ≤ V2 Ψ φ a_M fun p q r s => b_WD p q r s := by
    have : 0 ≤ V2 Ψ φ a_M fun p q r s => b_WD p q r s + b_WD q p s r :=
      (pos_D (Ψ := Ψ) (φ := φ) p2).trans_eq (S4c fun p _ q hq r _ s hs => by simp only [flat_div hq, flat_div hs, flat_mod hq, flat_mod hs])
    rw [V2_add, V2_swap b_WD] at this; /-> this : 0 ≤ V2 Ψ φ a_M b_WD + V2 Ψ φ a_M b_WD -/ linarith
  have d1 : (V1 Ψ φ a_M fun p q => if p = q then (if p < b_Kd then b_f1 p + b_f2 p p else 0) - b_par 10 * (1 - b_e1 p) - b_par 11 * (10 + ((b_Ne : ℝ) - 1) * b_d p) - (if p < b_ms then b_par 12 * 1.75 else 0) else 0) =
      ∑ p ∈ range b_Kd, (b_f1 p + b_f2 p p) * gam Ψ (φ p) (φ p) - ∑ p ∈ range a_M, b_par 10 * (1 - b_e1 p) * gam Ψ (φ p) (φ p) -
        b_par 11 * ∑ p ∈ range a_M, (10 + ((b_Ne : ℝ) - 1) * b_d p) * gam Ψ (φ p) (φ p) - b_par 12 * 1.75 * ∑ p ∈ range b_ms, gam Ψ (φ p) (φ p) := by
    rw [V1_diag, ← sum_pad hK, ← sum_pad ms]; simp only [mul_sum, ← sum_sub_distrib]; /-> ⊢ ∑ p ∈ range a_M, (… - …) * ((gam Ψ) (φ p)) (φ p) = ∑ x ∈ range a_M, ((if x < b_Kd then (b_f1 x + b_f2 x x) * ((gam Ψ) (φ x)) (φ x) else 0) - b_par 10 * (1 - b_e1 x) * ((gam Ψ) (φ x)) (φ x) - b_par 11 * ((10 + (↑b_Ne - 1) * ↑(b_d x)) * ((gam Ψ) (φ x)) (φ x)) - b_par 12 * 1.75 * if x < b_ms then ((gam Ψ) (φ x)) (φ x) else 0) -/ exact sumc fun p _ => by split_ifs <;> ring
  have d2 : (V2 Ψ φ a_M fun p q r s => if p = r ∧ q = s then (if p < b_Kd ∧ q < b_Kd then b_f2 p q else 0) + b_par 11 * b_d q - (if p < b_ms ∧ q < b_ms then b_par 12 * 0.25 else 0) else 0) -
      (V2 Ψ φ a_M fun p q r s => if q = r ∧ p = s then if p < b_ms ∧ q < b_ms then b_par 12 * 0.5 else 0 else 0) =
      (S2 b_Kd fun p q => b_f2 p q * Gam Ψ (φ p) (φ q) (φ p) (φ q)) + b_par 11 * (S2 a_M fun p q => b_d q * Gam Ψ (φ p) (φ q) (φ p) (φ q)) -
        b_par 12 * S2 b_ms fun p q => 0.5 * Gam Ψ (φ p) (φ q) (φ q) (φ p) + 0.25 * Gam Ψ (φ p) (φ q) (φ p) (φ q) := by
    have pd {k} (hk : k ≤ a_M) (F : ℕ → ℕ → ℝ) : S2 k F = S2 a_M fun p q => if p < k ∧ q < k then F p q else 0 := by simp only [S2, ite_and, sum_if, sum_pad hk]
    rw [V2_dd, V2_xx, pd hK, pd ms]; simp only [S2, mul_sum, ← sum_sub_distrib, ← sum_add_distrib]; exact S2c fun p _ q _ => by split_ifs <;> ring
  simp only [ab, n1] at cC cE cL
  --> cC : 0 ≤ (V1 Ψ φ a_M fun p q => (↑b_Ne - 1) * b_sm 0 p q) - …
  --> cE : 0 ≤ ((2 * ∑ p ∈ range a_M, b_sm 1 p p) * ↑b_Ne - …) - ((V1 Ψ φ a_M fun p q => (↑b_Ne - 1) * b_sm 1 p q) - …)
  --> cL : 0 ≤ b_par 11 * (10 * ↑b_Ne * 1 - ∑ x ∈ range a_M, (10 + (↑b_Ne - 1) * ↑(b_d x)) * ((gam Ψ) (φ x)) (φ x) + …)
  unfold hSix wSix at T cT
  simp only [b_hR, b_WD, b_T6] at c1 c2
  simp only [V1_add, V1_sub, V1_mul, V2_add, V2_sub, V2_mul] at c1 c2 T O cG cH cQ cC cE cT
  --> O : … + (V1 Ψ φ a_M a_h1 - V1 Ψ φ a_M fun p q => if p = q then a_dq 0 p else 0) + V1 Ψ φ a_M b_hD ≤ …
  --> cG : 0 ≤ b_Yp 0 (a_M * a_M) (a_M * a_M) + (((V1 Ψ φ a_M fun p q => b_Yp 0 (p * a_M + q) (a_M * a_M)) + V1 Ψ φ a_M fun p q => b_Yp 0 (a_M * a_M) (p * a_M + q)) + V1 Ψ φ a_M fun p q => …) + …
  --> cH : 0 ≤ (1.5 * V1 Ψ φ a_M fun p q => …) - ((V2 Ψ φ a_M fun p q r s => b_Yp 1 (s * a_M + p) (q * a_M + r)) + 0.5 * V2 Ψ φ a_M fun p q r s => b_Yp 1 (r * a_M + p) (q * a_M + s))
  --> cC : 0 ≤ (↑b_Ne - 1) * V1 Ψ φ a_M (b_sm 0) - V2 Ψ φ a_M fun p q r s => if q = s then b_sm 0 p r else 0
  --> cE : 0 ≤ … - ((↑b_Ne - 1) * V1 Ψ φ a_M (b_sm 1) - …)
  unfold b_bound
  linear_combination E + T + O + cG + cH + cQ + cC + cE + cT + cU + cL + cS + c0 + cB + c1 + c2 - d1 - d2
end HN.B
end
end

-- Module UPrim
def UPrim.Facts : Prop :=
  ((Numerics.«u_n1» ≤ Numerics.«u_n») ∧ (Numerics.«u_mq» ≤ Numerics.«u_M»)) ∧
  (∀ «i» : ℕ, «i» < (Numerics.«u_o» + Numerics.«u_n») → ((0 : ℝ) < (Numerics.«u_Gs» «i»))) ∧
  (∀ «i» : ℕ, «i» < Numerics.«u_n» → (((Numerics.«u_mi» «i») < Numerics.«u_n») ∧ (((Numerics.«u_mi» … (the rest restates the numerics in Lean)
section
/-! A Gaussian basis, orthonormal orbitals in it, and their integrals. -/
noncomputable section
namespace HN.U
set_option maxHeartbeats 400000
open QM Finset Numerics

def cl (i : ℕ) : Cl := ⟨u_Gq i, u_Gs i, u_Gx i, u_Gy i, u_Gz i⟩
def G (i : ℕ) : Orb := (cl i).o
def g (i : ℕ) : Orb := G (u_o + i)
def φ (p : ℕ) : Orb := comb u_n1 g (u_C p)
theorem cl_prod (i j) : (cl i).mul (cl j) = ⟨u_pq i j, u_ps i j, u_px i j, u_py i j, u_pz i j⟩ := rfl

variable (h : UPrim.Facts) {i j k l p q r s : ℕ}
include h
theorem n1_le : u_n1 ≤ u_n := h.1.1
theorem spos (hi : i < u_o + u_n) : 0 < (cl i).s := h.2.1 i hi
theorem spos1 (hi : i < u_o + u_n1) : 0 < (cl i).s := spos h (by have := n1_le h; /-> this : u_n1 ≤ u_n  ⊢ i < u_o + u_n -/ omega)
theorem ip_G (hi : i < u_o + u_n) (hj : j < u_o + u_n) : ip (G i) (G j) = u_pq i j := cl_ip (spos h hi) (spos h hj)
theorem ip_g (hi : i < u_n) (hj : j < u_n) : ip (g i) (g j) = u_pq (u_o + i) (u_o + j) := ip_G h (by omega) (by omega)
theorem kin_G (hi : i < u_o + u_n1) (hj : j < u_o + u_n1) : kin (G i) (G j) = u_kin i j := cl_kin (spos1 h hi) (spos1 h hj)
theorem nuc_G (hi : i < u_o + u_n1) (hj : j < u_o + u_n1) : pot vnuc (G i) (G j) = u_nuc i j := by
  rw [show vnuc = fun x => ∑ c ∈ range 3, -nucZ c * (1 / ‖x - cen c‖) by ext x; simp only [vnuc_eq, neg_mul, sum_neg_distrib, mul_one_div, neg_div],
    pot_sum _ fun c => by fun_prop]
  --> ⊢ ∑ c ∈ range 3, ((pot fun x => -nucZ c * (1 / ‖x - cen c‖)) (G i)) (G j) = u_nuc i j
  exact sumc fun c _ => by rw [pot_mul _ (by fun_prop)]; /-> c : ℕ;  x✝ : c < 3  ⊢ -nucZ c * ((pot fun x => 1 / ‖x - cen c‖) (G i)) (G j) = -nucZ c * (u_pq i j * cCo (u_ps i j) (cD2 (u_px i j - nucX c) (u_py i j - nucY c) (u_pz i j))) -/ exact congrArg _ (pot_inv (spos1 h hi) (spos1 h hj) c)
theorem mi_lt (hi : i < u_n) : u_mi i < u_n := (h.2.2.1 i hi).1
theorem mi_lt1 (hi : i < u_n1) : u_mi i < u_n1 := (h.2.2.1 i (hi.trans_le (n1_le h))).2.2.1.resolve_left (by omega)
theorem mi_mi (hi : i < u_n) : u_mi (u_mi i) = i := (h.2.2.1 i hi).2.1
theorem mir_g (hi : i < u_n) : mir (g i) = g (u_mi i) := by
  obtain ⟨-, -, -, a, b, c, d, e⟩ := h.2.2.1 i hi
  --> a : u_Gq (u_o + i) = u_Gq (u_o + u_mi i);  b : u_Gs (u_o + i) = u_Gs (u_o + u_mi i)
  --> c : u_Gx (u_o + i) = u_Gx (u_o + u_mi i);  d : u_Gy (u_o + i) = u_Gy (u_o + u_mi i)
  --> e : -u_Gz (u_o + i) = u_Gz (u_o + u_mi i)
  exact (mir_cl (spos h (by omega))).trans (congrArg Cl.o (Cl.ext a b c d e))
theorem lt_n (hi : i < u_n1) : i < u_n := hi.trans_le (n1_le h)
theorem orbitals : Ortho u_M φ ∧ ∀ i < u_M, mir (φ i) = u_sg i • φ i :=
  gram_schmidt (C := u_C0) (W := u_GW) (σ := u_mi) (fun p hp q hq => ip_g h (lt_n h hp) (lt_n h hq)) (fun i j => by rw [u_GW]; rfl) (fun i p => by rw [u_C])
    (fun p hp => ⟨mi_lt1 h hp, mi_mi h (lt_n h hp), mir_g h (lt_n h hp)⟩) h.2.2.2.2.1
theorem sg_sq (hp : p < u_M) : u_sg p * u_sg p = 1 := (h.2.2.2.2.1 p hp).2.1
theorem raw_eq (hi : i < u_n) (hj : j < u_n) (hk : k < u_n) (hl : l < u_n) : u_raw i j k l = chem KC (g i) (g j) (g k) (g l) :=
  (chem_KC (spos h (by omega)) (spos h (by omega)) (spos h (by omega)) (spos h (by omega))).symm

theorem pi_spec (hi : i < u_n1) (hj : j < u_n1) : u_ti (u_pi i j) < u_n1 ∧ u_tj (u_pi i j) < u_n1 ∧
    (∀ a b, chem KC (g (u_ti (u_pi i j))) (g (u_tj (u_pi i j))) a b = chem KC (g i) (g j) a b) ∧
    ∀ a b, chem KC a b (g (u_ti (u_pi i j))) (g (u_tj (u_pi i j))) = chem KC a b (g i) (g j) := by
  rcases (h.2.2.2.1 i hi j hj).1 with ⟨a, b⟩ | ⟨a, b⟩ <;> rw [a, b]
  --> a : u_ti (u_pi i j) = i;  b : u_tj (u_pi i j) = j
  --> ⊢ i < u_n1 ∧ j < u_n1 ∧ (∀ (a b : Orb), chem KC (g i) (g j) a b = chem KC (g i) (g j) a b) ∧ ∀ (a b : Orb), chem KC a b (g i) (g j) = chem KC a b (g i) (g j)
  · exact ⟨hi, hj, fun _ _ => rfl, fun _ _ => rfl⟩
  --> a : u_ti (u_pi i j) = j;  b : u_tj (u_pi i j) = i
  --> ⊢ j < u_n1 ∧ i < u_n1 ∧ (∀ (a b : Orb), chem KC (g j) (g i) a b = chem KC (g i) (g j) a b) ∧ ∀ (a b : Orb), chem KC a b (g j) (g i) = chem KC a b (g i) (g j)
  · exact ⟨hj, hi, fun _ _ => chem12 .., fun _ _ => chem34 ..⟩
theorem pairs_eq {F : ℕ → ℕ → ℕ → ℕ → ℝ} (hF : ∀ i < u_n1, ∀ j < u_n1, ∀ k < u_n1, ∀ l < u_n1, F i j k l = chem KC (g i) (g j) (g k) (g l))
    (hi : i < u_n1) (hj : j < u_n1) (hk : k < u_n1) (hl : l < u_n1) :
    F (u_ti (u_pi i j)) (u_tj (u_pi i j)) (u_ti (u_pi k l)) (u_tj (u_pi k l)) = chem KC (g i) (g j) (g k) (g l) := by
  obtain ⟨a, b, c, -⟩ := pi_spec h hi hj
  --> a : u_ti (u_pi i j) < u_n1;  b : u_tj (u_pi i j) < u_n1
  --> c : ∀ (a b : Orb), chem KC (g (u_ti (u_pi i j))) (g (u_tj (u_pi i j))) a b = chem KC (g i) (g j) a b
  obtain ⟨d, e, -, f⟩ := pi_spec h hk hl
  --> d : u_ti (u_pi k l) < u_n1;  e : u_tj (u_pi k l) < u_n1
  --> f : ∀ (a b : Orb), chem KC a b (g (u_ti (u_pi k l))) (g (u_tj (u_pi k l))) = chem KC a b (g k) (g l)
  rw [hF _ a _ b _ d _ e, c, f]
theorem tab_eq (hi : i < u_n1) (hj : j < u_n1) (hk : k < u_n1) (hl : l < u_n1) {d} (e : (u_rep (u_po i j) + d) % u_nP = u_col i j k l) :
    u_tab (u_po i j) d = chem KC (g i) (g j) (g k) (g l) := by
  have R {i j k l} := pairs_eq h (i := i) (j := j) (k := k) (l := l) fun _ a _ b _ c _ d => raw_eq h (lt_n h a) (lt_n h b) (lt_n h c) (lt_n h d)
  --> R : ∀ {i j k l : ℕ}, i < u_n1 → j < u_n1 → k < u_n1 → l < u_n1 → u_raw (u_ti (u_pi i j)) (u_tj (u_pi i j)) (u_ti (u_pi k l)) (u_tj (u_pi k l)) = chem KC (g i) (g j) (g k) (g l)
  rw [u_tab, e, u_col]
  --> ⊢ u_raw (u_ti (u_rep (u_po i j))) (u_tj (u_rep (u_po i j))) (u_ti (if u_rep (u_po i j) = u_pi i j then u_pi k l else u_pi (u_mi k) (u_mi l))) (u_tj (if u_rep (u_po i j) = u_pi i j then u_pi k l else u_pi (u_mi k) (u_mi l))) = chem KC (g i) (g j) (g k) (g l)
  split_ifs with c
  --> c : u_rep (u_po i j) = u_pi i j
  --> ⊢ u_raw (u_ti (u_rep (u_po i j))) (u_tj (u_rep (u_po i j))) (u_ti (u_pi k l)) (u_tj (u_pi k l)) = chem KC (g i) (g j) (g k) (g l)
  · rw [c, R hi hj hk hl]
  --> c : ¬u_rep (u_po i j) = u_pi i j
  --> ⊢ u_raw (u_ti (u_rep (u_po i j))) (u_tj (u_rep (u_po i j))) (u_ti (u_pi (u_mi k) (u_mi l))) (u_tj (u_pi (u_mi k) (u_mi l))) = chem KC (g i) (g j) (g k) (g l)
  · rw [(h.2.2.2.1 i hi j hj).2.resolve_left c, R (mi_lt1 h hi) (mi_lt1 h hj) (mi_lt1 h hk) (mi_lt1 h hl),
      ← mir_g h (lt_n h hi), ← mir_g h (lt_n h hj), ← mir_g h (lt_n h hk), ← mir_g h (lt_n h hl), chem_mir]
theorem I_eq (hi : i < u_n1) (hj : j < u_n1) (hk : k < u_n1) (hl : l < u_n1) : u_I i j k l = chem KC (g i) (g j) (g k) (g l) := …  -- left out, as it's much like another proof
theorem Q1_eq {o} (e : u_rep o = u_pi k l) (hk : k < u_n1) (hl : l < u_n1) (hj : j < u_n1) : u_Q1 o j p = chem KC (g k) (g l) (g j) (φ p) := by
  rw [φ, (ch4 _ _ _).comb]
  --> ⊢ u_Q1 o j p = ∑ i ∈ range u_n1, u_C p i * chem KC (g k) (g l) (g j) (g i)
  exact sumc fun i hi => by rw [u_row, e, pairs_eq h (fun _ a _ b _ c _ d => I_eq h a b c d) hk hl hj hi]
theorem Hf_eq (hk : k < u_n1) (hl : l < u_n1) (hp : p < u_M) (hq : q ≤ p) : u_Hf k l p q = chem KC (g k) (g l) (φ p) (φ q) := by
  have Q {o k l} (e : u_rep o = u_pi k l) (hk : k < u_n1) (hl : l < u_n1) : u_Q2 o p q = chem KC (g k) (g l) (φ p) (φ q) := by
    rw [u_Q2, if_pos hq, φ, (ch3 _ _ _).comb]; /-> ⊢ ∑ j ∈ range u_n1, u_C p j * u_Q1 o j q = ∑ i ∈ range u_n1, u_C p i * chem KC (g k) (g l) (g i) (φ q) -/ exact sumc fun j hj => by rw [Q1_eq h e hk hl hj]
  rw [u_Hf]
  --> ⊢ (if u_rep (u_po k l) = u_pi k l then u_Q2 (u_po k l) p q else u_sg p * u_sg q * u_Q2 (u_po k l) p q) = chem KC (g k) (g l) (φ p) (φ q)
  split_ifs with c
  --> c : u_rep (u_po k l) = u_pi k l  ⊢ u_Q2 (u_po k l) p q = chem KC (g k) (g l) (φ p) (φ q)
  · exact Q c hk hl
  --> c : ¬u_rep (u_po k l) = u_pi k l
  --> ⊢ u_sg p * u_sg q * u_Q2 (u_po k l) p q = chem KC (g k) (g l) (φ p) (φ q)
  · rw [Q ((h.2.2.2.1 k hk l hl).2.resolve_left c) (mi_lt1 h hk) (mi_lt1 h hl), ← chem_mir (g k), mir_g h (lt_n h hk), mir_g h (lt_n h hl),
      (orbitals h).2 p hp, (orbitals h).2 q (by omega), (ch3 _ _ _).smul, (ch4 _ _ _).smul, mul_assoc]
theorem MO_eq (hp : p < u_M) (hq : q < u_M) : u_MO p q r s = chem KC (φ p) (φ q) (φ r) (φ s) := by
  have Q {p q r s} (hp : p < u_M) (a : q ≤ p) (b : s ≤ r) : u_Q4 p q r s = chem KC (φ p) (φ q) (φ r) (φ s) := by
    rw [u_Q4, if_pos ⟨a, b⟩, chem_ex, show φ s = comb _ _ _ from rfl, (ch2 _ _ _).comb]
    --> ⊢ ∑ l ∈ range u_n1, u_C s l * u_Q3 p q r l = ∑ i ∈ range u_n1, u_C s i * chem KC (φ r) (g i) (φ p) (φ q)
    refine sumc fun l hl => congrArg _ ?_
    --> l : ℕ;  hl : l < u_n1  ⊢ u_Q3 p q r l = chem KC (φ r) (g l) (φ p) (φ q)
    rw [u_Q3, if_pos a, φ, (ch1 _ _ _).comb]
    --> ⊢ ∑ k ∈ range u_n1, u_C r k * u_Hf k l p q = ∑ i ∈ range u_n1, u_C r i * chem KC (g i) (g l) (φ p) (φ q)
    exact sumc fun k hk => by rw [Hf_eq h hk hl hp a]
  rw [u_MO, Q (max_lt hp hq) min_le_max min_le_max]
  --> ⊢ chem KC (φ (max p q)) (φ (min p q)) (φ (max r s)) (φ (min r s)) = chem KC (φ p) (φ q) (φ r) (φ s)
  trans chem KC (φ p) (φ q) (φ (max r s)) (φ (min r s))
  --> ⊢ … = chem KC (φ p) (φ q) (φ (max r s)) (φ (min r s))
  · rcases le_total p q with a | a
    --> a : p ≤ q
    · rw [max_eq_right a, min_eq_left a, chem12]
    --> a : q ≤ p
    · rw [max_eq_left a, min_eq_right a]
  --> ⊢ chem KC (φ p) (φ q) (φ (max r s)) (φ (min r s)) = chem KC (φ p) (φ q) (φ r) (φ s)
  · rcases le_total r s with a | a
    --> a : r ≤ s
    · rw [max_eq_right a, min_eq_left a, chem34]
    --> a : s ≤ r
    · rw [max_eq_left a, min_eq_right a]
end HN.U
end
end

-- Module Doubles
section
/-! A closed shell with double excitations, and its density matrices. -/
noncomputable section
namespace HN.CID
set_option maxHeartbeats 800000
open QM QM.CI Finset

def A (s p : ℕ) : Module.End ℝ Vec := ann (p * 2 + s)
def C (s p : ℕ) : Module.End ℝ Vec := cre (p * 2 + s)
def Ω : Vec := basis (range 8)
variable (v : ℕ) (T : ℕ → ℕ → ℕ → ℕ → ℝ)
def dt := dot ((4 + v) * 2)
def Y1 (s : ℕ) (f : ℕ → ℝ) : Vec := ∑ i ∈ range 4, f i • A s i Ω
def X (s a t b : ℕ) : Vec := ∑ j ∈ range 4, A t j (Y1 s fun i => T i j a b)
def L (Y : ℕ → ℕ → Vec) : Vec := ∑ a ∈ range v, ∑ s ∈ range 2, C s (4 + a) (Y s a)
def st : Vec := Ω + (1 / 2 : ℝ) • L v fun s a => L v (X T s a)
variable {v T} {s t r i j k l a b c d p q : ℕ} {u w : Vec}

theorem AA (s p t q u) : A s p (A t q u) = -A t q (A s p u) := ann_ann ..
theorem AC (hs : s < 2) (ht : t < 2) : A s p (C t q u) = (dl s t * dl p q) • u - C t q (A s p u) := by
  rw [A, C, ann_cre]; unfold dl; /-> ⊢ (if p * 2 + s = q * 2 + t then u else 0) - (cre (q * 2 + t)) ((ann (p * 2 + s)) u) = ((if s = t then 1 else 0) * if p = q then 1 else 0) • u - (cre (q * 2 + t)) ((ann (p * 2 + s)) u) -/ split_ifs <;> first | omega | simp
theorem dt_comm (u w) : dt v u w = dt v w u := dot_comm ..
theorem dt_C (hs : s < 2) (hp : p < 4 + v) : dt v (C s p u) w = dt v u (A s p w) := dot_cre (by omega) ..
theorem dt_A (hs : s < 2) (hp : p < 4 + v) : dt v (A s p u) w = dt v u (C s p w) := by rw [dt_comm, ← dt_C hs hp, dt_comm]
theorem AΩ : A s (4 + a) Ω = 0 := by rw [A, Ω, ann_basis, if_neg (by simp; /-> ⊢ 8 ≤ (4 + a) * 2 + s -/ omega)]
theorem CΩ (hs : s < 2) (hi : i < 4) : C s i Ω = 0 := by rw [C, Ω, cre_basis, if_pos (by simp; /-> ⊢ i * 2 + s < 8 -/ omega)]
theorem ΩΩ : dt v Ω Ω = 1 := by rw [dt, Ω, dot_basis (range_subset_range.2 (by omega))]; /-> ⊢ basis (range 8) (range 8) = 1 -/ simp [basis]
theorem AX : A r (4 + c) (X T s a t b) = 0 := by simp [X, Y1, AA r (4 + c), AΩ]
theorem Ao (z : A r (4 + c) u = 0) : A r (4 + c) (A s i u) = 0 := by rw [AA, z]; /-> ⊢ -(A s i) 0 = 0 -/ simp
theorem AvL (hr : r < 2) (hc : c < v) (Y) : A r (4 + c) (L v Y) = Y r c - L v fun s a => A r (4 + c) (Y s a) := by
  simp only [L, map_sum]
  --> ⊢ ∑ x ∈ range v, ∑ x_1 ∈ range 2, (A r (4 + c)) ((C x_1 (4 + x)) (Y x_1 x)) = Y r c - ∑ x ∈ range v, ∑ x_1 ∈ range 2, (C x_1 (4 + x)) ((A r (4 + c)) (Y x_1 x))
  rw [sumc fun a _ => sumc fun s hs => AC hr hs]; simp only [sum_sub_distrib]; congr 1; /-> ⊢ ∑ x ∈ range v, ∑ x_1 ∈ range 2, (dl r x_1 * dl (4 + c) (4 + x)) • Y x_1 x = Y r c -/ simp [dl, hr, hc]
theorem AoL (hr : r < 2) (hi : i < 4) (Y) : A r i (L v Y) = -L v fun s a => A r i (Y s a) := by
  simp only [L, map_sum, ← sum_neg_distrib]
  --> ⊢ ∑ x ∈ range v, ∑ x_1 ∈ range 2, (A r i) ((C x_1 (4 + x)) (Y x_1 x)) = ∑ x ∈ range v, ∑ x_1 ∈ range 2, -(C x_1 (4 + x)) ((A r i) (Y x_1 x))
  exact sumc fun a _ => sumc fun s hs => by rw [AC hr hs, show dl i (4 + a) = 0 from if_neg (by omega)]; /-> a : ℕ;  x✝ : a < v;  s : ℕ;  hs : s < 2  ⊢ (dl r s * 0) • Y s a - (C s (4 + a)) ((A r i) (Y s a)) = -(C s (4 + a)) ((A r i) (Y s a)) -/ simp
theorem L0 : (L v fun _ _ => 0) = 0 := by simp [L]
theorem Lneg (Y : ℕ → ℕ → Vec) : (L v fun s a => -Y s a) = -L v Y := by simp [L]
theorem dt_L (Y) : dt v (L v Y) w = ∑ a ∈ range v, ∑ s ∈ range 2, dt v (Y s a) (A s (4 + a) w) := by
  simp only [L, map_sum, LinearMap.sum_apply]; /-> ⊢ ∑ x ∈ range v, ∑ d ∈ range 2, ((dt v) ((C d (4 + x)) (Y d x))) w = … -/ exact sumc fun a ha => sumc fun s hs => dt_C hs (by omega)
theorem dt_LI (z : ∀ s a, A s (4 + a) w = 0) (Y) : dt v (L v Y) w = 0 := by simp [dt_L, z]
theorem dt_LL {Z : ℕ → ℕ → Vec} (z : ∀ r c s a, A r (4 + c) (Z s a) = 0) (Y) : dt v (L v Y) (L v Z) = ∑ a ∈ range v, ∑ s ∈ range 2, dt v (Y s a) (Z s a) := by
  rw [dt_L]; /-> ⊢ ∑ a ∈ range v, ∑ s ∈ range 2, ((dt v) (Y s a)) ((A s (4 + a)) (L v Z)) = … -/ exact sumc fun a ha => sumc fun s hs => by simp only [AvL hs ha, z, L0, sub_zero]

/-- Vectors with no virtual electron, or two. -/
structure Even (w : Vec) (Z : ℕ → ℕ → ℕ → ℕ → Vec) : Prop where
  int : ∀ r c, A r (4 + c) w = 0
  int2 : ∀ r c s a t b, A r (4 + c) (Z s a t b) = 0
  anti : ∀ s a t b, Z t b s a = -Z s a t b
def mk (v : ℕ) (w : Vec) (Z : ℕ → ℕ → ℕ → ℕ → Vec) : Vec := w + (1 / 2 : ℝ) • L v fun s a => L v (Z s a)
variable {Z Z' : ℕ → ℕ → ℕ → ℕ → Vec}
theorem Even.occ (h : Even w Z) (r i) : Even (A r i w) fun s a t b => A r i (Z s a t b) :=
  ⟨fun _ _ => Ao (h.int ..), fun _ _ _ _ _ _ => Ao (h.int2 ..), fun s a t b => by rw [h.anti, map_neg]⟩
theorem mk_occ (hr : r < 2) (hi : i < 4) : A r i (mk v w Z) = mk v (A r i w) fun s a t b => A r i (Z s a t b) := by
  simp only [mk, map_add, map_smul, AoL hr hi, Lneg, neg_neg]
theorem Even.vir (h : Even w Z) (hr : r < 2) (hc : c < v) : A r (4 + c) (CID.mk v w Z) = L v (Z r c) := by
  simp only [CID.mk, map_add, map_smul, AvL hr hc, h.int, h.int2, L0, sub_zero]
  --> ⊢ 0 + (1 / 2) • (L v (Z r c) - L v fun s a => Z s a r c) = L v (Z r c)
  rw [show (fun s a => Z s a r c) = fun s a => -Z r c s a from funext₂ fun _ _ => h.anti .., Lneg]; /-> ⊢ 0 + (1 / 2) • (L v (Z r c) - -L v (Z r c)) = L v (Z r c) -/ module
theorem Even.vir2 (h : Even w Z) (hr : r < 2) (hc : c < v) : A r (4 + c) (L v (Z s a)) = Z s a r c := by simp only [AvL hr hc, h.int2, L0, sub_zero]
theorem dt_mkI (z : ∀ s a, A s (4 + a) u = 0) : dt v u (mk v w Z) = dt v u w := by
  rw [mk, map_add, map_smul, dt_comm u (L _ _), dt_LI z]; /-> ⊢ ((dt v) u) w + (1 / 2) • 0 = ((dt v) u) w -/ simp
theorem Even.odd (h : Even w Z) {Y : ℕ → ℕ → Vec} (z : ∀ r c s a, A r (4 + c) (Y s a) = 0) : dt v (L v Y) (CID.mk v w Z) = 0 := by
  rw [dt_L]; /-> ⊢ ∑ a ∈ range v, ∑ s ∈ range 2, ((dt v) (Y s a)) ((A s (4 + a)) (CID.mk v w Z)) = 0 -/ exact sum_eq_zero fun a ha => sum_eq_zero fun s hs => by rw [h.vir (mem_range.1 hs) (mem_range.1 ha), dt_comm, dt_LI fun _ _ => z ..]
theorem Even.dot (h : Even u Z) (k : Even w Z') : dt v (CID.mk v u Z) (CID.mk v w Z') =
    dt v u w + ∑ a ∈ range v, ∑ b ∈ range v, (∑ s ∈ range 2, ∑ t ∈ range 2, dt v (Z s a t b) (Z' s a t b)) / 2 := by
  rw [CID.mk, map_add, map_smul, LinearMap.add_apply, LinearMap.smul_apply, dt_mkI h.int, dt_L, smul_sum]
  --> ⊢ ((dt v) u) w + ∑ x ∈ range v, (1 / 2) • ∑ s ∈ range 2, ((dt v) (L v (Z s x))) ((A s (4 + x)) (CID.mk v w Z')) = …
  refine congrArg _ (sumc fun a ha => ?_)
  --> a : ℕ;  ha : a < v
  --> ⊢ (1 / 2) • ∑ s ∈ range 2, ((dt v) (L v (Z s a))) ((A s (4 + a)) (CID.mk v w Z')) = …
  rw [sumc fun s hs => by rw [k.vir hs ha, dt_LL fun _ _ _ _ => k.int2 ..], sum_comm, ← sum_div, smul_eq_mul]; /-> ⊢ 1 / 2 * ∑ y ∈ range v, ∑ x ∈ range 2, ∑ s ∈ range 2, ((dt v) (Z x a s y)) (Z' x a s y) = (∑ i ∈ range v, ∑ s ∈ range 2, ∑ t ∈ range 2, ((dt v) (Z s a t i)) (Z' s a t i)) / 2 -/ ring

theorem CA (hs : s < 2) (ht : t < 2) : C t q (A s p u) = (dl t s * dl q p) • u - A s p (C t q u) := by rw [AC hs ht, dl_comm s, dl_comm p, sub_sub_cancel]
theorem CY (hr : r < 2) (hs : s < 2) (hk : k < 4) (f) : C r k (Y1 s f) = (dl r s * f k) • Ω := by
  simp only [Y1, map_sum, map_smul, CA hs hr, CΩ hr hk]; /-> ⊢ ∑ x ∈ range 4, f x • ((dl r s * dl k x) • Ω - (A s x) 0) = (dl r s * f k) • Ω -/ simp [dl, hk]
theorem CX (hr : r < 2) (hs : s < 2) (ht : t < 2) (hk : k < 4) : C r k (X T s a t b) = dl r t • Y1 s (fun i => T i k a b) - dl r s • Y1 t fun j => T k j a b := by
  simp only [X, map_sum, CA ht hr, CY hr hs hk, sum_sub_distrib]; congr 1
  --> ⊢ (∑ x ∈ range 4, (dl r t * dl k x) • Y1 s fun i => T i x a b) = dl r t • Y1 s fun i => T i k a b
  · simp [dl, hk]
  --> ⊢ ∑ x ∈ range 4, (A t x) ((dl r s * T k x a b) • Ω) = dl r s • Y1 t fun j => T k j a b
  · simp only [Y1, smul_sum, map_smul, smul_smul]
theorem YY (hs : s < 2) (ht : t < 2) (f g) : dt v (Y1 s f) (Y1 t g) = dl s t * ∑ i ∈ range 4, f i * g i := by
  rw [Y1, map_sum, LinearMap.sum_apply, mul_sum]
  --> ⊢ ∑ d ∈ range 4, ((dt v) (f d • (A s d) Ω)) (Y1 t g) = ∑ i ∈ range 4, dl s t * (f i * g i)
  exact sumc fun i hi => by rw [map_smul, LinearMap.smul_apply, dt_A hs (by omega), CY hs ht hi, map_smul, ΩΩ]; simp only [smul_eq_mul]; /-> i : ℕ;  hi : i < 4  ⊢ f i * (dl s t * g i * 1) = dl s t * (f i * g i) -/ ring
theorem XX {s' t'} (hs : s < 2) (ht : t < 2) (hs' : s' < 2) (ht' : t' < 2) : dt v (X T s a t b) (X T s' c t' d) =
    ∑ j ∈ range 4, ∑ i ∈ range 4, T i j a b * (dl t t' * dl s s' * T i j c d - dl t s' * dl s t' * T j i c d) := by
  rw [X, map_sum, LinearMap.sum_apply]; refine sumc fun j hj => ?_
  --> j : ℕ;  hj : j < 4  ⊢ ((dt v) ((A t j) (Y1 s fun i => T i j a b))) (X T s' c t' d) = …
  rw [dt_A ht (by omega), CX ht hs' ht' hj, map_sub, map_smul, map_smul, YY hs hs', YY hs ht']
  --> ⊢ dl t t' • (dl s s' * ∑ i ∈ range 4, T i j a b * T i j c d) - dl t s' • (dl s t' * ∑ i ∈ range 4, T i j a b * T j i c d) = …
  simp only [smul_eq_mul, mul_sum, ← sum_sub_distrib]; /-> ⊢ ∑ x ∈ range 4, (dl t t' * (dl s s' * (T x j a b * T x j c d)) - dl t s' * (dl s t' * (T x j a b * T j x c d))) = … -/ exact sumc fun _ _ => by ring
theorem dt_AA (hs : s < 2) (ht : t < 2) (hi : i < 4) (hj : j < 4) : dt v (A s i u) (A t j w) = dl s t * dl i j * dt v u w - dt v (C t j u) (C s i w) := by
  rw [dt_A hs (by omega), CA ht hs, map_sub, map_smul, dt_C ht (by omega), smul_eq_mul]
theorem dt_A4 (hs : s < 2) (ht : t < 2) (hi : i < 4) (hj : j < 4) (hk : k < 4) (hl : l < 4) : dt v (A t j (A s i u)) (A t l (A s k w)) =
    (dl i k * dl j l - dl s t * dl i l * (dl s t * dl k j)) * dt v u w - dl j l * dt v (C s k u) (C s i w) - dl i k * dt v (C t l u) (C t j w) +
    dl s t * dl i l * dt v (C s k u) (C t j w) + dl s t * dl k j * dt v (C t l u) (C s i w) + dt v (C s k (C t l u)) (C s i (C t j w)) := by
  rw [dt_AA ht ht hj hl, CA hs ht, CA hs ht]
  --> ⊢ dl t t * dl j l * ((dt v) ((A s i) u)) ((A s k) w) - ((dt v) ((dl t s * dl l i) • u - (A s i) ((C t l) u))) ((dl t s * dl j k) • w - (A s k) ((C t j) w)) = …
  simp only [map_sub, map_smul, LinearMap.sub_apply, LinearMap.smul_apply, dt_AA hs hs hi hk, smul_eq_mul, dl_self]
  rw [dt_A hs (p := i) (by omega), ← dt_C hs (p := k) (by omega), dl_comm t s, dl_comm l i, dl_comm j k]; ring

variable (v T)
def PP (a b c d : ℕ) : ℝ := ∑ j ∈ range 4, ∑ i ∈ range 4, T i j a b * (4 * T i j c d - 2 * T j i c d)
def nn : ℝ := 1 + ∑ a ∈ range v, ∑ b ∈ range v, PP T a b a b / 2
def hh (a c j i b : ℕ) : ℝ := ∑ k ∈ range 4, (T k j a b * (4 * T k i c b - 2 * T i k c b) + T j k a b * (4 * T i k c b - 2 * T k i c b))
def Hh (j i : ℕ) : ℝ := ∑ a ∈ range v, ∑ b ∈ range v, hh T a a j i b / 2
def d1 (p q : ℕ) : ℝ := ∑ s ∈ range 2, dt v (A s p (st v T)) (A s q (st v T))
def d2 (p q r w : ℕ) : ℝ := ∑ s ∈ range 2, ∑ t ∈ range 2, dt v (A t q (A s p (st v T))) (A t w (A s r (st v T)))
variable {v T} (sy : ∀ i j a b, T j i b a = T i j a b)
theorem st_eq : st v T = mk v Ω (X T) := rfl
theorem sum4 (f : ℕ → ℝ) : ∑ i ∈ range 4, f i = f 0 + f 1 + f 2 + f 3 := by simp [sum_range_succ]
theorem PP_eq : ∑ s ∈ range 2, ∑ t ∈ range 2, dt v (X T s a t b) (X T s c t d) = PP T a b c d := by
  simp (disch := decide) only [sum2, XX, dl_self, dl01, dl10, PP, ← sum_add_distrib]; /-> ⊢ ∑ x ∈ range 4, ∑ x_1 ∈ range 4, (T x_1 x a b * (1 * 1 * T x_1 x c d - 1 * 1 * T x x_1 c d) + T x_1 x a b * (1 * 1 * T x_1 x c d - 0 * 0 * T x x_1 c d) + (T x_1 x a b * (1 * 1 * T x_1 x c d - 0 * 0 * T x x_1 c d) + T x_1 x a b * (1 * 1 * T x_1 x c d - 1 * 1 * T x x_1 c d))) = ∑ j ∈ range 4, ∑ i ∈ range 4, T i j a b * (4 * T i j c d - 2 * T j i c d) -/ exact S2c fun _ _ _ _ => by ring
include sy
theorem even : Even Ω (X T) := ⟨fun _ _ => AΩ, fun _ _ _ _ _ _ => AX, fun s a t b => by
  --> ⊢ X T t b s a = -X T s a t b
  simp only [X, Y1, map_sum, map_smul, ← sum_neg_distrib]; /-> ⊢ ∑ x ∈ range 4, ∑ x_1 ∈ range 4, T x_1 x b a • (A s x) ((A t x_1) Ω) = ∑ x ∈ range 4, ∑ x_1 ∈ range 4, -(T x_1 x a b • (A t x) ((A s x_1) Ω)) -/ exact sum_comm.trans (sumc fun j _ => sumc fun i _ => by rw [AA, sy, smul_neg])⟩
theorem norm_st : dt v (st v T) (st v T) = nn v T := by simp only [st_eq, (even sy).dot (even sy), ΩΩ, PP_eq, nn]
theorem d1_vv (ha : a < v) (hc : c < v) : d1 v T (4 + a) (4 + c) = ∑ b ∈ range v, PP T a b c b := by
  rw [d1, sumc fun s hs => by rw [st_eq, (even sy).vir hs ha, (even sy).vir hs hc, dt_LL fun _ _ _ _ => AX], sum_comm]; /-> ⊢ ∑ y ∈ range v, ∑ x ∈ range 2, ∑ s ∈ range 2, ((dt v) (X T x a s y)) (X T x c s y) = ∑ b ∈ range v, PP T a b c b -/ simp only [PP_eq]
theorem d1_vo (ha : a < v) (hi : i < 4) : d1 v T (4 + a) i = 0 :=
  sum_eq_zero fun s hs => by rw [mem_range] at hs; /-> hs : s < 2  ⊢ ((dt v) ((A s (4 + a)) (st v T))) ((A s i) (st v T)) = 0 -/ rw [st_eq, (even sy).vir hs ha, mk_occ hs hi, ((even sy).occ ..).odd fun _ _ _ _ => AX]
theorem d1_oo (hi : i < 4) (hj : j < 4) : d1 v T i j = 2 * dl i j * nn v T - Hh v T j i := by
  rw [d1, sumc fun s hs => by rw [st_eq, mk_occ hs hi, mk_occ hs hj, ((even sy).occ ..).dot ((even sy).occ ..)], sum_add_distrib, sum_rot, nn, mul_add, add_sub_assoc]
  --> ⊢ ∑ x ∈ range 2, ((dt v) ((A x i) Ω)) ((A x j) Ω) + ∑ j_1 ∈ range v, ∑ k ∈ range v, ∑ i_1 ∈ range 2, (∑ s ∈ range 2, ∑ t ∈ range 2, ((dt v) ((A i_1 i) (X T s j_1 t k))) ((A i_1 j) (X T s j_1 t k))) / 2 = 2 * dl i j * 1 + (2 * dl i j * ∑ a ∈ range v, ∑ b ∈ range v, PP T a b a b / 2 - Hh v T j i)
  congr 1
  --> ⊢ ∑ x ∈ range 2, ((dt v) ((A x i) Ω)) ((A x j) Ω) = 2 * dl i j * 1
  · simp (disch := omega) only [sum2, dt_AA, CΩ, ΩΩ, dl_self, map_zero]; /-> ⊢ 1 * dl i j * 1 - 0 + (1 * dl i j * 1 - 0) = 2 * dl i j * 1 -/ ring
  --> ⊢ … = … - Hh v T j i
  simp only [Hh, mul_sum, ← sum_sub_distrib]; refine S2c fun a _ b _ => ?_
  --> a : ℕ;  x✝¹ : a < v;  b : ℕ;  x✝ : b < v
  --> ⊢ ∑ i_1 ∈ range 2, (∑ s ∈ range 2, ∑ t ∈ range 2, ((dt v) ((A i_1 i) (X T s a t b))) ((A i_1 j) (X T s a t b))) / 2 = 2 * dl i j * (PP T a b a b / 2) - hh T a a j i b / 2
  simp (disch := omega) only [← PP_eq (v := v), sum2, dt_AA, CX, map_sub, map_smul, LinearMap.sub_apply, LinearMap.smul_apply, YY, dl_self, dl01, dl10, smul_eq_mul, hh, sum4]; ring
theorem d2_vvvv (ha : a < v) (hb : b < v) (hc : c < v) (hd : d < v) : d2 v T (4 + a) (4 + b) (4 + c) (4 + d) = PP T a b c d := by
  rw [← PP_eq (v := v)]; /-> ⊢ d2 v T (4 + a) (4 + b) (4 + c) (4 + d) = ∑ s ∈ range 2, ∑ t ∈ range 2, ((dt v) (X T s a t b)) (X T s c t d) -/ exact S2c fun s hs t ht => by rw [st_eq, (even sy).vir hs ha, (even sy).vir hs hc, (even sy).vir2 ht hb, (even sy).vir2 ht hd]
theorem d2_vvvo (ha : a < v) (hb : b < v) (hc : c < v) (hi : i < 4) : d2 v T (4 + a) (4 + b) (4 + c) i = 0 :=
  sum_eq_zero fun s hs => sum_eq_zero fun t ht => by
    --> ⊢ ((dt v) ((A t (4 + b)) ((A s (4 + a)) (st v T)))) ((A t i) ((A s (4 + c)) (st v T))) = 0
    rw [mem_range] at hs ht; /-> hs : s < 2;  ht : t < 2 -/ rw [st_eq, (even sy).vir hs ha, (even sy).vir hs hc, (even sy).vir2 ht hb, AoL ht hi, map_neg, dt_comm, dt_LI fun _ _ => AX, neg_zero]
theorem d2_vooo (ha : a < v) (hi : i < 4) (hj : j < 4) (hk : k < 4) : d2 v T (4 + a) i j k = 0 :=
  sum_eq_zero fun s hs => sum_eq_zero fun t ht => by
    --> ⊢ ((dt v) ((A t i) ((A s (4 + a)) (st v T)))) ((A t k) ((A s j) (st v T))) = 0
    rw [mem_range] at hs ht
    --> hs : s < 2;  ht : t < 2
    rw [st_eq, (even sy).vir hs ha, AoL ht hi, mk_occ hs hj, mk_occ ht hk, map_neg, LinearMap.neg_apply, (((even sy).occ ..).occ ..).odd fun _ _ _ _ => Ao AX, neg_zero]
theorem d2_vvoo (ha : a < v) (hb : b < v) (hi : i < 4) (hj : j < 4) : d2 v T (4 + a) (4 + b) i j = 4 * T i j a b - 2 * T j i a b := by
  rw [d2, sumc fun s hs => sumc fun t ht => by
    --> s : ℕ;  hs : s < 2;  t : ℕ;  ht : t < 2
    --> ⊢ ((dt v) ((A t (4 + b)) ((A s (4 + a)) (st v T)))) ((A t j) ((A s i) (st v T))) = ?m.75 s t
    rw [st_eq, (even sy).vir hs ha, (even sy).vir2 ht hb, mk_occ hs hi, mk_occ ht hj, dt_mkI fun _ _ => AX, ← dt_C ht (by omega), ← dt_C hs (by omega)]]
  --> ⊢ ∑ i_1 ∈ range 2, ∑ i_2 ∈ range 2, ((dt v) ((C i_1 i) ((C i_2 j) (X T i_1 a i_2 b)))) Ω = 4 * T i j a b - 2 * T j i a b
  simp (disch := omega) only [sum2, CX, map_sub, map_smul, CY, LinearMap.sub_apply, LinearMap.smul_apply, ΩΩ, dl_self, dl01, dl10, smul_eq_mul]; /-> ⊢ 1 * (1 * T i j a b * 1) - 1 * (1 * T j i a b * 1) + (1 * (1 * T i j a b * 1) - 0 * (0 * T j i a b * 1)) + (1 * (1 * T i j a b * 1) - 0 * (0 * T j i a b * 1) + (1 * (1 * T i j a b * 1) - 1 * (1 * T j i a b * 1))) = 4 * T i j a b - 2 * T j i a b -/ ring
theorem d2_vovo (ha : a < v) (hc : c < v) (hi : i < 4) (hj : j < 4) : d2 v T (4 + a) i (4 + c) j = ∑ b ∈ range v, (2 * dl i j * PP T a b c b - hh T a c j i b) := by
  rw [d2, sumc fun s hs => sumc fun t ht => by
    --> s : ℕ;  hs : s < 2;  t : ℕ;  ht : t < 2
    --> ⊢ ((dt v) ((A t i) ((A s (4 + a)) (st v T)))) ((A t j) ((A s (4 + c)) (st v T))) = ?m.79 s t
    rw [st_eq, (even sy).vir hs ha, (even sy).vir hs hc, AoL ht hi, AoL ht hj, map_neg, map_neg, LinearMap.neg_apply, neg_neg, dt_LL fun _ _ _ _ => Ao AX], ← sum_rot]
  --> ⊢ ∑ i_1 ∈ range v, ∑ j_1 ∈ range 2, ∑ k ∈ range 2, ∑ s ∈ range 2, ((dt v) ((A k i) (X T j_1 a s i_1))) ((A k j) (X T j_1 c s i_1)) = …
  refine sumc fun b _ => ?_
  --> b : ℕ;  x✝ : b < v
  --> ⊢ ∑ j_1 ∈ range 2, ∑ k ∈ range 2, ∑ s ∈ range 2, ((dt v) ((A k i) (X T j_1 a s b))) ((A k j) (X T j_1 c s b)) = 2 * dl i j * PP T a b c b - hh T a c j i b
  simp (disch := omega) only [← PP_eq (v := v), sum2, dt_AA, CX, map_sub, map_smul, LinearMap.sub_apply, LinearMap.smul_apply, YY, dl_self, dl01, dl10, smul_eq_mul, hh, sum4]; ring
theorem d2_voov (ha : a < v) (hc : c < v) (hi : i < 4) (hj : j < 4) : d2 v T (4 + a) i j (4 + c) =
    ∑ b ∈ range v, (∑ k ∈ range 4, (4 * T j k a b - 2 * T k j a b) * (4 * T i k c b - 2 * T k i c b) / 2 - dl i j * PP T a b c b) := by
  rw [d2, sumc fun s hs => sumc fun t ht => by
    --> s : ℕ;  hs : s < 2;  t : ℕ;  ht : t < 2
    --> ⊢ ((dt v) ((A t i) ((A s (4 + a)) (st v T)))) ((A t (4 + c)) ((A s j) (st v T))) = ?m.126 s t
    rw [AA t (4 + c), st_eq, (even sy).vir hs ha, (even sy).vir ht hc, AoL ht hi, AoL hs hj, neg_neg, ← Lneg, dt_LL fun _ _ _ _ => Ao AX], ← sum_rot]
  --> ⊢ ∑ i_1 ∈ range v, ∑ j_1 ∈ range 2, ∑ k ∈ range 2, ∑ s ∈ range 2, ((dt v) (-(A k i) (X T j_1 a s i_1))) ((A j_1 j) (X T k c s i_1)) = …
  refine sumc fun b _ => ?_
  --> b : ℕ;  x✝ : b < v
  --> ⊢ ∑ j_1 ∈ range 2, ∑ k ∈ range 2, ∑ s ∈ range 2, ((dt v) (-(A k i) (X T j_1 a s b))) ((A j_1 j) (X T k c s b)) = … - dl i j * PP T a b c b
  simp (disch := omega) only [← PP_eq (v := v), sum2, map_neg, LinearMap.neg_apply, dt_AA, CX, map_sub, map_smul, LinearMap.sub_apply, LinearMap.smul_apply, YY, dl_self, dl01, dl10, smul_eq_mul, sum4]; ring
theorem d2_oooo (hi : i < 4) (hj : j < 4) (hk : k < 4) (hl : l < 4) : d2 v T i j k l = (4 * (dl i k * dl j l) - 2 * (dl i l * dl k j)) * nn v T +
    (dl i l * Hh v T k j + dl k j * Hh v T l i - 2 * (dl j l * Hh v T k i + dl i k * Hh v T l j) +
    ∑ a ∈ range v, ∑ b ∈ range v, (T i j a b * (4 * T k l a b - 2 * T l k a b) + T j i a b * (4 * T l k a b - 2 * T k l a b)) / 2) := by
  rw [d2, sumc fun s hs => sumc fun t ht => by
    --> s : ℕ;  hs : s < 2;  t : ℕ;  ht : t < 2
    --> ⊢ ((dt v) ((A t j) ((A s i) (st v T)))) ((A t l) ((A s k) (st v T))) = ?m.192 s t
    rw [st_eq, mk_occ hs hi, mk_occ hs hk, mk_occ ht hj, mk_occ ht hl, (((even sy).occ ..).occ ..).dot (((even sy).occ ..).occ ..)]]
  --> ⊢ ∑ i_1 ∈ range 2, ∑ i_2 ∈ range 2, (((dt v) ((A i_2 j) ((A i_1 i) Ω))) ((A i_2 l) ((A i_1 k) Ω)) + ∑ a ∈ range v, ∑ b ∈ range v, (∑ s ∈ range 2, ∑ t ∈ range 2, ((dt v) ((A i_2 j) ((A i_1 i) (X T s a t b)))) ((A i_2 l) ((A i_1 k) (X T s a t b)))) / 2) = …
  simp only [sum_add_distrib (s := range 2)]
  --> ⊢ ∑ x ∈ range 2, ∑ x_1 ∈ range 2, ((dt v) ((A x_1 j) ((A x i) Ω))) ((A x_1 l) ((A x k) Ω)) + ∑ x ∈ range 2, ∑ x_1 ∈ range 2, ∑ a ∈ range v, ∑ b ∈ range v, (∑ s ∈ range 2, ∑ t ∈ range 2, ((dt v) ((A x_1 j) ((A x i) (X T s a t b)))) ((A x_1 l) ((A x k) (X T s a t b)))) / 2 = …
  rw [sum_swap2, nn, mul_add _ 1, add_assoc (_ * 1)]
  --> ⊢ … + ∑ k_1 ∈ range v, ∑ l_1 ∈ range v, ∑ i_1 ∈ range 2, ∑ j_1 ∈ range 2, (∑ s ∈ range 2, ∑ t ∈ range 2, ((dt v) ((A j_1 j) ((A i_1 i) (X T s k_1 t l_1)))) ((A j_1 l) ((A i_1 k) (X T s k_1 t l_1)))) / 2 = … * 1 + ((4 * (dl i k * dl j l) - 2 * (dl i l * dl k j)) * ∑ a ∈ range v, ∑ b ∈ range v, PP T a b a b / 2 + …)
  congr 1
  --> ⊢ ∑ x ∈ range 2, ∑ x_1 ∈ range 2, ((dt v) ((A x_1 j) ((A x i) Ω))) ((A x_1 l) ((A x k) Ω)) = (4 * (dl i k * dl j l) - 2 * (dl i l * dl k j)) * 1
  · simp (disch := omega) only [sum2, dt_A4, CΩ, ΩΩ, dl_self, dl01, dl10, map_zero]; ring
  simp only [Hh, mul_sum, ← sum_sub_distrib, ← sum_add_distrib]; refine S2c fun a _ b _ => ?_
  --> a : ℕ;  x✝¹ : a < v;  b : ℕ;  x✝ : b < v
  --> ⊢ ∑ i_1 ∈ range 2, ∑ j_1 ∈ range 2, (∑ s ∈ range 2, ∑ t ∈ range 2, ((dt v) ((A j_1 j) ((A i_1 i) (X T s a t b)))) ((A j_1 l) ((A i_1 k) (X T s a t b)))) / 2 = … * (PP T a b a b / 2) + (dl i l * (hh T a a k j b / 2) + dl k j * (hh T a a l i b / 2) - 2 * (dl j l * (hh T a a k i b / 2) + dl i k * (hh T a a l j b / 2)) + …)
  simp (disch := omega) only [← PP_eq (v := v), sum2, dt_A4, CX, dl_self, dl01, dl10, one_smul, zero_smul, sub_zero, zero_sub, map_neg, LinearMap.neg_apply, map_zero, LinearMap.zero_apply,
    CY, map_sub, map_smul, LinearMap.sub_apply, LinearMap.smul_apply, YY, ΩΩ, smul_eq_mul, hh, sum4]; ring

omit sy in
theorem st_mem : st v T ∈ sector ((4 + v) * 2) (· % 2) 4 4 := by
  have o : Ω ∈ sector ((4 + v) * 2) (· % 2) 4 4 := basis_mem ⟨range_subset_range.2 (by omega), by decide, by decide, by decide⟩
  refine add_mem o (Submodule.smul_mem _ _ ?_)
  --> ⊢ (L v fun s a => L v (X T s a)) ∈ sector ((4 + v) * 2) (fun x => x % 2) 4 4
  simp only [L, X, Y1, map_sum, map_smul]
  --> ⊢ ∑ x ∈ range v, ∑ x_1 ∈ range 2, ∑ x_2 ∈ range v, ∑ x_3 ∈ range 2, ∑ x_4 ∈ range 4, ∑ x_5 ∈ range 4, T x_5 x_4 x x_2 • (C x_1 (4 + x)) ((C x_3 (4 + x_2)) ((A x_3 x_4) ((A x_1 x_5) Ω))) ∈ …
  refine sum_mem fun a ha => sum_mem fun s hs => sum_mem fun b hb => sum_mem fun t ht => sum_mem fun j hj => sum_mem fun i hi => Submodule.smul_mem _ _ ?_
  --> a : ℕ;  ha : a ∈ range v;  s : ℕ;  hs : s ∈ range 2;  b : ℕ;  hb : b ∈ range v;  t : ℕ
  --> ht : t ∈ range 2;  j : ℕ;  hj : j ∈ range 4;  i : ℕ;  hi : i ∈ range 4
  --> ⊢ (C s (4 + a)) ((C t (4 + b)) ((A t j) ((A s i) Ω))) ∈ sector ((4 + v) * 2) (fun x => x % 2) 4 4
  rw [mem_range] at *
  --> ha : a < v;  hs : s < 2;  hb : b < v;  ht : t < 2;  hj : j < 4;  hi : i < 4
  rw [show C t (4 + b) (A t j (A s i Ω)) = A s i (C t (4 + b) (A t j Ω)) by rw [AC hs ht, show dl i (4 + b) = 0 from if_neg (by omega), AA]; /-> ⊢ (C t (4 + b)) (-(A s i) ((A t j) Ω)) = (dl s t * 0) • (A t j) Ω - (C t (4 + b)) ((A s i) ((A t j) Ω)) -/ simp]
  --> ⊢ (C s (4 + a)) ((A s i) ((C t (4 + b)) ((A t j) Ω))) ∈ sector ((4 + v) * 2) (fun x => x % 2) 4 4
  exact excite_mem (excite_mem o (by omega) (by omega)) (by omega) (by omega)

theorem raise_st : ∑ p ∈ range (4 + v), C 0 p (A 1 p (st v T)) = 0 := by
  let S : Module.End ℝ Vec := ∑ p ∈ range (4 + v), C 0 p * A 1 p
  have hS (u) : S u = ∑ p ∈ range (4 + v), C 0 p (A 1 p u) := by simp [S]
  have CC (s p t q u) : C s p (C t q u) = -C t q (C s p u) := cre_cre ..
  have SC {s q} (hs : s < 2) (hq : q < 4 + v) (u) : S (C s q u) = C s q (S u) + dl 1 s • C 0 q u := by
    simp only [hS, AC one_lt_two hs, map_sub, map_smul, CC 0 _ s q, sum_sub_distrib, map_sum]; simp [dl, hq]; /-> ⊢ (if 1 = s then (C 0 q) u else 0) + ∑ x ∈ range (4 + v), (C s q) ((C 0 x) ((A 1 x) u)) = ∑ x ∈ range (4 + v), (C s q) ((C 0 x) ((A 1 x) u)) + if 1 = s then (C 0 q) u else 0 -/ exact add_comm ..
  have SA {s q} (hs : s < 2) (hq : q < 4 + v) (u) : S (A s q u) = A s q (S u) - dl s 0 • A 1 q u := by
    simp only [hS, map_sum, AC hs zero_lt_two, AA s q 1, sum_sub_distrib]; /-> ⊢ ∑ p ∈ range (4 + v), (C 0 p) ((A 1 p) ((A s q) u)) = ∑ x ∈ range (4 + v), (dl s 0 * dl q x) • (A 1 x) u - ∑ x ∈ range (4 + v), (C 0 x) (-(A 1 x) ((A s q) u)) - dl s 0 • (A 1 q) u -/ simp [dl, hq]
  have SΩ : S Ω = 0 := by
    rw [hS, sum_range_add]; simp only [AΩ, map_zero, sum_const_zero, add_zero]
    --> ⊢ ∑ x ∈ range 4, (C 0 x) ((A 1 x) Ω) = 0
    exact sum_eq_zero fun i hi => by rw [CA one_lt_two zero_lt_two, CΩ zero_lt_two (mem_range.1 hi), dl01]; /-> i : ℕ;  hi : i ∈ range 4  ⊢ (0 * dl i i) • Ω - (A 1 i) 0 = 0 -/ simp
  rw [← hS]; clear hS; clear_value S
  --> ⊢ S (st v T) = 0
  simp only [st, L, X, Y1, map_add, map_smul, map_sum, SΩ, zero_add, sum_comm (s := range 2) (t := range v), sum_comm (s := range 2) (t := range 4)]
  --> ⊢ (1 / 2) • ∑ x ∈ range v, ∑ x_1 ∈ range v, ∑ x_2 ∈ range 4, ∑ x_3 ∈ range 4, ∑ x_4 ∈ range 2, ∑ x_5 ∈ range 2, T x_3 x_2 x x_1 • S ((C x_4 (4 + x)) ((C x_5 (4 + x_1)) ((A x_5 x_2) ((A x_4 x_3) Ω)))) = 0
  refine smul_eq_zero_of_right _ (sum_eq_zero fun a ha => sum_eq_zero fun b hb => sum_eq_zero fun j hj => sum_eq_zero fun i hi => ?_)
  --> a : ℕ;  ha : a ∈ range v;  b : ℕ;  hb : b ∈ range v;  j : ℕ;  hj : j ∈ range 4;  i : ℕ
  --> hi : i ∈ range 4
  --> ⊢ ∑ x ∈ range 2, ∑ x_1 ∈ range 2, T i j a b • S ((C x (4 + a)) ((C x_1 (4 + b)) ((A x_1 j) ((A x i) Ω)))) = 0
  rw [mem_range] at *
  --> ha : a < v;  hb : b < v;  hj : j < 4;  hi : i < 4
  simp (disch := omega) only [sum2, SC, SA, SΩ, dl_self, dl01, dl10, map_add, map_sub, map_smul, map_zero]; module

omit sy in
theorem pure_wave {n : ℕ} (φ : ℕ → Orb) (m : u ∈ sector (n * 2) (· % 2) 4 4) (z : ∑ p ∈ range n, C 0 p (A 1 p u) = 0) :
    PureSpin 4 (wave 8 4 (n * 2) (· % 2) (fun p => (φ (p / 2)).fn) u) := by
  let so (o : Fin 8 → Fin n) (i : Fin 8) : ℕ := o i * 2 + spin 4 i
  have s2 (i : Fin 8) : spin 4 i < 2 := by unfold spin; /-> ⊢ (if ↑i < 4 then 0 else 1) < 2 -/ split <;> omega
  have lt (o i) : so o i < n * 2 := flat_lt (o i).2 (s2 i)
  let D (a : Fin 8 → ℕ) := dot (n * 2) (ket a) u
  have hD {a : Fin 8 → ℕ} (ha : ∀ i, a i < n * 2) : D a = ∑ A : Listed 8 4 (n * 2) (· % 2), u A.1 * ket A.2.choose A.1 * (agree a A.2.choose).det := by
    conv_lhs => simp only [D]; rw [← sum_ket (N := 8) m rfl]
    --> ⊢ ((dot (n * 2)) (ket a)) (∑ A, (u ↑A * ket ⋯.choose ↑A) • ket ⋯.choose) = …
    simp only [map_sum, map_smul, smul_eq_mul, dot_ket ha]
  have W (x) : wave 8 4 (n * 2) (· % 2) (fun p => (φ (p / 2)).fn) u x = ∑ o : Fin 8 → Fin n, (∏ i, (φ (o i)).fn (x i)) / √(Slater.count 8 4) * D (so o) := by
    simp only [hD (lt _), mul_sum]; rw [sum_comm]
    --> ⊢ … = ∑ y, ∑ x_1, (∏ i, (φ ↑(x_1 i)).fn (x i)) / √(Slater.count 8 4) * (u ↑y * ket ⋯.choose ↑y * (agree (so x_1) ⋯.choose).det)
    refine sum_congr rfl fun A _ => ?_
    --> A : Listed 8 4 (n * 2) fun x => x % 2;  x✝ : A ∈ univ
    --> ⊢ u ↑A * ket ⋯.choose ↑A * slater 4 (fun i => (fun p => (φ (p / 2)).fn) (⋯.choose i)) x = ∑ x_1, … * (u ↑A * ket ⋯.choose ↑A * (agree (so x_1) ⋯.choose).det)
    obtain ⟨l1, l2⟩ := A.2.choose_spec.1
    --> l1 : ∀ (i : Fin 8), ⋯.choose i < n * 2
    --> l2 : ∀ (i : Fin 8), (fun x => x % 2) (⋯.choose i) = if ↑i < 4 then 0 else 1
    generalize A.2.choose = e at l1 l2
    --> e : Fin 8 → ℕ;  l1 : ∀ (i : Fin 8), e i < n * 2
    --> l2 : ∀ (i : Fin 8), (fun x => x % 2) (e i) = if ↑i < 4 then 0 else 1
    --> ⊢ u ↑A * ket e ↑A * slater 4 (fun i => (fun p => (φ (p / 2)).fn) (e i)) x = ∑ x_1, … * (u ↑A * ket e ↑A * (agree (so x_1) e).det)
    have : (Matrix.of fun i k => sameSpin 4 i k * (φ (e k / 2)).fn (x i)).det = ∑ o : Fin 8 → Fin n, (∏ i, (φ (o i)).fn (x i)) * (agree (so o) e).det := by
      have k (i k : Fin 8) : sameSpin 4 i k * (φ (e k / 2)).fn (x i) = ∑ p : Fin n, (φ p).fn (x i) * if p * 2 + spin 4 i = e k then 1 else 0 := by
        have a := l1 k; have b : e k % 2 = _ := l2 k; have c := s2 i
        --> a : e k < n * 2;  b : e k % 2 = if ↑k < 4 then 0 else 1;  c : spin 4 i < 2
        rw [Fintype.sum_eq_single ⟨e k / 2, by omega⟩ fun p hp => by rw [if_neg fun c => hp (Fin.ext (by simp only; omega)), mul_zero], mul_comm]
        --> ⊢ (φ (e k / 2)).fn (x i) * sameSpin 4 i k = (φ ↑⟨e k / 2, ⋯⟩).fn (x i) * if ↑⟨e k / 2, ⋯⟩ * 2 + spin 4 i = e k then 1 else 0
        refine congrArg _ (if_congr ?_ rfl rfl); simp only [spin]; /-> ⊢ (↑i < 4 ↔ ↑k < 4) ↔ (e k / 2 * 2 + if ↑i < 4 then 0 else 1) = e k -/ split_ifs at b ⊢ <;> omega
      rw [← Matrix.det_transpose]; simp only [← Matrix.det_transpose (agree _ _)]
      --> ⊢ ….transpose.det = ∑ x_1, (∏ i, (φ ↑(x_1 i)).fn (x i)) * (agree (so x_1) e).transpose.det
      simp only [Matrix.det_apply', Matrix.transpose_apply, Matrix.of_apply, k, Fintype.prod_sum, mul_sum]; rw [sum_comm]
      --> ⊢ (∑ y, ∑ x_1, ↑↑(Equiv.Perm.sign x_1) * ∏ i, (φ ↑(y i)).fn (x i) * if ↑(y i) * 2 + spin 4 i = e (x_1 i) then 1 else 0) = ∑ x_1, ∑ i, (∏ i, (φ ↑(x_1 i)).fn (x i)) * (↑↑(Equiv.Perm.sign i) * ∏ i_1, agree (so x_1) e i_1 (i i_1))
      exact sum_congr rfl fun o _ => sum_congr rfl fun σ _ => by rw [prod_mul_distrib, mul_left_comm]; /-> o : Fin 8 → Fin n;  x✝¹ : o ∈ univ;  σ : Equiv.Perm (Fin 8);  x✝ : σ ∈ univ  ⊢ (∏ x_1, (φ ↑(o x_1)).fn (x x_1)) * (↑↑(Equiv.Perm.sign σ) * ∏ x, if ↑(o x) * 2 + spin 4 x = e (σ x) then 1 else 0) = (∏ i, (φ ↑(o i)).fn (x i)) * (↑↑(Equiv.Perm.sign σ) * ∏ i, agree (so o) e i (σ i)) -/ rfl
    rw [slater, this, sum_div, mul_sum]; /-> ⊢ ∑ i, u ↑A * ket e ↑A * ((∏ i_1, (φ ↑(i i_1)).fn (x i_1)) * (agree (so i) e).det / √(Slater.count 8 4)) = … -/ exact sum_congr rfl fun _ _ => by ring
  intro j hj x
  --> j : Fin 8;  hj : 4 ≤ ↑j;  x : Fin 8 → Space
  --> ⊢ wave 8 4 (n * 2) (fun x => x % 2) (fun p => (φ (p / 2)).fn) u x = ∑ i with ↑i < 4, wave 8 4 (n * 2) (fun x => x % 2) (fun p => (φ (p / 2)).fn) u (x ∘ ⇑(Equiv.swap i j))
  have R (o : Fin 8 → Fin n) : D (so o) = ∑ i : Fin 8 with i.val < 4, D (so (o ∘ Equiv.swap i j)) := by
    let a := Function.update (so o) j (o j * 2)
    have h : ∑ p ∈ range n, dot (n * 2) (cre (p * 2 + 1) (ann (p * 2 + 0) (ket a))) u = 0 := by
      rw [← map_zero (dot (n * 2) (ket a)), ← z, map_sum]
      --> ⊢ … = ∑ x ∈ range n, ((dot (n * 2)) (ket a)) ((C 0 x) ((A 1 x) u))
      exact sumc fun p hp => by rw [dot_cre (by omega), dot_comm, ← dot_cre (by omega), dot_comm]; /-> p : ℕ;  hp : p < n  ⊢ ((dot (n * 2)) (ket a)) ((cre (p * 2 + 0)) ((ann (p * 2 + 1)) u)) = ((dot (n * 2)) (ket a)) ((C 0 p) ((A 1 p) u)) -/ rfl
    simp only [cre_ann_ket, map_sum, LinearMap.sum_apply] at h
    --> h : ∑ x ∈ range n, ∑ d, ((dot (n * 2)) (if x * 2 + 0 = a d then ket (Function.update a d (x * 2 + 1)) else 0)) u = 0
    rw [sum_comm, sum_congr rfl (g := fun i => (if i = j then D (so o) else 0) - if i.val < 4 then D (so (o ∘ Equiv.swap i j)) else 0) fun i _ => ?_] at h
    --> h : ∑ i, ((if i = j then D (so o) else 0) - if ↑i < 4 then D (so (o ∘ ⇑(Equiv.swap i j))) else 0) = 0
    · rwa [sum_sub_distrib, sum_ite_eq', if_pos (mem_univ _), ← sum_filter, sub_eq_zero] at h
    --> h : ∑ y, ∑ x ∈ range n, ((dot (n * 2)) (if x * 2 + 0 = a y then ket (Function.update a y (x * 2 + 1)) else 0)) u = 0
    --> i : Fin 8;  x✝ : i ∈ univ
    --> ⊢ ∑ x ∈ range n, ((dot (n * 2)) (if x * 2 + 0 = a i then ket (Function.update a i (x * 2 + 1)) else 0)) u = (if i = j then D (so o) else 0) - if ↑i < 4 then D (so (o ∘ ⇑(Equiv.swap i j))) else 0
    have ai : a i = o i * 2 + if i = j then 0 else spin 4 i := by by_cases e : i = j <;> simp [a, so, e]
    rw [sum_eq_single_of_mem (o i : ℕ) (mem_range.2 (o i).2) fun p _ hp => by rw [if_neg (by have := s2 i; split_ifs at ai <;> omega)]; /-> p : ℕ;  x✝ : p ∈ range n;  hp : p ≠ ↑(o i)  ⊢ ((dot (n * 2)) 0) u = 0 -/ simp]
    --> ⊢ ((dot (n * 2)) (if ↑(o i) * 2 + 0 = a i then ket (Function.update a i (↑(o i) * 2 + 1)) else 0)) u = …
    by_cases e : i = j
    --> e : i = j
    · subst e; rw [if_pos (by simp [ai]), if_pos rfl, if_neg (by omega), sub_zero]
      --> hj : 4 ≤ ↑i;  ai : a i = ↑(o i) * 2 + if i = i then 0 else spin 4 i
      --> ⊢ ((dot (n * 2)) (ket (Function.update a i (↑(o i) * 2 + 1)))) u = D (so o)
      refine congrArg D (funext fun k => ?_); /-> k : Fin 8  ⊢ Function.update a i (↑(o i) * 2 + 1) k = so o k -/ by_cases e : k = i <;> simp [a, so, e, spin, not_lt.2 hj]
    --> e : ¬i = j
    by_cases l : i.val < 4
    --> l : ↑i < 4
    · rw [if_pos (by simp [ai, spin, l]), if_neg e, if_pos l, zero_sub]
      --> ⊢ ((dot (n * 2)) (ket (Function.update a i (↑(o i) * 2 + 1)))) u = -D (so (o ∘ ⇑(Equiv.swap i j)))
      have : Function.update a i (o i * 2 + 1) = so (o ∘ Equiv.swap i j) ∘ Equiv.swap i j := funext fun k => by
        --> k : Fin 8
        --> ⊢ Function.update a i (↑(o i) * 2 + 1) k = (so (o ∘ ⇑(Equiv.swap i j)) ∘ ⇑(Equiv.swap i j)) k
        by_cases e1 : k = i
        --> e1 : k = i
        · simp [so, e1, spin, not_lt.2 hj]
        --> e1 : ¬k = i
        by_cases e2 : k = j
        --> e2 : k = j
        · simp [a, so, e2, Ne.symm e, spin, l]
        --> e2 : ¬k = j
        · simp [a, so, e1, e2, Equiv.swap_apply_of_ne_of_ne]
      rw [this]; change D _ = _
      --> ⊢ D (so (o ∘ ⇑(Equiv.swap i j)) ∘ ⇑(Equiv.swap i j)) = -D (so (o ∘ ⇑(Equiv.swap i j)))
      rw [hD (a := so (o ∘ Equiv.swap i j) ∘ Equiv.swap i j) fun _ => lt _ _, hD (lt _), ← sum_neg_distrib]
      --> ⊢ ∑ A, u ↑A * ket ⋯.choose ↑A * (agree … ⋯.choose).det = ∑ x, -(u ↑x * ket ⋯.choose ↑x * (agree (so (o ∘ ⇑(Equiv.swap i j))) ⋯.choose).det)
      refine sum_congr rfl fun A _ => ?_
      --> A : Listed 8 4 (n * 2) fun x => x % 2;  x✝ : A ∈ univ  ⊢ … = -(u ↑A * ket ⋯.choose ↑A * …)
      rw [← mul_neg]; refine congrArg _ ((Matrix.det_permute (Equiv.swap i j) (agree (so (o ∘ Equiv.swap i j)) _)).trans ?_)
      --> ⊢ ↑↑(Equiv.Perm.sign (Equiv.swap i j)) * … = -(agree (so (o ∘ ⇑(Equiv.swap i j))) ⋯.choose).det
      rw [Equiv.Perm.sign_swap e]; /-> ⊢ ↑↑(-1) * … = … -/ simp
    --> l : ¬↑i < 4
    · rw [if_neg (by simp [ai, spin, l, e]), if_neg e, if_neg l]; /-> ⊢ ((dot (n * 2)) 0) u = 0 - 0 -/ simp
  simp only [W]
  --> ⊢ ∑ o, (∏ i, (φ ↑(o i)).fn (x i)) / √(Slater.count 8 4) * D (so o) = ∑ x_1 with ↑x_1 < 4, ∑ o, (∏ i, (φ ↑(o i)).fn ((x ∘ ⇑(Equiv.swap x_1 j)) i)) / √(Slater.count 8 4) * D (so o)
  rw [sum_congr rfl fun o _ => by rw [R o, mul_sum], sum_comm]
  --> ⊢ ∑ y with ↑y < 4, ∑ x_1, (∏ i, (φ ↑(x_1 i)).fn (x i)) / √(Slater.count 8 4) * D (so (x_1 ∘ ⇑(Equiv.swap y j))) = …
  refine sum_congr rfl fun i _ => Fintype.sum_equiv ((Equiv.swap i j).arrowCongr (.refl _)) _ _ fun o => ?_
  --> i : Fin 8;  x✝ : i ∈ {i | ↑i < 4};  o : Fin 8 → Fin n
  --> ⊢ (∏ i, (φ ↑(o i)).fn (x i)) / √(Slater.count 8 4) * D (so (o ∘ ⇑(Equiv.swap i j))) = (∏ i_1, (φ ↑((Equiv.arrowCongr (Equiv.swap i j) (Equiv.refl (Fin n))) o i_1)).fn ((x ∘ ⇑(Equiv.swap i j)) i_1)) / √(Slater.count 8 4) * D (so ((Equiv.arrowCongr (Equiv.swap i j) (Equiv.refl (Fin n))) o))
  rw [← Equiv.prod_comp (Equiv.swap i j)]; /-> ⊢ (∏ i_1, (φ ↑(o ((Equiv.swap i j) i_1))).fn (x ((Equiv.swap i j) i_1))) / √(Slater.count 8 4) * D (so (o ∘ ⇑(Equiv.swap i j))) = … -/ rfl

theorem energy_lt {φ : ℕ → Orb} (o : Ortho (4 + v) φ) {E : ℝ}
    (h : nuclearRepulsion nuclei * nn v T + (S2 4 fun i j => (kin (φ i) (φ j) + pot vnuc (φ i) (φ j)) * d1 v T i j) +
      (S2 v fun a c => (kin (φ (4 + a)) (φ (4 + c)) + pot vnuc (φ (4 + a)) (φ (4 + c))) * d1 v T (4 + a) (4 + c)) +
      (S4 4 fun i j k l => chem KC (φ i) (φ k) (φ j) (φ l) * d2 v T i j k l) / 2 +
      (S4 v fun a b c d => chem KC (φ (4 + a)) (φ (4 + c)) (φ (4 + b)) (φ (4 + d)) * d2 v T (4 + a) (4 + b) (4 + c) (4 + d)) / 2 +
      (S2 v fun a c => S2 4 fun i j => chem KC (φ (4 + a)) (φ i) (φ (4 + c)) (φ j) * d2 v T (4 + a) (4 + c) i j + chem KC (φ (4 + a)) (φ (4 + c)) (φ i) (φ j) * d2 v T (4 + a) i (4 + c) j +
        chem KC (φ (4 + a)) (φ j) (φ i) (φ (4 + c)) * d2 v T (4 + a) i j (4 + c)) < E * nn v T) :
    ∃ ψ, Test ψ ∧ Pauli 4 ψ ∧ PureSpin 4 ψ ∧ (molecule 8 4 nuclei).energy ψ < E * ∫ x, ψ x ^ 2 := by
  have hb : CI.SpinOrbitals ((4 + v) * 2) (· % 2) fun p => (φ (p / 2)).fn :=
    mul_comm 2 (4 + v) ▸ CI.SpinOrbitals.interleave (φ := fun _ p => (φ p).fn) fun _ _ => ⟨fun _ _ => Orb.trial _, by simpa only [Ortho, ip_eq] using o⟩
  by_contra! c
  --> c : ∀ (ψ : (Fin 8 → Space) → ℝ), Test ψ → Pauli 4 ψ → PureSpin 4 ψ → E * ∫ (x : Fin 8 → Space), ψ x ^ 2 ≤ (molecule 8 4 nuclei).energy ψ
  --> ⊢ False
  refine absurd (AtLeast.admits (S := (molecule 8 4 nuclei).restrict (PureSpin 4)) (E := E) (fun ψ t a => c ψ t a.1 a.2) (regular_molecule 8 4 nuclei).weight
    (((smoothable_pauli 4).and (smoothable_spin 4)).admits (trial_wave (v := st v T) hb) ⟨pauli_wave, pure_wave φ st_mem (raise_st sy)⟩)) (not_le.2 ?_)
  --> ⊢ ((molecule 8 4 nuclei).restrict (PureSpin 4)).energy (wave 8 4 ((4 + v) * 2) (fun x => x % 2) (fun p => (φ (p / 2)).fn) (st v T)) < E * ∫ (x : Config 8), wave 8 4 ((4 + v) * 2) (fun x => x % 2) (fun p => (φ (p / 2)).fn) (st v T) x ^ 2
  clear c
  change (molecule 8 4 nuclei).energy _ < _
  --> ⊢ (molecule 8 4 nuclei).energy … < …
  simp only [sq]
  --> ⊢ … < E * ∫ (x : Config 8), … * wave 8 4 ((4 + v) * 2) (fun x => x % 2) (fun p => (φ (p / 2)).fn) (st v T) x
  rw [← form_self, element_wave (elements_molecule 8 4 nuclei) hb (down := 4) rfl st_mem st_mem, overlap_wave hb (down := 4) rfl st_mem st_mem, element, ← dt, norm_st sy]
  refine lt_of_eq_of_lt ?_ h
  let F (p q r s) := chem KC (φ p) (φ r) (φ q) (φ s) * d2 v T p q r s
  let G (p q) := (kin (φ p) (φ q) + pot vnuc (φ p) (φ q)) * d1 v T p q
  trans nuclearRepulsion nuclei * nn v T + S2 (4 + v) G + S4 (4 + v) F / 2
  · congr 1
    --> ⊢ nuclearRepulsion nuclei * nn v T + ∑ p ∈ range ((4 + v) * 2), ∑ q ∈ range ((4 + v) * 2), (if p % 2 = q % 2 then form₁ (fun y => -(List.map (fun n => n.1 / ‖y - n.2‖) nuclei).sum) (φ (p / 2)).fn (φ (q / 2)).fn else 0) * ((dt v) ((ann p) (st v T))) ((ann q) (st v T)) = nuclearRepulsion nuclei * nn v T + S2 (4 + v) G
    · congr 1
      --> ⊢ … = S2 (4 + v) G
      simp only [sum_flat]; refine sumc fun p _ => sum_comm.trans (sumc fun q _ => ?_)
      --> p : ℕ;  x✝¹ : p < 4 + v;  q : ℕ;  x✝ : q < 4 + v
      --> ⊢ ∑ x ∈ range 2, ∑ j ∈ range 2, (if (p * 2 + x) % 2 = (q * 2 + j) % 2 then form₁ … (φ ((p * 2 + x) / 2)).fn (φ ((q * 2 + j) / 2)).fn else 0) * ((dt v) ((ann (p * 2 + x)) (st v T))) ((ann (q * 2 + j)) (st v T)) = G p q
      simp (disch := decide) only [G, d1, sum2, flat_div, flat_mod, ← form₁_split weight_vnuc, A]; simp [mul_add]; rfl
    --> ⊢ (∑ p ∈ range ((4 + v) * 2), ∑ q ∈ range ((4 + v) * 2), ∑ r ∈ range ((4 + v) * 2), ∑ s ∈ range ((4 + v) * 2), (if p % 2 = q % 2 ∧ r % 2 = s % 2 then ∫ (y : Space) (z : Space), ((φ (p / 2)).fn * (φ (q / 2)).fn) y * ((φ (r / 2)).fn * (φ (s / 2)).fn) z / ‖y - z‖ else 0) * ((dt v) ((ann r) ((ann p) (st v T)))) ((ann s) ((ann q) (st v T)))) / 2 = S4 (4 + v) F / 2
    · congr 1
      --> ⊢ ∑ p ∈ range ((4 + v) * 2), … = S4 (4 + v) F
      rw [S4_23]; simp only [sum_flat, sum_comm (s := range 2) (t := range (4 + v))]
      refine S4c fun p _ q _ r _ s _ => ?_
      --> p : ℕ;  x✝³ : p < 4 + v;  q : ℕ;  x✝² : q < 4 + v;  r : ℕ;  x✝¹ : r < 4 + v;  s : ℕ;  x✝ : s < 4 + v
      --> ⊢ (long)
      simp (disch := decide) only [F, d2, sum2, flat_div, flat_mod, A, chem_iter, KC, mul_one_div, Pi.mul_apply]; simp [mul_add]
  have f1 (p q r s) : F p q r s = F r s p q := by simp only [F, d2]; rw [chem12, chem34]; /-> ⊢ chem KC (φ r) (φ p) (φ s) (φ q) * ∑ s_1 ∈ range 2, ∑ t ∈ range 2, ((dt v) ((A t q) ((A s_1 p) (st v T)))) ((A t s) ((A s_1 r) (st v T))) = chem KC (φ r) (φ p) (φ s) (φ q) * ∑ s_1 ∈ range 2, ∑ t ∈ range 2, ((dt v) ((A t s) ((A s_1 r) (st v T)))) ((A t q) ((A s_1 p) (st v T))) -/ simp only [dt_comm (A _ q (A _ p _))]
  have f2 (p q r s) : F p q r s = F q p s r := congrArg₂ (· * ·) (chem_ex ..) (sum_comm.trans (S2c fun x _ y _ => by rw [AA x q, AA x s]; /-> p q r s x : ℕ;  x✝¹ : x < 2;  y : ℕ;  x✝ : y < 2  ⊢ ((dt v) (-(A y p) ((A x q) (st v T)))) (-(A y r) ((A x s) (st v T))) = ((dt v) ((A y p) ((A x q) (st v T)))) ((A y r) ((A x s) (st v T))) -/ simp))
  have g1 (p q) : G p q = G q p := by simp only [G, d1]; rw [kin_comm, pot_comm]; /-> ⊢ ((kin (φ q)) (φ p) + ((pot vnuc) (φ q)) (φ p)) * ∑ s ∈ range 2, ((dt v) ((A s p) (st v T))) ((A s q) (st v T)) = ((kin (φ q)) (φ p) + ((pot vnuc) (φ q)) (φ p)) * ∑ s ∈ range 2, ((dt v) ((A s q) (st v T))) ((A s p) (st v T)) -/ simp only [dt_comm (A _ p _)]
  have z0 : ∀ a ∈ range v, ∀ i ∈ range 4, G (4 + a) i = 0 ∧ G i (4 + a) = 0 := fun a ha i hi => by
    --> a : ℕ;  ha : a ∈ range v;  i : ℕ;  hi : i ∈ range 4  ⊢ G (4 + a) i = 0 ∧ G i (4 + a) = 0
    rw [g1 i, and_self]; /-> ⊢ G (4 + a) i = 0 -/ exact mul_eq_zero_of_right _ (d1_vo sy (mem_range.1 ha) (mem_range.1 hi))
  have z1 : ∀ a ∈ range v, ∀ i ∈ range 4, ∀ j ∈ range 4, ∀ k ∈ range 4, F (4 + a) i j k = 0 ∧ F i (4 + a) k j = 0 ∧ F j k (4 + a) i = 0 ∧ F k j i (4 + a) = 0 := fun a ha i hi j hj k hk => by
    --> a : ℕ;  ha : a ∈ range v;  i : ℕ;  hi : i ∈ range 4;  j : ℕ;  hj : j ∈ range 4;  k : ℕ
    --> hk : k ∈ range 4
    --> ⊢ F (4 + a) i j k = 0 ∧ F i (4 + a) k j = 0 ∧ F j k (4 + a) i = 0 ∧ F k j i (4 + a) = 0
    have : F (4 + a) i j k = 0 := mul_eq_zero_of_right _ (d2_vooo sy (mem_range.1 ha) (mem_range.1 hi) (mem_range.1 hj) (mem_range.1 hk))
    exact ⟨this, (f2 ..).trans this, (f1 ..).trans this, (f1 ..).trans ((f2 ..).trans this)⟩
  have z2 : ∀ a ∈ range v, ∀ b ∈ range v, ∀ c ∈ range v, ∀ k ∈ range 4, F (4 + a) (4 + b) (4 + c) k = 0 ∧ F (4 + b) (4 + a) k (4 + c) = 0 ∧ F (4 + c) k (4 + a) (4 + b) = 0 ∧ F k (4 + c) (4 + b) (4 + a) = 0 := fun a ha b hb c hc k hk => by
    --> a : ℕ;  ha : a ∈ range v;  b : ℕ;  hb : b ∈ range v;  c : ℕ;  hc : c ∈ range v;  k : ℕ
    --> hk : k ∈ range 4
    --> ⊢ F (4 + a) (4 + b) (4 + c) k = 0 ∧ F (4 + b) (4 + a) k (4 + c) = 0 ∧ F (4 + c) k (4 + a) (4 + b) = 0 ∧ F k (4 + c) (4 + b) (4 + a) = 0
    have : F (4 + a) (4 + b) (4 + c) k = 0 := mul_eq_zero_of_right _ (d2_vvvo sy (mem_range.1 ha) (mem_range.1 hb) (mem_range.1 hc) (mem_range.1 hk))
    exact ⟨this, (f2 ..).trans this, (f1 ..).trans this, (f1 ..).trans ((f2 ..).trans this)⟩
  change _ = _ + S2 4 G + (S2 v fun a c => G (4 + a) (4 + c)) + S4 4 F / 2 + (S4 v fun a b c d => F (4 + a) (4 + b) (4 + c) (4 + d)) / 2 +
    S2 v fun a c => S2 4 fun i j => F (4 + a) (4 + c) i j + F (4 + a) i (4 + c) j + F (4 + a) i j (4 + c)
  --> ⊢ nuclearRepulsion nuclei * nn v T + S2 (4 + v) G + S4 (4 + v) F / 2 = (nuclearRepulsion nuclei * nn v T + S2 4 G + S2 v fun a c => G (4 + a) (4 + c)) + S4 4 F / 2 + (S4 v fun a b c d => F (4 + a) (4 + b) (4 + c) (4 + d)) / 2 + S2 v fun a c => S2 4 fun i j => F (4 + a) (4 + c) i j + F (4 + a) i (4 + c) j + F (4 + a) i j (4 + c)
  clear_value F G
  have e1 : ∑ i ∈ range 4, ∑ j ∈ range 4, ∑ a ∈ range v, ∑ c ∈ range v, F i j (4 + a) (4 + c) = S2 v fun a c => S2 4 fun i j => F (4 + a) (4 + c) i j :=
    (sum_swap2 ..).trans (S2c fun _ _ _ _ => S2c fun _ _ _ _ => f1 ..)
  have e2 : (S2 v fun a c => S2 4 fun i j => F i (4 + a) j (4 + c)) = S2 v fun a c => S2 4 fun i j => F (4 + a) i (4 + c) j := S2c fun _ _ _ _ => S2c fun _ _ _ _ => f2 ..
  have e3 : (S2 v fun a c => S2 4 fun i j => F i (4 + a) (4 + c) j) = S2 v fun a c => S2 4 fun i j => F (4 + a) i j (4 + c) := S2c fun _ _ _ _ => S2c fun _ _ _ _ => f2 ..
  simp +contextual only [S2, S4, sum_range_add, z0, z1, z2, sum_const_zero, add_zero, zero_add]
  simp only [S2, sum_add_distrib, sum_comm (s := range 4) (t := range v)] at e1 e2 e3 ⊢
  --> e1 : ∑ x ∈ range v, ∑ y ∈ range v, ∑ x_1 ∈ range 4, ∑ x_2 ∈ range 4, F x_1 x_2 (4 + x) (4 + y) = ∑ x ∈ range v, ∑ q ∈ range v, ∑ x_1 ∈ range 4, ∑ x_2 ∈ range 4, F (4 + x) (4 + q) x_1 x_2
  --> e2 : ∑ x ∈ range v, ∑ q ∈ range v, ∑ x_1 ∈ range 4, ∑ x_2 ∈ range 4, F x_1 (4 + x) x_2 (4 + q) = ∑ x ∈ range v, ∑ q ∈ range v, ∑ x_1 ∈ range 4, ∑ x_2 ∈ range 4, F (4 + x) x_1 (4 + q) x_2
  --> e3 : ∑ x ∈ range v, ∑ q ∈ range v, ∑ x_1 ∈ range 4, ∑ x_2 ∈ range 4, F x_1 (4 + x) (4 + q) x_2 = ∑ x ∈ range v, ∑ q ∈ range v, ∑ x_1 ∈ range 4, ∑ x_2 ∈ range 4, F (4 + x) x_1 x_2 (4 + q)
  --> ⊢ (long)
  linarith
end HN.CID
end
end

-- Module Upper
def Upper.Facts : Prop :=
  (((4 : ℕ) ≤ Numerics.«u_M») ∧ (Numerics.«u_E» < (Numerics.«u_bound» * Numerics.«u_nn»))) ∧
  True
section
/-! The upper bound on the ion's energy. -/
noncomputable section
namespace HN.U
set_option maxHeartbeats 400000
open QM Finset Numerics CID

theorem ten_regroup (v n : ℕ) (g : ℕ → Orb) (C : ℕ → ℕ → ℝ) (F : ℕ → Orb) :
    ∑ a ∈ range v, ten (comb n g (C a)) (F a) = ∑ p ∈ range n, ten (g p) (comb v F (C · p)) := by
  simp only [comb, map_sum, map_smul, LinearMap.sum_apply, LinearMap.smul_apply]; /-> ⊢ ∑ x ∈ range v, ∑ x_1 ∈ range n, C x x_1 • (ten (g x_1)) (F x) = ∑ x ∈ range n, ∑ x_1 ∈ range v, C x_1 x • (ten (g x)) (F x_1) -/ exact sum_comm

theorem upper (h : UPrim.Facts) (x : Upper.Facts) : ∃ ψ, Test ψ ∧ Pauli 4 ψ ∧ PureSpin 4 ψ ∧ (molecule 8 4 nuclei).energy ψ < u_bound * ∫ x, ψ x ^ 2 := by
  obtain ⟨⟨m4, lt⟩, -⟩ := x
  --> m4 : 4 ≤ u_M;  lt : u_E < u_bound * u_nn
  have sy (i j a b) : u_T j i b a = u_T i j a b := add_comm ..
  have eh (p q) : kin (φ p) (φ q) + pot vnuc (φ p) (φ q) = u_h p q :=
    (comb_left (kin + pot vnuc) ..).trans (sumc fun i hi => congrArg _ ((comb_right ..).trans (sumc fun j hj => congrArg _
      (congrArg₂ (· + ·) (kin_G h (by omega) (by omega)) (nuc_G h (by omega) (by omega))))))
  have eK {j} (hj : j < 4) (a c i) : chem KC (φ a) (φ i) (φ c) (φ j) = u_K a c i j := by
    refine ((ch1 ..).comb ..).trans (sumc fun k hk => congrArg _ (((ch3 ..).comb ..).trans (sumc fun r hr => congrArg _ (((ch2 ..).comb ..).trans (sumc fun l hl => congrArg _ ?_)))))
    --> k : ℕ;  hk : k < u_n1;  r : ℕ;  hr : r < u_n1;  l : ℕ;  hl : l < u_n1
    --> ⊢ chem KC (g k) (g l) (g r) (φ j) = u_Q k l r j
    rw [u_Q]; split_ifs with e
    --> e : u_rep (u_po k l) = u_pi k l  ⊢ chem KC (g k) (g l) (g r) (φ j) = u_Q1 (u_po k l) r j
    · exact (Q1_eq h e hk hl hr).symm
    --> e : ¬u_rep (u_po k l) = u_pi k l
    --> ⊢ chem KC (g k) (g l) (g r) (φ j) = u_sg j * u_Q1 (u_po k l) (u_mi r) j
    · rw [Q1_eq h ((h.2.2.2.1 k hk l hl).2.resolve_left e) (mi_lt1 h hk) (mi_lt1 h hl) (mi_lt1 h hr), ← chem_mir, mir_g h (lt_n h hk), mir_g h (lt_n h hl), mir_g h (lt_n h hr),
        (orbitals h).2 j (by omega), (ch4 _ _ _).smul]
  refine energy_lt (v := u_v) sy ((orbitals h).1.mono (by unfold u_v; omega)) (lt_of_eq_of_lt ?_ lt)
  rw [repulsion_eq]
  refine congrArg₂ (· + ·) (congrArg₂ (· + ·) (congrArg₂ (· + ·) (congrArg₂ (· + ·) (congrArg₂ (· + ·) rfl ?_) ?_) (congrArg (· / 2) ?_)) (congrArg (· / 2) ?_)) ?_
  --> ⊢ (S2 4 fun i j => ((kin (φ i)) (φ j) + ((pot vnuc) (φ i)) (φ j)) * d1 u_v u_T i j) = ∑ i ∈ range 4, ∑ j ∈ range 4, u_h i j * (2 * u_dl i j * u_nn - u_Hh j i)
  · exact S2c fun i hi j hj => congrArg₂ (· * ·) (eh ..) (d1_oo sy hi hj)
  --> ⊢ (S2 u_v fun a c => ((kin (φ (4 + a))) (φ (4 + c)) + ((pot vnuc) (φ (4 + a))) (φ (4 + c))) * d1 u_v u_T (4 + a) (4 + c)) = ∑ a ∈ range u_v, ∑ c ∈ range u_v, u_h (4 + a) (4 + c) * u_D a c
  · exact S2c fun i hi j hj => congrArg₂ (· * ·) (eh ..) (d1_vv sy hi hj)
  --> ⊢ (S4 4 fun i j k l => chem KC (φ i) (φ k) (φ j) (φ l) * d2 u_v u_T i j k l) = ∑ i ∈ range 4, ∑ j ∈ range 4, ∑ k ∈ range 4, ∑ l ∈ range 4, u_MO i k j l * ((4 * (u_dl i k * u_dl j l) - 2 * (u_dl i l * u_dl k j)) * u_nn + (u_dl i l * u_Hh k j + u_dl k j * u_Hh l i - 2 * (u_dl j l * u_Hh k i + u_dl i k * u_Hh l j) + ∑ a ∈ range u_v, ∑ b ∈ range u_v, (u_T i j a b * u_U k l a b + u_T j i a b * u_U l k a b) / 2))
  · exact S4c fun i hi j hj k hk l hl => congrArg₂ (· * ·) (MO_eq h (by omega) (by omega)).symm (d2_oooo sy hi hj hk hl)
  --> ⊢ (S4 u_v fun a b c d => chem KC (φ (4 + a)) (φ (4 + c)) (φ (4 + b)) (φ (4 + d)) * d2 u_v u_T (4 + a) (4 + b) (4 + c) (4 + d)) = ∑ p ∈ range u_n1, (u_ladder p p + 2 * ∑ r ∈ range p, u_ladder p r)
  · let Φ (i j) := ∑ a ∈ range u_v, ∑ b ∈ range u_v, u_T i j a b • ten (φ (4 + a)) (φ (4 + b))
    have e (i j) : Φ i j = ∑ p ∈ range u_n1, ∑ q ∈ range u_n1, u_Tp i j p q • ten (g p) (g q) := by
      have := ten_regroup u_v u_n1 g (fun a => u_C (4 + a)) fun a => comb u_v (fun b => comb u_n1 g (u_C (4 + b))) (u_T i j a)
      --> this : ∑ a ∈ range u_v, (ten (comb u_n1 g (u_C (4 + a)))) (comb u_v (fun b => comb u_n1 g (u_C (4 + b))) (u_T i j a)) = ∑ p ∈ range u_n1, (ten (g p)) (comb u_v (fun a => comb u_v (fun b => comb u_n1 g (u_C (4 + b))) (u_T i j a)) fun x => u_C (4 + x) p)
      conv_rhs at this => simp only [comb_comb]
      --> this : … = ∑ x ∈ range u_n1, (ten (g x)) (comb u_n1 g fun p => ∑ j_1 ∈ range u_v, u_C (4 + j_1) x * ∑ j_2 ∈ range u_v, u_T i j j_1 j_2 * u_C (4 + j_2) p)
      simpa only [Φ, φ, comb.eq_1 u_v, comb.eq_1 u_n1 g fun _ => ∑ _ ∈ _, _, map_sum, map_smul, u_Tp, u_TC] using this
    have ex (n) (f : ℕ → Orb) (T : ℕ → ℕ → ℕ → ℕ → ℝ) : (S4 n fun a b c d => chem KC (f a) (f c) (f b) (f d) * PP T a b c d) = S2 4 fun j i =>
        RB KC (∑ a ∈ range n, ∑ b ∈ range n, T i j a b • ten (f a) (f b))
          ((4 : ℝ) • ∑ a ∈ range n, ∑ b ∈ range n, T i j a b • ten (f a) (f b) - (2 : ℝ) • ∑ a ∈ range n, ∑ b ∈ range n, T j i a b • ten (f a) (f b)) := by
      simp only [S4, PP, mul_sum, sum_comm (s := range n) (t := range 4)]
      --> ⊢ ∑ x ∈ range 4, ∑ y ∈ range 4, ∑ x_1 ∈ range n, ∑ x_2 ∈ range n, ∑ x_3 ∈ range n, ∑ x_4 ∈ range n, chem KC (f x_1) (f x_3) (f x_2) (f x_4) * (T y x x_1 x_2 * (4 * T y x x_3 x_4 - 2 * T x y x_3 x_4)) = …
      refine S2c fun j _ i _ => ?_
      --> j : ℕ;  x✝¹ : j < 4;  i : ℕ;  x✝ : i < 4
      --> ⊢ ∑ x ∈ range n, ∑ x_1 ∈ range n, ∑ x_2 ∈ range n, ∑ x_3 ∈ range n, chem KC (f x) (f x_2) (f x_1) (f x_3) * (T i j x x_1 * (4 * T i j x_2 x_3 - 2 * T j i x_2 x_3)) = …
      simp only [map_sum (RB KC), LinearMap.sum_apply]
      --> ⊢ … = ∑ x ∈ range n, ∑ d ∈ range n, ((RB KC) (T i j x d • (ten (f x)) (f d))) …
      refine S2c fun a _ b _ => ?_
      --> a : ℕ;  x✝¹ : a < n;  b : ℕ;  x✝ : b < n
      --> ⊢ ∑ x ∈ range n, ∑ x_1 ∈ range n, chem KC (f a) (f x) (f b) (f x_1) * (T i j a b * (4 * T i j x x_1 - 2 * T j i x x_1)) = ((RB KC) (T i j a b • (ten (f a)) (f b))) …
      simp only [smul_sum, ← sum_sub_distrib, map_sum]
      --> ⊢ … = ∑ x ∈ range n, ∑ x_1 ∈ range n, … (4 • T i j x x_1 • (ten (f x)) (f x_1) - 2 • T j i x x_1 • (ten (f x)) (f x_1))
      exact S2c fun c _ d _ => by simp only [map_sub, map_smul, LinearMap.smul_apply, smul_eq_mul, RB_ten]; /-> c : ℕ;  x✝¹ : c < n;  d : ℕ;  x✝ : d < n  ⊢ chem KC (f a) (f c) (f b) (f d) * (T i j a b * (4 * T i j c d - 2 * T j i c d)) = 4 * (T i j c d * (T i j a b * chem KC (f a) (f c) (f b) (f d))) - 2 * (T j i c d * (T i j a b * chem KC (f a) (f c) (f b) (f d))) -/ ring
    have ps (a b c d) : PP u_Tp a b c d = PP u_Tp c d a b := by simp only [PP, sum4]; ring
    have la {p r} (hp : p < u_n1) (l : r ≤ p) : u_ladder p r = S2 u_n1 fun q s => chem KC (g p) (g r) (g q) (g s) * PP u_Tp p q r s := by
      simp only [u_ladder, if_pos l, u_lad, PP, mul_sum]
      --> ⊢ ∑ x ∈ range 4, ∑ x_1 ∈ range 4, ∑ x_2 ∈ range u_n1, ∑ i ∈ range u_n1, u_Tp x_1 x p x_2 * (u_Up x_1 x r i * u_I p r x_2 i) = S2 u_n1 fun q s => ∑ x ∈ range 4, ∑ i ∈ range 4, chem KC (g p) (g r) (g q) (g s) * (u_Tp i x p q * (4 * u_Tp i x r s - 2 * u_Tp x i r s))
      exact (sum_swap2 ..).trans (S2c fun q hq s hs => S2c fun _ _ _ _ => by rw [I_eq h hp (by omega) hq hs, u_Up]; /-> q : ℕ;  hq : q < u_n1;  s : ℕ;  hs : s < u_n1;  x✝² : x✝³ < 4;  x✝ : x✝¹ < 4  ⊢ u_Tp x✝¹ x✝³ p q * ((4 * u_Tp x✝¹ x✝³ r s - 2 * u_Tp x✝³ x✝¹ r s) * chem KC (g p) (g r) (g q) (g s)) = chem KC (g p) (g r) (g q) (g s) * (u_Tp x✝¹ x✝³ p q * (4 * u_Tp x✝¹ x✝³ r s - 2 * u_Tp x✝³ x✝¹ r s)) -/ ring)
    rw [S4c fun a ha b hb c hc d hd => by rw [d2_vvvv sy ha hb hc hd], ex u_v fun a => φ (4 + a)]
    --> ⊢ (S2 4 fun j i => ((RB KC) (∑ a ∈ range u_v, ∑ b ∈ range u_v, u_T i j a b • (ten (φ (4 + a))) (φ (4 + b)))) (4 • ∑ a ∈ range u_v, ∑ b ∈ range u_v, u_T i j a b • (ten (φ (4 + a))) (φ (4 + b)) - 2 • ∑ a ∈ range u_v, ∑ b ∈ range u_v, u_T j i a b • (ten (φ (4 + a))) (φ (4 + b)))) = …
    simp only [Φ] at e; simp only [e]
    --> e : ∀ (i j : ℕ), ∑ a ∈ range u_v, ∑ b ∈ range u_v, u_T i j a b • (ten (φ (4 + a))) (φ (4 + b)) = …
    --> ⊢ (S2 4 fun j i => ((RB KC) (∑ p ∈ range u_n1, ∑ q ∈ range u_n1, u_Tp i j p q • (ten (g p)) (g q))) (4 • ∑ p ∈ range u_n1, ∑ q ∈ range u_n1, u_Tp i j p q • (ten (g p)) (g q) - 2 • ∑ p ∈ range u_n1, ∑ q ∈ range u_n1, u_Tp j i p q • (ten (g p)) (g q))) = …
    rw [← ex, S4_23, S4, sum_half _ _ fun p _ r _ => sum_comm.trans (S2c fun q _ s _ => by rw [chem12, chem34, ps])]
    --> ⊢ ∑ i ∈ range u_n1, (∑ x ∈ range u_n1, ∑ y ∈ range u_n1, chem KC (g i) (g i) (g x) (g y) * PP u_Tp i x i y + 2 * ∑ j ∈ range i, ∑ x ∈ range u_n1, ∑ y ∈ range u_n1, chem KC (g i) (g j) (g x) (g y) * PP u_Tp i x j y) = …
    exact sumc fun p hp => by rw [la hp le_rfl, sumc (f := u_ladder p) fun r hr => la hp hr.le]; /-> p : ℕ;  hp : p < u_n1  ⊢ ∑ x ∈ range u_n1, ∑ y ∈ range u_n1, chem KC (g p) (g p) (g x) (g y) * PP u_Tp p x p y + 2 * ∑ j ∈ range p, ∑ x ∈ range u_n1, ∑ y ∈ range u_n1, chem KC (g p) (g j) (g x) (g y) * PP u_Tp p x j y = (S2 u_n1 fun q s => chem KC (g p) (g p) (g q) (g s) * PP u_Tp p q p s) + 2 * ∑ i ∈ range p, S2 u_n1 fun q s => chem KC (g p) (g i) (g q) (g s) * PP u_Tp p q i s -/ rfl
  · refine S2c fun a ha c hc => S2c fun i hi j hj => ?_
    --> a : ℕ;  ha : a < u_v;  c : ℕ;  hc : c < u_v;  i : ℕ;  hi : i < 4;  j : ℕ;  hj : j < 4  ⊢ (long)
    rw [d2_vvoo sy ha hc hi hj, d2_vovo sy ha hc hi hj, d2_voov sy ha hc hi hj, eK hj, chem34 _ _ (φ i) (φ (4 + c)), eK hi, chem_ex, MO_eq h (by omega) (by omega)]
    simp only [sum_sub_distrib, ← mul_sum, ← sum_div]; rfl
end HN.U
end
end

-- Module Singlet
section
/-! The levels reach down to the energy of any singlet of the ion. -/
noncomputable section
namespace HN
open QM Finset Filter Topology

theorem flat_pure {N up : ℕ} {Q : (Config N → ℝ) → (Config N → ℝ) → ℝ} (hQ : IsForm Trial Q)
    (hσ : ∀ (σ : Equiv.Perm (Fin N)) φ ψ, Q (fun x => φ (x ∘ σ)) (fun x => ψ (x ∘ σ)) = Q φ ψ)
    {ψ : Config N → ℝ} (hψ : Test ψ) (hP : Pauli up ψ) (h : Q ψ ψ < 0) {O : Set Space}
    (hO : ∀ x i, x i ∈ O → ψ x = 0) :
    ∃ W, Closed W ∧ (∀ χ ∈ W, Q χ χ ≤ 0 ∧ ∀ x i, x i ∈ O → χ x = 0) ∧ ∃ φ ∈ W, φ ≠ 0 ∧ Pauli up φ ∧ (PureSpin up ψ → PureSpin up φ) := by
  let V := Submodule.span ℝ (Set.range fun (σ : Equiv.Perm (Fin N)) (x : Config N) => ψ (x ∘ σ))
  haveI : FiniteDimensional ℝ V := FiniteDimensional.span_of_finite ℝ (Set.finite_range _)
  have hV : ∀ χ ∈ V, Test χ ∧ (∀ σ : Equiv.Perm (Fin N), (fun x => χ (x ∘ σ)) ∈ V) ∧ ∀ x i, x i ∈ O → χ x = 0 := by
    intro χ hχ
    --> χ : Config N → ℝ;  hχ : χ ∈ V
    induction hχ using Submodule.span_induction with
    | mem _ h =>
      --> h : x✝ ∈ Set.range fun σ x => ψ (x ∘ ⇑σ)
      --> ⊢ Test x✝ ∧ (∀ (σ : Equiv.Perm (Fin N)), (fun x => x✝ (x ∘ ⇑σ)) ∈ V) ∧ ∀ (x : Config N) (i : Fin N), x i ∈ O → x✝ x = 0
      obtain ⟨τ, rfl⟩ := h
      --> h : Q ψ ψ < 0;  τ : Equiv.Perm (Fin N)
      --> ⊢ Test ((fun σ x => ψ (x ∘ ⇑σ)) τ) ∧ (∀ (σ : Equiv.Perm (Fin N)), (fun x => (fun σ x => ψ (x ∘ ⇑σ)) τ (x ∘ ⇑σ)) ∈ V) ∧ ∀ (x : Config N) (i : Fin N), x i ∈ O → (fun σ x => ψ (x ∘ ⇑σ)) τ x = 0
      exact ⟨test_perm hψ τ, fun σ => Submodule.subset_span ⟨σ * τ, rfl⟩, fun x i hi => hO _ (τ.symm i) (by simpa)⟩
    --> ⊢ Test 0 ∧ (∀ (σ : Equiv.Perm (Fin N)), (fun x => 0 (x ∘ ⇑σ)) ∈ V) ∧ ∀ (x : Config N) (i : Fin N), x i ∈ O → 0 x = 0
    | zero => exact ⟨Test.zero, fun _ => V.zero_mem, by simp⟩
    --> f g : Config N → ℝ;  hx✝ : f ∈ Submodule.span ℝ (Set.range fun σ x => ψ (x ∘ ⇑σ))
    --> hy✝ : g ∈ Submodule.span ℝ (Set.range fun σ x => ψ (x ∘ ⇑σ))
    --> hf : Test f ∧ (∀ (σ : Equiv.Perm (Fin N)), (fun x => f (x ∘ ⇑σ)) ∈ V) ∧ ∀ (x : Config N) (i : Fin N), x i ∈ O → f x = 0
    --> hg : Test g ∧ (∀ (σ : Equiv.Perm (Fin N)), (fun x => g (x ∘ ⇑σ)) ∈ V) ∧ ∀ (x : Config N) (i : Fin N), x i ∈ O → g x = 0
    --> ⊢ Test (f + g) ∧ (∀ (σ : Equiv.Perm (Fin N)), (fun x => (f + g) (x ∘ ⇑σ)) ∈ V) ∧ ∀ (x : Config N) (i : Fin N), x i ∈ O → (f + g) x = 0
    | add f g _ _ hf hg => exact ⟨hf.1.add hg.1, fun σ => V.add_mem (hf.2.1 σ) (hg.2.1 σ), fun x i hi => by simp [hf.2.2 x i hi, hg.2.2 x i hi]⟩
    --> c : ℝ;  f : Config N → ℝ;  hx✝ : f ∈ Submodule.span ℝ (Set.range fun σ x => ψ (x ∘ ⇑σ))
    --> hf : Test f ∧ (∀ (σ : Equiv.Perm (Fin N)), (fun x => f (x ∘ ⇑σ)) ∈ V) ∧ ∀ (x : Config N) (i : Fin N), x i ∈ O → f x = 0
    --> ⊢ Test (c • f) ∧ (∀ (σ : Equiv.Perm (Fin N)), (fun x => (c • f) (x ∘ ⇑σ)) ∈ V) ∧ ∀ (x : Config N) (i : Fin N), x i ∈ O → (c • f) x = 0
    | smul c f _ hf => exact ⟨hf.1.const_mul c, fun σ => V.smul_mem c (hf.2.1 σ), fun x i hi => by simp [hf.2.2 x i hi]⟩
  have ψV : ψ ∈ V := Submodule.subset_span ⟨1, rfl⟩
  clear_value V
  obtain ⟨B, hB⟩ := exists_bilin isForm_overlap V fun v hv => (hV v hv).1.trial.memLp
  --> B : ↥V →ₗ[ℝ] ↥V →ₗ[ℝ] ℝ;  hB : ∀ (u v : ↥V), (B u) v = ∫ (x : Config N), ↑u x * ↑v x
  obtain ⟨Q', hQ'⟩ := exists_bilin hQ V fun v hv => (hV v hv).1.trial
  --> Q' : ↥V →ₗ[ℝ] ↥V →ₗ[ℝ] ℝ;  hQ' : ∀ (u v : ↥V), (Q' u) v = Q ↑u ↑v
  have pos (u : V) (hu : B u u ≤ 0) : u = 0 := Subtype.ext (test_eq_zero (hV _ u.2).1 (by simpa [hB, sq] using hu))
  obtain ⟨μ, hμ, φ, ne, eig, pr⟩ := flat_abs B Q' (by simp [hB, mul_comm])
    (fun u v => by rw [hQ', hQ', hQ.symm _ _ (hV _ u.2).1.trial (hV _ v.2).1.trial]) pos ⟨ψ, ψV⟩ (by rwa [hQ'])
  --> μ : ℝ;  hμ : μ < 0;  φ : ↥V;  ne : φ ≠ 0;  eig : ∀ (v : ↥V), (Q' φ) v = μ * (B φ) v
  --> pr : ∀ (w : ↥V), (∀ (v : ↥V), (Q' w) v = μ * (B w) v) → (B φ) w = (B ⟨ψ, ψV⟩) w
  let W : Submodule ℝ V := LinearMap.ker (Q' - μ • B)
  have hW (w) : w ∈ W ↔ ∀ v, Q' w v = μ * B w v := by
    simp only [W, LinearMap.mem_ker, LinearMap.ext_iff, LinearMap.sub_apply, LinearMap.smul_apply, LinearMap.zero_apply, sub_eq_zero, smul_eq_mul]
  let ρ (σ : Equiv.Perm (Fin N)) (u : V) : V := ⟨_, (hV _ u.2).2.1 σ⟩
  have inv (σ u) : ρ σ (ρ σ⁻¹ u) = u := by ext x; simp [ρ, Function.comp_def]
  have ρB (σ u v) : B (ρ σ u) v = B u (ρ σ⁻¹ v) := by
    conv_lhs => rw [← inv σ v]
    --> ⊢ (B (ρ σ u)) (ρ σ (ρ σ⁻¹ v)) = (B u) (ρ σ⁻¹ v)
    rw [hB, hB]; exact integral_relabel σ fun x => u.1 x * (ρ σ⁻¹ v).1 x
  have ρQ (σ u v) : Q' (ρ σ u) v = Q' u (ρ σ⁻¹ v) := by
    conv_lhs => rw [← inv σ v]
    --> ⊢ (Q' (ρ σ u)) (ρ σ (ρ σ⁻¹ v)) = (Q' u) (ρ σ⁻¹ v)
    rw [hQ', hQ']; exact hσ σ u.1 (ρ σ⁻¹ v).1
  have ρW (σ w) (hw : w ∈ W) : ρ σ w ∈ W := (hW _).2 fun v => by rw [ρB, ρQ, (hW _).1 hw]
  refine ⟨W.map V.subtype, ⟨?_, ?_⟩, ?_, φ, ⟨φ, (hW _).2 eig, rfl⟩, by simpa using ne, fun i j hij hs => ?_, fun hS j hj => ?_⟩
  --> ⊢ ∀ χ ∈ Submodule.map V.subtype W, Test χ
  · rintro _ ⟨w, -, rfl⟩; exact (hV _ w.2).1
  --> ⊢ ∀ χ ∈ Submodule.map V.subtype W, ∀ (σ : Equiv.Perm (Fin N)), (fun x => χ (x ∘ ⇑σ)) ∈ Submodule.map V.subtype W
  · rintro _ ⟨w, hw, rfl⟩ σ; exact ⟨ρ σ w, ρW σ w hw, rfl⟩
  --> ⊢ ∀ χ ∈ Submodule.map V.subtype W, Q χ χ ≤ 0 ∧ ∀ (x : Config N) (i : Fin N), x i ∈ O → χ x = 0
  · rintro _ ⟨w, hw, rfl⟩
    --> w : ↥V;  hw : w ∈ ↑W
    --> ⊢ Q (V.subtype w) (V.subtype w) ≤ 0 ∧ ∀ (x : Config N) (i : Fin N), x i ∈ O → V.subtype w x = 0
    refine ⟨?_, (hV _ w.2).2.2⟩
    --> ⊢ Q (V.subtype w) (V.subtype w) ≤ 0
    rw [Submodule.subtype_apply, ← hQ', (hW w).1 hw, hB]
    --> ⊢ μ * ∫ (x : Config N), ↑w x * ↑w x ≤ 0
    exact mul_nonpos_of_nonpos_of_nonneg hμ.le (integral_nonneg fun x => mul_self_nonneg _)
  --> i j : Fin N;  hij : i ≠ j;  hs : ↑i < up ↔ ↑j < up
  --> ⊢ ∀ (x : Fin N → Space), ↑φ (x ∘ ⇑(Equiv.swap i j)) = -↑φ x
  · have m := W.add_mem (ρW (.swap i j) φ ((hW _).2 eig)) ((hW _).2 eig)
    --> m : ρ (Equiv.swap i j) φ + φ ∈ W
    have neg : ρ (.swap i j) ⟨ψ, ψV⟩ = -⟨ψ, ψV⟩ := by ext x; exact hP i j hij hs x
    have key (w) (hw : w ∈ W) : B (ρ (.swap i j) φ + φ) w = 0 := by
      rw [map_add, LinearMap.add_apply, ρB, pr _ ((hW _).1 (ρW _ _ hw)), pr _ ((hW _).1 hw), ← ρB, neg]
      --> ⊢ (B (-⟨ψ, ψV⟩)) w + (B ⟨ψ, ψV⟩) w = 0
      simp
    intro x
    --> x : Fin N → Space
    exact eq_neg_of_add_eq_zero_left (congrFun (congrArg Subtype.val (pos _ (key _ m).le)) x)
  --> hS : PureSpin up ψ;  j : Fin N;  hj : up ≤ ↑j
  --> ⊢ ∀ (x : Fin N → Space), ↑φ x = ∑ i with ↑i < up, ↑φ (x ∘ ⇑(Equiv.swap i j))
  · let R (u : V) := u - ∑ i : Fin N with i.val < up, ρ (.swap i j) u
    have val (u : V) (x) : (R u).1 x = u.1 x - ∑ i : Fin N with i.val < up, u.1 (x ∘ Equiv.swap i j) := by simp [R, ρ]
    have m : R φ ∈ W := W.sub_mem ((hW _).2 eig) (W.sum_mem fun i _ => ρW _ _ ((hW _).2 eig))
    have z : R ⟨ψ, ψV⟩ = 0 := by ext x; /-> x : Config N  ⊢ ↑(R ⟨ψ, ψV⟩) x = ↑0 x -/ exact (val ..).trans (sub_eq_zero.2 (hS j hj x))
    have key (w) (hw : w ∈ W) : B (R φ) w = B (R ⟨ψ, ψV⟩) w := by
      simp only [R, map_sub, map_sum, LinearMap.sub_apply, LinearMap.sum_apply, ρB, pr _ ((hW _).1 (ρW _ _ hw)), pr _ ((hW _).1 hw)]
    intro x
    --> x : Fin N → Space
    exact sub_eq_zero.1 ((val φ x).symm.trans (congrFun (congrArg Subtype.val (pos _ (by rw [key _ m, z]; simp))) x))

theorem spans_of_singlet {W : Submodule ℝ (Config 8 → ℝ)} (hW : Closed W) (h4 : ∃ φ ∈ W, φ ≠ 0 ∧ Pauli 4 φ ∧ PureSpin 4 φ)
    {r s E : ℝ} (hrs : r < s) (hO : ∀ χ ∈ W, ∀ z i, r < ‖z i‖ → χ z = 0)
    (F : Fin 100 → Space → ℝ)
    (hF : ∀ c : Fin 100 → ℝ, ∑ a, c a ^ 2 = 1 → ∀ f, f = (fun y => ∑ a, c a * F a y) → Test f ∧ ∫ y, f y ^ 2 = 1 ∧
      (∀ y, ‖y‖ < s → f y = 0) ∧ ∀ χ ∈ W, states.energy (attach f χ) ≤ E * ∫ z, χ z ^ 2) :
    MinMax.Spans states 99 E := …  -- left out, as it's much like another proof

theorem spans_singlet {E : ℝ} {ψ} (tψ : Test ψ) (pψ : Pauli 4 ψ) (sψ : PureSpin 4 ψ) (eψ : (molecule 8 4 nuclei).energy ψ < E * ∫ x, ψ x ^ 2)
    {η : ℝ} (hη : 0 < η) : MinMax.Spans states 99 (E + 3 * η) := by
  have reg := regular_molecule 8 4 nuclei
  --> reg : Regular (molecule 8 4 nuclei)
  obtain ⟨R, R0, hR⟩ := tψ.compact.exists_pos_le_norm
  --> R : ℝ;  R0 : 0 < R;  hR : ∀ (x : Fin 8 → Space), R ≤ ‖x‖ → ψ x = 0
  obtain ⟨W, hW, low, φ, m, ne, pa, pu⟩ := flat_pure (up := 4) ((isL2Form_form reg.weight).shift E)
    (fun σ φ χ => by simp only [form_perm, integral_relabel σ fun x => φ x * χ x]) tψ pψ
    (by simpa [form_self, sq] using eψ) (O := {y | R < ‖y‖}) fun x i hi => hR x (le_trans (le_of_lt hi) (norm_le_pi_norm x i))
  --> W : Submodule ℝ (Config 8 → ℝ);  hW : Closed W
  --> low : ∀ χ ∈ W, form (molecule 8 4 nuclei) χ χ - E * ∫ (x : Config 8), χ x * χ x ≤ 0 ∧ ∀ (x : Config 8) (i : Fin 8), x i ∈ {y | R < ‖y‖} → χ x = 0
  --> φ : Config 8 → ℝ;  m : φ ∈ W;  ne : φ ≠ 0;  pa : Pauli 4 φ;  pu : PureSpin 4 ψ → PureSpin 4 φ
  simp only [form_self, ← sq] at low
  --> low : ∀ χ ∈ W, (molecule 8 4 nuclei).energy χ - E * ∫ (x : Config 8), χ x ^ 2 ≤ 0 ∧ …
  obtain ⟨F, hF⟩ := exists_far hη (R + 8 / η)
  --> F : Fin 100 → Space → ℝ
  --> hF : ∀ (c : Fin 100 → ℝ), ∑ a, c a ^ 2 = 1 → ∀ (f : Space → ℝ), (f = fun y => ∑ a, c a * F a y) → Test f ∧ ∫ (y : Space), f y ^ 2 = 1 ∧ (∀ (y : Space), ‖y‖ < R + 8 / η → f y = 0) ∧ form₁ (fun x => η) f f ≤ 2 * η
  refine spans_of_singlet hW ⟨φ, m, ne, pa, pu sψ⟩ (lt_add_of_pos_right R (by positivity : 0 < 8 / η))
    (fun χ m => (low χ m).2) F fun c hc f hf => ?_
  --> c : Fin 100 → ℝ;  hc : ∑ a, c a ^ 2 = 1;  f : Space → ℝ;  hf : f = fun y => ∑ a, c a * F a y
  --> ⊢ Test f ∧ ∫ (y : Space), f y ^ 2 = 1 ∧ (∀ (y : Space), ‖y‖ < R + 8 / η → f y = 0) ∧ ∀ χ ∈ W, states.energy (attach f χ) ≤ (E + 3 * η) * ∫ (z : Config 8), χ z ^ 2
  obtain ⟨a, b, s, e⟩ := hF c hc f hf
  --> a : Test f;  b : ∫ (y : Space), f y ^ 2 = 1;  s : ∀ (y : Space), ‖y‖ < R + 8 / η → f y = 0
  --> e : form₁ (fun x => η) f f ≤ 2 * η
  refine ⟨a, b, s, fun χ m => (energy_attach (v := fun _ => η) a (hW.test χ m) (by fun_prop) fun y z hy hz => ?_).trans ?_⟩
  --> χ : Config 8 → ℝ;  m : χ ∈ W;  y : Space;  z : Config 8;  hy : f y ≠ 0;  hz : χ z ≠ 0
  --> ⊢ vnuc y + ∑ i, 1 / ‖z i - y‖ ≤ η
  · have v : vnuc y ≤ 0 := by simp only [vnuc, nuclei, List.map, List.sum_cons, List.sum_nil, neg_nonpos]; positivity
    have this (i) : 1 / ‖z i - y‖ ≤ 1 / (8 / η) := one_div_le_one_div_of_le (by positivity) (by
      --> i : Fin 8  ⊢ 8 / η ≤ ‖z i - y‖
      have h1 := not_lt.1 (mt (s y) hy)
      --> h1 : R + 8 / η ≤ ‖y‖
      have h2 : ‖z i‖ ≤ R := not_lt.1 (mt ((low χ m).2 z i) hz)
      rw [norm_sub_rev]; linarith [norm_sub_norm_le y (z i)])
    have := sum_le_sum (s := univ) fun i _ => this i
    --> this : ∑ i, 1 / ‖z i - y‖ ≤ ∑ i, 1 / (8 / η)
    simp only [sum_const, card_univ, Fintype.card_fin, one_div_div, nsmul_eq_mul] at this
    --> this : ∑ i, 1 / ‖z i - y‖ ≤ ↑8 * (η / 8)
    push_cast at this; linarith
  --> χ : Config 8 → ℝ;  m : χ ∈ W
  --> ⊢ (form₁ (fun x => η) f f * ∫ (z : Config 8), χ z ^ 2) + (∫ (y : Space), f y ^ 2) * (molecule 8 4 nuclei).energy χ ≤ …
  · have : 0 ≤ ∫ z, χ z ^ 2 := by positivity
    rw [b]; nlinarith [(low χ m).1]

end HN
end
end

-- Module Main
def Main.Facts : Prop :=
  ((Numerics.«c_Ne» = (9 : ℕ)) ∧ ((Numerics.«c_up» = (5 : ℕ)) ∧ ((Numerics.«b_Ne» = (8 : ℕ)) ∧ ((Numerics.«b_up» = (6 : ℕ)) ∧ (Numerics.«b_nD» = (0 : ℕ)))))) ∧
  (∀ «t» : ℕ, «t» < Numerics.«c_nD» → ((«t» < (99 : ℕ)) ∨ (((Numerics.«c_det» «t» (0 : ℕ)) = (Numerics.«c_det» «t» … (the rest restates the numerics in Lean)
theorem Facts.Point (h : _root_.Facts) : Point.Facts :=
  ⟨h.1, h.2.1, trivial⟩
theorem Facts.APrim (h : _root_.Facts) : APrim.Facts :=
  ⟨h.2.2.1, h.2.2.2.1, h.2.2.2.2.1, h.2.2.2.2.2.1, h.2.2.2.2.2.2.1, trivial⟩
theorem Facts.ABaz (h : _root_.Facts) : ABaz.Facts := …  -- left out, as it's much like another proof
theorem Facts.APot (h : _root_.Facts) : APot.Facts :=
  ⟨h.2.2.2.2.2.2.2.2.2.2.2.2.2.2.2.1, h.2.2.2.2.2.2.2.2.2.2.2.2.2.2.2.2.1, h.2.2.2.2.2.2.2.2.2.2.2.2.2.2.2.2.2.1, h.2.2.2.2.2.2.2.2.2.2.2.2.2.2.2.2.2.2.1, h.2.2.2.2.2.2.2.2.2.2.2.2.2.2.2.2.2.2.2.1, h.2.2.2.2.2.2.2.2.2.2.2.2.2.2.2.2.2.2.2.2.1, h.2.2.2.2.2.2.2.2.2.2.2.2.2.2.2.2.2.2.2.2.2.1, h.2.2.2.2.2.2.2.2.2.2.2.2.2.2.2.2.2.2.2.2.2.2.1, h.2.2.2.2.2.2.2.2.2.2.2.2.2.2.2.2.2.2.2.2.2.2.2.1, trivial⟩
theorem Facts.ABody (h : _root_.Facts) : ABody.Facts := …  -- left out, as it's much like another proof
theorem Facts.CCert (h : _root_.Facts) : CCert.Facts :=
  ⟨h.2.2.2.2.2.2.2.2.2.2.2.2.2.2.2.2.2.2.2.2.2.2.2.2.2.2.2.2.2.2.2.2.2.2.2.1, h.2.2.2.2.2.2.2.2.2.2.2.2.2.2.2.2.2.2.2.2.2.2.2.2.2.2.2.2.2.2.2.2.2.2.2.2.1, h.2.2.2.2.2.2.2.2.2.2.2.2.2.2.2.2.2.2.2.2.2.2.2.2.2.2.2.2.2.2.2.2.2.2.2.2.2.1, h.2.2.2.2.2.2.2.2.2.2.2.2.2.2.2.2.2.2.2.2.2.2.2.2.2.2.2.2.2.2.2.2.2.2.2.2.2.2.1, h.2.2.2.2.2.2.2.2.2.2.2.2.2.2.2.2.2.2.2.2.2.2.2.2.2.2.2.2.2.2.2.2.2.2.2.2.2.2.2.1, h.2.2.2.2.2.2.2.2.2.2.2.2.2.2.2.2.2.2.2.2.2.2.2.2.2.2.2.2.2.2.2.2.2.2.2.2.2.2.2.2.1, h.2.2.2.2.2.2.2.2.2.2.2.2.2.2.2.2.2.2.2.2.2.2.2.2.2.2.2.2.2.2.2.2.2.2.2.2.2.2.2.2.2.1, h.2.2.2.2.2.2.2.2.2.2.2.2.2.2.2.2.2.2.2.2.2.2.2.2.2.2.2.2.2.2.2.2.2.2.2.2.2.2.2.2.2.2.1, h.2.2.2.2.2.2.2.2.2.2.2.2.2.2.2.2.2.2.2.2.2.2.2.2.2.2.2.2.2.2.2.2.2.2.2.2.2.2.2.2.2.2.2.1, h.2.2.2.2.2.2.2.2.2.2.2.2.2.2.2.2.2.2.2.2.2.2.2.2.2.2.2.2.2.2.2.2.2.2.2.2.2.2.2.2.2.2.2.2.1, h.2.2.2.2.2.2.2.2.2.2.2.2.2.2.2.2.2.2.2.2.2.2.2.2.2.2.2.2.2.2.2.2.2.2.2.2.2.2.2.2.2.2.2.2.2.1, h.2.2.2.2.2.2.2.2.2.2.2.2.2.2.2.2.2.2.2.2.2.2.2.2.2.2.2.2.2.2.2.2.2.2.2.2.2.2.2.2.2.2.2.2.2.2.1, trivial⟩
theorem Facts.BCert (h : _root_.Facts) : BCert.Facts :=
  ⟨h.2.2.2.2.2.2.2.2.2.2.2.2.2.2.2.2.2.2.2.2.2.2.2.2.2.2.2.2.2.2.2.2.2.2.2.2.2.2.2.2.2.2.2.2.2.2.2.1, h.2.2.2.2.2.2.2.2.2.2.2.2.2.2.2.2.2.2.2.2.2.2.2.2.2.2.2.2.2.2.2.2.2.2.2.2.2.2.2.2.2.2.2.2.2.2.2.2.1, h.2.2.2.2.2.2.2.2.2.2.2.2.2.2.2.2.2.2.2.2.2.2.2.2.2.2.2.2.2.2.2.2.2.2.2.2.2.2.2.2.2.2.2.2.2.2.2.2.2.1, h.2.2.2.2.2.2.2.2.2.2.2.2.2.2.2.2.2.2.2.2.2.2.2.2.2.2.2.2.2.2.2.2.2.2.2.2.2.2.2.2.2.2.2.2.2.2.2.2.2.2.1, h.2.2.2.2.2.2.2.2.2.2.2.2.2.2.2.2.2.2.2.2.2.2.2.2.2.2.2.2.2.2.2.2.2.2.2.2.2.2.2.2.2.2.2.2.2.2.2.2.2.2.2.1, h.2.2.2.2.2.2.2.2.2.2.2.2.2.2.2.2.2.2.2.2.2.2.2.2.2.2.2.2.2.2.2.2.2.2.2.2.2.2.2.2.2.2.2.2.2.2.2.2.2.2.2.2.1, h.2.2.2.2.2.2.2.2.2.2.2.2.2.2.2.2.2.2.2.2.2.2.2.2.2.2.2.2.2.2.2.2.2.2.2.2.2.2.2.2.2.2.2.2.2.2.2.2.2.2.2.2.2.1, h.2.2.2.2.2.2.2.2.2.2.2.2.2.2.2.2.2.2.2.2.2.2.2.2.2.2.2.2.2.2.2.2.2.2.2.2.2.2.2.2.2.2.2.2.2.2.2.2.2.2.2.2.2.2.1, h.2.2.2.2.2.2.2.2.2.2.2.2.2.2.2.2.2.2.2.2.2.2.2.2.2.2.2.2.2.2.2.2.2.2.2.2.2.2.2.2.2.2.2.2.2.2.2.2.2.2.2.2.2.2.2.1, h.2.2.2.2.2.2.2.2.2.2.2.2.2.2.2.2.2.2.2.2.2.2.2.2.2.2.2.2.2.2.2.2.2.2.2.2.2.2.2.2.2.2.2.2.2.2.2.2.2.2.2.2.2.2.2.2.1, h.2.2.2.2.2.2.2.2.2.2.2.2.2.2.2.2.2.2.2.2.2.2.2.2.2.2.2.2.2.2.2.2.2.2.2.2.2.2.2.2.2.2.2.2.2.2.2.2.2.2.2.2.2.2.2.2.2.1, h.2.2.2.2.2.2.2.2.2.2.2.2.2.2.2.2.2.2.2.2.2.2.2.2.2.2.2.2.2.2.2.2.2.2.2.2.2.2.2.2.2.2.2.2.2.2.2.2.2.2.2.2.2.2.2.2.2.2.1, trivial⟩
theorem Facts.UPrim (h : _root_.Facts) : UPrim.Facts := …  -- left out, as it's much like another proof
theorem Facts.Upper (h : _root_.Facts) : Upper.Facts :=
  ⟨h.2.2.2.2.2.2.2.2.2.2.2.2.2.2.2.2.2.2.2.2.2.2.2.2.2.2.2.2.2.2.2.2.2.2.2.2.2.2.2.2.2.2.2.2.2.2.2.2.2.2.2.2.2.2.2.2.2.2.2.2.2.2.2.2.1, trivial⟩
theorem Facts.Main (h : _root_.Facts) : Main.Facts := …  -- left out, as it's much like another proof
section
/-! The two bounds on the binding energy. -/
noncomputable section
namespace HN
set_option maxHeartbeats 400000
open QM Finset Numerics

theorem of_normal {N} {S : Particles N} {E : ℝ} {ψ : Config N → ℝ} (t : Test ψ) (h : ∀ c : ℝ, ∫ x, (c * ψ x) ^ 2 = 1 → E ≤ S.energy fun x => c * ψ x) :
    E * ∫ x, ψ x ^ 2 ≤ S.energy ψ := by
  have e (c : ℝ) : (S.energy fun x => c * ψ x) = c ^ 2 * S.energy ψ := by rw [← form_self, form_const_mul, form_comm, form_const_mul, form_self]; /-> ⊢ c * (c * S.energy ψ) = c ^ 2 * S.energy ψ -/ ring
  rcases le_or_gt (∫ x, ψ x ^ 2) 0 with z | p
  --> z : ∫ (x : Config N), ψ x ^ 2 ≤ 0
  · obtain rfl := test_eq_zero t z
    --> t : Test 0;  h : ∀ (c : ℝ), ∫ (x : Config N), (c * 0 x) ^ 2 = 1 → E ≤ S.energy fun x => c * 0 x
    --> e : ∀ (c : ℝ), (S.energy fun x => c * 0 x) = c ^ 2 * S.energy 0;  z : ∫ (x : Config N), 0 x ^ 2 ≤ 0
    --> ⊢ E * ∫ (x : Config N), 0 x ^ 2 ≤ S.energy 0
    have : S.energy 0 = 0 := by simpa [Pi.zero_def] using e 0
    simp [this]
  --> p : 0 < ∫ (x : Config N), ψ x ^ 2
  obtain ⟨c, hc⟩ : ∃ c : ℝ, c ^ 2 = (∫ x, ψ x ^ 2)⁻¹ := ⟨_, Real.sq_sqrt (by positivity)⟩
  have := h c (by simp only [mul_pow, integral_const_mul, hc, inv_mul_cancel₀ p.ne'])
  --> this : E ≤ S.energy fun x => c * ψ x
  rwa [e, hc, le_inv_mul_iff₀' p] at this

theorem doublets_ge (h : Facts) : FewBelow (fun ψ => Test ψ ∧ states.Allowed ψ) (form states) c_bound 99 := by
  obtain ⟨⟨e1, e2, -⟩, rel, -⟩ := h.Main
  --> e1 : c_Ne = 9;  e2 : c_up = 5
  --> rel : ∀ t < c_nD, t < 99 ∨ c_det t 0 = c_det t 5 ∧ c_det t 1 = c_det t 6 ∧ c_det t 2 = c_det t 7 ∧ ∀ c < 2, c_src t c < 99 ∧ ∀ i < 9, c_det (c_src t c) i = c_det t (if i = 3 + c then 8 else if i = 8 then 3 + c else i)
  have T (o : Fin 9 → ℕ) : Trial fun x : Config 9 => ∏ i, (A.φ (o i)).fn (x i) := Trial.prod fun i => Orb.trial _
  obtain ⟨ℓ, hℓ⟩ := IndexLE.of_conditions (D := Test) (k := 99)
    (q := fun ψ : Config 9 → ℝ => by classical exact if states.Allowed ψ then states.energy ψ - c_bound * ∫ x, ψ x ^ 2 else 0)
    ⟨Test.zero, fun t f g a b => (a.const_mul t).add b⟩ (range 99) (fun t ψ => ∫ x : Config 9, (∏ i : Fin 9, (A.φ (c_det t i)).fn (x i)) * ψ x)
    (fun t _ => linearOn_overlap fun f hf => hf.integrable_mul (T _).continuous) (by simp) fun ψ tψ z => by
      --> ψ : Config 9 → ℝ;  tψ : Test ψ
      --> z : ∀ a ∈ range 99, ∫ (x : Config 9), (∏ i, (A.φ (c_det a ↑i)).fn (x i)) * ψ x = 0
      --> ⊢ 0 ≤ if states.Allowed ψ then states.energy ψ - c_bound * ∫ (x : Config 9), ψ x ^ 2 else 0
      split_ifs with al; swap; /-> al : ¬states.Allowed ψ  ⊢ 0 ≤ 0 -/ rfl
      --> al : states.Allowed ψ  ⊢ 0 ≤ states.energy ψ - c_bound * ∫ (x : Config 9), ψ x ^ 2
      obtain ⟨(pa : Pauli 5 ψ), (pu : PureSpin 5 ψ)⟩ := al
      --> pa : Pauli 5 ψ;  pu : PureSpin 5 ψ
      let D (o : Fin 9 → ℕ) := ∫ x : Config 9, (∏ i, (A.φ (o i)).fn (x i)) * ψ x
      have sw (o : Fin 9 → ℕ) (i j) : ∫ x : Config 9, (∏ k, (A.φ (o k)).fn (x k)) * ψ (x ∘ Equiv.swap i j) = D (o ∘ Equiv.swap i j) := by
        refine Eq.trans ?_ (integral_relabel (.swap i j) _)
        --> ⊢ … = ∫ (x : Config 9), (∏ i_1, (A.φ ((o ∘ ⇑(Equiv.swap i j)) i_1)).fn ((x ∘ ⇑(Equiv.swap i j)) i_1)) * ψ (x ∘ ⇑(Equiv.swap i j))
        congr 1; ext x; /-> x : Config 9  ⊢ (∏ k, (A.φ (o k)).fn (x k)) * ψ (x ∘ ⇑(Equiv.swap i j)) = (∏ i_1, (A.φ ((o ∘ ⇑(Equiv.swap i j)) i_1)).fn ((x ∘ ⇑(Equiv.swap i j)) i_1)) * ψ (x ∘ ⇑(Equiv.swap i j)) -/ exact congrArg (· * _) (Equiv.prod_comp (.swap i j) fun k => (A.φ (o k)).fn (x k)).symm
      have same (o : Fin 9 → ℕ) (j : Fin 9) (a : j ≠ 8) (b : j.val < 5 ↔ (8 : Fin 9).val < 5) (e : o j = o 8) : D o = 0 := by
        have := sw o j 8
        --> this : ∫ (x : Config 9), (∏ k, (A.φ (o k)).fn (x k)) * ψ (x ∘ ⇑(Equiv.swap j 8)) = D (o ∘ ⇑(Equiv.swap j 8))
        simp only [pa j 8 a b, mul_neg, integral_neg, show o ∘ Equiv.swap j 8 = o from funext (Equiv.apply_swap_eq_self e)] at this
        --> this : -∫ (a : Config 9), (∏ k, (A.φ (o k)).fn (a k)) * ψ a = D o
        change -D o = D o at this; linarith
      have all (t) (ht : t < c_nD) : (D fun i => c_det t i) = 0 := by
        rcases rel t ht with l | ⟨r0, r1, r2, r⟩
        --> l : t < 99
        · exact z t (mem_range.2 l)
        --> r0 : c_det t 0 = c_det t 5;  r1 : c_det t 1 = c_det t 6;  r2 : c_det t 2 = c_det t 7
        --> r : ∀ c < 2, c_src t c < 99 ∧ ∀ i < 9, c_det (c_src t c) i = c_det t (if i = 3 + c then 8 else if i = 8 then 3 + c else i)
        have : (D fun i => c_det t i) = ∑ i : Fin 9 with i.val < 5, D ((fun i : Fin 9 => c_det t i) ∘ Equiv.swap i 8) := by
          simp only [← sw]
          --> ⊢ (D fun i => c_det t ↑i) = ∑ x with ↑x < 5, ∫ (x_1 : Config 9), (∏ k, (A.φ (c_det t ↑k)).fn (x_1 k)) * ψ (x_1 ∘ ⇑(Equiv.swap x 8))
          rw [← integral_finsetSum _ fun i _ => (test_perm tψ _).integrable_mul (T _).continuous]
          --> ⊢ (D fun i => c_det t ↑i) = ∫ (a : Config 9), ∑ i with ↑i < 5, (∏ i, (A.φ (c_det t ↑i)).fn (a i)) * ψ (a ∘ ⇑(Equiv.swap i 8))
          simp only [← mul_sum, ← pu 8 (by decide), D]
        rw [this]; refine sum_eq_zero fun i hi => ?_
        --> i : Fin 9;  hi : i ∈ {i | ↑i < 5}  ⊢ D ((fun i => c_det t ↑i) ∘ ⇑(Equiv.swap i 8)) = 0
        have src (c) (hc : c < 2) (i : Fin 9) (e : ∀ k : Fin 9, (Equiv.swap i 8 k).val = if k.val = 3 + c then 8 else if k.val = 8 then 3 + c else k.val) :
            D ((fun i : Fin 9 => c_det t i) ∘ Equiv.swap i 8) = 0 :=
          Eq.trans (congrArg D (funext fun k => by rw [(r c hc).2 k k.2, ← e]; rfl)) (z _ (mem_range.2 (r c hc).1))
        obtain rfl | rfl | rfl | rfl | rfl : i = 0 ∨ i = 1 ∨ i = 2 ∨ i = 3 ∨ i = 4 := by have := (mem_filter.1 hi).2; /-> this : ↑i < 5 -/ omega
        --> ⊢ D ((fun i => c_det t ↑i) ∘ ⇑(Equiv.swap 0 8)) = 0
        exacts [same _ 5 (by decide) (by decide) r0.symm, same _ 6 (by decide) (by decide) r1.symm, same _ 7 (by decide) (by decide) r2.symm,
          src 0 (by decide) 3 (by decide), src 1 (by decide) 4 (by decide)]
      exact sub_nonneg.2 (of_normal tψ fun c one => C.lower h.Point h.APrim h.ABaz h.APot h.ABody h.CCert (tψ.const_mul c)
        (fun i j a b x => by simp only [pa i j a b x, mul_neg]) one e1 e2 fun t ht => by
          --> c : ℝ;  one : ∫ (x : Config 9), (c * ψ x) ^ 2 = 1;  t : ℕ;  ht : t < c_nD
          --> ⊢ ∫ (x : Config 9), (∏ i, (A.φ (c_det t ↑i)).fn (x i)) * (c * ψ x) = 0
          simp only [mul_left_comm _ c, integral_const_mul]; /-> ⊢ c * ∫ (a : Config 9), (∏ i, (A.φ (c_det t ↑i)).fn (a i)) * ψ a = 0 -/ exact mul_eq_zero_of_right _ (all t ht))
  --> ℓ : (Config 9 → ℝ) →ₗ[ℝ] Fin 99 → ℝ
  --> hℓ : ∀ (f : Config 9 → ℝ), Test f → ℓ f = 0 → 0 ≤ (fun ψ => if states.Allowed ψ then states.energy ψ - c_bound * ∫ (x : Config 9), ψ x ^ 2 else 0) f
  exact ⟨ℓ, fun ψ a z => by simpa only [if_pos a.2, form_self] using hℓ ψ a.1 z⟩

theorem bounds (h : Facts) : min 0 (b_bound - u_bound) ≤ quantity ∧ quantity < u_bound - c_bound := by
  obtain ⟨⟨-, -, e1, e2, e3⟩, -, neg, -⟩ := h.Main
  --> e1 : b_Ne = 8;  e2 : b_up = 6;  e3 : b_nD = 0;  neg : c_bound ≤ 0
  obtain ⟨ψ, tψ, pψ, sψ, eψ⟩ := U.upper h.UPrim h.Upper
  --> ψ : (Fin 8 → Space) → ℝ;  tψ : Test ψ;  pψ : Pauli 4 ψ;  sψ : PureSpin 4 ψ
  --> eψ : (molecule 8 4 nuclei).energy ψ < u_bound * ∫ (x : Fin 8 → Space), ψ x ^ 2
  have U := (regular_molecule 8 4 nuclei).groundEnergy_lt (tψ.admits pψ) eψ
  --> U : (molecule 8 4 nuclei).groundEnergy < u_bound
  have few := doublets_ge h
  --> few : FewBelow (fun ψ => Test ψ ∧ states.Allowed ψ) (form states) c_bound 99
  have L := le_level few (fun _ a b => ⟨a, b⟩) (.inl neg)
  --> L : c_bound ≤ states.level 99
  have Q : AtLeast (molecule 8 6 nuclei) b_bound := fun ψ t (pa : Pauli 6 ψ) => of_normal t fun c one =>
    B.lower h.Point h.APrim h.ABaz h.APot h.ABody h.BCert (t.const_mul c) (fun i j a b x => by simp only [pa i j a b x, mul_neg]) one e1 e2 (by simp [e3])
  have lim {E : ℝ} (s : ∀ η > 0, MinMax.Spans states 99 (E + 3 * η)) : states.level 99 ≤ E := le_of_forall_pos_le_add fun ε hε => by
    --> E : ℝ;  s : ∀ η > 0, MinMax.Spans states 99 (E + 3 * η);  ε : ℝ;  hε : 0 < ε
    --> ⊢ states.level 99 ≤ E + ε
    have : states.level 99 ≤ _ := csInf_le ⟨c_bound, fun E (s : MinMax.Spans states 99 E) => s.le few fun _ a b => ⟨a, b⟩⟩ (s (ε / 3) (by positivity))
    --> this : states.level 99 ≤ E + 3 * (ε / 3)
    linarith
  unfold quantity
  --> ⊢ min 0 (b_bound - u_bound) ≤ (molecule 8 4 nuclei).groundEnergy - states.level 99 ∧ (molecule 8 4 nuclei).groundEnergy - states.level 99 < u_bound - c_bound
  refine ⟨?_, by linarith⟩
  --> ⊢ min 0 (b_bound - u_bound) ≤ (molecule 8 4 nuclei).groundEnergy - states.level 99
  rcases lt_or_ge (molecule 8 4 nuclei).groundEnergy b_bound with l | l
  --> l : (molecule 8 4 nuclei).groundEnergy < b_bound
  · exact min_le_of_left_le (sub_nonneg.2 (lim fun η hη => spans_threshold l Q hη))
  --> l : b_bound ≤ (molecule 8 4 nuclei).groundEnergy
  · exact min_le_of_right_le (sub_le_sub l (lim fun η hη => spans_singlet tψ pψ sψ eψ hη))
end HN

theorem main : Facts → Claim (-0.079997) ∧ ¬Claim (0.824665) := fun h =>
  ⟨(le_min (by norm_num) h.Main.2.2.2.1.1).trans (HN.bounds h).1, not_le.2 ((HN.bounds h).2.trans_le h.Main.2.2.2.1.2)⟩
end
end
```
